# Pressure of a dense fluid of soft particles: bounds proved in Lean

## Problem

In the Gaussian core model, two particles in three-dimensional space at distance r repel with energy exp(−r²), in units of the temperature. The activity is 6, so the partition function of a cube of side L is Z(L) = Σ over n of (6ⁿ/n!) ∫ exp(−E), where the integral is over n-tuples of points of the cube and E is the sum of the energies of the pairs. The number is the pressure: the limit of log Z(L) / L³.

## Result

The exact value is between 1.1109362647 and 1.1109363325. The gap is 6.1e-8 of its size. This result is probabilistic: some of the numerical facts use random numbers, and the proof shows that the chance of a false bound passing is at most 10⁻⁹.

## The claim in Lean 4

```lean
import Mathlib

namespace Problem

noncomputable section

abbrev Point := Fin 3 → ℝ

def repulsion (x y : Point) : ℝ := Real.exp (-∑ k : Fin 3, (x k - y k) ^ 2)

def energy {n : ℕ} (x : Fin n → Point) : ℝ :=
  ∑ j : Fin n, ∑ i ∈ Finset.Iio j, repulsion (x i) (x j)

def inCube (L n : ℕ) : Set (Fin n → Point) := {x | ∀ i k, x i k ∈ Set.Icc (0 : ℝ) L}

def partition (L : ℕ) : ℝ :=
  ∑' n : ℕ, (6 : ℝ) ^ n / (n.factorial : ℝ) * ∫ x in inCube L n, Real.exp (-energy x)

end

end Problem

noncomputable def value : ℝ :=
  Filter.limsup (fun L : ℕ => Real.log (Problem.partition L) / (L : ℝ) ^ 3) Filter.atTop

def Lower (b : ℝ) : Prop := b ≤ value

def Upper (b : ℝ) : Prop := value ≤ b
```

## Numerical facts for the lower bound

The proof assumes some finite numerical facts, as the proposition `Facts`, with their definitions in the namespace `Numerics`. They were checked in ball arithmetic by a generated program, which isn't shown.

Some assertions are random. `Passes d` says that those hold for a draw `d` of independent uniform numbers, whose law is `Chance.law`. Of them, `Facts` says only that they hold with probability above 10⁻⁹.

## Proof for the lower bound

Comments that start with `-->` or `/->` are Lean's own output: what is new in the first goal and its hypotheses before the next tactic, apart from very long entries. In them, … is a subterm that hasn't changed since that goal or hypothesis was last shown.

```lean
section
noncomputable section
namespace GC
structure Fcert : Prop where
  f0 : (∀ «i» : ℕ, «i» < (20001 : ℕ) → ((0 : ℝ) ≤ (∑ «m» ∈ Finset.range (16 : ℕ), (min (((Numerics.«pf» (3 : ℕ) «m») * ((Real.sqrt (Real.pi / (Nat.cast («m» + ((1 : ℕ) - «m»)) : ℝ))) ^ (3 : ℕ))) * (((Nat.cast «i» : ℝ) / (20000 : ℝ)) ^ (((60 : ℕ) / «m») - (4 : ℕ)))) … (the rest restates the numerics in Lean)
end GC
end

end
section

/-! The Lebesgue-Poisson integral over multisets of a finite type. -/
namespace GC
noncomputable section
open Finset Filter Topology

@[fun_prop] def Bdd {α : Type*} (F : α → ℝ) : Prop := ∃ C, ∀ a, |F a| ≤ C

section
variable {α β ι : Type*} {F G : α → ℝ}
@[fun_prop] theorem Bdd.const (c : ℝ) : Bdd fun _ : α => c := ⟨_, fun _ => le_rfl⟩
@[fun_prop] theorem Bdd.comp {g : β → α} (h : Bdd F) : Bdd fun b => F (g b) := h.imp fun _ h _ => h _
@[fun_prop] theorem Bdd.add (h : Bdd F) (k : Bdd G) : Bdd fun a => F a + G a :=
  let ⟨_, h⟩ := h; let ⟨_, k⟩ := k; ⟨_, fun a => (abs_add_le _ _).trans (add_le_add (h a) (k a))⟩
@[fun_prop] theorem Bdd.neg (h : Bdd F) : Bdd fun a => -F a := by simpa [Bdd] using h
@[fun_prop] theorem Bdd.abs (h : Bdd F) : Bdd fun a => |F a| := by simpa [Bdd] using h
@[fun_prop] theorem Bdd.sub (h : Bdd F) (k : Bdd G) : Bdd fun a => F a - G a := h.add k.neg
@[fun_prop] theorem Bdd.mul (h : Bdd F) (k : Bdd G) : Bdd fun a => F a * G a :=
  let ⟨_, h⟩ := h; let ⟨_, k⟩ := k
  ⟨_, fun a => (abs_mul _ _).trans_le (mul_le_mul (h a) (k a) (abs_nonneg _) ((abs_nonneg _).trans (h a)))⟩
@[fun_prop] theorem Bdd.div (h : Bdd F) (c : ℝ) : Bdd fun a => F a / c := h.mul (.const _)
@[fun_prop] theorem Bdd.pow (h : Bdd F) (n : ℕ) : Bdd fun a => F a ^ n :=
  let ⟨C, h⟩ := h; ⟨C ^ n, fun a => by rw [abs_pow]; gcongr; exact h a⟩
@[fun_prop] theorem Bdd.sqrt (h : Bdd F) : Bdd fun a => √(F a) :=
  let ⟨C, h⟩ := h; ⟨√C, fun a => by rw [abs_of_nonneg (by positivity)]; /-> ⊢ (fun a => √(F a)) a ≤ √C -/ exact Real.sqrt_le_sqrt (le_of_abs_le (h a))⟩
@[fun_prop] theorem Bdd.sum {F : ι → α → ℝ} (s : Finset ι) (h : ∀ i, Bdd (F i)) : Bdd fun a => ∑ i ∈ s, F i a := by
  choose C h using h
  --> C : ι → ℝ;  h : ∀ (i : ι) (a : α), |F i a| ≤ C i
  exact ⟨_, fun a => (abs_sum_le_sum_abs _ _).trans (sum_le_sum fun i _ => h i a)⟩
@[fun_prop] theorem Bdd.ite {p : α → Prop} {d : ∀ a, Decidable (p a)} (h : Bdd F) (k : Bdd G) :
    Bdd fun a => @ite _ (p a) (d a) (F a) (G a) :=
  let ⟨C, h⟩ := h; let ⟨D, k⟩ := k; ⟨max C D, fun a => by by_cases e : p a <;> simp [e, h a, k a]⟩
theorem Bdd.of_le (C : ℝ) (h0 : ∀ a, 0 ≤ F a) (h : ∀ a, F a ≤ C) : Bdd F :=
  ⟨C, fun a => (abs_of_nonneg (h0 a)).trans_le (h a)⟩
end

variable {X Y ι : Type*} [Fintype X] [Fintype Y] {l l' : X → ℝ} {F G : Multiset X → ℝ} {n : ℕ} {C : ℝ}

def iter (l : X → ℝ) : ℕ → (Multiset X → ℝ) → ℝ
  | 0, F => F 0
  | n + 1, F => ∑ x, l x * iter l n fun η => F (x ::ₘ η)

def LP (l : X → ℝ) (F : Multiset X → ℝ) : ℝ := ∑' n, iter l n F / n.factorial

theorem iter_add : iter l n (fun η => F η + G η) = iter l n F + iter l n G := by
  induction n generalizing F G <;> simp [iter, *, mul_add, sum_add_distrib]

theorem iter_mul (c : ℝ) : iter l n (fun η => c * F η) = c * iter l n F := by
  induction n generalizing F <;> simp [iter, *, mul_sum, mul_left_comm]

theorem iter_div (c : ℝ) : iter l n (fun η => F η / c) = iter l n F / c := by
  simp only [div_eq_inv_mul, iter_mul]

theorem iter_sum (s : Finset ι) (F : ι → Multiset X → ℝ) :
    iter l n (fun η => ∑ i ∈ s, F i η) = ∑ i ∈ s, iter l n (F i) := by
  induction n generalizing F <;> simp only [iter, *, mul_sum]
  --> a✝ : ∀ (F : ι → Multiset X → ℝ), (iter l n✝ fun η => ∑ i ∈ s, F i η) = ∑ i ∈ s, iter l n✝ (F i)
  --> ⊢ (∑ x, ∑ i ∈ s, l x * iter l n✝ fun η => F i (x ::ₘ η)) = ∑ i ∈ s, ∑ x, l x * iter l n✝ fun η => F i (x ::ₘ η)
  exact sum_comm

theorem iter_hasSum {F : ι → Multiset X → ℝ} (h : ∀ η, HasSum (F · η) (G η)) :
    HasSum (fun i => iter l n (F i)) (iter l n G) := by
  induction n generalizing F G with
  --> ⊢ HasSum (fun i => iter l 0 (F i)) (iter l 0 G)
  | zero => exact h 0
  --> ih : ∀ {G : Multiset X → ℝ} {F : ι → Multiset X → ℝ}, (∀ (η : Multiset X), HasSum (fun x => F x η) (G η)) → HasSum (fun i => iter l n (F i)) (iter l n G)
  --> ⊢ HasSum (fun i => iter l (n + 1) (F i)) (iter l (n + 1) G)
  | succ n ih => exact hasSum_sum fun x _ => (ih fun η => h _).mul_left _

theorem iter_mono (hl : ∀ x, 0 ≤ l x) (h : ∀ η, (∀ x ∈ η, l x ≠ 0) → F η ≤ G η) : iter l n F ≤ iter l n G := by
  induction n generalizing F G with
  --> ⊢ iter l 0 F ≤ iter l 0 G
  | zero => exact h 0 (by simp)
  | succ n ih =>
    --> ih : ∀ {F G : Multiset X → ℝ}, (∀ (η : Multiset X), (∀ x ∈ η, l x ≠ 0) → F η ≤ G η) → iter l n F ≤ iter l n G
    --> ⊢ iter l (n + 1) F ≤ iter l (n + 1) G
    refine sum_le_sum fun x _ => ?_
    --> x : X;  x✝ : x ∈ univ  ⊢ (l x * iter l n fun η => F (x ::ₘ η)) ≤ l x * iter l n fun η => G (x ::ₘ η)
    by_cases e : l x = 0
    --> e : l x = 0
    · simp [e]
    --> e : ¬l x = 0
    · exact mul_le_mul_of_nonneg_left (ih fun η k => h _ (Multiset.forall_mem_cons.2 ⟨e, k⟩)) (hl x)

theorem iter_congr (h : ∀ η : Multiset X, η.card = n → (∀ x ∈ η, l x ≠ 0) → F η = G η) : iter l n F = iter l n G := by
  induction n generalizing F G with
  --> h : ∀ (η : Multiset X), η.card = 0 → (∀ x ∈ η, l x ≠ 0) → F η = G η  ⊢ iter l 0 F = iter l 0 G
  | zero => exact h 0 rfl (by simp)
  | succ n ih =>
    --> ih : ∀ {F G : Multiset X → ℝ}, (∀ (η : Multiset X), η.card = n → (∀ x ∈ η, l x ≠ 0) → F η = G η) → iter l n F = iter l n G
    --> h : ∀ (η : Multiset X), η.card = n + 1 → (∀ x ∈ η, l x ≠ 0) → F η = G η
    --> ⊢ iter l (n + 1) F = iter l (n + 1) G
    refine sum_congr rfl fun x _ => ?_
    --> x : X;  x✝ : x ∈ univ  ⊢ (l x * iter l n fun η => F (x ::ₘ η)) = l x * iter l n fun η => G (x ::ₘ η)
    by_cases e : l x = 0
    --> e : l x = 0
    · simp [e]
    --> e : ¬l x = 0
    · rw [ih fun η c k => h _ (by simp [c]) (Multiset.forall_mem_cons.2 ⟨e, k⟩)]

theorem iter_const (c : ℝ) : iter l n (fun _ => c) = (∑ x, l x) ^ n * c := by
  induction n <;> simp [iter, *, ← sum_mul, pow_succ', mul_assoc]

theorem iter_abs (h : ∀ η, |F η| ≤ C) : |iter l n F| ≤ (∑ x, |l x|) ^ n * C := by
  induction n generalizing F with
  --> ⊢ |iter l 0 F| ≤ (∑ x, |l x|) ^ 0 * C
  | zero => simpa [iter] using h 0
  | succ n ih =>
    --> ih : ∀ {F : Multiset X → ℝ}, (∀ (η : Multiset X), |F η| ≤ C) → |iter l n F| ≤ (∑ x, |l x|) ^ n * C
    --> ⊢ |iter l (n + 1) F| ≤ (∑ x, |l x|) ^ (n + 1) * C
    rw [pow_succ', mul_assoc, sum_mul]
    --> ⊢ |iter l (n + 1) F| ≤ ∑ i, |l i| * ((∑ x, |l x|) ^ n * C)
    refine (abs_sum_le_sum_abs _ _).trans (sum_le_sum fun x _ => ?_)
    --> x : X;  x✝ : x ∈ univ  ⊢ |l x * iter l n fun η => F (x ::ₘ η)| ≤ |l x| * ((∑ x, |l x|) ^ n * C)
    grw [abs_mul, ih fun η => h _]

theorem iter_term (h : ∀ η, |F η| ≤ C) : ‖iter l n F / n.factorial‖ ≤ (∑ x, |l x|) ^ n / n.factorial * C := by
  grw [Real.norm_eq_abs, abs_div, iter_abs h, Nat.abs_cast, div_mul_eq_mul_div]

theorem exp_hasSum (x : ℝ) : HasSum (fun n => x ^ n / n.factorial) (Real.exp x) :=
  Real.exp_eq_exp_ℝ ▸ NormedSpace.expSeries_div_hasSum_exp x

def HasLP (l : X → ℝ) (F : Multiset X → ℝ) (c : ℝ) : Prop := HasSum (fun n => iter l n F / n.factorial) c

theorem HasLP.eq (h : HasLP l F C) : LP l F = C := h.tsum_eq

theorem Bdd.hasLP (h : Bdd F) (l : X → ℝ) : HasLP l F (LP l F) :=
  let ⟨C, h⟩ := h
  (Summable.of_norm_bounded ((exp_hasSum _).mul_right C).summable fun _ => iter_term h).hasSum

theorem HasLP.add {a b : ℝ} (h : HasLP l F a) (k : HasLP l G b) : HasLP l (fun η => F η + G η) (a + b) := by
  simpa only [HasLP, iter_add, add_div] using HasSum.add h k

theorem HasLP.mul {a : ℝ} (h : HasLP l F a) (c : ℝ) : HasLP l (fun η => c * F η) (c * a) := by
  simpa only [HasLP, iter_mul, mul_div] using HasSum.mul_left c h

theorem HasLP.sum {F : ι → Multiset X → ℝ} {a : ι → ℝ} (s : Finset ι) (h : ∀ i, HasLP l (F i) (a i)) :
    HasLP l (fun η => ∑ i ∈ s, F i η) (∑ i ∈ s, a i) := by
  simpa only [HasLP, iter_sum, sum_div] using hasSum_sum (s := s) fun i _ => h i

theorem HasLP.le {a b : ℝ} (h : HasLP l F a) (k : HasLP l G b) (hl : ∀ x, 0 ≤ l x)
    (e : ∀ η, (∀ x ∈ η, l x ≠ 0) → F η ≤ G η) : a ≤ b :=
  hasSum_le (fun n => by grw [iter_mono hl e]) h k

theorem LP_add (hF : Bdd F := by fun_prop) (hG : Bdd G := by fun_prop) :
    LP l (fun η => F η + G η) = LP l F + LP l G := ((hF.hasLP l).add (hG.hasLP l)).eq

theorem LP_mul (c : ℝ) : LP l (fun η => c * F η) = c * LP l F := by
  simp only [LP, iter_mul, mul_div_assoc, tsum_mul_left]

theorem LP_mul' (c : ℝ) : LP l (fun η => F η * c) = LP l F * c := by
  simp only [mul_comm _ c, LP_mul]

theorem LP_div (c : ℝ) : LP l (fun η => F η / c) = LP l F / c := LP_mul' _

theorem LP_neg : LP l (fun η => -F η) = -LP l F := by simpa using LP_mul (l := l) (F := F) (-1)

theorem LP_sub (hF : Bdd F := by fun_prop) (hG : Bdd G := by fun_prop) :
    LP l (fun η => F η - G η) = LP l F - LP l G := by
  simp only [sub_eq_add_neg]; /-> ⊢ (LP l fun η => F η + -G η) = LP l F + -LP l G -/ rw [LP_add, LP_neg]

theorem LP_sum {s : Finset ι} {F : ι → Multiset X → ℝ} (h : ∀ i, Bdd (F i) := by intro; fun_prop) :
    LP l (fun η => ∑ i ∈ s, F i η) = ∑ i ∈ s, LP l (F i) := (HasLP.sum s fun i => (h i).hasLP l).eq

theorem LP_const (c : ℝ) : LP l (fun _ => c) = Real.exp (∑ x, l x) * c := by
  simp only [LP, iter_const, mul_div_right_comm, tsum_mul_right, (exp_hasSum _).tsum_eq]

@[simp] theorem LP_zero : LP l (fun _ => 0) = 0 := by simp [LP_const]

theorem LP_mono (hl : ∀ x, 0 ≤ l x) (e : ∀ η, F η ≤ G η) (hF : Bdd F := by fun_prop) (hG : Bdd G := by fun_prop) :
    LP l F ≤ LP l G := (hF.hasLP l).le (hG.hasLP l) hl fun η _ => e η

theorem iter_nonneg (hl : ∀ x, 0 ≤ l x) (e : ∀ η, 0 ≤ F η) : 0 ≤ iter l n F / n.factorial := by
  grw [← iter_mono (F := fun _ => 0) hl fun η _ => e η]; /-> ⊢ 0 ≤ (iter l n fun x => 0) / ↑n.factorial -/ simp [iter_const]

theorem LP_nonneg (hl : ∀ x, 0 ≤ l x) (e : ∀ η, 0 ≤ F η) : 0 ≤ LP l F := tsum_nonneg fun _ => iter_nonneg hl e

theorem LP_ge (hl : ∀ x, 0 ≤ l x) (e : ∀ η, 0 ≤ F η) (hF : Bdd F := by fun_prop) : F 0 ≤ LP l F := by
  simpa [iter] using le_hasSum (hF.hasLP l) 0 fun _ _ => iter_nonneg hl e

theorem LP_pos (hl : ∀ x, 0 ≤ l x) (e : ∀ η, 0 < F η) (hF : Bdd F := by fun_prop) : 0 < LP l F :=
  (e 0).trans_le (LP_ge hl fun η => (e η).le)

theorem LP_congr (h : ∀ η : Multiset X, (∀ x ∈ η, l x ≠ 0) → F η = G η) : LP l F = LP l G :=
  tsum_congr fun n => by rw [iter_congr fun η _ => h η]

theorem LP_ext (h : ∀ η, F η = G η) : LP l F = LP l G := LP_congr fun η _ => h η

/-- `ring`, under sums. -/
syntax "sring" : tactic
macro_rules | `(tactic| sring) => `(tactic| first
  | ring1
  | (with_reducible first
      | refine Finset.sum_congr rfl fun _ _ => ?_
      | refine Finset.prod_congr rfl fun _ _ => ?_
      | refine LP_ext fun _ => ?_
      | refine tsum_congr fun _ => ?_
      | refine funext fun _ => ?_
      | refine congrArg₂ HAdd.hAdd ?_ ?_
      | refine congrArg₂ HSub.hSub ?_ ?_
      | refine congrArg₂ HMul.hMul ?_ ?_
      | refine congrArg₂ HDiv.hDiv ?_ ?_
      | refine congrArg _ ?_) <;> sring)

@[simp] theorem LP_null : LP (fun _ => 0) F = F 0 := by
  rw [LP_congr (G := fun _ => F 0) fun η h => by rw [Multiset.eq_zero_of_forall_notMem fun x k => h x k rfl]]
  --> ⊢ (LP (fun x => 0) fun x => F 0) = F 0
  simp [LP_const]

theorem LP_abs (h : ∀ η, |F η| ≤ C) : |LP l F| ≤ Real.exp (∑ x, |l x|) * C :=
  tsum_of_norm_bounded (E := ℝ) ((exp_hasSum _).mul_right C) fun _ => iter_term h

@[fun_prop] theorem Bdd.LP {F : ι → Multiset X → ℝ} (h : Bdd fun p : ι × Multiset X => F p.1 p.2) :
    Bdd fun i => LP l (F i) := let ⟨_, h⟩ := h; ⟨_, fun i => LP_abs fun η => h (i, η)⟩

theorem LP_prod (e : X → ℝ) : LP l (fun η => (η.map e).prod * F η) = LP (fun x => l x * e x) F := by
  refine tsum_congr fun n => ?_
  --> n : ℕ  ⊢ (iter l n …) / ↑n.factorial = iter (fun x => l x * e x) n F / ↑n.factorial
  congr 1
  --> ⊢ (iter l n fun η => (Multiset.map e η).prod * F η) = iter (fun x => l x * e x) n F
  induction n generalizing F <;> simp [iter, mul_assoc, iter_mul, *]

theorem LP_map [DecidableEq Y] (p : X → Y) (F : Multiset Y → ℝ) :
    LP l (fun η => F (η.map p)) = LP (fun y => ∑ x, if p x = y then l x else 0) F := by
  refine tsum_congr fun n => ?_
  --> n : ℕ  ⊢ (iter l n fun η => F (Multiset.map p η)) / ↑n.factorial = iter … n F / ↑n.factorial
  congr 1
  --> ⊢ (iter l n fun η => F (Multiset.map p η)) = iter (fun y => ∑ x, if p x = y then l x else 0) n F
  induction n generalizing F with
  --> ⊢ (iter l 0 fun η => F (Multiset.map p η)) = iter (fun y => ∑ x, if p x = y then l x else 0) 0 F
  | zero => rfl
  --> ih : ∀ (F : Multiset Y → ℝ), (iter l n fun η => F (Multiset.map p η)) = iter (fun y => ∑ x, if p x = y then l x else 0) n F
  --> ⊢ (iter l (n + 1) fun η => F (Multiset.map p η)) = iter (fun y => ∑ x, if p x = y then l x else 0) (n + 1) F
  | succ n ih => simp only [iter, ← ih, sum_mul]; rw [sum_comm]; /-> ⊢ (∑ x, l x * iter l n fun η => F (Multiset.map p (x ::ₘ η))) = ∑ y, ∑ x, (if p y = x then l y else 0) * iter l n fun η => F (x ::ₘ Multiset.map p η) -/ simp

theorem LP_equiv (p : X ≃ Y) (l : Y → ℝ) (F : Multiset Y → ℝ) : LP (fun x => l (p x)) (fun η => F (η.map p)) = LP l F := by
  classical
  rw [LP_map]; congr; ext y; /-> y : Y  ⊢ (∑ x, if p x = y then l (p x) else 0) = l y -/ simp [← p.eq_symm_apply]

def iter2 (l l' : X → ℝ) (n : ℕ) (H : Multiset X → Multiset X → ℝ) : ℝ :=
  ∑ p ∈ antidiagonal n, (n.choose p.1 : ℝ) * iter l p.1 fun ξ => iter l' p.2 (H ξ)

theorem iter2_succ (H) : iter2 l l' (n + 1) H =
    ∑ x, (l x * iter2 l l' n (fun ξ η => H (x ::ₘ ξ) η) + l' x * iter2 l l' n fun ξ η => H ξ (x ::ₘ η)) := by
  rw [iter2, sum_antidiagonal_choose_succ_mul fun i j => iter l i fun ξ => iter l' j (H ξ), ← sum_add_distrib]
  --> ⊢ ∑ x ∈ HasAntidiagonal.antidiagonal n, ((↑(n.choose x.1) * iter l x.1 fun ξ => iter l' (x.2 + 1) (H ξ)) + ↑(n.choose x.2) * iter l (x.1 + 1) fun ξ => iter l' x.2 (H ξ)) = …
  simp only [iter, iter2, iter_sum, iter_mul, mul_sum, ← sum_add_distrib]
  rw [sum_comm]
  refine sum_congr rfl fun x _ => sum_congr rfl fun p hp => ?_
  --> x : X;  x✝ : x ∈ univ;  p : ℕ × ℕ;  hp : p ∈ HasAntidiagonal.antidiagonal n
  --> ⊢ ↑(n.choose p.1) * (l' x * iter l p.1 fun η => iter l' p.2 fun η_1 => H η (x ::ₘ η_1)) + ↑(n.choose p.2) * (l x * iter l p.1 fun η => iter l' p.2 (H (x ::ₘ η))) = l x * (↑(n.choose p.1) * iter l p.1 fun ξ => iter l' p.2 fun η => H (x ::ₘ ξ) η) + l' x * (↑(n.choose p.1) * iter l p.1 fun ξ => iter l' p.2 fun η => H ξ (x ::ₘ η))
  simp only [Nat.choose_symm_of_eq_add (HasAntidiagonal.mem_antidiagonal.1 hp).symm]
  --> ⊢ ↑(n.choose p.2) * … + … = l x * (↑(n.choose p.2) * …) + l' x * (↑(n.choose p.2) * iter l p.1 fun η => iter l' p.2 fun η_1 => H η (x ::ₘ η_1))
  ring

theorem LP_double (H : Multiset X → Multiset X → ℝ) (hF : Bdd fun p : _ × _ => H p.1 p.2 := by fun_prop) :
    (LP l fun ξ => LP l' (H ξ)) = ∑' n, iter2 l l' n H / n.factorial := by
  let f (p : ℕ × ℕ) := iter l p.1 (fun ξ => iter l' p.2 (H ξ) / p.2.factorial) / p.1.factorial
  obtain ⟨C, h⟩ := hF
  --> C : ℝ;  h : ∀ (a : Multiset X × Multiset X), |(fun p => H p.1 p.2) a| ≤ C
  have hs : Summable f := by
    refine .of_norm_bounded ?_ fun p => iter_term fun ξ => iter_term fun η => h (ξ, η)
    --> ⊢ Summable fun p => (∑ x, |l x|) ^ p.1 / ↑p.1.factorial * ((∑ x, |l' x|) ^ p.2 / ↑p.2.factorial * C)
    have := summable_mul_of_summable_norm (exp_hasSum (∑ x, |l x|)).summable.norm ((exp_hasSum (∑ x, |l' x|)).mul_right C).summable.norm
    --> this : Summable fun x => (∑ x, |l x|) ^ x.1 / ↑x.1.factorial * ((∑ x, |l' x|) ^ x.2 / ↑x.2.factorial * C)
    exact this
  have h1 : HasLP l (fun ξ => LP l' (H ξ)) (∑' p, f p) :=
    hs.hasSum.prod_fiberwise fun i => (iter_hasSum (n := i) fun ξ => Bdd.hasLP (F := H ξ) ⟨C, fun η => h (ξ, η)⟩ l').div_const (i.factorial : ℝ)
  rw [h1.eq]
  --> ⊢ ∑' (p : ℕ × ℕ), f p = ∑' (n : ℕ), iter2 l l' n H / ↑n.factorial
  refine .symm <| HasSum.tsum_eq <| (((HasAntidiagonal.sigmaAntidiagonalEquivProd (A := ℕ)).hasSum_iff (f := f)).2 hs.hasSum).sigma fun n => ?_
  --> n : ℕ
  --> ⊢ HasSum (fun c => (f ∘ ⇑HasAntidiagonal.sigmaAntidiagonalEquivProd) ⟨n, c⟩) (iter2 l l' n H / ↑n.factorial)
  suffices iter2 l l' n H / n.factorial = ∑ p ∈ antidiagonal n, f p from this ▸ (antidiagonal n).hasSum f
  rw [iter2, sum_div]
  --> ⊢ ∑ i ∈ HasAntidiagonal.antidiagonal n, (↑(n.choose i.1) * iter l i.1 fun ξ => iter l' i.2 (H ξ)) / ↑n.factorial = …
  refine sum_congr rfl fun p hp => ?_
  --> p : ℕ × ℕ;  hp : p ∈ HasAntidiagonal.antidiagonal n
  --> ⊢ (↑(n.choose p.1) * iter l p.1 fun ξ => iter l' p.2 (H ξ)) / ↑n.factorial = f p
  simp only [f, iter_div, ← HasAntidiagonal.mem_antidiagonal.1 hp, Nat.cast_add_choose]
  --> ⊢ (↑(p.1 + p.2).factorial / (↑p.1.factorial * ↑p.2.factorial) * …) / ↑(p.1 + p.2).factorial = (iter l p.1 fun ξ => iter l' p.2 (H ξ)) / ↑p.2.factorial / ↑p.1.factorial
  field_simp

theorem LP_split (hF : Bdd F := by fun_prop) :
    LP (fun x => l x + l' x) F = LP l fun ξ => LP l' fun η => F (ξ + η) := by
  rw [LP_double _, LP]; clear hF
  --> ⊢ ∑' (n : ℕ), iter (fun x => l x + l' x) n F / ↑n.factorial = ∑' (n : ℕ), (iter2 l l' n fun ξ η => F (ξ + η)) / ↑n.factorial
  congr! 3 with n
  --> n : ℕ  ⊢ iter (fun x => l x + l' x) n F = iter2 l l' n fun ξ η => F (ξ + η)
  induction n generalizing F with
  --> ⊢ iter (fun x => l x + l' x) 0 F = iter2 l l' 0 fun ξ η => F (ξ + η)
  | zero => simp [iter, iter2]
  --> ih : ∀ {F : Multiset X → ℝ}, iter (fun x => l x + l' x) n F = iter2 l l' n fun ξ η => F (ξ + η)
  --> ⊢ iter (fun x => l x + l' x) (n + 1) F = iter2 l l' (n + 1) fun ξ η => F (ξ + η)
  | succ n ih => simp [iter, iter2_succ, ih, add_mul]

theorem LP_tendsto {f : Filter ι} {L : ι → X → ℝ} {H : ι → Multiset X → ℝ} (hl : ∀ x, Tendsto (L · x) f (𝓝 (l x)))
    (h : ∀ η, Tendsto (H · η) f (𝓝 (F η))) (b : ∀ᶠ i in f, ∀ η, |H i η| ≤ C) : Tendsto (fun i => LP (L i) (H i)) f (𝓝 (LP l F)) := by
  refine tendsto_tsum_of_dominated_convergence ((exp_hasSum (∑ x, |l x| + 1)).mul_right C).summable (fun n => .div_const ?_ _) ?_
  --> n : ℕ  ⊢ Tendsto (fun x => iter (L x) n (H x)) f (𝓝 (iter l n F))
  · clear b
    induction n generalizing H F with
    --> ⊢ Tendsto (fun x => iter (L x) 0 (H x)) f (𝓝 (iter l 0 F))
    | zero => exact h 0
    --> ih : ∀ {F : Multiset X → ℝ} {H : ι → Multiset X → ℝ}, (∀ (η : Multiset X), Tendsto (fun x => H x η) f (𝓝 (F η))) → Tendsto (fun x => iter (L x) n (H x)) f (𝓝 (iter l n F))
    --> ⊢ Tendsto (fun x => iter (L x) (n + 1) (H x)) f (𝓝 (iter l (n + 1) F))
    | succ n ih => exact tendsto_finsetSum _ fun x _ => (hl x).mul (ih fun η => h _)
  --> ⊢ ∀ᶠ (n : ι) in f, ∀ (k : ℕ), ‖iter (L n) k (H n) / ↑k.factorial‖ ≤ (∑ x, |l x| + 1) ^ k / ↑k.factorial * C
  · filter_upwards [b, (tendsto_finsetSum univ fun x _ => (hl x).abs).eventually_le_const (lt_add_one _)] with i b k n
    --> i : ι;  b : ∀ (η : Multiset X), |H i η| ≤ C;  k : ∑ c, |L i c| ≤ ∑ c, |l c| + 1;  n : ℕ
    --> ⊢ ‖iter (L i) n (H i) / ↑n.factorial‖ ≤ (∑ x, |l x| + 1) ^ n / ↑n.factorial * C
    have := (abs_nonneg _).trans (b 0)
    --> this : 0 ≤ C
    grw [iter_term b, k]

theorem LP_taylor (h : ∀ η, |F η| ≤ C) :
    |LP l F - (F 0 + ∑ x, l x * F {x})| ≤ (Real.exp (∑ x, |l x|) - 1 - ∑ x, |l x|) * C := by
  have := ((hasSum_nat_add_iff' 2).2 (Bdd.hasLP ⟨C, h⟩ l)).norm_le_of_bounded
    (((hasSum_nat_add_iff' 2).2 (exp_hasSum _)).mul_right C) fun n => iter_term h
  --> this : ‖LP l F - ∑ i ∈ range 2, iter l i F / ↑i.factorial‖ ≤ (Real.exp (∑ x, |l x|) - ∑ i ∈ range 2, (∑ x, |l x|) ^ i / ↑i.factorial) * C
  simpa [sum_range_succ, iter, sub_sub] using this

theorem LP_deriv {l : ℝ → X → ℝ} {t : ℝ} (h : ∀ x, HasDerivAt (l · x) (l' x) t) (hF : Bdd F := by fun_prop) :
    HasDerivAt (fun s => LP (l s) F) (∑ x, l' x * LP (l t) fun η => F (x ::ₘ η)) t := by
  let G (ξ) := LP (l t) fun η => F (ξ + η)
  obtain ⟨C, hC⟩ : Bdd G := by fun_prop
  have C0 : 0 ≤ C := (abs_nonneg _).trans (hC 0)
  have e (s) : LP (l s) F = LP (fun x => l s x - l t x) G := by rw [← LP_split]; /-> ⊢ LP (l s) F = LP (fun x => l s x - l t x + l t x) F -/ simp
  have o : (fun s => ∑ x, |l s x - l t x|) =O[𝓝 t] fun s => s - t := .fun_sum fun x _ => (h x).isBigO_sub.abs_left
  have z := o.trans_tendsto (tendsto_sub_nhds_zero_iff.2 tendsto_id)
  --> z : Tendsto (fun s => ∑ x, |l s x - l t x|) (𝓝 t) (𝓝 0)
  have h1 : HasDerivAt (fun s => LP (l s) F - (G 0 + ∑ x, (l s x - l t x) * G {x})) 0 t := by
    refine .of_isLittleO <| Asymptotics.IsBigO.trans_isLittleO (.of_bound C <| .of_forall fun s => ?_)
      (((Real.hasDerivAt_exp 0).isLittleO.comp_tendsto z).trans_isBigO (o.congr_left (by simp)))
    --> s : ℝ
    --> ⊢ ‖… - (LP (l t) F - (G 0 + ∑ x, (l t x - l t x) * G {x})) - (s - t) • 0‖ ≤ C * ‖((fun x' => Real.exp x' - Real.exp 0 - (x' - 0) • Real.exp 0) ∘ fun s => ∑ x, |l s x - l t x|) s‖
    have := (LP_taylor (l := fun x => l s x - l t x) hC).trans (mul_le_mul_of_nonneg_right (le_abs_self _) C0)
    --> this : |LP (fun x => l s x - l t x) G - (G 0 + ∑ x, (l s x - l t x) * G {x})| ≤ |Real.exp (∑ x, |l s x - l t x|) - 1 - ∑ x, |l s x - l t x|| * C
    simpa [e, mul_comm C] using this
  simpa [G] using h1.fun_add ((HasDerivAt.fun_sum (u := univ) fun x _ => ((h x).sub_const (l t x)).mul_const (G {x})).const_add (G 0))

open Classical in
/-- The sum over the particles `x` of `G x (the others)`. -/
def pick (G : X → Multiset X → ℝ) (η : Multiset X) : ℝ := (η.map fun x => G x (η.erase x)).sum

@[simp] theorem pick_zero {X : Type*} (G : X → Multiset X → ℝ) : pick G 0 = 0 := rfl

@[simp] theorem pick_cons {X : Type*} (G : X → Multiset X → ℝ) (y η) :
    pick G (y ::ₘ η) = G y η + pick (fun x ξ => G x (y ::ₘ ξ)) η := by
  classical
  simp +contextual [pick, Multiset.erase_cons_tail_of_mem]

theorem mul_pick {X : Type*} (F : Multiset X → ℝ) (G : X → Multiset X → ℝ) (η) :
    F η * pick G η = pick (fun x ξ => F (x ::ₘ ξ) * G x ξ) η := by
  classical
  simp +contextual [pick, Multiset.sum_map_mul_left]

theorem iter_pick (G : X → Multiset X → ℝ) : iter l (n + 1) (pick G) = (n + 1) * ∑ x, l x * iter l n (G x) := by
  induction n generalizing G with
  --> ⊢ iter l (0 + 1) (pick G) = (↑0 + 1) * ∑ x, l x * iter l 0 (G x)
  | zero => simp [iter, -Multiset.cons_zero]
  | succ n ih =>
    --> ih : ∀ (G : X → Multiset X → ℝ), iter l (n + 1) (pick G) = (↑n + 1) * ∑ x, l x * iter l n (G x)
    --> ⊢ iter l (n + 1 + 1) (pick G) = (↑(n + 1) + 1) * ∑ x, l x * iter l (n + 1) (G x)
    rw [iter]
    --> ⊢ (∑ x, l x * iter l (n + 1) fun η => pick G (x ::ₘ η)) = (↑(n + 1) + 1) * ∑ x, l x * iter l (n + 1) (G x)
    simp only [pick_cons, iter_add, ih, mul_add, sum_add_distrib]
    --> ⊢ ∑ x, l x * iter l (n + 1) (G x) + ∑ x, l x * ((↑n + 1) * ∑ x_1, l x_1 * iter l n fun ξ => G x_1 (x ::ₘ ξ)) = …
    rw [add_comm, add_one_mul]
    --> ⊢ … + ∑ x, l x * iter l (n + 1) (G x) = ↑(n + 1) * ∑ x, l x * iter l (n + 1) (G x) + ∑ x, l x * iter l (n + 1) (G x)
    congr 1
    --> ⊢ ∑ x, l x * ((↑n + 1) * ∑ x_1, l x_1 * iter l n fun ξ => G x_1 (x ::ₘ ξ)) = ↑(n + 1) * ∑ x, l x * iter l (n + 1) (G x)
    simp only [iter, mul_sum]
    --> ⊢ ∑ x, ∑ i, l x * ((↑n + 1) * (l i * iter l n fun ξ => G i (x ::ₘ ξ))) = ∑ x, ∑ i, ↑(n + 1) * (l x * (l i * iter l n fun η => G x (i ::ₘ η)))
    rw [sum_comm]; congr! 2; push_cast; /-> x✝¹ : X;  a✝¹ : x✝¹ ∈ univ;  x✝ : X;  a✝ : x✝ ∈ univ  ⊢ l x✝ * ((↑n + 1) * (l x✝¹ * iter l n fun ξ => G x✝¹ (x✝ ::ₘ ξ))) = (↑n + 1) * (l x✝¹ * (l x✝ * iter l n fun ξ => G x✝¹ (x✝ ::ₘ ξ))) -/ ring

/-- Mecke's formula. -/
theorem HasLP.pick {G : X → Multiset X → ℝ} {a : X → ℝ} (h : ∀ x, HasLP l (G x) (a x)) :
    HasLP l (pick G) (∑ x, l x * a x) := by
  refine (hasSum_nat_add_iff' 1).1 ?_
  --> ⊢ HasSum (fun n => iter l (n + 1) (GC.pick G) / ↑(n + 1).factorial) (∑ x, l x * a x - ∑ i ∈ range 1, iter l i (GC.pick G) / ↑i.factorial)
  rw [show ∑ i ∈ range 1, iter l i (GC.pick G) / i.factorial = 0 by simp [iter], sub_zero]
  --> ⊢ HasSum (fun n => iter l (n + 1) (GC.pick G) / ↑(n + 1).factorial) (∑ x, l x * a x)
  refine (hasSum_sum (s := univ) fun x _ => HasSum.mul_left (l x) (h x)).congr_fun fun n => ?_
  --> n : ℕ  ⊢ iter l (n + 1) (GC.pick G) / ↑(n + 1).factorial = ∑ i, l i * (iter l n (G i) / ↑n.factorial)
  simp only [iter_pick, mul_div, ← sum_div, Nat.factorial_succ]; push_cast; /-> ⊢ ((↑n + 1) * ∑ x, l x * iter l n (G x)) / ((↑n + 1) * ↑n.factorial) = (∑ i, l i * iter l n (G i)) / ↑n.factorial -/ field_simp

def lin {X : Type*} (a : X → ℝ) (η : Multiset X) : ℝ := (η.map a).sum

section
variable {X Y : Type*} (a : X → ℝ)
@[simp] theorem lin_zero : lin a 0 = 0 := rfl
@[simp] theorem lin_cons (x η) : lin a (x ::ₘ η) = a x + lin a η := by simp [lin]
@[simp] theorem lin_singleton (x) : lin a {x} = a x := by simp [lin]
@[simp] theorem lin_add (ξ η) : lin a (ξ + η) = lin a ξ + lin a η := by simp [lin]
@[simp] theorem lin_map (p : Y → X) (η : Multiset Y) : lin a (η.map p) = lin (fun y => a (p y)) η := by simp [lin]
@[simp] theorem lin_const (c : ℝ) (η : Multiset X) : lin (fun _ => c) η = η.card * c := by simp [lin]
theorem lin_fadd (b : X → ℝ) (η) : lin (fun x => a x + b x) η = lin a η + lin b η := by simp [lin]
theorem lin_sum (s : Finset ι) (η : ι → Multiset X) : lin a (∑ i ∈ s, η i) = ∑ i ∈ s, lin a (η i) := by
  induction s using Finset.cons_induction <;> simp [*]
variable {a}
theorem lin_mono {b : X → ℝ} {η} (h : ∀ x ∈ η, a x ≤ b x) : lin a η ≤ lin b η := Multiset.sum_map_le_sum_map _ _ h
theorem lin_congr {b : X → ℝ} {η} (h : ∀ x ∈ η, a x = b x) : lin a η = lin b η := congrArg _ (Multiset.map_congr rfl h)
theorem lin_nonneg (h : ∀ x, 0 ≤ a x) (η) : 0 ≤ lin a η := by simpa using lin_mono (η := η) fun x _ => h x
end

theorem HasLP.lin {c : X → ℝ} (h : ∀ x, HasLP l (fun η => F (x ::ₘ η)) (c x)) (a : X → ℝ) :
    HasLP l (fun η => F η * lin a η) (∑ x, l x * (a x * c x)) := by
  convert HasLP.pick fun x => (h x).mul (a x) with η
  --> η : Multiset X  ⊢ F η * GC.lin a η = GC.pick (fun x η => a x * F (x ::ₘ η)) η
  simp only [mul_comm (a _)]
  --> ⊢ F η * GC.lin a η = GC.pick (fun x η => F (x ::ₘ η) * a x) η
  exact mul_pick F (fun x _ => a x) η

open Classical in
def cap (K : ℕ) (η : Multiset X) : ℝ := if ∀ x, η.count x ≤ K then 1 else 0

@[fun_prop] theorem Bdd.cap (K : ℕ) : Bdd (cap (X := X) K) := by unfold GC.cap; /-> ⊢ Bdd fun η => if ∀ (x : X), Multiset.count x η ≤ K then 1 else 0 -/ fun_prop

theorem cap_eq_one {K : ℕ} {η : Multiset X} (h : η.card ≤ K) : cap K η = 1 := by
  classical exact if_pos fun x => (Multiset.count_le_card _ _).trans h

theorem LP_cap (l : X → ℝ) (ξ : Multiset X) (F : Multiset X → ℝ) (hF : Bdd F := by fun_prop) :
    Tendsto (fun K => LP l fun η => cap K (ξ + η) * F η) atTop (𝓝 (LP l F)) := by
  obtain ⟨C, h⟩ := hF
  --> C : ℝ;  h : ∀ (a : Multiset X), |F a| ≤ C
  refine tendsto_tsum_of_dominated_convergence ((exp_hasSum _).mul_right C).summable (fun n => ?_)
    (.of_forall fun K n => iter_term fun η => le_trans ?_ (h η))
  --> n : ℕ
  --> ⊢ Tendsto (fun x => (iter l n fun η => cap x (ξ + η) * F η) / ↑n.factorial) atTop (𝓝 (iter l n F / ↑n.factorial))
  · refine tendsto_atTop_of_eventually_const (i₀ := ξ.card + n) fun K hK => ?_
    --> K : ℕ;  hK : K ≥ ξ.card + n
    --> ⊢ (iter l n fun η => cap K (ξ + η) * F η) / ↑n.factorial = iter l n F / ↑n.factorial
    rw [iter_congr fun η e _ => ?_]
    --> η : Multiset X;  e : η.card = n;  x✝ : ∀ x ∈ η, l x ≠ 0  ⊢ cap K (ξ + η) * F η = F η
    rw [cap_eq_one (by simpa [e]), one_mul]
  --> K n : ℕ;  η : Multiset X  ⊢ |cap K (ξ + η) * F η| ≤ |F η|
  · unfold cap; /-> ⊢ |(if ∀ (x : X), Multiset.count x (ξ + η) ≤ K then 1 else 0) * F η| ≤ |F η| -/ split_ifs <;> simp

end
end GC

end
section

/-! Periodised Gaussians: Poisson summation and tails. -/
namespace GC
noncomputable section
open Finset Real Filter Topology MeasureTheory UnitAddTorus
open scoped Complex

abbrev R3 := Fin 3 → ℝ
abbrev Z3 := Fin 3 → ℤ
abbrev C3 := Fin 3 → ℂ
abbrev T3 := UnitAddTorus (Fin 3)
abbrev μT : Measure T3 := .pi fun _ => AddCircle.haarAddCircle

def toT : R3 →+ T3 := .mk' (fun x i => x i) fun _ _ => rfl
def ofZ : Z3 →+ R3 := .mk' (fun k i => k i) fun _ _ => by ext; /-> x✝ : Fin 3  ⊢ ↑((x✝² + x✝¹) x✝) = ((fun i => ↑(x✝² i)) + fun i => ↑(x✝¹ i)) x✝ -/ simp
@[simp] theorem ofZ_apply (k i) : ofZ k i = k i := rfl
theorem toT_apply (x i) : toT x i = x i := rfl
def sq3 (x : R3) : ℝ := ∑ i, x i ^ 2
theorem sq3_nonneg (x) : 0 ≤ sq3 x := by unfold sq3; positivity
theorem sq3_smul (a : ℝ) (x) : sq3 (a • x) = a ^ 2 * sq3 x := by simp [sq3, mul_pow, mul_sum]
@[simp] theorem sq3_zero : sq3 0 = 0 := by simp [sq3]
@[simp] theorem sq3_neg (x) : sq3 (-x) = sq3 x := by simp [sq3]
def rep (t : T3) : R3 := fun i => AddCircle.equivIoc 1 (-2⁻¹) (t i)
@[simp] theorem toT_rep (t) : toT (rep t) = t := funext fun _ => AddCircle.coe_equivIoc
theorem rep_le (t i) : |rep t i| ≤ 1 - 2⁻¹ := by
  obtain ⟨a, b⟩ := (AddCircle.equivIoc 1 (-2⁻¹) (t i)).2
  --> a : -2⁻¹ < ↑((AddCircle.equivIoc 1 (-2⁻¹)) (t i))
  --> b : ↑((AddCircle.equivIoc 1 (-2⁻¹)) (t i)) ≤ -2⁻¹ + 1
  rw [rep, abs_le]; /-> ⊢ -(1 - 2⁻¹) ≤ ↑((AddCircle.equivIoc 1 (-2⁻¹)) (t i)) ∧ ↑((AddCircle.equivIoc 1 (-2⁻¹)) (t i)) ≤ 1 - 2⁻¹ -/ constructor <;> linarith
@[simp] theorem toT_ofZ (k) : toT (ofZ k) = 0 := by ext; /-> x✝ : Fin 3  ⊢ toT (ofZ k) x✝ = 0 x✝ -/ simp [toT_apply]
theorem toT_eq {x y} (h : toT x = toT y) : ∃ k, x = y + ofZ k := by
  choose k e using fun i => (AddCircle.coe_eq_zero_iff (1 : ℝ) (x := x i - y i)).1 (sub_eq_zero.2 (congrFun h i))
  --> k : Fin 3 → ℤ;  e : ∀ (i : Fin 3), k i • 1 = x i - y i
  exact ⟨k, funext fun i => by simp_all⟩
theorem cont_toT {E : Type*} [TopologicalSpace E] {f : T3 → E} : (Continuous fun x => f (toT x)) ↔ Continuous f :=
  (IsOpenQuotientMap.piMap fun _ : Fin 3 => QuotientAddGroup.isOpenQuotientMap_mk).continuous_comp_iff

theorem hasSum_pi {𝕜 : Type*} [RCLike 𝕜] {n} {f : Fin n → ℤ → 𝕜} {a : Fin n → 𝕜} (h : ∀ i, HasSum (f i) (a i)) :
    HasSum (fun k : Fin n → ℤ => ∏ i, f i (k i)) (∏ i, a i) := by
  induction n with
  --> f : Fin 0 → ℤ → 𝕜;  a : Fin 0 → 𝕜;  h : ∀ (i : Fin 0), HasSum (f i) (a i)
  | zero => simp
  | succ n ih =>
    --> ih : ∀ {f : Fin n → ℤ → 𝕜} {a : Fin n → 𝕜}, (∀ (i : Fin n), HasSum (f i) (a i)) → HasSum (fun k => ∏ i, f i (k i)) (∏ i, a i)
    --> f : Fin (n + 1) → ℤ → 𝕜;  a : Fin (n + 1) → 𝕜;  h : ∀ (i : Fin (n + 1)), HasSum (f i) (a i)
    have k := ih fun i => h i.succ
    --> k : HasSum (fun k => ∏ i, f i.succ (k i)) (∏ i, a i.succ)
    have s := summable_mul_of_summable_norm (h 0).summable.norm k.summable.norm
    --> s : Summable fun x => f 0 x.1 * ∏ i, f i.succ (x.2 i)
    have := (h 0).mul k s
    --> this : HasSum (fun x => f 0 x.1 * ∏ i, f i.succ (x.2 i)) (a 0 * ∏ i, a i.succ)
    rw [← (Fin.consEquiv _).hasSum_iff]
    --> ⊢ HasSum ((fun k => ∏ i, f i (k i)) ∘ ⇑(Fin.consEquiv fun i => ℤ)) (∏ i, a i)
    simpa [Fin.prod_univ_succ, Function.comp_def] using this

def gs (a : ℝ) (w x : R3) : ℂ := ∏ i, cexp (-a * x i ^ 2 + .I * w i * x i)
def gsF (a : ℝ) (w G : R3) : ℝ := √(π / a) ^ 3 * exp (-sq3 (G - w) / (4 * a))

theorem theta_hasSum {a : ℝ} (h : 0 < a) (b c : ℂ) :
    HasSum (fun j : ℤ => cexp (c + (b * j - a * j ^ 2))) (cexp c * jacobiTheta₂ (b / (2 * π * .I)) ((a / π : ℝ) * .I)) :=
  ((hasSum_jacobiTheta₂_term _ (by simp [h, pi_pos])).mul_left _).congr_fun fun j => by
    --> ⊢ cexp (c + (b * ↑j - ↑a * ↑j ^ 2)) = cexp c * jacobiTheta₂_term j (b / (2 * ↑π * Complex.I)) (↑(a / π) * Complex.I)
    rw [jacobiTheta₂_term, Complex.exp_add]; congr 2; push_cast; field_simp; /-> ⊢ ↑j * (b - ↑j * ↑a) = ↑j * (b + ↑j * ↑a * Complex.I ^ 2) -/ simp [sub_eq_add_neg]

theorem gs1_summable {a ℓ : ℝ} (h : 0 < a) (hℓ : 0 < ℓ) (w x : ℝ) :
    Summable fun j : ℤ => cexp (-a * (ℓ * (x + j)) ^ 2 + .I * w * (ℓ * (x + j))) :=
  (theta_hasSum (a := a * ℓ ^ 2) (by positivity) (-2 * a * ℓ ^ 2 * x + .I * w * ℓ) (-a * (ℓ * x) ^ 2 + .I * w * ℓ * x)).summable.congr
    fun j => by push_cast; /-> ⊢ cexp (-↑a * (↑ℓ * ↑x) ^ 2 + Complex.I * ↑w * ↑ℓ * ↑x + ((-2 * ↑a * ↑ℓ ^ 2 * ↑x + Complex.I * ↑w * ↑ℓ) * ↑j - ↑a * ↑ℓ ^ 2 * ↑j ^ 2)) = cexp (-↑a * (↑ℓ * (↑x + ↑j)) ^ 2 + Complex.I * ↑w * (↑ℓ * (↑x + ↑j))) -/ sring

theorem poisson1 {a ℓ : ℝ} (h : 0 < a) (hℓ : 0 < ℓ) (w x : ℝ) :
    HasSum (fun k : ℤ => (√(π / a) / ℓ : ℝ) * cexp (-(2 * π / ℓ * k - w) ^ 2 / (4 * a) + 2 * π * .I * k * x))
      (∑' j : ℤ, cexp (-a * (ℓ * (x + j)) ^ 2 + .I * w * (ℓ * (x + j)))) := by
  have : (a : ℂ) ≠ 0 := mod_cast h.ne'
  have : (ℓ : ℂ) ≠ 0 := mod_cast hℓ.ne'
  have e (k : ℤ) : -(2 * π / ℓ * k - w) ^ 2 / (4 * a) + 2 * π * Complex.I * k * x =
      -w ^ 2 / (4 * a) + (-π * (π / a / ℓ ^ 2 : ℝ) * k ^ 2 + 2 * π * (w / (2 * a * ℓ) + .I * x) * k) := by push_cast; /-> ⊢ … = -↑w ^ 2 / (4 * ↑a) + (-↑π * (↑π / ↑a / ↑ℓ ^ 2) * ↑k ^ 2 + …) -/ ring
  refine (Summable.mul_left _ <| (theta_hasSum (a := π ^ 2 / a / ℓ ^ 2) (by positivity) (2 * π * (w / (2 * a * ℓ) + .I * x))
    (-w ^ 2 / (4 * a))).summable.congr fun j => by push_cast; sring).hasSum_iff.2 ?_
  --> ⊢ ∑' (b : ℤ), ↑(√(π / a) / ℓ) * cexp (-(2 * ↑π / ↑ℓ * ↑b - ↑w) ^ 2 / (4 * ↑a) + 2 * ↑π * Complex.I * ↑b * ↑x) = ∑' (j : ℤ), …
  have s : ((π / a / ℓ ^ 2 : ℝ) : ℂ) ^ (1 / 2 : ℂ) = (√(π / a) / ℓ : ℝ) := by
    rw [show √(π / a) / ℓ = √(π / a / ℓ ^ 2) by simp [hℓ.le], sqrt_eq_rpow, Complex.ofReal_cpow (by positivity)]; /-> ⊢ ↑(π / a / ℓ ^ 2) ^ (1 / 2) = ↑(π / a / ℓ ^ 2) ^ ↑(1 / 2) -/ simp
  simp only [e, Complex.exp_add (_ / _), tsum_mul_left]
  --> ⊢ ↑(√(π / a) / ℓ) * (cexp (-↑w ^ 2 / (4 * ↑a)) * ∑' (x_1 : ℤ), cexp (-↑π * ↑(π / a / ℓ ^ 2) * ↑x_1 ^ 2 + 2 * ↑π * (↑w / (2 * ↑a * ↑ℓ) + Complex.I * ↑x) * ↑x_1)) = …
  rw [Complex.tsum_exp_neg_quadratic (by rw [Complex.ofReal_re]; positivity), s, mul_left_comm, one_div,
    mul_inv_cancel_left₀ (Complex.ofReal_ne_zero.2 (by positivity)), ← tsum_mul_left, ← (Equiv.neg ℤ).tsum_eq]
  --> ⊢ ∑' (c : ℤ), cexp (-↑w ^ 2 / (4 * ↑a)) * cexp (-↑π / ↑(π / a / ℓ ^ 2) * (↑((Equiv.neg ℤ) c) + Complex.I * …) ^ 2) = …
  congr! 2 with j
  --> j : ℤ  ⊢ cexp (-↑w ^ 2 / (4 * ↑a)) * cexp (-↑π / ↑(π / a / ℓ ^ 2) * (↑((Equiv.neg ℤ) j) + …) ^ 2) = …
  rw [← Complex.exp_add, Equiv.neg_apply]; congr 1; push_cast
  --> ⊢ -↑w ^ 2 / (4 * ↑a) + -↑π / (↑π / ↑a / ↑ℓ ^ 2) * (-↑j + …) ^ 2 = -↑a * (↑ℓ * (↑x + ↑j)) ^ 2 + Complex.I * ↑w * (↑ℓ * (↑x + ↑j))
  rw [mul_add Complex.I, ← mul_assoc Complex.I, Complex.I_mul_I]; field_simp
  --> ⊢ -(↑w ^ 2 * 2 ^ 2) + -(4 * (-(↑a * ↑ℓ * ↑j * 2) + (↑w * Complex.I + -(↑a * ↑ℓ * 2 * ↑x))) ^ 2) = 4 * ↑a * ↑ℓ * 2 ^ 2 * (↑x + ↑j) * (-(↑a * ↑ℓ * (↑x + ↑j)) + ↑w * Complex.I)
  linear_combination -4 * (w : ℂ) ^ 2 * Complex.I_sq

variable {E : Type*} [NormedAddCommGroup E] {ℓ a : ℝ}

def per (ℓ : ℝ) (H : R3 → E) (t : T3) : E := ∑' k, H (ℓ • (rep t + ofZ k))

theorem per_toT (H : R3 → E) (x) : per ℓ H (toT x) = ∑' k, H (ℓ • (x + ofZ k)) := by
  obtain ⟨k, e⟩ := toT_eq (toT_rep (toT x))
  --> k : Z3;  e : rep (toT x) = x + ofZ k
  rw [← (Equiv.addLeft k).tsum_eq]; /-> ⊢ per ℓ H (toT x) = ∑' (c : Z3), H (ℓ • (x + ofZ ((Equiv.addLeft k) c))) -/ simp [per, e, add_assoc]

theorem mFourier_toT (k x) : mFourier k (toT x) = ∏ i, cexp (2 * π * .I * k i * x i) := by
  simp [mFourier, toT_apply, fourier_coe_apply, -fourier_apply]

def FTC (H : R3 → ℂ) (F : R3 → ℝ) : Prop := ∀ ℓ > 0, ∀ x, ∃ s, HasSum (fun k => H (ℓ • (x + ofZ k))) s ∧
  HasSum (fun k => (F ((2 * π / ℓ) • ofZ k) / ℓ ^ 3 : ℝ) * mFourier k (toT x)) s

theorem FTC.gs (h : 0 < a) (w) : FTC (gs a w) (gsF a w) := fun ℓ hℓ x => by
  --> ⊢ ∃ s, HasSum (fun k => GC.gs a w (ℓ • (x + ofZ k))) s ∧ HasSum (fun k => ↑(gsF a w ((2 * π / ℓ) • ofZ k) / ℓ ^ 3) * (mFourier k) (toT x)) s
  refine ⟨_, (hasSum_pi fun i => (gs1_summable h hℓ (w i) (x i)).hasSum).congr_fun fun k => ?_,
    (hasSum_pi fun i => poisson1 h hℓ (w i) (x i)).congr_fun fun k => ?_⟩
  --> k : Fin 3 → ℤ
  --> ⊢ GC.gs a w (ℓ • (x + ofZ k)) = ∏ i, cexp (-↑a * (↑ℓ * (↑(x i) + ↑(k i))) ^ 2 + Complex.I * ↑(w i) * (↑ℓ * (↑(x i) + ↑(k i))))
  · simp [GC.gs, -smul_add]
  --> k : Fin 3 → ℤ
  --> ⊢ … = ∏ i, ↑(√(π / a) / ℓ) * cexp (-(2 * ↑π / ↑ℓ * ↑(k i) - ↑(w i)) ^ 2 / (4 * ↑a) + 2 * ↑π * Complex.I * ↑(k i) * ↑(x i))
  · simp [mFourier_toT, gsF, sq3, Fin.sum_univ_three, Fin.prod_univ_three, add_div, Complex.exp_add]; ring

theorem FTC.add {H H' F F'} (h : FTC H F) (k : FTC H' F') : FTC (fun x => H x + H' x) fun G => F G + F' G := fun ℓ p x =>
  let ⟨_, a, b⟩ := h ℓ p x; let ⟨_, c, d⟩ := k ℓ p x; ⟨_, a.add c, (b.add d).congr_fun fun _ => by push_cast; /-> ⊢ (↑(F ((2 * π / ℓ) • ofZ x✝)) + ↑(F' ((2 * π / ℓ) • ofZ x✝))) / ↑ℓ ^ 3 * (mFourier x✝) (toT x) = ↑(F ((2 * π / ℓ) • ofZ x✝)) / ↑ℓ ^ 3 * (mFourier x✝) (toT x) + ↑(F' ((2 * π / ℓ) • ofZ x✝)) / ↑ℓ ^ 3 * (mFourier x✝) (toT x) -/ ring⟩
theorem FTC.mul {H F} (h : FTC H F) (c : ℝ) : FTC (fun x => c * H x) fun G => c * F G := fun ℓ p x =>
  let ⟨_, a, b⟩ := h ℓ p x; ⟨_, a.mul_left _, (b.mul_left _).congr_fun fun _ => by push_cast; /-> ⊢ ↑c * ↑(F ((2 * π / ℓ) • ofZ x✝)) / ↑ℓ ^ 3 * (mFourier x✝) (toT x) = ↑c * (↑(F ((2 * π / ℓ) • ofZ x✝)) / ↑ℓ ^ 3 * (mFourier x✝) (toT x)) -/ ring⟩
theorem FTC.sum {H : ℕ → _} {F : ℕ → _} (n) (h : ∀ i, FTC (H i) (F i)) :
    FTC (fun x => ∑ i ∈ range n, H i x) fun G => ∑ i ∈ range n, F i G := by
  induction n with
  --> ⊢ FTC (fun x => ∑ i ∈ range 0, H i x) fun G => ∑ i ∈ range 0, F i G
  | zero => exact fun _ _ _ => ⟨0, by simp⟩
  --> ih : FTC (fun x => ∑ i ∈ range n, H i x) fun G => ∑ i ∈ range n, F i G
  --> ⊢ FTC (fun x => ∑ i ∈ range (n + 1), H i x) fun G => ∑ i ∈ range (n + 1), F i G
  | succ n ih => simpa only [sum_range_succ] using ih.add (h n)

/-- Poisson summation holds for `H`, with transform `F`. -/
def FT (H F : R3 → ℝ) : Prop := FTC (H ·) F

variable {H F : R3 → ℝ}
theorem FT.add {H' F'} (h : FT H F) (k : FT H' F') : FT (fun x => H x + H' x) fun G => F G + F' G := by
  simpa [FT] using FTC.add h k
theorem FT.mul (h : FT H F) (c : ℝ) : FT (fun x => c * H x) fun G => c * F G := by simpa [FT] using FTC.mul h c
theorem FT.sum {H F : ℕ → R3 → ℝ} (n) (h : ∀ i, FT (H i) (F i)) :
    FT (fun x => ∑ i ∈ range n, H i x) fun G => ∑ i ∈ range n, F i G := by simpa [FT] using FTC.sum n h

theorem FT.hasSum (h : FT H F) (p : 0 < ℓ) (x) : HasSum (fun k => H (ℓ • (x + ofZ k))) (per ℓ H (toT x)) :=
  let ⟨_, a, _⟩ := h ℓ p x; per_toT H x ▸ (Complex.summable_ofReal.1 a.summable).hasSum

theorem FT.series (h : FT H F) (p : 0 < ℓ) (t) :
    HasSum (fun k => (F ((2 * π / ℓ) • ofZ k) / ℓ ^ 3 : ℝ) * mFourier k t) (per ℓ H t : ℝ) := by
  obtain ⟨s, a, b⟩ := h ℓ p (rep t)
  --> s : ℂ;  a : HasSum (fun k => (fun x => ↑(H x)) (ℓ • (rep t + ofZ k))) s
  --> b : HasSum (fun k => ↑(F ((2 * π / ℓ) • ofZ k) / ℓ ^ 3) * (mFourier k) (toT (rep t))) s
  rwa [a.unique (Complex.hasSum_ofReal.2 (h.hasSum p _)), toT_rep] at b

def gc (b x : R3) : ℂ := cexp (-∑ i, (x i + Complex.I * b i) ^ 2)
def gr (x : R3) : ℝ := exp (-sq3 x)
theorem gc_eq (b x) : gc b x = cexp ((sq3 b - sq3 x : ℝ) + (-(2 * b ⬝ᵥ x) : ℝ) * .I) := by
  simp only [gc, sq3, dotProduct, Fin.sum_univ_three, add_sq, mul_pow, Complex.I_sq]; push_cast; /-> ⊢ cexp (-(↑(x 0) ^ 2 + 2 * ↑(x 0) * (Complex.I * ↑(b 0)) + -1 * ↑(b 0) ^ 2 + (↑(x 1) ^ 2 + 2 * ↑(x 1) * (Complex.I * ↑(b 1)) + -1 * ↑(b 1) ^ 2) + (↑(x 2) ^ 2 + 2 * ↑(x 2) * (Complex.I * ↑(b 2)) + -1 * ↑(b 2) ^ 2))) = cexp (↑(b 0) ^ 2 + ↑(b 1) ^ 2 + ↑(b 2) ^ 2 - (↑(x 0) ^ 2 + ↑(x 1) ^ 2 + ↑(x 2) ^ 2) + -(2 * (↑(b 0) * ↑(x 0) + ↑(b 1) * ↑(x 1) + ↑(b 2) * ↑(x 2))) * Complex.I) -/ sring
theorem gc_norm (b x) : ‖gc b x‖ = exp (sq3 b - sq3 x) := by simp [gc_eq, Complex.norm_exp]
theorem gc_re (b x) : (gc b x).re = exp (sq3 b - sq3 x) * cos (2 * b ⬝ᵥ x) := by simp [gc_eq, Complex.exp_re]
@[simp] theorem gc_zero (x) : gc 0 x = gr x := by simp [gc_eq, gr]
theorem gc_le (b x) : ‖gc b x‖ ≤ exp (sq3 b) := by simp [gc_norm, sq3_nonneg]
theorem gr_pos (x) : 0 < gr x := exp_pos _
theorem gr_le (x) : gr x ≤ 1 := by simp [gr, sq3_nonneg]

def mom (a m : ℕ) (b2 G2 Gb : ℝ) : ℝ := √(π / a) ^ 3 / 2 ^ m *
  ∑ j ∈ range (m + 1), m.choose j * exp (a * b2 - (G2 / 4 - (m - 2 * j) * Gb + (m - 2 * j) ^ 2 * b2) / a)

theorem FT.mono (b) {e m : ℕ} (h : 0 < m + e) :
    FT (fun x => ‖gc b x‖ ^ e * (gc b x).re ^ m) fun G => mom (m + e) m (sq3 b) (sq3 G) (G ⬝ᵥ b) := by
  have p : (0 : ℝ) < (m + e : ℕ) := mod_cast h
  unfold FT
  --> ⊢ FTC (fun x => ↑((fun x => ‖gc b x‖ ^ e * (gc b x).re ^ m) x)) fun G => mom (m + e) m (sq3 b) (sq3 G) (G ⬝ᵥ b)
  convert FTC.sum (m + 1) fun j => (FTC.gs p ((2 * (m - 2 * j) : ℝ) • b)).mul (m.choose j / 2 ^ m * exp ((m + e : ℕ) * sq3 b)) using 2
  --> ⊢ ↑(… x✝) = ∑ i ∈ range (m + 1), ↑(↑(m.choose i) / 2 ^ m * rexp (↑(m + e) * sq3 b)) * gs (↑(m + e)) ((2 * (↑m - 2 * ↑i)) • b) x✝
  · rename_i x
    --> x : R3  ⊢ ↑(… x) = ∑ i ∈ range (m + 1), … * gs (↑(m + e)) ((2 * (↑m - 2 * ↑i)) • b) x
    simp only [gc_norm, gc_re]; push_cast
    --> ⊢ cexp (↑(sq3 b) - ↑(sq3 x)) ^ e * (cexp (↑(sq3 b) - ↑(sq3 x)) * Complex.cos (2 * ↑(b ⬝ᵥ x))) ^ m = ∑ x_1 ∈ range (m + 1), ↑(m.choose x_1) / 2 ^ m * cexp ((↑m + ↑e) * ↑(sq3 b)) * gs (↑m + ↑e) ((2 * (↑m - 2 * ↑x_1)) • b) x
    rw [Complex.cos, mul_pow, div_pow, add_comm, add_pow]
    --> ⊢ cexp (↑(sq3 b) - ↑(sq3 x)) ^ e * (cexp (↑(sq3 b) - ↑(sq3 x)) ^ m * ((∑ m_1 ∈ range (m + 1), cexp (-(2 * ↑(b ⬝ᵥ x)) * Complex.I) ^ m_1 * cexp (2 * ↑(b ⬝ᵥ x) * Complex.I) ^ (m - m_1) * ↑(m.choose m_1)) / 2 ^ m)) = …
    simp only [sum_div, mul_sum, gs, ← Complex.exp_nat_mul, ← Complex.exp_sum]
    --> ⊢ ∑ i ∈ range (m + 1), cexp (↑e * (↑(sq3 b) - ↑(sq3 x))) * (cexp (↑m * (↑(sq3 b) - ↑(sq3 x))) * (cexp (↑i * (-(2 * ↑(b ⬝ᵥ x)) * Complex.I)) * cexp (↑(m - i) * (2 * ↑(b ⬝ᵥ x) * Complex.I)) * ↑(m.choose i) / 2 ^ m)) = ∑ x_1 ∈ range (m + 1), … * cexp (∑ x_2, (-↑(↑m + ↑e) * ↑(x x_2) ^ 2 + Complex.I * ↑(((2 * (↑m - 2 * ↑x_1)) • b) x_2) * ↑(x x_2)))
    congr! 1 with j hj
    --> j : ℕ;  hj : j ∈ range (m + 1)
    --> ⊢ cexp (↑e * (↑(sq3 b) - ↑(sq3 x))) * (cexp (↑m * (↑(sq3 b) - ↑(sq3 x))) * (cexp (↑j * (-(2 * ↑(b ⬝ᵥ x)) * Complex.I)) * cexp (↑(m - j) * (2 * ↑(b ⬝ᵥ x) * Complex.I)) * ↑(m.choose j) / 2 ^ m)) = ↑(m.choose j) / 2 ^ m * cexp ((↑m + ↑e) * ↑(sq3 b)) * cexp (∑ x_1, (-↑(↑m + ↑e) * ↑(x x_1) ^ 2 + Complex.I * ↑(((2 * (↑m - 2 * ↑j)) • b) x_1) * ↑(x x_1)))
    field_simp
    --> ⊢ cexp (↑e * (↑(sq3 b) - ↑(sq3 x))) * cexp ((↑(sq3 b) - ↑(sq3 x)) * ↑m) * cexp (-(↑j * 2 * ↑(b ⬝ᵥ x) * Complex.I)) * cexp (2 * ↑(b ⬝ᵥ x) * Complex.I * ↑(m - j)) * ↑(m.choose j) = ↑(m.choose j) * cexp (↑(sq3 b) * (↑m + ↑e)) * cexp (∑ x_1, ↑(x x_1) * (-(↑(↑m + ↑e) * ↑(x x_1)) + …))
    simp only [mul_right_comm _ (m.choose j : ℂ), mul_comm (m.choose j : ℂ), ← Complex.exp_add]
    --> ⊢ cexp (↑e * (↑(sq3 b) - ↑(sq3 x)) + (↑(sq3 b) - ↑(sq3 x)) * ↑m + -(↑j * 2 * ↑(b ⬝ᵥ x) * Complex.I) + 2 * ↑(b ⬝ᵥ x) * Complex.I * ↑(m - j)) * ↑(m.choose j) = cexp (↑(sq3 b) * (↑m + ↑e) + ∑ x_1, …) * ↑(m.choose j)
    congr 2
    --> ⊢ … + … = ↑(sq3 b) * (↑m + ↑e) + …
    simp [sq3, dotProduct, Fin.sum_univ_three, mem_range_succ_iff.1 hj]; ring
  --> ⊢ mom (m + e) m (sq3 b) (sq3 x✝) (x✝ ⬝ᵥ b) = ∑ i ∈ range (m + 1), ↑(m.choose i) / 2 ^ m * rexp (↑(m + e) * sq3 b) * gsF (↑(m + e)) ((2 * (↑m - 2 * ↑i)) • b) x✝
  · rw [mom, mul_sum]; congr! 1 with j
    --> j : ℕ;  a✝ : j ∈ range (m + 1)
    --> ⊢ √(π / ↑(m + e)) ^ 3 / 2 ^ m * (↑(m.choose j) * rexp (↑(m + e) * sq3 b - (sq3 x✝ / 4 - (↑m - 2 * ↑j) * x✝ ⬝ᵥ b + (↑m - 2 * ↑j) ^ 2 * sq3 b) / ↑(m + e))) = ↑(m.choose j) / 2 ^ m * rexp (↑(m + e) * sq3 b) * gsF (↑(m + e)) ((2 * (↑m - 2 * ↑j)) • b) x✝
    rename_i G _
    --> G : R3
    --> ⊢ √(π / ↑(m + e)) ^ 3 / 2 ^ m * (↑(m.choose j) * rexp (↑(m + e) * sq3 b - (sq3 G / 4 - (↑m - 2 * ↑j) * G ⬝ᵥ b + (↑m - 2 * ↑j) ^ 2 * sq3 b) / ↑(m + e))) = … * gsF (↑(m + e)) ((2 * (↑m - 2 * ↑j)) • b) G
    rw [gsF, sub_eq_add_neg, exp_add, show -sq3 (G - (2 * (m - 2 * j) : ℝ) • b) / (4 * (m + e : ℕ)) =
      -((sq3 G / 4 - (m - 2 * j) * G ⬝ᵥ b + (m - 2 * j) ^ 2 * sq3 b) / (m + e : ℕ)) by
        simp [sq3, dotProduct, Fin.sum_univ_three, -Nat.cast_add]; /-> ⊢ (-(G 2 - 2 * (↑m - 2 * ↑j) * b 2) ^ 2 + (-(G 1 - 2 * (↑m - 2 * ↑j) * b 1) ^ 2 + -(G 0 - 2 * (↑m - 2 * ↑j) * b 0) ^ 2)) / (4 * ↑(m + e)) = -(((G 0 ^ 2 + G 1 ^ 2 + G 2 ^ 2) / 4 - (↑m - 2 * ↑j) * (G 0 * b 0 + G 1 * b 1 + G 2 * b 2) + (↑m - 2 * ↑j) ^ 2 * (b 0 ^ 2 + b 1 ^ 2 + b 2 ^ 2)) / ↑(m + e)) -/ ring]
    --> ⊢ √(π / ↑(m + e)) ^ 3 / 2 ^ m * (↑(m.choose j) * (rexp (↑(m + e) * sq3 b) * rexp (-(… / ↑(m + e))))) = … * (√(π / ↑(m + e)) ^ 3 * rexp (-((sq3 G / 4 - (↑m - 2 * ↑j) * G ⬝ᵥ b + (↑m - 2 * ↑j) ^ 2 * sq3 b) / ↑(m + e))))
    ring

theorem FT.pow {m : ℕ} (h : 0 < m) : FT (fun x => gr x ^ m) fun G => √(π / m) ^ 3 * exp (-(sq3 G / 4 / m)) := by
  simpa [mom, abs_of_pos (gr_pos _)] using FT.mono 0 (e := m) (m := 0) (by omega)
theorem FT.gr : FT gr fun G => √π ^ 3 * exp (-(sq3 G / 4)) := by simpa using FT.pow one_pos

theorem geom_sign {r : ℝ} (h : |r| < 1) {s : ℤ} (hs : |s| ≤ 1) :
    HasSum (fun k : ℤ => if k.sign = s then r ^ k.natAbs else 0) ((r / (1 - r)) ^ s.natAbs) := by
  have p : HasSum (fun k : ℤ => if k.sign = 1 then r ^ k.natAbs else 0) (r / (1 - r) + 0) := by
    refine .of_nat_of_neg_add_one ((hasSum_nat_add_iff' 1).1 ?_) (hasSum_zero.congr_fun fun n => if_neg (by rw [Int.sign_eq_one_iff_pos]; /-> n : ℕ  ⊢ ¬0 < -(↑n + 1) -/ omega))
    --> ⊢ HasSum (fun n => if (↑(n + 1)).sign = 1 then r ^ (↑(n + 1)).natAbs else 0) (r / (1 - r) - ∑ i ∈ range 1, if (↑i).sign = 1 then r ^ (↑i).natAbs else 0)
    simpa [pow_succ', div_eq_mul_inv, -Nat.cast_add, -Int.natCast_add] using (hasSum_geometric_of_abs_lt_one h).mul_left r
  obtain rfl | rfl | rfl := Int.abs_le_one_iff.1 hs
  --> hs : |0| ≤ 1
  --> ⊢ HasSum (fun k => if k.sign = 0 then r ^ k.natAbs else 0) ((r / (1 - r)) ^ Int.natAbs 0)
  · simpa +contextual using hasSum_ite_eq (0 : ℤ) (1 : ℝ)
  --> hs : |1| ≤ 1
  --> ⊢ HasSum (fun k => if k.sign = 1 then r ^ k.natAbs else 0) ((r / (1 - r)) ^ Int.natAbs 1)
  · simpa using p
  --> hs : |(-1)| ≤ 1
  --> ⊢ HasSum (fun k => if k.sign = -1 then r ^ k.natAbs else 0) ((r / (1 - r)) ^ (-1).natAbs)
  · simpa [Function.comp_def, neg_eq_iff_eq_neg] using (Equiv.neg ℤ).hasSum_iff.2 p

theorem theta_le (h : 0 < a) (h1 : a ≤ 1) : ∃ s ≤ 2 * √(π / a) ^ 3, HasSum (fun k => exp (-(a * sq3 (ofZ k)))) s := by
  have p := sqrt_pos.2 h
  --> p : 0 < √a
  refine ⟨per √a gr (toT 0), ?_, by simpa [gr, sq3_smul, h.le] using FT.gr.hasSum p 0⟩
  --> ⊢ per (√a) gr (toT 0) ≤ 2 * √(π / a) ^ 3
  have g := @geom_sign 10⁻¹ (by norm_num)
  --> g : ∀ {s : ℤ}, |s| ≤ 1 → HasSum (fun k => if k.sign = s then 10⁻¹ ^ k.natAbs else 0) ((10⁻¹ / (1 - 10⁻¹)) ^ s.natAbs)
  have s := Complex.hasSum_re (FT.gr.series p (toT 0))
  --> s : HasSum (fun x => (↑(√π ^ 3 * rexp (-(sq3 ((2 * π / √a) • ofZ x) / 4)) / √a ^ 3) * (mFourier x) (toT 0)).re) (↑(per (√a) gr (toT 0))).re
  refine (hasSum_le (fun k => ?_) s ((hasSum_pi fun _ => ((@g 0 (by simp)).add (@g 1 (by simp))).add (@g (-1) (by simp))).mul_left
    (√(π / a) ^ 3))).trans (by rw [mul_comm]; gcongr; /-> ⊢ ∏ i, ((10⁻¹ / (1 - 10⁻¹)) ^ Int.natAbs 0 + (10⁻¹ / (1 - 10⁻¹)) ^ Int.natAbs 1 + (10⁻¹ / (1 - 10⁻¹)) ^ (-1).natAbs) ≤ 2 -/ norm_num)
  --> k : Z3
  --> ⊢ (↑(√π ^ 3 * rexp (-(sq3 ((2 * π / √a) • ofZ k) / 4)) / √a ^ 3) * (mFourier k) (toT 0)).re ≤ √(π / a) ^ 3 * ∏ i, (((if (k i).sign = 0 then 10⁻¹ ^ (k i).natAbs else 0) + if (k i).sign = 1 then 10⁻¹ ^ (k i).natAbs else 0) + if (k i).sign = -1 then 10⁻¹ ^ (k i).natAbs else 0)
  rw [show mFourier k (toT 0) = 1 by rw [mFourier_toT]; simp, mul_one, Complex.ofReal_re, mul_div_right_comm, sqrt_div' _ h.le, div_pow,
    sq3_smul, sq3, mul_sum, sum_div, ← sum_neg_distrib, exp_sum]
  --> ⊢ √π ^ 3 / √a ^ 3 * ∏ x, rexp (-((2 * π / √a) ^ 2 * ofZ k x ^ 2 / 4)) ≤ √π ^ 3 / √a ^ 3 * …
  gcongr with i
  --> i : Fin 3;  a✝ : i ∈ univ  ⊢ rexp (-((2 * π / √a) ^ 2 * ofZ k i ^ 2 / 4)) ≤ … + …
  trans 10⁻¹ ^ (k i).natAbs
  --> ⊢ rexp (-((2 * π / √a) ^ 2 * ofZ k i ^ 2 / 4)) ≤ 10⁻¹ ^ (k i).natAbs
  · have : ((k i).natAbs : ℝ) ≤ k i ^ 2 := by simpa using (Int.cast_le (R := ℝ)).2 (Int.natAbs_le_self_sq (k i))
    grw [div_pow, sq_sqrt h.le, h1, ← pi_gt_three, ofZ_apply, ← this, show (10 : ℝ) ≤ exp 9 by linarith [add_one_le_exp 9],
      ← exp_neg, ← exp_nat_mul, exp_le_exp]
    --> ⊢ -((2 * 3) ^ 2 / 1 * ↑(k i).natAbs / 4) ≤ ↑(k i).natAbs * -9
    linarith
  --> ⊢ 10⁻¹ ^ (k i).natAbs ≤ …
  · rcases Int.sign_trichotomy (k i) with e | e | e <;> simp only [e] <;> simp

theorem theta_tail {α : ℝ} (h : 0 < a) (h1 : a ≤ 1) (hα : a ≤ α) (R : ℝ) : ∃ s ≤ exp ((a - α) * R) * (2 * √(π / a) ^ 3),
    HasSum (fun k => if sq3 (ofZ k) ≤ R then 0 else exp (-(α * sq3 (ofZ k)))) s := by
  obtain ⟨s, b, k⟩ := theta_le h h1
  --> s : ℝ;  b : s ≤ 2 * √(π / a) ^ 3;  k : HasSum (fun k => rexp (-(a * sq3 (ofZ k)))) s
  replace k := k.mul_left (exp ((a - α) * R))
  --> k : HasSum (fun i => rexp ((a - α) * R) * rexp (-(a * sq3 (ofZ i)))) (rexp ((a - α) * R) * s)
  have e (k) : (if sq3 (ofZ k) ≤ R then 0 else exp (-(α * sq3 (ofZ k)))) ≤ exp ((a - α) * R) * exp (-(a * sq3 (ofZ k))) := by
    split_ifs
    --> h✝ : sq3 (ofZ k) ≤ R  ⊢ 0 ≤ rexp ((a - α) * R) * rexp (-(a * sq3 (ofZ k)))
    · positivity
    --> h✝ : ¬sq3 (ofZ k) ≤ R  ⊢ rexp (-(α * sq3 (ofZ k))) ≤ rexp ((a - α) * R) * rexp (-(a * sq3 (ofZ k)))
    · rw [← exp_add, exp_le_exp]; /-> ⊢ -(α * sq3 (ofZ k)) ≤ (a - α) * R + -(a * sq3 (ofZ k)) -/ nlinarith
  have := (k.summable.of_nonneg_of_le (fun _ => by positivity) e).hasSum
  --> this : HasSum (fun b => if sq3 (ofZ b) ≤ R then 0 else rexp (-(α * sq3 (ofZ b)))) (∑' (b : Z3), if sq3 (ofZ b) ≤ R then 0 else rexp (-(α * sq3 (ofZ b))))
  exact ⟨_, (hasSum_le e this k).trans (by gcongr), this⟩

@[fun_prop] def Decay (H : R3 → E) : Prop := ∃ C, ∀ x, ‖H x‖ ≤ C * gr x

theorem Decay.tail [CompleteSpace E] {H : R3 → E} (h : Decay H) {ε δ : ℝ} (e0 : 0 < ε) (d0 : 0 < δ) :
    ∀ᶠ ℓ in atTop, ∀ x : R3, (∀ i, |x i| ≤ 1 - ε) → ‖per ℓ H (toT x) - H (ℓ • x)‖ ≤ δ / ℓ ^ 3 := by
  obtain ⟨C, h⟩ := h
  --> C : ℝ;  h : ∀ (x : R3), ‖H x‖ ≤ C * gr x
  have C0 : 0 ≤ C := nonneg_of_mul_nonneg_left ((norm_nonneg _).trans (h 0)) (gr_pos _)
  obtain ⟨s, -, S⟩ := theta_le one_pos le_rfl
  --> s : ℝ;  S : HasSum (fun k => rexp (-(1 * sq3 (ofZ k)))) s
  filter_upwards [eventually_gt_atTop 0, eventually_ge_atTop ε⁻¹,
    ((tendsto_rpow_mul_exp_neg_mul_atTop_nhds_zero 3 ε e0).const_mul (C * exp 1 * s)).eventually_le_const (u := δ) (by simpa)] with ℓ l0 l1 l2 x hx
  --> ℓ : ℝ;  l0 : 0 < ℓ;  l1 : ε⁻¹ ≤ ℓ;  l2 : C * rexp 1 * s * (ℓ ^ 3 * rexp (-ε * ℓ)) ≤ δ;  x : R3
  --> hx : ∀ (i : Fin 3), |x i| ≤ 1 - ε
  rw [inv_le_iff_one_le_mul₀' e0] at l1
  --> l1 : 1 ≤ ε * ℓ
  have b (k) : ‖if k = 0 then 0 else H (ℓ • (x + ofZ k))‖ ≤ C * exp (1 + -ε * ℓ) * exp (-(1 * sq3 (ofZ k))) := by
    split_ifs with z
    --> z : k = 0  ⊢ ‖0‖ ≤ C * rexp (1 + -ε * ℓ) * rexp (-(1 * sq3 (ofZ k)))
    · rw [norm_zero]; /-> ⊢ 0 ≤ C * rexp (1 + -ε * ℓ) * rexp (-(1 * sq3 (ofZ k))) -/ positivity
    --> z : ¬k = 0  ⊢ ‖H (ℓ • (x + ofZ k))‖ ≤ C * rexp (1 + -ε * ℓ) * rexp (-(1 * sq3 (ofZ k)))
    have o (i) (n : k i ≠ 0) : 1 ≤ |(k i : ℝ)| := mod_cast Int.one_le_abs n
    obtain ⟨i, n⟩ := Function.ne_iff.1 z
    --> i : Fin 3;  n : k i ≠ 0 i
    have k1 : 1 ≤ sq3 (ofZ k) := le_trans (by simpa using o i n) (single_le_sum (fun _ _ => sq_nonneg _) (mem_univ i))
    have k2 : sq3 (ε • ofZ k) ≤ sq3 (x + ofZ k) := sum_le_sum fun i _ => sq_le_sq.2 <| by
      --> n : k i✝ ≠ 0 i✝;  x✝ : i ∈ univ  ⊢ |(ε • ofZ k) i| ≤ |(x + ofZ k) i|
      by_cases n : k i = 0 <;> simp [n, abs_of_pos e0]
      --> n : ¬k i = 0  ⊢ ε * |↑(k i)| ≤ |x i + ↑(k i)|
      nlinarith [o i n, hx i, abs_nonneg (x i), abs_add' (k i : ℝ) (x i)]
    grw [h, gr, sq3_smul, ← k2, sq3_smul, mul_assoc, ← exp_add]
    --> ⊢ C * rexp (-(ℓ ^ 2 * (ε ^ 2 * sq3 (ofZ k)))) ≤ C * rexp (1 + -ε * ℓ + -(1 * sq3 (ofZ k)))
    gcongr
    --> ⊢ -(ℓ ^ 2 * (ε ^ 2 * sq3 (ofZ k))) ≤ 1 + -ε * ℓ + -(1 * sq3 (ofZ k))
    nlinarith [mul_nonneg (sub_nonneg.2 k1) (sub_nonneg.2 (one_le_pow₀ (n := 2) l1))]
  have := (Summable.of_norm_bounded (S.mul_left _).summable b).congr_cofinite (g := fun k => H (ℓ • (x + ofZ k)))
    ((eventually_cofinite_ne 0).mono fun k e => if_neg e)
  --> this : Summable fun k => H (ℓ • (x + ofZ k))
  rw [per_toT, this.tsum_eq_add_tsum_ite 0, map_zero, add_zero, add_sub_cancel_left]
  --> ⊢ ‖∑' (n : Z3), if n = 0 then 0 else H (ℓ • (x + ofZ n))‖ ≤ δ / ℓ ^ 3
  grw [tsum_of_norm_bounded (S.mul_left _) b, ← l2, exp_add, rpow_ofNat]
  --> ⊢ C * (rexp 1 * rexp (-ε * ℓ)) * s ≤ C * rexp 1 * s * (ℓ ^ 3 * rexp (-ε * ℓ)) / ℓ ^ 3
  field_simp; /-> ⊢ C * s ≤ C * s -/ rfl

theorem Decay.near [CompleteSpace E] {H : R3 → E} (h : Decay H) {δ : ℝ} (d0 : 0 < δ) :
    ∀ᶠ ℓ in atTop, ∀ t, ‖per ℓ H t - H (ℓ • rep t)‖ ≤ δ / ℓ ^ 3 :=
  (h.tail (ε := 2⁻¹) (by simp) d0).mono fun ℓ h t => by simpa using h _ (rep_le t)

theorem Decay.gc (b) : Decay (gc b) := ⟨exp (sq3 b), fun x => by rw [gc_norm, gr, ← exp_add]; /-> ⊢ rexp (sq3 b - sq3 x) ≤ rexp (sq3 b + -sq3 x) -/ rfl⟩
theorem Decay.gr : Decay gr := by simpa [Decay] using Decay.gc 0
theorem Decay.add (h : Decay H) (k : Decay F) : Decay fun x => H x + F x :=
  let ⟨C, h⟩ := h; let ⟨D, k⟩ := k; ⟨C + D, fun x => by grw [norm_add_le, h, k, add_mul]⟩
theorem Decay.mul (h : Decay H) (c : ℝ) : Decay fun x => c * H x :=
  let ⟨C, h⟩ := h; ⟨‖c‖ * C, fun x => by grw [norm_mul, h, mul_assoc]⟩
theorem Decay.sum {H : ℕ → R3 → ℝ} (n) (h : ∀ i, Decay (H i)) : Decay fun x => ∑ i ∈ range n, H i x := by
  choose C h using h
  --> C : ℕ → ℝ;  h : ∀ (i : ℕ) (x : R3), ‖H i x‖ ≤ C i * GC.gr x
  exact ⟨∑ i ∈ range n, C i, fun x => by grw [norm_sum_le, sum_mul]; gcongr; /-> x : R3;  i : ℕ;  a✝ : i ∈ range n  ⊢ ‖H i x‖ ≤ C i * GC.gr x -/ apply h⟩
theorem Decay.mono (b) {e m : ℕ} (h : 0 < m + e) : Decay fun x => ‖GC.gc b x‖ ^ e * (GC.gc b x).re ^ m := by
  obtain ⟨n, k⟩ := Nat.exists_eq_add_one.2 h
  --> n : ℕ;  k : m + e = n + 1
  obtain ⟨C, h⟩ := Decay.gc b
  --> C : ℝ;  h : ∀ (x : R3), ‖GC.gc b x‖ ≤ C * GC.gr x
  refine ⟨exp (sq3 b) ^ n * C, fun x => ?_⟩
  --> x : R3  ⊢ ‖(fun x => ‖GC.gc b x‖ ^ e * (GC.gc b x).re ^ m) x‖ ≤ rexp (sq3 b) ^ n * C * GC.gr x
  grw [norm_mul, norm_pow, norm_pow, norm_norm, norm_eq_abs, Complex.abs_re_le_norm, ← pow_add, add_comm, k, mul_assoc, ← h, ← gc_le b x, pow_succ]

theorem mFourier_map_add (k : Z3) (s t) : mFourier k (s + t) = mFourier k s * mFourier k t := by
  simp [mFourier, AddCircle.toCircle_add, prod_mul_distrib]
@[simp] theorem norm_mFourier (k : Z3) (t) : ‖mFourier k t‖ = 1 := by simp [mFourier, Circle.norm_coe]

theorem intT {f : T3 → E} (h : Continuous f) : Integrable f μT := h.integrable_of_hasCompactSupport (.of_compactSpace _)

theorem FT.summable (h : FT H F) (p : 0 < ℓ) : Summable fun k => ‖F ((2 * π / ℓ) • ofZ k) / ℓ ^ 3‖ := by
  simpa using (h.series p 0).summable.norm

theorem FT.cont (h : FT H F) (p : 0 < ℓ) : Continuous (per ℓ H) := by
  suffices Continuous fun t => ((per ℓ H t : ℝ) : ℂ) from Complex.continuous_re.comp this
  simp only [← (h.series p _).tsum_eq]
  --> ⊢ Continuous fun t => ∑' (b : Z3), ↑(F ((2 * π / ℓ) • ofZ b) / ℓ ^ 3) * (mFourier b) t
  exact continuous_tsum (by fun_prop) (h.summable p) (by simp)

theorem FT.integral (h : FT H F) (p : 0 < ℓ) : ∫ t, per ℓ H t ∂μT = F 0 / ℓ ^ 3 := by
  have o (k : Z3) : ∫ t, mFourier k t ∂μT = if 0 = k then 1 else 0 := by
    have := orthonormal_iff_ite.1 (orthonormal_mFourier (d := Fin 3)) 0 k
    --> this : inner ℂ (mFourierLp 2 0) (mFourierLp 2 k) = if 0 = k then 1 else 0
    simpa [ContinuousMap.inner_toLp, mFourier_zero] using! this
  apply Complex.ofReal_injective
  --> ⊢ ↑(∫ (t : T3), per ℓ H t ∂μT) = ↑(F 0 / ℓ ^ 3)
  simp only [← integral_complex_ofReal, ← (h.series p _).tsum_eq]
  --> ⊢ ∫ (x : T3), ∑' (b : Z3), ↑(F ((2 * π / ℓ) • ofZ b) / ℓ ^ 3) * (mFourier b) x ∂μT = ↑(F 0 / ℓ ^ 3)
  rw [← integral_tsum_of_summable_integral_norm (fun _ => intT (by fun_prop)) (by simpa using h.summable p)]
  --> ⊢ ∑' (i : Z3), ∫ (a : T3), ↑(F ((2 * π / ℓ) • ofZ i) / ℓ ^ 3) * (mFourier i) a ∂μT = ↑(F 0 / ℓ ^ 3)
  simp only [integral_const_mul, o, eq_comm (a := (0 : Z3))]
  --> ⊢ (∑' (i : Z3), ↑(F ((2 * π / ℓ) • ofZ i) / ℓ ^ 3) * if i = 0 then 1 else 0) = ↑(F 0 / ℓ ^ 3)
  simp

theorem FT.psd {X : Type*} [Fintype X] (h : FT H F) (p : 0 < ℓ) (hF : ∀ G, 0 ≤ F G) (q : X → T3) (a : X → ℝ) :
    0 ≤ ∑ x, ∑ y, a x * a y * per ℓ H (q x - q y) := by
  refine (hasSum_sum fun x _ => hasSum_sum fun y _ => (Complex.hasSum_re (h.series p (q x - q y))).mul_left (a x * a y)).nonneg fun k => ?_
  --> k : Z3
  --> ⊢ 0 ≤ ∑ i, ∑ i_1, a i * a i_1 * (↑(F ((2 * π / ℓ) • ofZ k) / ℓ ^ 3) * (mFourier k) (q i - q i_1)).re
  have e (s t) : mFourier k (s - t) = mFourier k s * star (mFourier k t) := by
    rw [sub_eq_add_neg, mFourier_map_add, Complex.star_def, ← mFourier_neg]; /-> ⊢ (mFourier k) s * (mFourier k) (-t) = (mFourier k) s * (mFourier (-k)) t -/ simp [mFourier]
  refine (mul_nonneg (div_nonneg (hF ((2 * π / ℓ) • ofZ k)) (pow_pos p 3).le)
    (add_nonneg (mul_self_nonneg (∑ x, a x * (mFourier k (q x)).re)) (mul_self_nonneg (∑ x, a x * (mFourier k (q x)).im)))).trans_eq ?_
  --> ⊢ F ((2 * π / ℓ) • ofZ k) / ℓ ^ 3 * ((∑ x, a x * ((mFourier k) (q x)).re) * ∑ x, a x * ((mFourier k) (q x)).re + (∑ x, a x * ((mFourier k) (q x)).im) * ∑ x, a x * ((mFourier k) (q x)).im) = …
  simp only [e, Complex.re_ofReal_mul, sum_mul_sum, ← sum_add_distrib]
  --> ⊢ F ((2 * π / ℓ) • ofZ k) / ℓ ^ 3 * ∑ x, ∑ x_1, (a x * ((mFourier k) (q x)).re * (a x_1 * ((mFourier k) (q x_1)).re) + a x * ((mFourier k) (q x)).im * (a x_1 * ((mFourier k) (q x_1)).im)) = ∑ x, ∑ x_1, a x * a x_1 * (F ((2 * π / ℓ) • ofZ k) / ℓ ^ 3 * ((mFourier k) (q x) * star ((mFourier k) (q x_1))).re)
  simp [mul_sum]; /-> ⊢ ∑ x, ∑ i, F ((2 * π / ℓ) • ofZ k) / ℓ ^ 3 * (a x * ((mFourier k) (q x)).re * (a i * ((mFourier k) (q i)).re) + a x * ((mFourier k) (q x)).im * (a i * ((mFourier k) (q i)).im)) = ∑ x, ∑ x_1, a x * a x_1 * (F ((2 * π / ℓ) • ofZ k) / ℓ ^ 3 * (((mFourier k) (q x)).re * ((mFourier k) (q x_1)).re + ((mFourier k) (q x)).im * ((mFourier k) (q x_1)).im)) -/ sring

def cube (r : ℕ) : Finset Z3 := Fintype.piFinset fun _ => Icc (-r) r
theorem mem_cube {r k} : k ∈ cube r ↔ ∀ i, |k i| ≤ r := by simp [cube, abs_le]

def l1 (k : Z3) : ℕ := ∑ i, (k i).natAbs
def shiftv (β : ℕ → ℝ) (σ : Z3) : R3 := -β (l1 σ) • ofZ σ
def shiftw (G : ℝ) (β : ℕ → ℝ) (j : ℕ) : ℝ := if j = 0 then 0 else
  ((exp (-G * β j) / (1 - exp (-G * β j))) ^ j + (-exp (-G * β j) / (1 - -exp (-G * β j))) ^ j) / 2
theorem l1_eq_zero {k} : l1 k = 0 ↔ k = 0 := by simp [l1, funext_iff]

theorem geom_sign3 {r : ℝ} (h : |r| < 1) {σ} (hs : σ ∈ cube 1) :
    HasSum (fun k : Z3 => if (fun i => (k i).sign) = σ then r ^ l1 k else 0) ((r / (1 - r)) ^ l1 σ) := by
  simpa only [prod_ite_zero, prod_pow_eq_pow_sum, l1, funext_iff, mem_univ, forall_const] using hasSum_pi fun i => geom_sign h (mem_cube.1 hs i)

theorem sign_mem (k : Z3) : (fun i => (k i).sign) ∈ cube 1 :=
  mem_cube.2 fun i => by rcases Int.sign_trichotomy (k i) with e | e | e <;> simp [e]

theorem exp_shiftv (G β) (k : Z3) : exp (G * ofZ k ⬝ᵥ shiftv β fun i => (k i).sign) = exp (-G * β (l1 fun i => (k i).sign)) ^ l1 k := by
  have (j : ℤ) : (j.natAbs : ℝ) = j * j.sign := by rw [← Int.cast_mul, Int.mul_sign_self, Int.cast_natCast]
  rw [← exp_nat_mul, shiftv]; generalize β _ = b
  --> b : ℝ  ⊢ rexp (G * ofZ k ⬝ᵥ -b • ofZ fun i => (k i).sign) = rexp (↑(l1 k) * (-G * b))
  simp only [l1, Nat.cast_sum, this, dotProduct, mul_sum, sum_mul, Pi.smul_apply, smul_eq_mul, ofZ_apply]; /-> ⊢ rexp (∑ i, G * (↑(k i) * (-b * ↑(k i).sign))) = rexp (∑ i, ↑(k i) * ↑(k i).sign * (-G * b)) -/ sring

theorem shiftw_hasSum {G β} (hG : 0 < G) (hβ : ∀ j, 0 < β j) {σ} (hs : σ ∈ cube 1) : HasSum (fun k : Z3 =>
    if (fun i => (k i).sign) = σ then if k ≠ 0 ∧ Even (l1 k) then exp (G * ofZ k ⬝ᵥ shiftv β σ) else 0 else 0) (shiftw G β (l1 σ)) := by
  have r : |exp (-G * β (l1 σ))| < 1 := by simp [hG, hβ]
  have z (k : Z3) : (fun i => (k i).sign) = 0 ↔ k = 0 := by simp [funext_iff]
  unfold shiftw; split_ifs with e <;> rw [l1_eq_zero] at e
  --> e : σ = 0  ⊢ HasSum … 0
  · simp +contextual [e, z]
  --> e : ¬σ = 0
  --> ⊢ HasSum … (((rexp (-G * β (l1 σ)) / (1 - rexp (-G * β (l1 σ)))) ^ l1 σ + (-rexp (-G * β (l1 σ)) / (1 - -rexp (-G * β (l1 σ)))) ^ l1 σ) / 2)
  refine (((geom_sign3 r hs).add (geom_sign3 ((abs_neg _).trans_lt r) hs)).div_const 2).congr_fun fun k => ?_
  --> k : Z3
  --> ⊢ (if (fun i => (k i).sign) = σ then … else 0) = ((if (fun i => (k i).sign) = σ then rexp (-G * β (l1 σ)) ^ l1 k else 0) + if (fun i => (k i).sign) = σ then (-rexp (-G * β (l1 σ))) ^ l1 k else 0) / 2
  by_cases s : (fun i => (k i).sign) = σ
  --> s : (fun i => (k i).sign) = σ
  · subst s
    --> hs : (fun i => (k i).sign) ∈ cube 1;  r : |rexp (-G * β (l1 fun i => (k i).sign))| < 1
    --> e : ¬(fun i => (k i).sign) = 0
    --> ⊢ (if (fun i => (k i).sign) = fun i => (k i).sign then if k ≠ 0 ∧ Even (l1 k) then rexp (G * ofZ k ⬝ᵥ shiftv β fun i => (k i).sign) else 0 else 0) = ((if (fun i => (k i).sign) = fun i => (k i).sign then rexp (-G * β (l1 fun i => (k i).sign)) ^ l1 k else 0) + if (fun i => (k i).sign) = fun i => (k i).sign then (-rexp (-G * β (l1 fun i => (k i).sign))) ^ l1 k else 0) / 2
    rw [exp_shiftv]; rw [z] at e
    --> e : ¬k = 0
    --> ⊢ (if … then if k ≠ 0 ∧ Even (l1 k) then … else 0 else 0) = ((if … then … ^ l1 k else 0) + if (fun i => (k i).sign) = fun i => (k i).sign then (-rexp (-G * β (l1 fun i => (k i).sign))) ^ l1 k else 0) / 2
    rcases Nat.even_or_odd (l1 k) with p | p <;> simp [e, p, p.neg_pow]
  --> s : ¬(fun i => (k i).sign) = σ
  · simp [s]

end
end GC

end
section

/-! The BCC lattice inside a fine cubic torus, and its quadrature error for entire functions. -/
namespace GC
noncomputable section
open Finset Real Filter Topology MeasureTheory UnitAddTorus
open scoped Complex

def xc : Z3 →+ Z3 := .mk' (fun u => ![2 * u 0 + u 2, 2 * u 1 + u 2, u 2]) fun _ _ => by simp; /-> ⊢ 2 * (x✝¹ 0 + x✝ 0) + (x✝¹ 2 + x✝ 2) = 2 * x✝¹ 0 + x✝¹ 2 + (2 * x✝ 0 + x✝ 2) ∧ 2 * (x✝¹ 1 + x✝ 1) + (x✝¹ 2 + x✝ 2) = 2 * x✝¹ 1 + x✝¹ 2 + (2 * x✝ 1 + x✝ 2) -/ omega
theorem xc_apply (u) : xc u = ![2 * u 0 + u 2, 2 * u 1 + u 2, u 2] := rfl
theorem all3 {P : Fin 3 → Prop} : (∀ i, P i) ↔ P 0 ∧ P 1 ∧ P 2 := by simp [Fin.forall_fin_succ]
theorem ext3 {α : Type*} {u v : Fin 3 → α} : u = v ↔ u 0 = v 0 ∧ u 1 = v 1 ∧ u 2 = v 2 := funext_iff.trans all3
theorem xc_inj : Function.Injective xc := fun u v => by simp [ext3, xc_apply]; /-> ⊢ 2 * u 0 + u 2 = 2 * v 0 + v 2 → 2 * u 1 + u 2 = 2 * v 1 + v 2 → u 2 = v 2 → u 0 = v 0 ∧ u 1 = v 1 ∧ u 2 = v 2 -/ omega

def LS (h : ℝ) (H : R3 → ℝ) (J : ℝ) : Prop := ∀ x, ∃ s ≤ J / (4 * h ^ 3), HasSum (fun u => H (x + h • ofZ (xc u))) s

variable {H F : R3 → ℝ} {h J : ℝ}

theorem FT.ls (f : FT H F) (h0 : 0 < h) {B : Z3 → ℝ} {s} (hs : HasSum B s) (hJ : s ≤ J)
    (hB : ∀ k, (if Even (l1 k) then if k = 0 then F ((π / h) • ofZ k) else |F ((π / h) • ofZ k)| else 0) ≤ B k) : LS h H J := by
  intro x
  --> x : R3  ⊢ ∃ s ≤ J / (4 * h ^ 3), HasSum (fun u => H (x + h • ofZ (xc u))) s
  have p : 0 < 2 * h := by positivity
  let y (c : ℤ) : R3 := fun i => x i / (2 * h) + c / 2
  have e (c : ℤ) (hc : c % 2 = c) : HasSum (fun u => if u 2 % 2 = c then H (x + h • ofZ (xc u)) else 0) (per (2 * h) H (toT (y c))) := by
    refine (Function.Injective.hasSum_iff (g := fun k : Z3 => ![k 0 - k 2, k 1 - k 2, 2 * k 2 + c])
      (fun u v => by simp [ext3]; omega) fun u k => if_neg fun e => k ⟨![u 0 + u 2 / 2, u 1 + u 2 / 2, u 2 / 2], ?_⟩).1 <|
      (f.hasSum p (y c)).congr_fun fun k => (if_pos (by simpa)).trans (congrArg H ?_)
    --> u : Fin (Nat.succ 0).succ.succ → ℤ;  k : u ∉ Set.range fun k => ![k 0 - k 2, k 1 - k 2, 2 * k 2 + c]
    --> e : u 2 % 2 = c
    --> ⊢ (fun k => ![k 0 - k 2, k 1 - k 2, 2 * k 2 + c]) ![u 0 + u 2 / 2, u 1 + u 2 / 2, u 2 / 2] = u
    · simp [ext3]; /-> ⊢ 2 * (u 2 / 2) + c = u 2 -/ omega
    --> k : Z3
    --> ⊢ x + h • ofZ (xc ((fun k => ![k 0 - k 2, k 1 - k 2, 2 * k 2 + c]) k)) = (2 * h) • (y c + ofZ k)
    · ext i; /-> i : Fin 3  ⊢ (x + h • ofZ (xc ((fun k => ![k 0 - k 2, k 1 - k 2, 2 * k 2 + c]) k))) i = ((2 * h) • (y c + ofZ k)) i -/ fin_cases i <;> simp [xc_apply, y] <;> field_simp <;> ring
  refine ⟨_, ?_, ((e 0 rfl).add (e 1 rfl)).congr_fun fun u => by rcases Int.emod_two_eq (u 2) with e | e <;> simp [e]⟩
  --> ⊢ per (2 * h) H (toT (y 0)) + per (2 * h) H (toT (y 1)) ≤ J / (4 * h ^ 3)
  grw [← hJ]
  --> ⊢ per (2 * h) H (toT (y 0)) + per (2 * h) H (toT (y 1)) ≤ s / (4 * h ^ 3)
  refine hasSum_le (fun k => ?_) (Complex.hasSum_re ((f.series p (toT (y 0))).add (f.series p (toT (y 1))))) (hs.div_const _)
  --> k : Z3
  --> ⊢ (↑(F ((2 * π / (2 * h)) • ofZ k) / (2 * h) ^ 3) * (mFourier k) (toT (y 0)) + ↑(F ((2 * π / (2 * h)) • ofZ k) / (2 * h) ^ 3) * (mFourier k) (toT (y 1))).re ≤ B k / (4 * h ^ 3)
  have : mFourier k (toT (y 1)) = mFourier k (toT (y 0)) * (-1) ^ l1 k := by
    simp only [mFourier_toT, l1, ← prod_pow_eq_pow_sum, ← prod_mul_distrib]
    --> ⊢ ∏ i, cexp (2 * ↑π * Complex.I * ↑(k i) * ↑(y 1 i)) = ∏ x, cexp (2 * ↑π * Complex.I * ↑(k x) * ↑(y 0 x)) * (-1) ^ (k x).natAbs
    congr! 1 with i
    --> i : Fin 3;  a✝ : i ∈ univ  ⊢ … = cexp (2 * ↑π * Complex.I * ↑(k i) * ↑(y 0 i)) * (-1) ^ (k i).natAbs
    rw [← Int.coe_negOnePow ℂ, Int.cast_negOnePow, ← Complex.exp_pi_mul_I, ← Complex.exp_int_mul, ← Complex.exp_add]
    --> ⊢ … = cexp (2 * ↑π * Complex.I * ↑(k i) * ↑(y 0 i) + ↑(k i) * (↑π * Complex.I))
    simp only [y]; push_cast; /-> ⊢ cexp (2 * ↑π * Complex.I * ↑(k i) * (↑(x i) / (2 * ↑h) + 1 / 2)) = cexp (2 * ↑π * Complex.I * ↑(k i) * (↑(x i) / (2 * ↑h) + 0 / 2) + ↑(k i) * (↑π * Complex.I)) -/ sring
  grw [← hB, this, mul_div_mul_left _ _ two_ne_zero]
  --> ⊢ (↑(F ((π / h) • ofZ k) / (2 * h) ^ 3) * (mFourier k) (toT (y 0)) + ↑(F ((π / h) • ofZ k) / (2 * h) ^ 3) * ((mFourier k) (toT (y 0)) * (-1) ^ l1 k)).re ≤ (if Even (l1 k) then if k = 0 then F ((π / h) • ofZ k) else |F ((π / h) • ofZ k)| else 0) / (4 * h ^ 3)
  rcases Nat.even_or_odd (l1 k) with q | q
  --> q : Even (l1 k)
  · simp only [q, q.neg_one_pow, mul_one, if_true, Complex.add_re, Complex.re_ofReal_mul, div_mul_eq_mul_div]
    --> ⊢ F ((π / h) • ofZ k) * ((mFourier k) (toT (y 0))).re / (2 * h) ^ 3 + F ((π / h) • ofZ k) * ((mFourier k) (toT (y 0))).re / (2 * h) ^ 3 ≤ (if k = 0 then F ((π / h) • ofZ k) else |F ((π / h) • ofZ k)|) / (4 * h ^ 3)
    split_ifs with z
    --> z : k = 0  ⊢ … ≤ F ((π / h) • ofZ k) / (4 * h ^ 3)
    · simp [z, mFourier_zero]; /-> ⊢ F 0 / (2 * h) ^ 3 + F 0 / (2 * h) ^ 3 ≤ F 0 / (4 * h ^ 3) -/ exact le_of_eq (by ring)
    --> z : ¬k = 0  ⊢ … ≤ |F ((π / h) • ofZ k)| / (4 * h ^ 3)
    · grw [le_abs_self (F _ * _), abs_mul, Complex.abs_re_le_norm, norm_mFourier]; /-> ⊢ |F ((π / h) • ofZ k)| * 1 / (2 * h) ^ 3 + |F ((π / h) • ofZ k)| * 1 / (2 * h) ^ 3 ≤ |F ((π / h) • ofZ k)| / (4 * h ^ 3) -/ exact le_of_eq (by ring)
  --> q : Odd (l1 k)
  · simp [← Nat.not_odd_iff_even, q]

theorem FT.ls_cube (f : FT H F) (h0 : 0 < h) {C α R : ℝ} {r : ℕ} (hα : 0.1 ≤ α) (hr : R < (r + 1) ^ 2)
    (hC : ∀ x, |F ((π / h) • x)| ≤ C * exp (-(α * sq3 x)))
    (hJ : (∑ k ∈ cube r, if sq3 (ofZ k) ≤ R ∧ Even (l1 k) then if k = 0 then F ((π / h) • ofZ k) else |F ((π / h) • ofZ k)| else 0) +
      C * (exp ((0.1 - α) * R) * (2 * √(π / 0.1) ^ 3)) ≤ J) : LS h H J := by
  obtain ⟨s, b, S⟩ := theta_tail (by norm_num) (by norm_num) hα R
  --> s : ℝ;  b : s ≤ rexp ((0.1 - α) * R) * (2 * √(π / 0.1) ^ 3)
  --> S : HasSum (fun k => if sq3 (ofZ k) ≤ R then 0 else rexp (-(α * sq3 (ofZ k)))) s
  have C0 : 0 ≤ C := by simpa using (abs_nonneg _).trans (hC 0)
  grw [← b] at hJ
  --> hJ : … + C * s ≤ J
  refine f.ls h0 ((hasSum_sum_of_ne_finset_zero fun k n => if_neg fun e => n (mem_cube.2 fun i => ?_)).add (S.mul_left C)) hJ fun k => ?_
  --> k : Z3;  n : k ∉ cube r;  e : sq3 (ofZ k) ≤ R ∧ Even (l1 k);  i : Fin 3  ⊢ |k i| ≤ ↑r
  · have : |(k i : ℝ)| < r + 1 := abs_lt_of_sq_lt_sq
      (((single_le_sum (fun i _ => sq_nonneg (ofZ k i)) (mem_univ i)).trans e.1).trans_lt hr) (by positivity)
    exact Int.le_of_lt_add_one (mod_cast this)
  --> k : Z3
  --> ⊢ (if Even (l1 k) then if k = 0 then F ((π / h) • ofZ k) else |F ((π / h) • ofZ k)| else 0) ≤ (if sq3 (ofZ k) ≤ R ∧ Even (l1 k) then if k = 0 then F ((π / h) • ofZ k) else |F ((π / h) • ofZ k)| else 0) + C * if sq3 (ofZ k) ≤ R then 0 else rexp (-(α * sq3 (ofZ k)))
  · by_cases e : sq3 (ofZ k) ≤ R <;> simp [e]
    --> e : ¬sq3 (ofZ k) ≤ R  ⊢ … ≤ C * rexp (-(α * sq3 (ofZ k)))
    grw [← hC]; /-> ⊢ … ≤ |F ((π / h) • ofZ k)| -/ split_ifs <;> simp [le_abs_self]

structure Grid where
  h : ℝ
  n : ℕ
  K : ℕ
  h0 : 0 < h
  n0 : 0 < n
  K0 : 0 < K

namespace Grid
variable (g : Grid)
def N : ℕ := g.K * (2 * g.n)
def ℓ : ℝ := 2 * g.h * g.n
instance : NeZero g.N := ⟨by simp [N, g.n0.ne', g.K0.ne']⟩
theorem l0 : 0 < g.ℓ := by unfold ℓ; /-> ⊢ 0 < 2 * g.h * ↑g.n -/ positivity [g.h0, g.n0]
abbrev X := Fin 3 → ZMod g.N
def pos : g.X →+ T3 := .mk' (fun x i => (x i).toAddCircle) fun _ _ => by ext; /-> x✝ : Fin 3  ⊢ ZMod.toAddCircle ((x✝² + x✝¹) x✝) = ((fun i => ZMod.toAddCircle (x✝² i)) + fun i => ZMod.toAddCircle (x✝¹ i)) x✝ -/ simp
def emb : Z3 →+ g.X := .mk' (fun u i => (g.K * xc u i : ℤ)) fun _ _ => by ext; /-> x✝ : Fin 3  ⊢ ↑(↑g.K * xc (x✝² + x✝¹) x✝) = ((fun i => ↑(↑g.K * xc x✝² i)) + fun i => ↑(↑g.K * xc x✝¹ i)) x✝ -/ simp [mul_add]
open Classical in
def Y : Finset g.X := {x | x ∈ g.emb.range}
theorem mem_Y {x} : x ∈ g.Y ↔ x ∈ g.emb.range := by simp [Y]
theorem add_mem_Y {x y} (h : y ∈ g.Y) : x + y ∈ g.Y ↔ x ∈ g.Y := by simp only [mem_Y] at *; /-> h : y ∈ g.emb.range  ⊢ x + y ∈ g.emb.range ↔ x ∈ g.emb.range -/ exact add_mem_cancel_right h
theorem emb_mem (u) : g.emb u ∈ g.Y := by simp [Y]

theorem pos_emb (u) : g.pos (g.emb u) = toT fun i => xc u i / (2 * g.n) := by
  ext i; refine (ZMod.toAddCircle_intCast _).trans ?_
  --> i : Fin 3  ⊢ ↑(↑(↑g.K * xc u i) / ↑g.N) = toT (fun i => ↑(xc u i) / (2 * ↑g.n)) i
  simp [toT_apply, N, mul_div_mul_left, g.K0.ne']

theorem emb_eq_zero {u} : g.emb u = 0 ↔ ∀ i, (![g.n, g.n, 2 * g.n] i : ℤ) ∣ u i := by
  simp only [emb, AddMonoidHom.mk'_apply, funext_iff, Pi.zero_apply, ZMod.intCast_zmod_eq_zero_iff_dvd]
  --> ⊢ (∀ (x : Fin 3), ↑g.N ∣ ↑g.K * xc u x) ↔ ∀ (i : Fin (Nat.succ 0).succ.succ), ↑(![g.n, g.n, 2 * g.n] i) ∣ u i
  simp [all3, xc_apply, N, mul_dvd_mul_iff_left, g.K0.ne', ← and_assoc]
  --> ⊢ 2 * ↑g.n ∣ u 2 → (2 * ↑g.n ∣ 2 * u 0 + u 2 ∧ 2 * ↑g.n ∣ 2 * u 1 + u 2 ↔ ↑g.n ∣ u 0 ∧ ↑g.n ∣ u 1)
  intro h; /-> h : 2 * ↑g.n ∣ u 2  ⊢ 2 * ↑g.n ∣ 2 * u 0 + u 2 ∧ 2 * ↑g.n ∣ 2 * u 1 + u 2 ↔ ↑g.n ∣ u 0 ∧ ↑g.n ∣ u 1 -/ simp [dvd_add_left h, mul_dvd_mul_iff_left]

theorem card_range : Nat.card g.emb.range = 2 * g.n ^ 3 := by
  rw [← AddSubgroup.index_ker, show g.emb.ker = .pi .univ fun i => .zmultiples (![g.n, g.n, 2 * g.n] i : ℤ) by
    ext; /-> x✝ : Z3  ⊢ x✝ ∈ g.emb.ker ↔ x✝ ∈ AddSubgroup.pi Set.univ fun i => AddSubgroup.zmultiples ↑(![g.n, g.n, 2 * g.n] i) -/ simp [emb_eq_zero, AddSubgroup.mem_pi, Int.mem_zmultiples_iff]]
  --> ⊢ (AddSubgroup.pi Set.univ fun i => AddSubgroup.zmultiples ↑(![g.n, g.n, 2 * g.n] i)).index = 2 * g.n ^ 3
  simp [Fin.prod_univ_three, Int.natAbs_mul]; /-> ⊢ g.n * g.n * (2 * g.n) = 2 * g.n ^ 3 -/ ring

theorem card_Y : (#g.Y : ℝ) = g.ℓ ^ 3 / (4 * g.h ^ 3) := by
  have := g.h0
  --> this : 0 < g.h
  rw [← Nat.subtype_card g.Y fun _ => g.mem_Y, g.card_range, ℓ]; push_cast; field_simp; /-> ⊢ ↑g.n ^ 3 * 4 = 2 ^ 2 * ↑g.n ^ 3 -/ ring

theorem per_emb (H : R3 → ℝ) (x) {y} (hy : y ∈ g.Y) :
    per g.ℓ H (toT x + g.pos y) = ∑' u, if g.emb u = y then H (g.ℓ • x + g.h • ofZ (xc u)) else 0 := by
  obtain ⟨w, rfl⟩ := g.mem_Y.1 hy
  --> w : Z3;  hy : g.emb w ∈ g.Y
  --> ⊢ per g.ℓ H (toT x + g.pos (g.emb w)) = ∑' (u : Z3), if g.emb u = g.emb w then H (g.ℓ • x + g.h • ofZ (xc u)) else 0
  have n0 := g.n0.ne'
  --> n0 : g.n ≠ 0
  rw [pos_emb, ← map_add, per_toT]
  --> ⊢ ∑' (k : Z3), H (g.ℓ • ((x + fun i => ↑(xc w i) / (2 * ↑g.n)) + ofZ k)) = …
  refine Eq.trans (tsum_congr fun k => ?_) <| Function.Injective.tsum_eq
    (g := fun k : Z3 => w + ![g.n * (k 0 - k 2), g.n * (k 1 - k 2), 2 * g.n * k 2]) (fun a b => ?_) fun u k => ?_
  --> k : Z3
  --> ⊢ … = if g.emb (w + ![↑g.n * (k 0 - k 2), ↑g.n * (k 1 - k 2), 2 * ↑g.n * k 2]) = g.emb w then H (g.ℓ • x + g.h • ofZ (xc (w + ![↑g.n * (k 0 - k 2), ↑g.n * (k 1 - k 2), 2 * ↑g.n * k 2]))) else 0
  · rw [if_pos (by rw [map_add, add_eq_left]; /-> ⊢ g.emb ![↑g.n * (k 0 - k 2), ↑g.n * (k 1 - k 2), 2 * ↑g.n * k 2] = 0 -/ simp [emb_eq_zero, all3])]
    --> ⊢ H (g.ℓ • ((x + fun i => ↑(xc w i) / (2 * ↑g.n)) + ofZ k)) = H (g.ℓ • x + g.h • ofZ (xc (w + ![↑g.n * (k 0 - k 2), ↑g.n * (k 1 - k 2), 2 * ↑g.n * k 2])))
    congr 1; ext i; /-> i : Fin 3  ⊢ (g.ℓ • ((x + fun i => ↑(xc w i) / (2 * ↑g.n)) + ofZ k)) i = (g.ℓ • x + g.h • ofZ (xc (w + ![↑g.n * (k 0 - k 2), ↑g.n * (k 1 - k 2), 2 * ↑g.n * k 2]))) i -/ fin_cases i <;> simp [xc_apply, ℓ, -Matrix.add_cons] <;> field_simp <;> ring
  --> a b : Z3
  --> ⊢ (fun k => w + ![↑g.n * (k 0 - k 2), ↑g.n * (k 1 - k 2), 2 * ↑g.n * k 2]) a = (fun k => w + ![↑g.n * (k 0 - k 2), ↑g.n * (k 1 - k 2), 2 * ↑g.n * k 2]) b → a = b
  · simp [ext3, n0]; /-> ⊢ a 0 - a 2 = b 0 - b 2 → a 1 - a 2 = b 1 - b 2 → a 2 = b 2 → a 0 = b 0 ∧ a 1 = b 1 ∧ a 2 = b 2 -/ omega
  --> u : Z3
  --> k : u ∈ Function.support fun u => if g.emb u = g.emb w then H (g.ℓ • x + g.h • ofZ (xc u)) else 0
  --> ⊢ u ∈ Set.range fun k => w + ![↑g.n * (k 0 - k 2), ↑g.n * (k 1 - k 2), 2 * ↑g.n * k 2]
  · have : g.emb (u - w) = 0 := by simp_all
    obtain ⟨⟨a, _⟩, ⟨b, _⟩, c, _⟩ := all3.1 (g.emb_eq_zero.1 this)
    --> a : ℤ;  h✝² : (u - w) 0 = ↑(![g.n, g.n, 2 * g.n] 0) * a;  b : ℤ
    --> h✝¹ : (u - w) 1 = ↑(![g.n, g.n, 2 * g.n] 1) * b;  c : ℤ
    --> h✝ : (u - w) 2 = ↑(![g.n, g.n, 2 * g.n] 2) * c
    exact ⟨![a + c, b + c, c], by simp_all [ext3, -Matrix.add_cons, sub_eq_iff_eq_add']⟩

theorem weighted (h : LS g.h H J) {ρ : g.X → ℝ} (r0 : ∀ w, 0 ≤ ρ w) (hρ : ∀ y ∈ g.Y, ∀ w, ρ (w + y) = ρ w) (t) :
    ∑ w, ρ w * per g.ℓ H (t - g.pos w) ≤ (∑ w, ρ w) / g.ℓ ^ 3 * J := by
  have e (t) : ∑ y ∈ g.Y, per g.ℓ H (t + g.pos y) ≤ J / (4 * g.h ^ 3) := by
    obtain ⟨s, b, S⟩ := h (g.ℓ • rep t)
    --> s : ℝ;  b : s ≤ J / (4 * g.h ^ 3);  S : HasSum (fun u => H (g.ℓ • rep t + g.h • ofZ (xc u))) s
    rw [← toT_rep t, sum_congr rfl fun _ => g.per_emb H _, ← Summable.tsum_finsetSum fun y _ =>
      S.summable.summable_of_eq_zero_or_self fun _ => (ite_eq_or_eq ..).symm]
    --> ⊢ (∑' (b : Z3), ∑ i ∈ g.Y, if g.emb b = i then H (g.ℓ • rep t + g.h • ofZ (xc b)) else 0) ≤ J / (4 * g.h ^ 3)
    simpa [emb_mem, S.tsum_eq]
  have k := sum_le_sum (s := univ) fun w _ => mul_le_mul_of_nonneg_left (e (t - g.pos w)) (r0 w)
  --> k : ∑ i, ρ i * ∑ y ∈ g.Y, per g.ℓ H (t - g.pos i + g.pos y) ≤ ∑ i, ρ i * (J / (4 * g.h ^ 3))
  simp only [mul_sum, ← sum_mul] at k
  --> k : ∑ x, ∑ i ∈ g.Y, ρ x * per g.ℓ H (t - g.pos x + g.pos i) ≤ (∑ i, ρ i) * (J / (4 * g.h ^ 3))
  rw [sum_comm, sum_congr rfl (g := fun _ => ∑ w, ρ w * per g.ℓ H (t - g.pos w)), sum_const, nsmul_eq_mul, card_Y] at k
  --> k : g.ℓ ^ 3 / (4 * g.h ^ 3) * ∑ w, ρ w * per g.ℓ H (t - g.pos w) ≤ (∑ i, ρ i) * (J / (4 * g.h ^ 3))
  · have := g.h0; have := g.l0
    --> this✝ : 0 < g.h;  this : 0 < g.ℓ
    field_simp at k ⊢; /-> k : g.ℓ ^ 3 * ∑ x, ρ x * per g.ℓ H (t - g.pos x) ≤ (∑ i, ρ i) * J  ⊢ g.ℓ ^ 3 * ∑ x, ρ x * per g.ℓ H (t - g.pos x) ≤ (∑ i, ρ i) * J -/ linarith
  --> k : ∑ y ∈ g.Y, ∑ x, ρ x * per g.ℓ H (t - g.pos x + g.pos y) ≤ (∑ i, ρ i) * (J / (4 * g.h ^ 3))
  --> ⊢ ∀ x ∈ g.Y, ∑ x_1, ρ x_1 * per g.ℓ H (t - g.pos x_1 + g.pos x) = ∑ w, ρ w * per g.ℓ H (t - g.pos w)
  · intro y hy; rw [← Equiv.sum_comp (.addRight y)]; /-> y : g.X;  hy : y ∈ g.Y  ⊢ ∑ i, ρ ((Equiv.addRight y) i) * per g.ℓ H (t - g.pos ((Equiv.addRight y) i) + g.pos y) = ∑ w, ρ w * per g.ℓ H (t - g.pos w) -/ simp [hρ y hy, ← sub_sub]

def lam (s : ℝ) (x : g.X) : ℝ := 6 * g.ℓ ^ 3 * ((1 - s) / #(univ : Finset g.X) + s * if x ∈ g.Y then (#g.Y : ℝ)⁻¹ else 0)
def c (x : g.X) : ℝ := g.lam 1 x - g.lam 0 x
theorem Y_ne : g.Y ≠ ∅ := ne_empty_of_mem (g.emb_mem 0)
theorem sum_lam (s) : ∑ x, g.lam s x = 6 * g.ℓ ^ 3 := by
  simp [lam, ← mul_sum, sum_add_distrib, Y_ne, mul_div_cancel₀, NeZero.ne, ← div_eq_mul_inv]
theorem lam_nonneg {s} (a : 0 ≤ s) (b : s ≤ 1) (x) : 0 ≤ g.lam s x := by unfold lam; /-> ⊢ 0 ≤ 6 * g.ℓ ^ 3 * ((1 - s) / ↑(#univ) + s * if x ∈ g.Y then (↑(#g.Y))⁻¹ else 0) -/ positivity [g.l0, sub_nonneg.2 b]
theorem lam_pos {s} (a : 0 ≤ s) (b : s < 1) (x) : 0 < g.lam s x := by unfold lam; /-> ⊢ 0 < 6 * g.ℓ ^ 3 * ((1 - s) / ↑(#univ) + s * if x ∈ g.Y then (↑(#g.Y))⁻¹ else 0) -/ positivity [g.l0, sub_pos.2 b]
theorem lam_add (s) (y) (h : y ∈ g.Y) (x) : g.lam s (x + y) = g.lam s x := by simp only [lam, g.add_mem_Y h]
theorem lam_deriv (s x) : HasDerivAt (g.lam · x) (g.c x) s := by
  convert! (hasDerivAt_mul_const (g.c x)).add_const (g.lam 0 x) using 1; simp only [c, lam]; /-> ⊢ (fun x_1 => 6 * g.ℓ ^ 3 * ((1 - x_1) / ↑(#univ) + x_1 * if x ∈ g.Y then (↑(#g.Y))⁻¹ else 0)) = fun x_1 => x_1 * (6 * g.ℓ ^ 3 * ((1 - 1) / ↑(#univ) + 1 * if x ∈ g.Y then (↑(#g.Y))⁻¹ else 0) - 6 * g.ℓ ^ 3 * ((1 - 0) / ↑(#univ) + 0 * if x ∈ g.Y then (↑(#g.Y))⁻¹ else 0)) + 6 * g.ℓ ^ 3 * ((1 - 0) / ↑(#univ) + 0 * if x ∈ g.Y then (↑(#g.Y))⁻¹ else 0) -/ sring

theorem char_sum (k : Z3) : ‖∑ x, g.c x * mFourier k (g.pos x)‖ ≤ 6 * g.ℓ ^ 3 ∧
    (∑ x, g.c x * mFourier k (g.pos x) ≠ 0 → ∃ j : Z3, k = g.n • j ∧ j ≠ 0 ∧ Even (l1 j)) := by
  have e (S : Finset g.X) (h : ∀ y ∈ S, ∀ x, x + y ∈ S ↔ x ∈ S) :
      ∑ x ∈ S, mFourier k (g.pos x) = if ∀ x ∈ S, mFourier k (g.pos x) = 1 then #S else 0 := by
    split_ifs with p
    --> p : ∀ x ∈ S, (mFourier k) (g.pos x) = 1  ⊢ ∑ x ∈ S, (mFourier k) (g.pos x) = ↑(#S)
    · simp [sum_congr rfl p]
    --> p : ¬∀ x ∈ S, (mFourier k) (g.pos x) = 1  ⊢ ∑ x ∈ S, (mFourier k) (g.pos x) = ↑0
    push Not at p; obtain ⟨y, i, p⟩ := p
    --> y : g.X;  i : y ∈ S;  p : (mFourier k) (g.pos y) ≠ 1
    rw [Nat.cast_zero]; refine eq_zero_of_mul_eq_self_right p ?_
    --> ⊢ (∑ x ∈ S, (mFourier k) (g.pos x)) * (mFourier k) (g.pos y) = ∑ x ∈ S, (mFourier k) (g.pos x)
    rw [sum_mul]; /-> ⊢ ∑ i ∈ S, (mFourier k) (g.pos i) * (mFourier k) (g.pos y) = ∑ x ∈ S, (mFourier k) (g.pos x) -/ exact sum_equiv (.addRight y) (by simp [h y i]) (by simp [mFourier_map_add])
  have := g.l0
  --> this : 0 < g.ℓ
  rw [show ∑ x, g.c x * mFourier k (g.pos x) = 6 * g.ℓ ^ 3 * ((#g.Y : ℂ)⁻¹ * ∑ x ∈ g.Y, mFourier k (g.pos x) -
    (#(univ : Finset g.X) : ℂ)⁻¹ * ∑ x, mFourier k (g.pos x)) by simp [c, lam, sub_mul, mul_assoc, ← mul_sum, apply_ite Complex.ofReal, mul_sub],
    e _ fun _ h _ => g.add_mem_Y h, e univ (by simp)]
  --> ⊢ ‖6 * ↑g.ℓ ^ 3 * ((↑(#g.Y))⁻¹ * ↑(if ∀ x ∈ g.Y, (mFourier k) (g.pos x) = 1 then #g.Y else 0) - (↑(#univ))⁻¹ * ↑(if ∀ x ∈ univ, (mFourier k) (g.pos x) = 1 then #univ else 0))‖ ≤ 6 * g.ℓ ^ 3 ∧ (6 * ↑g.ℓ ^ 3 * ((↑(#g.Y))⁻¹ * ↑(if ∀ x ∈ g.Y, (mFourier k) (g.pos x) = 1 then #g.Y else 0) - (↑(#univ))⁻¹ * ↑(if ∀ x ∈ univ, (mFourier k) (g.pos x) = 1 then #univ else 0)) ≠ 0 → …)
  by_cases p : ∀ x, mFourier k (g.pos x) = 1
  --> p : ∀ (x : g.X), (mFourier k) (g.pos x) = 1
  · simp [p, Y_ne, NeZero.ne, this.le]
  --> p : ¬∀ (x : g.X), (mFourier k) (g.pos x) = 1
  by_cases q : ∀ x ∈ g.Y, mFourier k (g.pos x) = 1
  swap; /-> q : ¬∀ x ∈ g.Y, (mFourier k) (g.pos x) = 1 -/ simp [p, q, this.le]
  --> q : ∀ x ∈ g.Y, (mFourier k) (g.pos x) = 1
  refine ⟨by simp [p, if_pos q, Y_ne, abs_of_pos this], fun _ => ?_⟩
  --> x✝ : 6 * ↑g.ℓ ^ 3 * ((↑(#g.Y))⁻¹ * ↑(if ∀ x ∈ g.Y, (mFourier k) (g.pos x) = 1 then #g.Y else 0) - (↑(#univ))⁻¹ * ↑(if ∀ x ∈ univ, (mFourier k) (g.pos x) = 1 then #univ else 0)) ≠ 0
  --> ⊢ ∃ j, k = g.n • j ∧ j ≠ 0 ∧ Even (l1 j)
  have d (u) : ∃ m : ℤ, ∑ i, k i * xc u i = 2 * g.n * m := by
    have := q _ (g.emb_mem u)
    --> this : (mFourier k) (g.pos (g.emb u)) = 1
    rw [pos_emb, mFourier_toT, ← Complex.exp_sum, Complex.exp_eq_one_iff] at this
    --> this : ∃ n, ∑ x, 2 * ↑π * Complex.I * ↑(k x) * ↑(↑(xc u x) / (2 * ↑g.n)) = ↑n * (2 * ↑π * Complex.I)
    refine this.imp fun m e => ?_
    --> m : ℤ;  e : ∑ x, 2 * ↑π * Complex.I * ↑(k x) * ↑(↑(xc u x) / (2 * ↑g.n)) = ↑m * (2 * ↑π * Complex.I)
    have := (Nat.cast_ne_zero (R := ℂ)).2 g.n0.ne'
    --> this : ↑g.n ≠ 0
    rw [Fin.sum_univ_three] at e ⊢; push_cast at e; field_simp at e; /-> e : ↑(k 0) * ↑(xc u 0) + ↑(k 1) * ↑(xc u 1) + ↑(k 2) * ↑(xc u 2) = 2 * ↑g.n * ↑m  ⊢ k 0 * xc u 0 + k 1 * xc u 1 + k 2 * xc u 2 = 2 * ↑g.n * m -/ exact mod_cast e
  choose m e using d
  --> m : Z3 → ℤ;  e : ∀ (u : Z3), ∑ i, k i * xc u i = 2 * ↑g.n * m u
  have a := e ![1, 0, 0]; have b := e ![0, 1, 0]; have c := e ![-1, -1, 2]; have d := e ![0, 0, 1]
  --> a : ∑ i, k i * xc ![1, 0, 0] i = 2 * ↑g.n * m ![1, 0, 0]
  --> b : ∑ i, k i * xc ![0, 1, 0] i = 2 * ↑g.n * m ![0, 1, 0]
  --> c : ∑ i, k i * xc ![-1, -1, 2] i = 2 * ↑g.n * m ![-1, -1, 2]
  --> d : ∑ i, k i * xc ![0, 0, 1] i = 2 * ↑g.n * m ![0, 0, 1]
  simp [Fin.sum_univ_three, xc_apply] at a b c d
  --> a : k 0 * 2 = 2 * ↑g.n * m ![1, 0, 0];  b : k 1 * 2 = 2 * ↑g.n * m ![0, 1, 0]
  --> c : k 2 * 2 = 2 * ↑g.n * m ![-1, -1, 2];  d : k 0 + k 1 + k 2 = 2 * ↑g.n * m ![0, 0, 1]
  have e : k = g.n • ![m ![1, 0, 0], m ![0, 1, 0], m ![-1, -1, 2]] := by ext i; /-> i : Fin 3  ⊢ k i = (g.n • ![m ![1, 0, 0], m ![0, 1, 0], m ![-1, -1, 2]]) i -/ fin_cases i <;> simp <;> linarith
  refine ⟨_, e, fun z => p (by simp [e, z, mFourier_zero]), ?_⟩
  --> ⊢ Even (l1 ![m ![1, 0, 0], m ![0, 1, 0], m ![-1, -1, 2]])
  have : m ![1, 0, 0] + m ![0, 1, 0] + m ![-1, -1, 2] = 2 * m ![0, 0, 1] := mul_left_cancel₀ (Nat.cast_ne_zero.2 g.n0.ne') (by linarith)
  simp [l1, Fin.sum_univ_three, Nat.even_iff]; /-> ⊢ ((m ![1, 0, 0]).natAbs + (m ![0, 1, 0]).natAbs + (m ![-1, -1, 2]).natAbs) % 2 = 0 -/ omega
end Grid

def cx (x y : R3) : C3 := fun i => x i + .I * y i
def onT (F : C3 → ℂ) (y : R3) (t : T3) : ℂ := F (cx (rep t) y)
structure Ent (F : C3 → ℂ) : Prop where
  diff : ContDiff ℂ 1 F
  per : ∀ ζ k, F (ζ + cx (ofZ k) 0) = F ζ

variable {F : C3 → ℂ}
theorem cx_add (x y x' y') : cx x y + cx x' y' = cx (x + x') (y + y') := by ext; simp [cx]; /-> x✝ : Fin 3  ⊢ ↑(x x✝) + Complex.I * ↑(y x✝) + (↑(x' x✝) + Complex.I * ↑(y' x✝)) = ↑(x x✝) + ↑(x' x✝) + Complex.I * (↑(y x✝) + ↑(y' x✝)) -/ ring
theorem Ent.congr (h : Ent F) {x x'} (e : toT x = toT x') (y ζ) : F (ζ + cx x y) = F (ζ + cx x' y) := by
  obtain ⟨k, rfl⟩ := toT_eq e
  --> k : Z3;  e : toT (x' + ofZ k) = toT x'  ⊢ F (ζ + cx (x' + ofZ k) y) = F (ζ + cx x' y)
  simpa [add_assoc, cx_add] using h.per (ζ + cx x' y) k
theorem Ent.val (h : Ent F) (x y) : onT F y (toT x) = F (cx x y) := by simpa [onT] using h.congr (toT_rep (toT x)) y 0
theorem Ent.cont (h : Ent F) (y) : Continuous (onT F y) := cont_toT.1 <| by
  --> ⊢ Continuous fun x => onT F y (toT x)
  have := h.diff.continuous
  --> this : Continuous F
  simp only [h.val]; unfold cx; /-> ⊢ Continuous fun x => F fun i => ↑(x i) + Complex.I * ↑(y i) -/ fun_prop

theorem Ent.shift (h : Ent F) (y) : ∫ t, onT F y t ∂μT = ∫ t, onT F 0 t ∂μT := by
  have c (ζ) : Continuous fun t => F (ζ + cx (rep t) 0) :=
    Ent.cont (F := fun ξ => F (ζ + ξ)) ⟨h.diff.comp (by fun_prop), by simp [← add_assoc, h.per]⟩ 0
  let Ψ (s : ℂ) := ∫ t, F (s • cx y 0 + cx (rep t) 0) ∂μT
  let D (p : ℂ × R3) := fderiv ℂ F (p.1 • cx y 0 + cx p.2 0) ((1 : ℂ) • cx y 0)
  have cD : Continuous D := .clm_apply ((h.diff.continuous_fderiv one_ne_zero).comp (by unfold cx; fun_prop)) continuous_const
  have m : Measurable rep := measurable_pi_lambda _ fun i =>
    (AddCircle.measurableEquivIoc 1 (-2⁻¹)).measurable.subtype_val.comp (measurable_pi_apply i)
  have d : Differentiable ℂ Ψ := fun s => by
    --> s : ℂ  ⊢ DifferentiableAt ℂ Ψ s
    obtain ⟨C, b⟩ := ((isCompact_closedBall s 1).prod (isCompact_closedBall (0 : R3) (1 - 2⁻¹))).exists_bound_of_continuousOn cD.continuousOn
    --> C : ℝ;  b : ∀ x ∈ Metric.closedBall s 1 ×ˢ Metric.closedBall 0 (1 - 2⁻¹), ‖D x‖ ≤ C
    exact (hasDerivAt_integral_of_dominated_loc_of_deriv_le (F := fun s t => F (s • cx y 0 + cx (rep t) 0)) (F' := fun s t => D (s, rep t))
      (Metric.closedBall_mem_nhds s one_pos) (.of_forall fun _ => (intT (c _)).1) (intT (c _))
      (cD.measurable.comp (measurable_const.prodMk m)).aestronglyMeasurable
      (.of_forall fun t s i => b _ ⟨i, mem_closedBall_zero_iff.2 ((pi_norm_le_iff_of_nonempty _).2 (rep_le t))⟩) (integrable_const C)
      (.of_forall fun t s _ => (h.diff.differentiable one_ne_zero _).hasFDerivAt.comp_hasDerivAt s
        (((hasDerivAt_id' s).smul_const _).add_const _))).2.differentiableAt
  convert is_const_of_deriv_eq_zero d (fun s => ?_) .I 0 using 3
  --> x✝ : T3  ⊢ onT F y x✝ = F (Complex.I • cx y 0 + cx (rep x✝) 0)
  · unfold onT; congr 1; ext; /-> x✝ : Fin 3  ⊢ cx (rep x✝¹) y x✝ = (Complex.I • cx y 0 + cx (rep x✝¹) 0) x✝ -/ simp [cx, add_comm]
  --> x✝ : T3  ⊢ onT F 0 x✝ = F (0 • cx y 0 + cx (rep x✝) 0)
  · simp [onT]
  --> s : ℂ  ⊢ deriv Ψ s = 0
  have e (r : ℝ) : Ψ (s + r) = Ψ s := by
    refine Eq.trans ?_ (integral_add_left_eq_self _ (toT (r • y)))
    --> ⊢ Ψ (s + ↑r) = ∫ (x : T3), F (s • cx y 0 + cx (rep (toT (r • y) + x)) 0) ∂μT
    unfold Ψ; congr! 2 with t
    --> t : T3  ⊢ F ((s + ↑r) • cx y 0 + cx (rep t) 0) = F (s • cx y 0 + cx (rep (toT (r • y) + t)) 0)
    rw [h.congr (x := rep (_ + t)) (x' := r • y + rep t) (by simp)]
    --> ⊢ F ((s + ↑r) • cx y 0 + cx (rep t) 0) = F (s • cx y 0 + cx (r • y + rep t) 0)
    congr 1; ext; simp [cx]; /-> x✝ : Fin 3  ⊢ (s + ↑r) * ↑(y x✝) + ↑(rep t x✝) = s * ↑(y x✝) + (↑r * ↑(y x✝) + ↑(rep t x✝)) -/ ring
  simpa [e] using (HasDerivAt.comp_ofReal (z := 0) ((d _).hasDerivAt.comp_const_add s _)).deriv.symm

theorem Ent.coeff (h : Ent F) (k y) : ‖mFourierCoeff (onT F 0) k‖ ≤ exp (2 * π * ofZ k ⬝ᵥ y) * ∫ t, ‖onT F y t‖ ∂μT := by
  have := h.diff
  --> this : ContDiff ℂ 1 F
  have e : Ent fun ζ => (∏ i, cexp (2 * π * .I * (-k) i * ζ i)) * F ζ := ⟨(contDiff_prod (by intros; fun_prop)).mul this, fun ζ j => by
    --> ζ : C3;  j : Z3
    --> ⊢ (∏ i, cexp (2 * ↑π * Complex.I * ↑((-k) i) * (ζ + cx (ofZ j) 0) i)) * F (ζ + cx (ofZ j) 0) = (∏ i, cexp (2 * ↑π * Complex.I * ↑((-k) i) * ζ i)) * F ζ
    rw [h.per]; congr! 2 with i
    --> i : Fin 3;  a✝ : i ∈ univ
    --> ⊢ cexp (2 * ↑π * Complex.I * ↑((-k) i) * (ζ + cx (ofZ j) 0) i) = cexp (2 * ↑π * Complex.I * ↑((-k) i) * ζ i)
    exact Complex.exp_eq_exp_iff_exists_int.2 ⟨-k i * j i, by simp [cx]; /-> ⊢ -(2 * ↑π * Complex.I * ↑(k i) * (ζ i + ↑(j i))) = -(2 * ↑π * Complex.I * ↑(k i) * ζ i) + -(↑(k i) * ↑(j i) * (2 * ↑π * Complex.I)) -/ ring⟩⟩
  rw [← integral_const_mul]
  --> ⊢ ‖mFourierCoeff (onT F 0) k‖ ≤ ∫ (a : T3), rexp (2 * π * ofZ k ⬝ᵥ y) * ‖onT F y a‖ ∂μT
  convert! (congrArg norm (e.shift y)).ge.trans (norm_integral_le_integral_norm _) using 2
  --> ⊢ mFourierCoeff (onT F 0) k = ∫ (t : T3), onT (fun ζ => (∏ i, cexp (2 * ↑π * Complex.I * ↑((-k) i) * ζ i)) * F ζ) 0 t ∂μT
  · refine integral_congr_ae (.of_forall fun t => ?_)
    --> t : UnitAddTorus (Fin 3)  ⊢ (fun t => (mFourier (-k)) t • onT F 0 t) t = …
    simp [onT, cx, ← congrArg (mFourier (-k)) (toT_rep t), mFourier_toT, -toT_rep]
  --> ⊢ (fun a => …) = fun a => ‖onT (fun ζ => (∏ i, cexp (2 * ↑π * Complex.I * ↑((-k) i) * ζ i)) * F ζ) y a‖
  · ext t; /-> t : T3  ⊢ rexp (2 * π * ofZ k ⬝ᵥ y) * ‖onT F y t‖ = ‖onT … y t‖ -/ simp [onT, cx, Complex.norm_exp, dotProduct, mul_sum, exp_sum, mul_assoc]

theorem Ent.summable (h : Ent F) : Summable (mFourierCoeff (onT F 0)) := by
  refine .of_norm_bounded (hasSum_sum fun σ i => (geom_sign3 (r := exp (-(2 * π) * 1)) (by simp [pi_pos]) i).mul_right
    (∫ t, ‖onT F (shiftv 1 σ) t‖ ∂μT)).summable fun k => ?_
  --> k : Fin 3 → ℤ
  --> ⊢ ‖mFourierCoeff (onT F 0) k‖ ≤ ∑ i ∈ cube 1, (if (fun i => (k i).sign) = i then rexp (-(2 * π) * 1) ^ l1 k else 0) * ∫ (t : T3), ‖onT F (shiftv 1 i) t‖ ∂μT
  simpa [sign_mem, exp_shiftv] using h.coeff k (shiftv 1 fun i => (k i).sign)

def Grid.cs (g : Grid) (F : C3 → ℂ) : ℂ := ∑ x, g.c x * onT F 0 (g.pos x)

theorem Ent.quad (h : Ent F) (g : Grid) {β} (hβ : ∀ j, 0 < β j) :
    ‖g.cs F‖ ≤ ∑ σ ∈ cube 1, shiftw (π / g.h) β (l1 σ) * (6 * g.ℓ ^ 3 * ∫ t, ‖onT F (g.ℓ⁻¹ • shiftv β σ) t‖ ∂μT) := by
  have S : HasSum (fun k => (∑ x, g.c x * mFourier k (g.pos x)) * mFourierCoeff (onT F 0) k) (g.cs F) :=
    (hasSum_sum fun x _ => (hasSum_mFourier_series_apply_of_summable (f := ⟨_, h.cont 0⟩) h.summable (g.pos x)).mul_left _).congr_fun
      fun k => by simp [sum_mul]; /-> k : Fin 3 → ℤ  ⊢ ∑ i, ↑(g.c i) * (mFourier k) (g.pos i) * mFourierCoeff (onT F 0) k = ∑ x, ↑(g.c x) * (mFourierCoeff (onT F 0) k * (mFourier k) (g.pos x)) -/ sring
  have h0 := g.h0; have n0 := g.n0; have := g.l0
  --> h0 : 0 < g.h;  n0 : 0 < g.n;  this : 0 < g.ℓ
  have inj := nsmul_right_injective (M := Z3) n0.ne'
  --> inj : Function.Injective fun a => g.n • a
  rw [← inj.hasSum_iff fun k n => mul_eq_zero_of_left (by_contra fun e => n (((g.char_sum k).2 e).imp fun _ e => e.1.symm)) _] at S
  --> S : HasSum (… ∘ fun a => g.n • a) (g.cs F)
  refine S.norm_le_of_bounded (hasSum_sum fun σ i => (shiftw_hasSum (by positivity) hβ i).mul_right _) fun k => ?_
  --> k : Z3
  --> ⊢ ‖((fun k => (∑ x, ↑(g.c x) * (mFourier k) (g.pos x)) * mFourierCoeff (onT F 0) k) ∘ fun a => g.n • a) k‖ ≤ ∑ i ∈ cube 1, (if (fun i => (k i).sign) = i then if k ≠ 0 ∧ Even (l1 k) then rexp (π / g.h * ofZ k ⬝ᵥ shiftv β i) else 0 else 0) * (6 * g.ℓ ^ 3 * ∫ (t : T3), ‖onT F (g.ℓ⁻¹ • shiftv β i) t‖ ∂μT)
  simp only [ite_mul, zero_mul, sum_ite_eq, sign_mem, if_true, Function.comp, norm_mul]
  --> ⊢ ‖∑ x, ↑(g.c x) * (mFourier (g.n • k)) (g.pos x)‖ * ‖mFourierCoeff (onT F 0) (g.n • k)‖ ≤ if k ≠ 0 ∧ Even (l1 k) then rexp (π / g.h * ofZ k ⬝ᵥ shiftv β fun i => (k i).sign) * (6 * g.ℓ ^ 3 * ∫ (t : T3), ‖onT F (g.ℓ⁻¹ • shiftv β fun i => (k i).sign) t‖ ∂μT) else 0
  split_ifs with p
  --> p : k ≠ 0 ∧ Even (l1 k)
  --> ⊢ ‖∑ x, ↑(g.c x) * (mFourier (g.n • k)) (g.pos x)‖ * ‖mFourierCoeff (onT F 0) (g.n • k)‖ ≤ rexp (π / g.h * ofZ k ⬝ᵥ shiftv β fun i => (k i).sign) * (6 * g.ℓ ^ 3 * ∫ (t : T3), ‖onT F (g.ℓ⁻¹ • shiftv β fun i => (k i).sign) t‖ ∂μT)
  · grw [(g.char_sum _).1, h.coeff _ (g.ℓ⁻¹ • shiftv β fun i => (k i).sign), mul_left_comm, map_nsmul, smul_dotProduct, dotProduct_smul]
    --> ⊢ rexp (2 * π * g.n • g.ℓ⁻¹ • (ofZ k ⬝ᵥ shiftv β fun i => (k i).sign)) * … ≤ rexp (π / g.h * ofZ k ⬝ᵥ shiftv β fun i => (k i).sign) * (6 * g.ℓ ^ 3 * ∫ (t : T3), ‖onT F (g.ℓ⁻¹ • shiftv β fun i => (k i).sign) t‖ ∂μT)
    gcongr 2; simp only [Grid.ℓ, smul_eq_mul, nsmul_eq_mul]; field_simp; /-> ⊢ (ofZ k ⬝ᵥ shiftv β fun i => (k i).sign) ≤ ofZ k ⬝ᵥ shiftv β fun i => (k i).sign -/ rfl
  --> p : ¬(k ≠ 0 ∧ Even (l1 k))
  --> ⊢ ‖∑ x, ↑(g.c x) * (mFourier (g.n • k)) (g.pos x)‖ * ‖mFourierCoeff (onT F 0) (g.n • k)‖ ≤ 0
  · rw [not_imp_comm.1 (g.char_sum _).2 fun ⟨j, e, q⟩ => p (inj e ▸ q)]; /-> ⊢ ‖0‖ * ‖mFourierCoeff (onT F 0) (g.n • k)‖ ≤ 0 -/ simp

theorem shiftw_nonneg {h β} (h0 : 0 < h) (hβ : ∀ j, 0 < β j) {σ} (i : σ ∈ cube 1) : 0 ≤ shiftw (π / h) β (l1 σ) :=
  (shiftw_hasSum (by positivity) hβ i).nonneg fun _ => by positivity

theorem Grid.quad (g : Grid) {α : Type*} {β} (hβ : ∀ j, 0 < β j) {S : Finset α} {w : α → ℝ} {F : α → C3 → ℂ} (hw : ∀ a, 0 ≤ w a)
    (h : ∀ a, Ent (F a)) {I : Z3 → ℝ} (hI : ∀ σ ∈ cube 1, ∃ H : T3 → ℝ, Continuous H ∧ g.ℓ ^ 3 * ∫ t, H t ∂μT ≤ I σ ∧
      ∀ t, ∑ a ∈ S, w a * ‖onT (F a) (g.ℓ⁻¹ • shiftv β σ) t‖ ≤ H t) :
    ∑ a ∈ S, w a * ‖g.cs (F a)‖ ≤ 6 * ∑ σ ∈ cube 1, shiftw (π / g.h) β (l1 σ) * I σ := by
  refine (sum_le_sum fun a _ => mul_le_mul_of_nonneg_left ((h a).quad g hβ) (hw a)).trans ?_
  --> ⊢ ∑ i ∈ S, w i * ∑ σ ∈ cube 1, shiftw (π / g.h) β (l1 σ) * (6 * g.ℓ ^ 3 * ∫ (t : T3), ‖onT (F i) (g.ℓ⁻¹ • shiftv β σ) t‖ ∂μT) ≤ …
  simp only [mul_sum]; rw [sum_comm]; gcongr 1 with σ i
  --> σ : Z3;  i : σ ∈ cube 1
  --> ⊢ ∑ x ∈ S, w x * (shiftw (π / g.h) β (l1 σ) * (6 * g.ℓ ^ 3 * ∫ (t : T3), ‖onT (F x) (g.ℓ⁻¹ • shiftv β σ) t‖ ∂μT)) ≤ 6 * (shiftw (π / g.h) β (l1 σ) * I σ)
  obtain ⟨H, c, b, e⟩ := hI σ i
  --> H : T3 → ℝ;  c : Continuous H;  b : g.ℓ ^ 3 * ∫ (t : T3), H t ∂μT ≤ I σ
  --> e : ∀ (t : T3), ∑ a ∈ S, w a * ‖onT (F a) (g.ℓ⁻¹ • shiftv β σ) t‖ ≤ H t
  have := shiftw_nonneg g.h0 hβ i; have := g.l0
  --> this✝ : 0 ≤ shiftw (π / g.h) β (l1 σ);  this : 0 < g.ℓ
  have k (a) (_ : a ∈ S) := intT (((h a).cont (g.ℓ⁻¹ • shiftv β σ)).norm.const_mul (w a))
  --> k : ∀ a ∈ S, Integrable (fun x => w a * ‖onT (F a) (g.ℓ⁻¹ • shiftv β σ) x‖) μT
  grw [← b, ← integral_mono (integrable_finsetSum _ k) (intT c) e, integral_finsetSum _ k]
  --> ⊢ … ≤ 6 * (shiftw (π / g.h) β (l1 σ) * (g.ℓ ^ 3 * ∑ i ∈ S, ∫ (a : T3), w i * ‖onT (F i) (g.ℓ⁻¹ • shiftv β σ) a‖ ∂μT))
  simp only [mul_sum, integral_const_mul]; /-> ⊢ … ≤ ∑ i ∈ S, 6 * (shiftw (π / g.h) β (l1 σ) * (g.ℓ ^ 3 * (w i * ∫ (a : T3), ‖onT (F i) (g.ℓ⁻¹ • shiftv β σ) a‖ ∂μT))) -/ exact le_of_eq (by sring)

end
end GC

end
section

/-! Covariance inequalities from a curvature bound: first for finitely supported measures, then by a limit. -/
namespace GC
noncomputable section
open Finset Filter Topology Classical
variable {X : Type*} [Fintype X] {S : Finset (Multiset X)} {m w c F : Multiset X → ℝ} {l Ω β : X → ℝ} {t : ℝ}

def dif (F : Multiset X → ℝ) (x : X) (η : Multiset X) : ℝ := F (x ::ₘ η) - F η
def palm (m : Multiset X → ℝ) (x : X) (η : Multiset X) : ℝ := (η.count x + 1) * m (x ::ₘ η)
def gen (m G : Multiset X → ℝ) (η : Multiset X) : ℝ := pick (dif G) η - ∑ y, palm m y η / m η * dif G y η
def fex (S : Finset (Multiset X)) (m F : Multiset X → ℝ) : ℝ := ∑ η ∈ S, m η * F η
def fcov (S : Finset (Multiset X)) (m G F : Multiset X → ℝ) : ℝ :=
  fex S m (fun η => G η * F η) - fex S m G * fex S m F / fex S m fun _ => 1
def fdir (S : Finset (Multiset X)) (m F : Multiset X → ℝ) : ℝ := ∑ x, fex S (palm m x) fun η => dif F x η ^ 2
def curv (m : Multiset X → ℝ) (x y : X) (η : Multiset X) : ℝ := palm m x η * palm m y η / m η - palm (palm m x) y η

theorem fex_add (F G : Multiset X → ℝ) : fex S m (fun η => F η + G η) = fex S m F + fex S m G := by
  simp [fex, mul_add, sum_add_distrib]
theorem fex_sub (F G : Multiset X → ℝ) : fex S m (fun η => F η - G η) = fex S m F - fex S m G := by
  simp [fex, mul_sub]
theorem fex_mul (a : ℝ) (F : Multiset X → ℝ) : fex S m (fun η => a * F η) = a * fex S m F := by
  simp [fex, mul_sum, mul_left_comm]
theorem fex_const (a : ℝ) : fex S m (fun η => a) = a * fex S m fun _ => 1 := by simp [← fex_mul]

structure FinM (S : Finset (Multiset X)) (m : Multiset X → ℝ) : Prop where
  nonneg : ∀ η, 0 ≤ m η
  down : ∀ x η, m η = 0 → m (x ::ₘ η) = 0
  supp : ∀ η ∉ S, m η = 0

theorem FinM.pin (h : FinM S m) (x : X) : FinM S (palm m x) where
  nonneg η := mul_nonneg (by positivity) (h.nonneg _)
  down y η := by simpa [palm, Nat.cast_add_one_ne_zero, Multiset.cons_swap x] using h.down y _
  supp η k := by simp [palm, h.down x η (h.supp η k)]

theorem FinM.mono (h : FinM S m) {F G : Multiset X → ℝ} (k : ∀ η, F η ≤ G η) : fex S m F ≤ fex S m G :=
  sum_le_sum fun η _ => mul_le_mul_of_nonneg_left (k η) (h.nonneg η)

theorem palm_comm (x y : X) : palm (palm m x) y = palm (palm m y) x := by
  rcases eq_or_ne x y with rfl | e
  --> ⊢ palm (palm m x) x = palm (palm m x) x
  · rfl
  --> e : x ≠ y
  · ext η; simp [palm, e, e.symm, Multiset.cons_swap x]; /-> η : Multiset X  ⊢ (↑(Multiset.count y η) + 1) * ((↑(Multiset.count x η) + 1) * m (y ::ₘ x ::ₘ η)) = (↑(Multiset.count x η) + 1) * ((↑(Multiset.count y η) + 1) * m (y ::ₘ x ::ₘ η)) -/ ring

theorem FinM.rate (h : FinM S m) (y η) : m η * (palm m y η / m η) = palm m y η :=
  mul_div_cancel_of_imp' fun k => by simp [palm, h.down y η k]

theorem pick_eq (G : X → Multiset X → ℝ) (η) : pick G η = ∑ x, η.count x * G x (η.erase x) := by
  rw [pick, sum_multiset_map_count, sum_subset (subset_univ _)] <;> simp +contextual

theorem FinM.mecke (h : FinM S m) (G : X → Multiset X → ℝ) : fex S m (pick G) = ∑ x, fex S (palm m x) (G x) := by
  simp only [fex, pick_eq, mul_sum]
  --> ⊢ ∑ x ∈ S, ∑ i, m x * (↑(Multiset.count i x) * G i (x.erase i)) = ∑ x, ∑ η ∈ S, palm m x η * G x η
  rw [sum_comm]
  --> ⊢ ∑ y, ∑ x ∈ S, m x * (↑(Multiset.count y x) * G y (x.erase y)) = ∑ x, ∑ η ∈ S, palm m x η * G x η
  refine sum_congr rfl fun x _ => .symm <| sum_bij_ne_zero (fun η _ _ => x ::ₘ η) ?_ (by simp) ?_ ?_
  --> x : X;  x✝ : x ∈ univ  ⊢ ∀ a ∈ S, palm m x a * G x a ≠ 0 → x ::ₘ a ∈ S
  · intro η _ k; contrapose! k; /-> η : Multiset X;  h₁✝ : η ∈ S;  k : x ::ₘ η ∉ S  ⊢ palm m x η * G x η = 0 -/ simp [palm, h.supp _ k]
  --> x : X;  x✝ : x ∈ univ
  --> ⊢ ∀ b ∈ S, m b * (↑(Multiset.count x b) * G x (b.erase x)) ≠ 0 → ∃ a, ∃ (_ : a ∈ S) (_ : palm m x a * G x a ≠ 0), x ::ₘ a = b
  · intro η _ k
    --> η : Multiset X;  a✝ : η ∈ S;  k : m η * (↑(Multiset.count x η) * G x (η.erase x)) ≠ 0
    --> ⊢ ∃ a, ∃ (_ : a ∈ S) (_ : palm m x a * G x a ≠ 0), x ::ₘ a = η
    obtain ⟨η, rfl⟩ := Multiset.exists_cons_of_mem (show x ∈ η by simp_all)
    --> a✝ : x ::ₘ η ∈ S;  k : m (x ::ₘ η) * (↑(Multiset.count x (x ::ₘ η)) * G x ((x ::ₘ η).erase x)) ≠ 0
    --> ⊢ ∃ a, ∃ (_ : a ∈ S) (_ : palm m x a * G x a ≠ 0), x ::ₘ a = x ::ₘ η
    have : palm m x η * G x η ≠ 0 := by simp_all [palm]
    exact ⟨η, by contrapose! this; simp [(h.pin x).supp _ this], this, rfl⟩
  --> x : X;  x✝ : x ∈ univ
  --> ⊢ ∀ a ∈ S, palm m x a * G x a ≠ 0 → palm m x a * G x a = m (x ::ₘ a) * (↑(Multiset.count x (x ::ₘ a)) * G x ((x ::ₘ a).erase x))
  · intro η _ _; simp [palm]; /-> η : Multiset X;  h₁✝ : η ∈ S;  h₂✝ : palm m x η * G x η ≠ 0  ⊢ (↑(Multiset.count x η) + 1) * m (x ::ₘ η) * G x η = m (x ::ₘ η) * ((↑(Multiset.count x η) + 1) * G x η) -/ ring

theorem FinM.parts (h : FinM S m) (F G : Multiset X → ℝ) :
    fex S m (fun η => F η * gen m G η) = ∑ x, fex S (palm m x) fun η => dif F x η * dif G x η := by
  simp only [gen, mul_sub, mul_pick, fex_sub, h.mecke]
  --> ⊢ ((∑ x, fex S (palm m x) fun ξ => F (x ::ₘ ξ) * dif G x ξ) - fex S m fun η => F η * ∑ y, palm m y η / m η * dif G y η) = …
  simp only [fex, mul_sum]
  --> ⊢ ∑ x, ∑ x_1 ∈ S, palm m x x_1 * (F (x ::ₘ x_1) * dif G x x_1) - ∑ x ∈ S, ∑ i, m x * (F x * (palm m i x / m x * dif G i x)) = ∑ x, ∑ x_1 ∈ S, palm m x x_1 * (dif F x x_1 * dif G x x_1)
  simp only [sum_comm (s := S), ← sum_sub_distrib]
  --> ⊢ ∑ x, ∑ x_1 ∈ S, (… - m x_1 * (F x_1 * (palm m x x_1 / m x_1 * dif G x x_1))) = …
  congr! 2 with x _ η
  --> x : X;  a✝¹ : x ∈ univ;  η : Multiset X;  a✝ : η ∈ S
  --> ⊢ palm m x η * (F (x ::ₘ η) * dif G x η) - m η * (F η * (palm m x η / m η * dif G x η)) = palm m x η * (dif F x η * dif G x η)
  linear_combination (norm := (unfold dif; ring)) -F η * dif G x η * h.rate x η

theorem dif_gen (G : Multiset X → ℝ) (x η) : dif (gen m G) x η = dif G x η + gen (palm m x) (dif G x) η +
    ∑ y, (palm m y η / m η - palm (palm m x) y η / palm m x η) * dif G y η := by
  have e (y) : palm m y (x ::ₘ η) / m (x ::ₘ η) = palm (palm m x) y η / palm m x η := by
    rw [palm_comm]; /-> ⊢ palm m y (x ::ₘ η) / m (x ::ₘ η) = palm (palm m y) x η / palm m x η -/ exact (mul_div_mul_left _ _ (by positivity)).symm
  have d (y ξ) : dif G y (x ::ₘ ξ) = dif (dif G x) y ξ + dif G y ξ := by simp only [dif, Multiset.cons_swap x]; /-> ⊢ G (y ::ₘ x ::ₘ ξ) - G (x ::ₘ ξ) = G (y ::ₘ x ::ₘ ξ) - G (y ::ₘ ξ) - (G (x ::ₘ ξ) - G ξ) + (G (y ::ₘ ξ) - G ξ) -/ ring
  rw [dif]
  --> ⊢ gen m G (x ::ₘ η) - gen m G η = …
  simp only [gen, pick_cons, e, d]
  --> ⊢ dif G x η + pick (fun x_1 ξ => dif (dif G x) x_1 ξ + dif G x_1 ξ) η - ∑ x_1, palm (palm m x) x_1 η / palm m x η * (dif (dif G x) x_1 η + dif G x_1 η) - (pick (dif G) η - ∑ y, palm m y η / m η * dif G y η) = dif G x η + (pick (dif (dif G x)) η - ∑ y, palm (palm m x) y η / palm m x η * dif (dif G x) y η) + …
  simp only [pick_eq, mul_add, sub_mul, sum_add_distrib, sum_sub_distrib]
  ring

theorem FinM.mean (h : FinM S m) (G : Multiset X → ℝ) : fex S m (gen m G) = 0 := by
  simpa [dif, fex] using h.parts (fun _ => 1) G

theorem fex_congr {F G : Multiset X → ℝ} (k : ∀ η, m η ≠ 0 → F η = G η) : fex S m F = fex S m G :=
  sum_congr rfl fun η _ => by by_cases e : m η = 0 <;> simp [*]

theorem FinM.eq_zero (h : FinM S m) (k : ∀ η, 0 ≤ F η) (e : fex S m F = 0) (η) : m η * F η = 0 := by
  by_cases i : η ∈ S
  --> i : η ∈ S
  · exact (sum_eq_zero_iff_of_nonneg fun η _ => mul_nonneg (h.nonneg η) (k η)).1 e η i
  --> i : η ∉ S
  · simp [h.supp η i]

theorem FinM.kernel (h : FinM S m) {G : Multiset X → ℝ} (k : ∀ η, m η ≠ 0 → gen m G η = -G 0) (η) (e : m η ≠ 0) : G η = 0 := by
  have z : G 0 = 0 := by
    have := h.mean G
    --> this : fex S m (gen m G) = 0
    rw [fex_congr k, fex_const, mul_eq_zero, neg_eq_zero] at this
    --> this : G 0 = 0 ∨ (fex S m fun x => 1) = 0
    exact this.resolve_right fun z => e (by simpa using h.eq_zero (by simp) z η)
  have d := h.parts G G
  --> d : (fex S m fun η => G η * gen m G η) = ∑ x, fex S (palm m x) fun η => dif G x η * dif G x η
  rw [fex_congr (G := fun _ => 0) fun η e => by simp [k η e, z], fex_const, zero_mul, eq_comm,
    sum_eq_zero_iff_of_nonneg fun x _ => le_trans (by simp [fex]) ((h.pin x).mono fun η => mul_self_nonneg _)] at d
  --> d : ∀ i ∈ univ, (fex S (palm m i) fun η => dif G i η * dif G i η) = 0
  induction η using Multiset.induction with
  --> e : m 0 ≠ 0  ⊢ G 0 = 0
  | empty => exact z
  | cons x η ih =>
    --> x : X;  ih : m η ≠ 0 → G η = 0;  e : m (x ::ₘ η) ≠ 0  ⊢ G (x ::ₘ η) = 0
    simpa [palm, dif, e, Nat.cast_add_one_ne_zero, ih (mt (h.down x η) e)] using
      (h.pin x).eq_zero (fun _ => mul_self_nonneg _) (d x (by simp)) η

theorem FinM.solve (h : FinM S m) (F : Multiset X → ℝ) : ∃ G c, ∀ η, m η ≠ 0 → F η = gen m G η + c := by
  let E := Function.ExtendByZero.linearMap ℝ (Subtype.val : S → _)
  let H : (Multiset X → ℝ) →ₗ[ℝ] S → ℝ :=
    { toFun G η := if m η = 0 then G η else gen m G η + G 0
      map_add' G G' := by
        --> G G' : Multiset X → ℝ
        --> ⊢ (fun η => if m ↑η = 0 then (G + G') ↑η else gen m (G + G') ↑η + (G + G') 0) = (fun η => if m ↑η = 0 then G ↑η else gen m G ↑η + G 0) + fun η => if m ↑η = 0 then G' ↑η else gen m G' ↑η + G' 0
        ext η; simp only [Pi.add_apply, gen, pick_eq, dif, mul_sub, mul_add, sum_add_distrib, sum_sub_distrib]; /-> η : ↥S  ⊢ (long) -/ split_ifs <;> ring
      map_smul' a G := by
        --> a : ℝ;  G : Multiset X → ℝ
        --> ⊢ (fun η => if m ↑η = 0 then (a • G) ↑η else gen m (a • G) ↑η + (a • G) 0) = (RingHom.id ℝ) a • fun η => if m ↑η = 0 then G ↑η else gen m G ↑η + G 0
        ext η; simp only [Pi.smul_apply, gen, pick_eq, dif, smul_eq_mul, ← mul_sub, mul_left_comm _ a, ← mul_sum, RingHom.id_apply]
        --> η : ↥S
        --> ⊢ (if m ↑η = 0 then a * G ↑η else a * (∑ i, ↑(Multiset.count i ↑η) * (G (i ::ₘ (↑η).erase i) - G ((↑η).erase i)) - ∑ i, palm m i ↑η / m ↑η * (G (i ::ₘ ↑η) - G ↑η)) + a * G 0) = a * if m ↑η = 0 then G ↑η else ∑ x, ↑(Multiset.count x ↑η) * (G (x ::ₘ (↑η).erase x) - G ((↑η).erase x)) - ∑ y, palm m y ↑η / m ↑η * (G (y ::ₘ ↑η) - G ↑η) + G 0
        split_ifs <;> ring }
  have mem (η) (e : m η ≠ 0) : η ∈ S := by_contra (mt (h.supp η) e)
  have inj : Function.Injective (H ∘ₗ E) := by
    refine (injective_iff_map_eq_zero _).2 fun g k => funext fun η => ?_
    --> g : ↥S → ℝ;  k : (H ∘ₗ E) g = 0;  η : ↥S  ⊢ g η = 0 η
    refine (Subtype.val_injective.extend_apply g 0 η).symm.trans (?_ : E g η = 0)
    --> ⊢ E g ↑η = 0
    by_cases e : m η = 0
    --> e : m ↑η = 0
    · simpa [H, e] using congrFun k η
    --> e : ¬m ↑η = 0
    · exact h.kernel (fun η e => by simpa [H, e, eq_neg_iff_add_eq_zero] using congrFun k ⟨η, mem η e⟩) η e
  obtain ⟨g, k⟩ := LinearMap.surjective_of_injective inj (F ·)
  --> g : ↥S → ℝ;  k : (H ∘ₗ E) g = fun x => F ↑x
  exact ⟨E g, E g 0, fun η e => by simpa [H, e] using (congrFun k ⟨η, mem η e⟩).symm⟩

def FCurv (m : Multiset X → ℝ) (Ω β : X → ℝ) (t : ℝ) (c : Multiset X → ℝ) : Prop := ∀ η (u : X → ℝ),
  ∑ x, palm m x η * (2 * t * u x - Ω x * β x * u x ^ 2) ≤ c η + ∑ x, Ω x * ∑ y, u x * u y * curv m x y η

theorem FinM.rep (h : FinM S m) (hc : FCurv m Ω β t c) (F : Multiset X → ℝ) : ∃ u : X → Multiset X → ℝ,
    (∀ G, fcov S m G F = ∑ x, fex S (palm m x) fun η => dif G x η * u x η) ∧
    ∑ x, Ω x * fdir S (palm m x) (u x) ≤ ∑ η ∈ S, c η +
      ∑ x, fex S (palm m x) fun η => Ω x * u x η * (dif F x η - (1 - β x) * u x η) - 2 * t * u x η := by
  obtain ⟨G, a, k⟩ := h.solve F
  --> G : Multiset X → ℝ;  a : ℝ;  k : ∀ (η : Multiset X), m η ≠ 0 → F η = gen m G η + a
  refine ⟨dif G, fun F' => ?_, ?_⟩
  --> F' : Multiset X → ℝ  ⊢ fcov S m F' F = ∑ x, fex S (palm m x) fun η => dif F' x η * dif G x η
  · rw [← h.parts, fcov, fex_congr k, fex_congr (G := fun η => F' η * gen m G η + a * F' η) fun η e => by rw [k η e]; /-> η : Multiset X;  e : m η ≠ 0  ⊢ F' η * (gen m G η + a) = F' η * gen m G η + a * F' η -/ ring,
      fex_add, fex_add, h.mean, fex_const a, fex_mul]
    --> ⊢ ((fex S m fun η => F' η * gen m G η) + a * fex S m F' - fex S m F' * (0 + a * fex S m fun x => 1) / fex S m fun x => 1) = fex S m fun η => F' η * gen m G η
    by_cases z : fex S m (fun _ => 1) = 0
    --> z : (fex S m fun x => 1) = 0
    · have := h.eq_zero (by simp) z
      --> this : ∀ (η : Multiset X), m η * 1 = 0
      simp_all [fex]
    --> z : ¬(fex S m fun x => 1) = 0
    · field_simp; /-> ⊢ (((fex S m fun η => F' η * gen m G η) + a * fex S m F') * fex S m fun x => 1) - … = (fex S m fun η => F' η * gen m G η) * fex S m fun x => 1 -/ ring
  --> ⊢ ∑ x, Ω x * fdir S (palm m x) (dif G x) ≤ ∑ η ∈ S, c η + ∑ x, fex S (palm m x) fun η => Ω x * dif G x η * (dif F x η - (1 - β x) * dif G x η) - 2 * t * dif G x η
  have e (x) : (fex S (palm m x) fun η => Ω x * dif G x η * (dif F x η - (1 - β x) * dif G x η) - 2 * t * dif G x η) =
      Ω x * fdir S (palm m x) (dif G x) + ∑ η ∈ S, (Ω x * ∑ y, dif G x η * dif G y η * curv m x y η -
        palm m x η * (2 * t * dif G x η - Ω x * β x * dif G x η ^ 2)) := by
    simp only [fdir, sq, ← (h.pin x).parts]
    --> ⊢ … = (Ω x * fex S (palm m x) fun η => dif G x η * gen (palm m x) (dif G x) η) + ∑ x_1 ∈ S, (Ω x * ∑ y, dif G x x_1 * dif G y x_1 * curv m x y x_1 - palm m x x_1 * (2 * t * dif G x x_1 - Ω x * β x * (dif G x x_1 * dif G x x_1)))
    rw [fex, fex, mul_sum, ← sum_add_distrib]
    --> ⊢ ∑ η ∈ S, palm m x η * (… - 2 * t * dif G x η) = ∑ x_1 ∈ S, (Ω x * (palm m x x_1 * (dif G x x_1 * gen (palm m x) (dif G x) x_1)) + …)
    refine sum_congr rfl fun η _ => ?_
    --> η : Multiset X;  x✝ : η ∈ S
    --> ⊢ … = Ω x * (palm m x η * (dif G x η * gen (palm m x) (dif G x) η)) + (Ω x * ∑ y, dif G x η * dif G y η * curv m x y η - palm m x η * (2 * t * dif G x η - Ω x * β x * (dif G x η * dif G x η)))
    have : ∑ y, dif G x η * dif G y η * curv m x y η = palm m x η * dif G x η *
        ∑ y, (palm m y η / m η - palm (palm m x) y η / palm m x η) * dif G y η := by
      rw [mul_sum]; congr! 1 with y; rw [curv]; /-> y : X;  a✝ : y ∈ univ  ⊢ dif G x η * dif G y η * (palm m x η * palm m y η / m η - palm (palm m x) y η) = palm m x η * dif G x η * (… * dif G y η) -/ linear_combination dif G x η * dif G y η * (h.pin x).rate y η
    rw [this]
    --> ⊢ … = … + (Ω x * (palm m x η * dif G x η * ∑ y, (palm m y η / m η - palm (palm m x) y η / palm m x η) * dif G y η) - …)
    by_cases z : m (x ::ₘ η) = 0
    --> z : m (x ::ₘ η) = 0
    · simp [palm, z]
    --> z : ¬m (x ::ₘ η) = 0
    rw [show dif F x η = dif (gen m G) x η by simp [dif, k _ z, k _ (mt (h.down x η) z)], dif_gen]
    --> ⊢ palm m x η * (Ω x * dif G x η * (dif G x η + gen (palm m x) (dif G x) η + … - (1 - β x) * dif G x η) - 2 * t * dif G x η) = Ω x * (palm m x η * (dif G x η * gen (palm m x) (dif G x) η)) + (Ω x * (palm m x η * dif G x η * ∑ y, (palm m y η / m η - palm (palm m x) y η / palm m x η) * dif G y η) - …)
    ring
  simp only [e, sum_add_distrib]
  --> ⊢ … ≤ ∑ η ∈ S, c η + (∑ x, Ω x * fdir S (palm m x) (dif G x) + ∑ x, ∑ η ∈ S, (Ω x * ∑ y, dif G x η * dif G y η * curv m x y η - palm m x η * (2 * t * dif G x η - Ω x * β x * dif G x η ^ 2)))
  have := sum_le_sum (s := S) fun η _ => hc η (dif G · η)
  --> this : ∑ i ∈ S, ∑ x, palm m x i * (2 * t * dif G x i - Ω x * β x * dif G x i ^ 2) ≤ ∑ i ∈ S, (c i + ∑ x, Ω x * ∑ y, dif G x i * dif G y i * curv m x y i)
  rw [sum_comm (t := S)]
  --> ⊢ … ≤ ∑ η ∈ S, c η + (… + ∑ y ∈ S, ∑ x, (Ω x * ∑ y_1, dif G x y * dif G y_1 y * curv m x y_1 y - palm m x y * (2 * t * dif G x y - Ω x * β x * dif G x y ^ 2)))
  simp only [sum_add_distrib, sum_sub_distrib] at this ⊢
  --> this : … ≤ ∑ x ∈ S, c x + ∑ x ∈ S, ∑ x_1, Ω x_1 * ∑ y, dif G x_1 x * dif G y x * curv m x_1 y x
  --> ⊢ … ≤ ∑ η ∈ S, c η + (… + (∑ x ∈ S, ∑ x_1, Ω x_1 * ∑ y, dif G x_1 x * dif G y x * curv m x_1 y x - ∑ x ∈ S, ∑ x_1, palm m x_1 x * (2 * t * dif G x_1 x - Ω x_1 * β x_1 * dif G x_1 x ^ 2)))
  linarith

theorem FinM.cov_le (h : FinM S m) (hc : FCurv m Ω β t c) (hΩ : ∀ x, 0 ≤ Ω x) (G F : Multiset X → ℝ) (b : X → Multiset X → ℝ)
    (hb : ∀ x η u, dif G x η * u + (Ω x * u * (dif F x η - (1 - β x) * u) - 2 * t * u) ≤ b x η) :
    fcov S m G F ≤ ∑ η ∈ S, c η + ∑ x, fex S (palm m x) (b x) := by
  obtain ⟨u, e, k⟩ := h.rep hc F
  --> u : X → Multiset X → ℝ
  --> e : ∀ (G : Multiset X → ℝ), fcov S m G F = ∑ x, fex S (palm m x) fun η => dif G x η * u x η
  --> k : ∑ x, Ω x * fdir S (palm m x) (u x) ≤ ∑ η ∈ S, c η + ∑ x, fex S (palm m x) fun η => Ω x * u x η * (dif F x η - (1 - β x) * u x η) - 2 * t * u x η
  have h1 := sum_le_sum (s := univ) fun x _ => (h.pin x).mono fun η => hb x η (u x η)
  --> h1 : (∑ i, fex S (palm m i) fun η => dif G i η * u i η + (Ω i * u i η * (dif F i η - (1 - β i) * u i η) - 2 * t * u i η)) ≤ ∑ i, fex S (palm m i) (b i)
  have h2 : 0 ≤ ∑ x, Ω x * fdir S (palm m x) (u x) := sum_nonneg fun x _ => mul_nonneg (hΩ x) <|
    sum_nonneg fun y _ => sum_nonneg fun η _ => mul_nonneg (((h.pin x).pin y).nonneg η) (sq_nonneg _)
  simp only [fex_add, sum_add_distrib] at h1
  --> h1 : ((∑ x, fex S (palm m x) fun η => dif G x η * u x η) + ∑ x, fex S (palm m x) fun η => Ω x * u x η * (dif F x η - (1 - β x) * u x η) - 2 * t * u x η) ≤ ∑ i, fex S (palm m i) (b i)
  linarith [e G]

theorem quad_le {g : ℝ} (h : 0 < g) (d u : ℝ) : 2 * d * u - g * u ^ 2 ≤ g⁻¹ * d ^ 2 := by
  rw [le_inv_mul_iff₀ h]; /-> ⊢ g * (2 * d * u - g * u ^ 2) ≤ d ^ 2 -/ linarith [sq_nonneg (d - g * u)]

theorem FinM.poincare {β : ℝ} (h : FinM S m) (hc : FCurv m 1 (fun _ => β) 0 0) (hβ : β < 1) (F : Multiset X → ℝ) :
    fcov S m F F ≤ (1 - β)⁻¹ * fdir S m F := by
  simpa [fdir, mul_sum, ← fex_mul] using h.cov_le hc (by simp) F F (fun x η => (1 - β)⁻¹ * dif F x η ^ 2) fun x η u => by
    --> x : X;  η : Multiset X;  u : ℝ
    --> ⊢ dif F x η * u + (1 x * u * (dif F x η - (1 - β) * u) - 2 * 0 * u) ≤ (1 - β)⁻¹ * dif F x η ^ 2
    dsimp; /-> ⊢ dif F x η * u + (1 * u * (dif F x η - (1 - β) * u) - 2 * 0 * u) ≤ (1 - β)⁻¹ * dif F x η ^ 2 -/ linarith [quad_le (sub_pos.2 hβ) (dif F x η) u]

theorem FinM.lin (h : FinM S m) (a : X → ℝ) (F : Multiset X → ℝ) :
    fex S m (fun η => lin a η * F η) = ∑ x, a x * fex S (palm m x) fun η => F (x ::ₘ η) := by
  simp only [← fex_mul, ← h.mecke]
  --> ⊢ (fex S m fun η => GC.lin a η * F η) = fex S m (pick fun x η => a x * F (x ::ₘ η))
  simp only [mul_comm _ (F _)]
  --> ⊢ (fex S m fun η => F η * GC.lin a η) = fex S m (pick fun x η => F (x ::ₘ η) * a x)
  exact fex_congr fun η _ => mul_pick F (fun x _ => a x) η

theorem FinM.cov_lin (h : FinM S m) (a : X → ℝ) (F : Multiset X → ℝ) : fcov S m (GC.lin a) F =
    ∑ x, a x * (fex S (palm m x) (fun η => F (x ::ₘ η)) - fex S (palm m x) (fun _ => 1) * fex S m F / fex S m fun _ => 1) := by
  have := h.lin a fun _ => 1
  --> this : (fex S m fun η => GC.lin a η * 1) = ∑ x, a x * fex S (palm m x) fun η => 1
  simp only [mul_one] at this
  --> this : (fex S m fun η => GC.lin a η) = ∑ x, a x * fex S (palm m x) fun η => 1
  simp only [fcov, h.lin, this, mul_sub, sum_sub_distrib, sum_mul, sum_div, mul_div, mul_assoc]

theorem FinM.poincare2 {β : ℝ} (h : FinM S m) (hc : FCurv m 1 (fun _ => β) t c) (hp : ∀ x, FCurv (palm m x) 1 (fun _ => β) 0 0)
    (hβ : β < 1) (F : Multiset X → ℝ) :
    letI d (x) := fex S (palm m x) (fun η => F (x ::ₘ η)) - fex S (palm m x) (fun _ => 1) * fex S m F / fex S m fun _ => 1
    fcov S m F F ≤ ∑ η ∈ S, c η + ∑ x, ((2 * (1 - β))⁻¹ * fex S (palm m x) (fun η => dif F x η ^ 2) +
      (1 - β) * (d x * d x / fex S (palm m x) fun _ => 1) - 2 * t * d x) := by
  obtain ⟨u, e, k⟩ := h.rep hc F
  --> u : X → Multiset X → ℝ
  --> e : ∀ (G : Multiset X → ℝ), fcov S m G F = ∑ x, fex S (palm m x) fun η => dif G x η * u x η
  --> k : ∑ x, 1 x * fdir S (palm m x) (u x) ≤ ∑ η ∈ S, c η + ∑ x, fex S (palm m x) fun η => 1 x * u x η * (dif F x η - (1 - β) * u x η) - 2 * t * u x η
  have d (x) : fex S (palm m x) (fun η => F (x ::ₘ η)) - fex S (palm m x) (fun _ => 1) * fex S m F / fex S m (fun _ => 1) =
      fex S (palm m x) (u x) := by
    have := e (GC.lin fun y => if y = x then 1 else 0)
    --> this : fcov S m (GC.lin fun y => if y = x then 1 else 0) F = ∑ x_1, fex S (palm m x_1) fun η => dif (GC.lin fun y => if y = x then 1 else 0) x_1 η * u x_1 η
    simp only [h.cov_lin, dif, lin_cons, add_sub_cancel_right, fex_mul] at this
    --> this : ∑ x_1, (if x_1 = x then 1 else 0) * ((fex S (palm m x_1) fun η => F (x_1 ::ₘ η)) - (fex S (palm m x_1) fun x => 1) * fex S m F / fex S m fun x => 1) = ∑ x_1, (if x_1 = x then 1 else 0) * fex S (palm m x_1) (u x_1)
    simpa using this
  --> d : ∀ (x : X), ((fex S (palm m x) fun η => F (x ::ₘ η)) - (fex S (palm m x) fun x => 1) * fex S m F / fex S m fun x => 1) = fex S (palm m x) (u x)
  simp only [d, e]
  --> ⊢ (∑ x, fex S (palm m x) fun η => dif F x η * u x η) ≤ ∑ η ∈ S, c η + ∑ x, (… + (1 - β) * (fex S (palm m x) (u x) * fex S (palm m x) (u x) / fex S (palm m x) fun x => 1) - 2 * t * fex S (palm m x) (u x))
  refine le_of_add_le_add_right (a := ∑ x, (1 : X → ℝ) x * fdir S (palm m x) (u x)) ((add_le_add le_rfl k).trans ?_)
  --> ⊢ … + (∑ η ∈ S, c η + ∑ x, fex S (palm m x) fun η => 1 x * u x η * (dif F x η - (1 - β) * u x η) - 2 * t * u x η) ≤ … + ∑ x, 1 x * fdir S (palm m x) (u x)
  rw [add_left_comm, add_assoc, ← sum_add_distrib, ← sum_add_distrib]
  --> ⊢ ∑ η ∈ S, c η + ∑ x, ((fex S (palm m x) fun η => dif F x η * u x η) + …) ≤ ∑ η ∈ S, c η + ∑ x, (… - 2 * t * fex S (palm m x) (u x) + 1 x * fdir S (palm m x) (u x))
  gcongr 2 with x
  --> x : X;  a✝ : x ∈ univ  ⊢ … ≤ … + 1 x * fdir S (palm m x) (u x)
  have h1 := (le_inv_mul_iff₀ (sub_pos.2 hβ)).1 ((h.pin x).poincare (hp x) hβ (u x))
  --> h1 : (1 - β) * fcov S (palm m x) (u x) (u x) ≤ fdir S (palm m x) (u x)
  have h2 := (h.pin x).mono (F := fun η => dif F x η * u x η + (1 * u x η * (dif F x η - (1 - β) * u x η) - 2 * t * u x η))
    (G := fun η => (2 * (1 - β))⁻¹ * dif F x η ^ 2 + (1 - β) * (u x η * u x η) - 2 * t * u x η) fun η => by
      --> η : Multiset X
      --> ⊢ dif F x η * u x η + (1 * u x η * (dif F x η - (1 - β) * u x η) - 2 * t * u x η) ≤ (2 * (1 - β))⁻¹ * dif F x η ^ 2 + (1 - β) * (u x η * u x η) - 2 * t * u x η
      linarith [quad_le (show 0 < 2 * (1 - β) by linarith) (dif F x η) (u x η)]
  --> h2 : (fex S (palm m x) fun η => dif F x η * u x η + (1 * u x η * (dif F x η - (1 - β) * u x η) - 2 * t * u x η)) ≤ fex S (palm m x) fun η => (2 * (1 - β))⁻¹ * dif F x η ^ 2 + (1 - β) * (u x η * u x η) - 2 * t * u x η
  simp only [fex_add, fex_sub, fex_mul, fcov, Pi.one_apply] at h1 h2 ⊢
  --> h1 : (1 - β) * ((fex S (palm m x) fun η => u x η * u x η) - fex S (palm m x) (u x) * fex S (palm m x) (u x) / fex S (palm m x) fun x => 1) ≤ fdir S (palm m x) (u x)
  --> h2 : (fex S (palm m x) fun η => dif F x η * u x η) + ((fex S (palm m x) fun η => …) - 2 * t * fex S (palm m x) (u x)) ≤ (((2 * (1 - β))⁻¹ * fex S (palm m x) fun η => dif F x η ^ 2) + (1 - β) * fex S (palm m x) fun η => u x η * u x η) - 2 * t * fex S (palm m x) (u x)
  --> ⊢ … + ((fex S (palm m x) fun η => 1 * u x η * (dif F x η - (1 - β) * u x η)) - 2 * t * fex S (palm m x) (u x)) ≤ … + 1 * fdir S (palm m x) (u x)
  linarith

def coef (l : X → ℝ) (η : Multiset X) : ℝ := LP l fun ξ => if ξ = η then 1 else 0

theorem coef_nonneg (hl : ∀ x, 0 ≤ l x) (η) : 0 ≤ coef l η := LP_nonneg hl fun _ => by positivity

theorem coef_cons (x η) : (η.count x + 1) * coef l (x ::ₘ η) = l x * coef l η := by
  have := (HasLP.pick fun y => ((show Bdd fun ξ => if ξ = η then 1 else 0 by fun_prop).hasLP l).mul (if y = x then 1 else 0)).eq
  --> this : LP l (pick fun y η_1 => (if y = x then 1 else 0) * if η_1 = η then 1 else 0) = ∑ x_1, l x_1 * ((if x_1 = x then 1 else 0) * LP l fun ξ => if ξ = η then 1 else 0)
  rw [coef, ← LP_mul]
  --> ⊢ (LP l fun η_1 => (↑(Multiset.count x η) + 1) * if η_1 = x ::ₘ η then 1 else 0) = l x * coef l η
  refine ((LP_ext fun ξ => ?_).trans this).trans (by simp [coef])
  --> ξ : Multiset X
  --> ⊢ ((↑(Multiset.count x η) + 1) * if ξ = x ::ₘ η then 1 else 0) = pick (fun y η_1 => (if y = x then 1 else 0) * if η_1 = η then 1 else 0) ξ
  rw [pick_eq, Fintype.sum_eq_single x (by simp +contextual)]
  --> ⊢ … = ↑(Multiset.count x ξ) * ((if x = x then 1 else 0) * if ξ.erase x = η then 1 else 0)
  by_cases k : x ∈ ξ
  --> k : x ∈ ξ
  · obtain ⟨ξ, rfl⟩ := Multiset.exists_cons_of_mem k
    --> k : x ∈ x ::ₘ ξ
    --> ⊢ ((↑(Multiset.count x η) + 1) * if x ::ₘ ξ = x ::ₘ η then 1 else 0) = ↑(Multiset.count x (x ::ₘ ξ)) * ((if x = x then 1 else 0) * if (x ::ₘ ξ).erase x = η then 1 else 0)
    simp +contextual
  --> k : x ∉ ξ
  · rw [if_neg (by grind [Multiset.mem_cons_self])]; /-> ⊢ (↑(Multiset.count x η) + 1) * 0 = … -/ simp [k]

theorem LP_finite (h : ∀ η ∉ S, F η = 0) : LP l F = ∑ η ∈ S, coef l η * F η := by
  simp only [coef, ← LP_mul']
  --> ⊢ LP l F = ∑ η ∈ S, LP l fun η_1 => (if η_1 = η then 1 else 0) * F η
  rw [← LP_sum]
  --> ⊢ LP l F = LP l fun η => ∑ i ∈ S, (if η = i then 1 else 0) * F i
  exact LP_ext fun η => by simpa using h η

def capm (a : ℝ) (K : ℕ) (ξ : Multiset X) (l : X → ℝ) (w : Multiset X → ℝ) (η : Multiset X) : ℝ :=
  a * (coef l η * (cap K (ξ + η) * w η))
def capS (X : Type*) [Fintype X] (K : ℕ) : Finset (Multiset X) := Iic (K • (univ : Finset X).1)

theorem cap_01 (K) (η : Multiset X) : cap K η = 0 ∨ cap K η = 1 := by unfold cap; /-> ⊢ (if ∀ (x : X), Multiset.count x η ≤ K then 1 else 0) = 0 ∨ (if ∀ (x : X), Multiset.count x η ≤ K then 1 else 0) = 1 -/ split_ifs <;> simp
theorem cap_nonneg (K) (η : Multiset X) : 0 ≤ cap K η := by unfold cap; /-> ⊢ 0 ≤ if ∀ (x : X), Multiset.count x η ≤ K then 1 else 0 -/ positivity
theorem cap_down {K} {ξ η : Multiset X} (h : ξ ≤ η) : cap K ξ = 0 → cap K η = 0 := by
  simpa [cap] using fun x k => ⟨x, lt_of_lt_of_le k (Multiset.count_le_of_le x h)⟩
theorem cap_supp {K} (ξ) {η : Multiset X} (h : η ∉ capS X K) : cap K (ξ + η) = 0 :=
  cap_down le_add_self (by simpa [cap, capS, Multiset.le_iff_count] using h)

theorem sum_capm (a K ξ) : ∑ η ∈ capS X K, capm a K ξ l w η = a * LP l fun η => cap K (ξ + η) * w η := by
  rw [LP_finite (S := capS X K) fun η h => by simp [cap_supp ξ h], mul_sum]; /-> ⊢ ∑ η ∈ capS X K, capm a K ξ l w η = ∑ i ∈ capS X K, a * (coef l i * (cap K (ξ + i) * w i)) -/ rfl

theorem palm_capm (a K ξ x) : palm (capm a K ξ l w) x = capm (a * l x) K (x ::ₘ ξ) l fun η => w (x ::ₘ η) := by
  ext η; simp only [palm, capm, Multiset.cons_add, Multiset.add_cons]
  --> η : Multiset X
  --> ⊢ (↑(Multiset.count x η) + 1) * (a * (coef l (x ::ₘ η) * (cap K (x ::ₘ (ξ + η)) * w (x ::ₘ η)))) = a * l x * (coef l η * (cap K (x ::ₘ (ξ + η)) * w (x ::ₘ η)))
  linear_combination a * cap K (x ::ₘ (ξ + η)) * w (x ::ₘ η) * coef_cons (l := l) x η

theorem finM_capm (hl : ∀ x, 0 ≤ l x) (hw : ∀ η, 0 < w η) (K) : FinM (capS X K) (capm 1 K 0 l w) where
  nonneg η := by unfold capm; /-> ⊢ 0 ≤ 1 * (coef l η * (cap K (0 + η) * w η)) -/ positivity [coef_nonneg hl η, hw η, cap_nonneg K (0 + η)]
  down x η := by
    --> ⊢ capm 1 K 0 l w η = 0 → capm 1 K 0 l w (x ::ₘ η) = 0
    have := coef_cons (l := l) x η
    --> this : (↑(Multiset.count x η) + 1) * coef l (x ::ₘ η) = l x * coef l η
    simp only [capm, one_mul, mul_eq_zero, (hw _).ne', zero_add, or_false]
    --> ⊢ coef l η = 0 ∨ cap K η = 0 → coef l (x ::ₘ η) = 0 ∨ cap K (x ::ₘ η) = 0
    exact Or.imp (fun h => by simpa [h, Nat.cast_add_one_ne_zero] using this) (cap_down (Multiset.le_cons_self _ _))
  supp η h := by rw [capm, cap_supp _ h]; /-> ⊢ 1 * (coef l η * (0 * w η)) = 0 -/ simp

def Curv (l : X → ℝ) (w : Multiset X → ℝ) (Ω β : X → ℝ) (t : ℝ) (c : Multiset X → ℝ) : Prop := ∀ η (u : X → ℝ),
  ∑ x, l x * w (x ::ₘ η) * (2 * t * u x - Ω x * β x * u x ^ 2) ≤
    c η + ∑ x, ∑ y, Ω x * (l x * u x * (l y * u y)) * (w (x ::ₘ η) * w (y ::ₘ η) / w η - w (x ::ₘ y ::ₘ η))

theorem Curv.pin (h : Curv l w Ω β t c) (ξ) : Curv l (fun η => w (ξ + η)) Ω β t fun η => c (ξ + η) :=
  fun η u => by simpa using h (ξ + η) u

theorem Curv.fin (h : Curv l w Ω β t c) (hl : ∀ x, 0 ≤ l x) (hw : ∀ η, 0 < w η) (hΩ : ∀ x, 0 ≤ Ω x) {a} (ha : 0 ≤ a) (K ξ) :
    FCurv (capm a K ξ l w) Ω β t (capm a K ξ l c) := by
  intro η u
  --> η : Multiset X;  u : X → ℝ
  --> ⊢ ∑ x, palm (capm a K ξ l w) x η * (2 * t * u x - Ω x * β x * u x ^ 2) ≤ capm a K ξ l c η + ∑ x, Ω x * ∑ y, u x * u y * curv (capm a K ξ l w) x y η
  simp only [curv, palm_capm, capm, Multiset.cons_add]
  generalize ξ + η = ζ
  --> ζ : Multiset X
  --> ⊢ ∑ x, a * l x * (coef l η * (cap K (x ::ₘ ζ) * w (x ::ₘ η))) * (2 * t * u x - Ω x * β x * u x ^ 2) ≤ a * (coef l η * (cap K ζ * c η)) + ∑ x, Ω x * ∑ x_1, u x * u x_1 * (a * l x * (coef l η * (cap K (x ::ₘ ζ) * w (x ::ₘ η))) * (a * l x_1 * (coef l η * (cap K (x_1 ::ₘ ζ) * w (x_1 ::ₘ η)))) / (a * (coef l η * (cap K ζ * w η))) - a * l x * l x_1 * (coef l η * (cap K (x_1 ::ₘ x ::ₘ ζ) * w (x ::ₘ x_1 ::ₘ η))))
  rcases cap_01 K ζ with e | e
  --> e : cap K ζ = 0
  · have d (x : X) (η) := cap_down (K := K) (Multiset.le_cons_self η x)
    --> d : ∀ (x : X) (η : Multiset X), cap K η = 0 → cap K (x ::ₘ η) = 0
    simp [e, d _ _ e, d _ _ (d _ _ e)]
  --> e : cap K ζ = 1
  rcases ha.eq_or_lt with rfl | ha
  --> ha : 0 ≤ 0
  --> ⊢ ∑ x, 0 * l x * … * (2 * t * u x - Ω x * β x * u x ^ 2) ≤ 0 * (coef l η * (cap K ζ * c η)) + ∑ x, Ω x * ∑ x_1, u x * u x_1 * (0 * l x * … * (0 * l x_1 * …) / (0 * (coef l η * (cap K ζ * w η))) - 0 * l x * l x_1 * …)
  · simp
  --> ha : 0 < a
  rcases (coef_nonneg hl η).eq_or_lt with z | z
  --> z : 0 = coef l η
  · simp [← z]
  --> z : 0 < coef l η
  have := mul_le_mul_of_nonneg_left (h η fun x => cap K (x ::ₘ ζ) * u x) (mul_pos ha z).le
  --> this : a * coef l η * ∑ x, l x * w (x ::ₘ η) * (2 * t * (cap K (x ::ₘ ζ) * u x) - Ω x * β x * (cap K (x ::ₘ ζ) * u x) ^ 2) ≤ a * coef l η * (c η + ∑ x, ∑ y, Ω x * (l x * (cap K (x ::ₘ ζ) * u x) * (l y * (cap K (y ::ₘ ζ) * u y))) * (w (x ::ₘ η) * w (y ::ₘ η) / w η - w (x ::ₘ y ::ₘ η)))
  simp only [mul_add, mul_sum, e] at this ⊢
  --> this : ∑ i, a * coef l η * (l i * w (i ::ₘ η) * (2 * t * (cap K (i ::ₘ ζ) * u i) - Ω i * β i * (cap K (i ::ₘ ζ) * u i) ^ 2)) ≤ a * coef l η * c η + ∑ x, ∑ i, a * coef l η * (Ω x * (l x * (cap K (x ::ₘ ζ) * u x) * (l i * (cap K (i ::ₘ ζ) * u i))) * (w (x ::ₘ η) * w (i ::ₘ η) / w η - w (x ::ₘ i ::ₘ η)))
  --> ⊢ … ≤ a * (coef l η * (1 * c η)) + ∑ x, ∑ i, Ω x * (u x * u i * (… * (a * l i * (coef l η * (cap K (i ::ₘ ζ) * w (i ::ₘ η)))) / (a * (coef l η * (1 * w η))) - a * l x * l i * (coef l η * (cap K (i ::ₘ x ::ₘ ζ) * w (x ::ₘ i ::ₘ η)))))
  refine (sum_congr rfl fun x _ => ?_).trans_le (this.trans (add_le_add (by linarith) (sum_le_sum fun x _ => sum_le_sum fun y _ => ?_)))
  --> x : X;  x✝ : x ∈ univ
  --> ⊢ … = a * coef l η * (l x * w (x ::ₘ η) * (2 * t * (cap K (x ::ₘ ζ) * u x) - Ω x * β x * (cap K (x ::ₘ ζ) * u x) ^ 2))
  · rcases cap_01 K (x ::ₘ ζ) with e | e <;> rw [e] <;> ring
  --> x : X;  x✝¹ : x ∈ univ;  y : X;  x✝ : y ∈ univ
  --> ⊢ a * coef l η * (Ω x * (l x * (cap K (x ::ₘ ζ) * u x) * (l y * (cap K (y ::ₘ ζ) * u y))) * (w (x ::ₘ η) * w (y ::ₘ η) / w η - w (x ::ₘ y ::ₘ η))) ≤ Ω x * (u x * u y * (… * (a * l y * (coef l η * (cap K (y ::ₘ ζ) * w (y ::ₘ η)))) / (a * (coef l η * (1 * w η))) - a * l x * l y * (coef l η * (cap K (y ::ₘ x ::ₘ ζ) * w (x ::ₘ y ::ₘ η)))))
  suffices k : 0 ≤ l x * u x * (l y * u y) * (cap K (x ::ₘ ζ) * cap K (y ::ₘ ζ) - cap K (y ::ₘ x ::ₘ ζ)) by
    --> k : 0 ≤ l x * u x * (l y * u y) * (cap K (x ::ₘ ζ) * cap K (y ::ₘ ζ) - cap K (y ::ₘ x ::ₘ ζ))
    refine sub_nonneg.1 <| (mul_nonneg k (show 0 ≤ a * coef l η * Ω x * w (x ::ₘ y ::ₘ η) by positivity [hΩ x, hw (x ::ₘ y ::ₘ η)])).trans_eq ?_
    --> ⊢ l x * u x * (l y * u y) * (cap K (x ::ₘ ζ) * cap K (y ::ₘ ζ) - cap K (y ::ₘ x ::ₘ ζ)) * (a * coef l η * Ω x * w (x ::ₘ y ::ₘ η)) = … - a * coef l η * (Ω x * (l x * (cap K (x ::ₘ ζ) * u x) * (l y * (cap K (y ::ₘ ζ) * u y))) * (w (x ::ₘ η) * w (y ::ₘ η) / w η - w (x ::ₘ y ::ₘ η)))
    have := hw η
    --> this : 0 < w η
    field_simp; /-> ⊢ l x * u x * l y * u y * … * Ω x * w (x ::ₘ y ::ₘ η) * w η = l x * u x * l y * u y * Ω x * (cap K (x ::ₘ ζ) * cap K (y ::ₘ ζ) * w (x ::ₘ η) * w (y ::ₘ η) - cap K (y ::ₘ x ::ₘ ζ) * w (x ::ₘ y ::ₘ η) * w η - cap K (x ::ₘ ζ) * cap K (y ::ₘ ζ) * (w (x ::ₘ η) * w (y ::ₘ η) - w (x ::ₘ y ::ₘ η) * w η)) -/ ring
  rcases eq_or_ne x y with rfl | n
  --> ⊢ 0 ≤ l x * u x * (l x * u x) * (cap K (x ::ₘ ζ) * cap K (x ::ₘ ζ) - cap K (x ::ₘ x ::ₘ ζ))
  · refine mul_nonneg (mul_self_nonneg _) ?_
    --> ⊢ 0 ≤ cap K (x ::ₘ ζ) * cap K (x ::ₘ ζ) - cap K (x ::ₘ x ::ₘ ζ)
    have := cap_down (K := K) (Multiset.le_cons_self (x ::ₘ ζ) x)
    --> this : cap K (x ::ₘ ζ) = 0 → cap K (x ::ₘ x ::ₘ ζ) = 0
    rcases cap_01 K (x ::ₘ ζ) with e | e <;> rcases cap_01 K (x ::ₘ x ::ₘ ζ) with e' | e' <;> simp [e, e'] at this ⊢
  --> n : x ≠ y
  · rw [sub_eq_zero.2, mul_zero]
    --> ⊢ cap K (x ::ₘ ζ) * cap K (y ::ₘ ζ) = cap K (y ::ₘ x ::ₘ ζ)
    simp only [cap, ite_zero_mul_ite_zero, mul_one, ← forall_and, Multiset.count_cons]
    --> ⊢ (if ∀ (x_1 : X), (Multiset.count x_1 ζ + if x_1 = x then 1 else 0) ≤ K ∧ (Multiset.count x_1 ζ + if x_1 = y then 1 else 0) ≤ K then 1 else 0) = if ∀ (x_1 : X), ((Multiset.count x_1 ζ + if x_1 = x then 1 else 0) + if x_1 = y then 1 else 0) ≤ K then 1 else 0
    refine if_congr (forall_congr' fun z => ?_) rfl rfl
    --> z : X
    --> ⊢ (Multiset.count z ζ + if z = x then 1 else 0) ≤ K ∧ (Multiset.count z ζ + if z = y then 1 else 0) ≤ K ↔ ((Multiset.count z ζ + if z = x then 1 else 0) + if z = y then 1 else 0) ≤ K
    clear * - n; grind

theorem lim_fex (a : ℝ) (ξ : Multiset X) (hw : Bdd w := by fun_prop) (hF : Bdd F := by fun_prop) :
    Tendsto (fun K => fex (capS X K) (capm a K ξ l w) F) atTop (𝓝 (a * LP l fun η => w η * F η)) :=
  ((LP_cap l ξ fun η => w η * F η).const_mul a).congr fun K => by simp only [← sum_capm, fex, capm, mul_assoc]

theorem lim_sum (hc : Bdd c) : Tendsto (fun K => ∑ η ∈ capS X K, capm 1 K 0 l c η) atTop (𝓝 (LP l c)) := by
  simpa [sum_capm] using LP_cap l 0 c

theorem lim_palm (x : X) (hw : Bdd w) (F : Multiset X → ℝ) (hF : Bdd F := by fun_prop) :
    Tendsto (fun K => fex (capS X K) (palm (capm 1 K 0 l w) x) F) atTop (𝓝 (l x * LP l fun η => w (x ::ₘ η) * F η)) := by
  simp only [palm_capm, one_mul]; /-> ⊢ Tendsto (fun K => fex (capS X K) (capm (l x) K (x ::ₘ 0) l fun η => w (x ::ₘ η)) F) atTop … -/ exact lim_fex _ _

theorem lim_mean (hw : Bdd w) (F : Multiset X → ℝ) (hF : Bdd F := by fun_prop) :
    Tendsto (fun K => fex (capS X K) (capm 1 K 0 l w) F) atTop (𝓝 (LP l fun η => w η * F η)) := by
  simpa using lim_fex (l := l) 1 0 hw hF

/-- The variance, times the total mass. -/
def Var (l : X → ℝ) (w F : Multiset X → ℝ) : ℝ :=
  LP l (fun η => w η * F η ^ 2) - LP l (fun η => w η * F η) ^ 2 / LP l w
def Dir (l : X → ℝ) (w F : Multiset X → ℝ) : ℝ := ∑ x, l x * LP l fun η => w (x ::ₘ η) * (F (x ::ₘ η) - F η) ^ 2

variable {G : Multiset X → ℝ}
theorem LP_add' {l : X → ℝ} (hF : Bdd F) (hG : Bdd G) : LP l (fun η => F η + G η) = LP l F + LP l G := LP_add
theorem LP_sub' {l : X → ℝ} (hF : Bdd F) (hG : Bdd G) : LP l (fun η => F η - G η) = LP l F - LP l G := LP_sub

theorem cov_le {l : X → ℝ} {w : Multiset X → ℝ} (hl : ∀ x, 0 ≤ l x) (hw : ∀ η, 0 < w η) (bw : Bdd w) (hF : Bdd F) (hG : Bdd G) (c : ℝ) :
    2 * c * (LP l (fun η => w η * G η * F η) - LP l (fun η => w η * G η) * LP l (fun η => w η * F η) / LP l w) ≤
      Var l w G + c ^ 2 * Var l w F := by
  have z := LP_pos hl hw
  --> z : 0 < LP l w
  have H (a) := LP_nonneg hl (F := fun η => w η * G η ^ 2 + c ^ 2 * (w η * F η ^ 2) + a ^ 2 * w η - 2 * c * (w η * G η * F η) -
    2 * a * (w η * G η) + 2 * a * c * (w η * F η)) fun η => by linarith [mul_nonneg (hw η).le (sq_nonneg (G η - c * F η - a))]
  --> H : ∀ (a : ℝ), 0 ≤ LP l fun η => w η * G η ^ 2 + c ^ 2 * (w η * F η ^ 2) + a ^ 2 * w η - 2 * c * (w η * G η * F η) - 2 * a * (w η * G η) + 2 * a * c * (w η * F η)
  simp (disch := fun_prop) only [LP_add', LP_sub', LP_mul] at H
  --> H : ∀ (a : ℝ), 0 ≤ ((((LP l fun η => w η * G η ^ 2) + c ^ 2 * LP l fun η => w η * F η ^ 2) + a ^ 2 * LP l w - 2 * c * LP l fun η => w η * G η * F η) - 2 * a * LP l fun η => w η * G η) + 2 * a * c * LP l fun η => w η * F η
  refine sub_nonneg.1 ((H ((LP l (fun η => w η * G η) - c * LP l fun η => w η * F η) / LP l w)).trans_eq ?_)
  unfold Var; field_simp; ring

theorem Var_nonneg (hl : ∀ x, 0 ≤ l x) (hw : ∀ η, 0 < w η) (bw : Bdd w) (hF : Bdd F) : 0 ≤ Var l w F := by
  simpa using cov_le hl hw bw hF hF 0

variable (hl : ∀ x, 0 ≤ l x) (hw : ∀ η, 0 < w η) (bw : Bdd w)
include hl hw bw

theorem lim_div {f : ℕ → ℝ} {a : ℝ} (h : Tendsto f atTop (𝓝 a)) :
    Tendsto (fun K => f K / fex (capS X K) (capm 1 K 0 l w) fun _ => 1) atTop (𝓝 (a / LP l w)) :=
  h.div (by simpa using lim_mean (l := l) bw fun _ => 1) (LP_pos hl hw).ne'

theorem lim_var (hF : Bdd F) : Tendsto (fun K => fcov (capS X K) (capm 1 K 0 l w) F F) atTop (𝓝 (Var l w F)) := by
  simp only [Var, sq]
  --> ⊢ Tendsto … atTop (𝓝 ((LP l fun η => w η * (F η * F η)) - ((LP l fun η => w η * F η) * LP l fun η => w η * F η) / LP l w))
  exact (lim_mean bw _).sub (lim_div hl hw bw ((lim_mean bw F).mul (lim_mean bw F)))

omit hl hw bw in
@[simp] theorem capm_zero (a K ξ) : capm a K ξ l (fun _ => 0) = 0 := by ext; /-> ⊢ capm a K ξ l (fun x => 0) x✝ = 0 x✝ -/ simp [capm]

theorem Curv.poincare {β : ℝ} (h : Curv l w 1 (fun _ => β) 0 fun _ => 0) (hβ : β < 1) (hF : Bdd F) :
    Var l w F ≤ (1 - β)⁻¹ * Dir l w F :=
  le_of_tendsto_of_tendsto' (lim_var hl hw bw hF) ((tendsto_finsetSum _ fun x _ => lim_palm x bw _).const_mul _) fun K =>
    (finM_capm hl hw K).poincare (by simpa using h.fin hl hw (by simp) zero_le_one K 0) hβ F

theorem Curv.poincare2 {β : ℝ} (h : Curv l w 1 (fun _ => β) t c) (h0 : Curv l w 1 (fun _ => β) 0 fun _ => 0) (hβ : β < 1)
    (hF : Bdd F) (hc : Bdd c) (l0 : ∀ x, l x ≠ 0) :
    letI N (x) := l x * LP l fun η => w (x ::ₘ η) * 1
    letI d (x) := l x * LP l (fun η => w (x ::ₘ η) * F (x ::ₘ η)) - N x * LP l (fun η => w η * F η) / LP l w
    Var l w F ≤ LP l c + ∑ x, ((2 * (1 - β))⁻¹ * (l x * LP l fun η => w (x ::ₘ η) * (F (x ::ₘ η) - F η) ^ 2) +
      (1 - β) * (d x * d x / N x) - 2 * t * d x) := by
  refine le_of_tendsto_of_tendsto' (lim_var hl hw bw hF) ?_ fun K =>
    (finM_capm hl hw K).poincare2 (h.fin hl hw (by simp) zero_le_one K 0)
      (fun x => by simpa [palm_capm] using (h0.pin {x}).fin hl (fun _ => hw _) (by simp) (hl x) K {x}) hβ F
  refine (lim_sum hc).add (tendsto_finsetSum _ fun x _ => ?_)
  --> x : X;  x✝ : x ∈ univ  ⊢ (long)
  have N := lim_palm (l := l) x bw fun _ => 1
  --> N : Tendsto (fun K => fex (capS X K) (palm (capm 1 K 0 l w) x) fun x => 1) atTop (𝓝 (l x * LP l fun η => w (x ::ₘ η) * 1))
  --> ⊢ (long)
  have d := (lim_palm (l := l) x bw fun η => F (x ::ₘ η)).sub (lim_div hl hw bw (N.mul (lim_mean (l := l) bw F)))
  --> d : Tendsto (fun x_1 => (fex (capS X x_1) (palm (capm 1 x_1 0 l w) x) fun η => F (x ::ₘ η)) - (fex (capS X x_1) (palm (capm 1 x_1 0 l w) x) fun x => 1) * fex (capS X x_1) (capm 1 x_1 0 l w) F / fex (capS X x_1) (capm 1 x_1 0 l w) fun x => 1) atTop (𝓝 ((l x * LP l fun η => w (x ::ₘ η) * F (x ::ₘ η)) - ((l x * LP l fun η => w (x ::ₘ η) * 1) * LP l fun η => w η * F η) / LP l w))
  --> ⊢ (long)
  exact (((lim_palm x bw fun η => (F (x ::ₘ η) - F η) ^ 2).const_mul _).add
    (((d.mul d).div N (mul_ne_zero (l0 x) (LP_pos hl (by simp [hw])).ne')).const_mul _)).sub (d.const_mul _)

theorem Curv.lin_le (h : Curv l w Ω β t c) (hΩ : ∀ x, 0 ≤ Ω x) (hc : Bdd c) (a b B : X → ℝ)
    (hb : ∀ x u, a x * u + (Ω x * u * (b x - (1 - β x) * u) - 2 * t * u) ≤ B x) :
    ∑ x, ∑ y, l x * a x * (l y * b y) *
      (LP l (fun η => w (x ::ₘ y ::ₘ η)) - LP l (fun η => w (x ::ₘ η)) * LP l (fun η => w (y ::ₘ η)) / LP l w) ≤
    LP l c + ∑ x, l x * LP l (fun η => w (x ::ₘ η)) * (B x - a x * b x) := by
  have N (x) := lim_palm (l := l) x bw fun _ => 1
  --> N : ∀ (x : X), Tendsto (fun K => fex (capS X K) (palm (capm 1 K 0 l w) x) fun x => 1) atTop (𝓝 (l x * LP l fun η => w (x ::ₘ η) * 1))
  have N2 (x y) : Tendsto (fun K => fex (capS X K) (palm (palm (capm 1 K 0 l w) x) y) fun _ => 1) atTop
      (𝓝 (1 * l x * l y * LP l fun η => w (x ::ₘ y ::ₘ η) * 1)) := by
    simp only [palm_capm]; /-> ⊢ Tendsto (fun K => fex (capS X K) (capm (1 * l x * l y) K (y ::ₘ x ::ₘ 0) l fun η => w (x ::ₘ y ::ₘ η)) fun x => 1) atTop … -/ exact lim_fex _ _
  --> N2 : ∀ (x y : X), Tendsto (fun K => fex (capS X K) (palm (palm (capm 1 K 0 l w) x) y) fun x => 1) atTop (𝓝 (1 * l x * l y * LP l fun η => w (x ::ₘ y ::ₘ η) * 1))
  have e {S m} (h : FinM S m) : fex S m (lin b) = ∑ y, b y * fex S (palm m y) fun _ => 1 := by simpa using h.lin b fun _ => 1
  --> e : ∀ {S : Finset (Multiset X)} {m : Multiset X → ℝ}, FinM S m → fex S m (lin b) = ∑ y, b y * fex S (palm m y) fun x => 1
  have := le_of_tendsto_of_tendsto'
    (tendsto_finsetSum univ fun x _ => ((((N x).const_mul (b x)).add (tendsto_finsetSum univ fun y _ => (N2 x y).const_mul (b y))).sub
      (lim_div hl hw bw ((N x).mul (tendsto_finsetSum univ fun y _ => (N y).const_mul (b y))))).const_mul (a x))
    ((lim_sum (l := l) hc).add (tendsto_finsetSum univ fun x _ => (N x).const_mul (B x))) fun K => by
      --> K : ℕ  ⊢ (long)
      have f := finM_capm hl hw K
      --> f : FinM (capS X K) (capm 1 K 0 l w)  ⊢ (long)
      have := f.cov_le (h.fin hl hw hΩ zero_le_one K 0) hΩ (lin a) (lin b) (fun x _ => B x) (by simpa [dif] using hb)
      --> this : fcov (capS X K) (capm 1 K 0 l w) (lin a) (lin b) ≤ ∑ η ∈ capS X K, capm 1 K 0 l c η + ∑ x, fex (capS X K) (palm (capm 1 K 0 l w) x) fun x_1 => B x
      --> ⊢ (long)
      simpa only [f.cov_lin, lin_cons, fex_add, e f, e (f.pin _), fex_const (b _), fex_const (B _)] using this
  --> this : ∑ c, a c * (b c * (l c * LP l fun η => w (c ::ₘ η) * 1) + ∑ c_1, b c_1 * (1 * l c * l c_1 * LP l fun η => w (c ::ₘ c_1 ::ₘ η) * 1) - ((l c * LP l fun η => w (c ::ₘ η) * 1) * ∑ c, b c * (l c * LP l fun η => w (c ::ₘ η) * 1)) / LP l w) ≤ LP l c + ∑ c, B c * (l c * LP l fun η => w (c ::ₘ η) * 1)
  rw [← sub_le_iff_le_add, ← sum_sub_distrib] at this ⊢
  --> this : ∑ x, (a x * (b x * (l x * LP l fun η => w (x ::ₘ η) * 1) + ∑ c, b c * (1 * l x * l c * LP l fun η => w (x ::ₘ c ::ₘ η) * 1) - ((l x * LP l fun η => w (x ::ₘ η) * 1) * …) / LP l w) - B x * (l x * LP l fun η => w (x ::ₘ η) * 1)) ≤ LP l c
  --> ⊢ ∑ x, (… - …) ≤ LP l c
  refine (sum_congr rfl fun x _ => ?_).trans_le this
  --> x : X;  x✝ : x ∈ univ
  --> ⊢ … - … = a x * (b x * (l x * LP l fun η => w (x ::ₘ η) * 1) + ∑ c, b c * (1 * l x * l c * LP l fun η => w (x ::ₘ c ::ₘ η) * 1) - ((l x * LP l fun η => w (x ::ₘ η) * 1) * ∑ c, b c * (l c * LP l fun η => w (c ::ₘ η) * 1)) / LP l w) - B x * (l x * LP l fun η => w (x ::ₘ η) * 1)
  simp only [mul_one, mul_sub, mul_add, mul_sum, sum_div, sum_sub_distrib]
  have k {A B A' B' p q r s : ℝ} (h1 : A = A') (h2 : B = B') (h3 : p = r) (h4 : q = s) : A - B - (q - p) = r + A' - B' - s := by linarith
  apply k <;> sring

end
end GC

end
section

/-! Repulsive pair potentials on a finite set of sites. -/
namespace GC
noncomputable section
open Finset Real

structure Pot (X : Type*) where
  v : X → X → ℝ
  symm : ∀ x y, v x y = v y x
  nonneg : ∀ x y, 0 ≤ v x y

variable {X Y : Type*}
instance : CoeFun (Pot X) fun _ => X → X → ℝ := ⟨Pot.v⟩
theorem Pot.ext {v u : Pot X} (h : ∀ x y, v x y = u x y) : v = u := by cases v; cases u; congr; /-> v✝¹ : X → X → ℝ;  symm✝¹ : ∀ (x y : X), v✝¹ x y = v✝¹ y x;  nonneg✝¹ : ∀ (x y : X), 0 ≤ v✝¹ x y;  v✝ : X → X → ℝ;  symm✝ : ∀ (x y : X), v✝ x y = v✝ y x;  nonneg✝ : ∀ (x y : X), 0 ≤ v✝ x y;  h : ∀ (x y : X), { v := v✝¹, symm := symm✝¹, nonneg := nonneg✝¹ }.v x y = { v := v✝, symm := symm✝, nonneg := nonneg✝ }.v x y  ⊢ v✝¹ = v✝ -/ exact funext₂ h

variable (v : Pot X) {l l' Ω m : X → ℝ} {t c : ℝ}

@[simps] def Pot.comap (p : Y → X) : Pot Y := ⟨fun x y => v (p x) (p y), fun _ _ => v.symm _ _, fun _ _ => v.nonneg _ _⟩
@[simps] def Pot.add (u : Pot X) : Pot X :=
  ⟨fun x y => v x y + u x y, fun x y => by rw [v.symm, u.symm], fun _ _ => add_nonneg (v.nonneg _ _) (u.nonneg _ _)⟩
theorem Pot.flip (x) : (fun y => v y x) = v x := funext fun _ => v.symm _ _

def En (η : Multiset X) : ℝ := pick (fun x ξ => lin (v x) ξ / 2) η
def W (η : Multiset X) : ℝ := exp (-En v η)

@[simp] theorem En_zero : En v 0 = 0 := rfl
@[simp] theorem En_cons (x η) : En v (x ::ₘ η) = lin (v x) η + En v η := by
  simp only [En, pick_cons, lin_cons, add_div]
  --> ⊢ lin (v.v x) η / 2 + pick (fun x_1 ξ => v.v x_1 x / 2 + lin (v.v x_1) ξ / 2) η = lin (v.v x) η + pick (fun x ξ => lin (v.v x) ξ / 2) η
  simp only [pick, Multiset.sum_map_add, Multiset.sum_map_div, v.flip, lin]
  --> ⊢ (Multiset.map (v.v x) η).sum / 2 + ((Multiset.map (v.v x) η).sum / 2 + (Multiset.map (fun x => (Multiset.map (v.v x) (η.erase x)).sum) η).sum / 2) = (Multiset.map (v.v x) η).sum + (Multiset.map (fun x => (Multiset.map (v.v x) (η.erase x)).sum) η).sum / 2
  ring

theorem En_add (ξ η) : En v (ξ + η) = En v ξ + (lin (fun y => lin (v y) ξ) η + En v η) := by
  induction η using Multiset.induction <;> simp [*]; /-> a✝¹ : X;  a✝ : En v (ξ + s✝) = En v ξ + (lin (fun y => lin (v.v y) ξ) s✝ + En v s✝)  ⊢ lin (v.v a✝¹) ξ + lin (v.v a✝¹) s✝ + (En v ξ + (lin (fun y => lin (v.v y) ξ) s✝ + En v s✝)) = En v ξ + (lin (v.v a✝¹) ξ + lin (fun y => lin (v.v y) ξ) s✝ + (lin (v.v a✝¹) s✝ + En v s✝)) -/ ring
theorem En_map (p : Y → X) (η : Multiset Y) : En v (η.map p) = En (v.comap p) η := by
  induction η using Multiset.induction <;> simp [*]; /-> a✝¹ : Y;  a✝ : En v (Multiset.map p s✝) = En (v.comap p) s✝  ⊢ lin (fun y => v.v (p a✝¹) (p y)) s✝ = lin ((v.comap p).v a✝¹) s✝ -/ rfl
theorem En_plus (u : Pot X) (η) : En (v.add u) η = En v η + En u η := by
  induction η using Multiset.induction <;> simp [*]; simp only [Pot.add, lin_fadd]; /-> a✝¹ : X;  a✝ : En (v.add u) s✝ = En v s✝ + En u s✝  ⊢ lin (v.v a✝¹) s✝ + lin (u.v a✝¹) s✝ + (En v s✝ + En u s✝) = lin (v.v a✝¹) s✝ + En v s✝ + (lin (u.v a✝¹) s✝ + En u s✝) -/ ring
theorem En_nonneg (η) : 0 ≤ En v η := by
  induction η using Multiset.induction <;> simp [*, add_nonneg, lin_nonneg, v.nonneg]
theorem En_mono {v u : Pot X} {η} (h : ∀ x ∈ η, ∀ y ∈ η, v x y ≤ u x y) : En v η ≤ En u η := by
  induction η using Multiset.induction with
  --> h : ∀ x ∈ 0, ∀ y ∈ 0, v.v x y ≤ u.v x y  ⊢ En v 0 ≤ En u 0
  | empty => rfl
  --> x : X;  ih : (∀ x ∈ η, ∀ y ∈ η, v.v x y ≤ u.v x y) → En v η ≤ En u η
  --> h : ∀ x_1 ∈ x ::ₘ η, ∀ y ∈ x ::ₘ η, v.v x_1 y ≤ u.v x_1 y  ⊢ En v (x ::ₘ η) ≤ En u (x ::ₘ η)
  | cons x η ih => rw [En_cons, En_cons]; /-> ⊢ lin (v.v x) η + En v η ≤ lin (u.v x) η + En u η -/ exact add_le_add (lin_mono (by simp +contextual [h])) (ih (by simp +contextual [h]))
theorem En_eq (η) : 2 * En v η = lin (fun x => lin (v x) η) η - lin (fun x => v x x) η := by
  induction η using Multiset.induction <;> simp [lin_fadd, v.flip]; /-> a✝¹ : X;  a✝ : 2 * En v s✝ = lin (fun x => lin (v.v x) s✝) s✝ - lin (fun x => v.v x x) s✝  ⊢ 2 * (lin (v.v a✝¹) s✝ + En v s✝) = v.v a✝¹ a✝¹ + lin (v.v a✝¹) s✝ + (lin (v.v a✝¹) s✝ + lin (fun x => lin (v.v x) s✝) s✝) - (v.v a✝¹ a✝¹ + lin (fun x => v.v x x) s✝) -/ linarith

theorem W_pos (η) : 0 < W v η := exp_pos _
theorem W_le (η) : W v η ≤ 1 := by simp [W, En_nonneg]
@[simp] theorem W_zero : W v 0 = 1 := by simp [W]
theorem W_cons (x η) : W v (x ::ₘ η) = exp (-lin (v x) η) * W v η := by simp only [W, En_cons, neg_add, exp_add]
theorem W_add (ξ η) : W v (ξ + η) = W v ξ * (exp (-lin (fun y => lin (v y) ξ) η) * W v η) := by
  simp only [W, En_add, neg_add, exp_add]
theorem W_add_le (ξ η) : W v (ξ + η) ≤ W v η := by
  grw [W_add, ← lin_nonneg fun y => lin_nonneg (v.nonneg y) ξ, W_le v ξ] <;> simp [(W_pos _ _).le]
theorem W_cons_le (x η) : W v (x ::ₘ η) ≤ W v η := W_add_le v {x} η
theorem W_cons2 (x y η) : W v (x ::ₘ y ::ₘ η) = exp (-v x y) * (exp (-lin (v x) η) * exp (-lin (v y) η) * W v η) := by
  simp only [W_cons, lin_cons, neg_add, exp_add, mul_assoc]
theorem field_le (x η) : exp (-lin (v x) η) ≤ 1 := by simp [lin_nonneg (v.nonneg x)]
@[fun_prop] theorem Bdd.W (g : Y → Multiset X) : Bdd fun a => W v (g a) := .of_le 1 (fun _ => (W_pos _ _).le) fun _ => W_le _ _

variable [Fintype X] [Fintype Y]

def Zp (l : X → ℝ) : ℝ := LP l (W v)
/-- The first and second derivatives of `log Zp`. -/
def Q1 (l : X → ℝ) (x : X) : ℝ := LP l (fun η => W v (x ::ₘ η)) / Zp v l
def Q2 (l : X → ℝ) (x y : X) : ℝ := LP l (fun η => W v (x ::ₘ y ::ₘ η)) / Zp v l - Q1 v l x * Q1 v l y

theorem LP_exp (a : X → ℝ) (F : Multiset X → ℝ) : LP l (fun η => exp (-lin a η) * F η) = LP (fun x => l x * exp (-a x)) F := by
  rw [← LP_prod]; congr! 3 with η
  --> η : Multiset X  ⊢ rexp (-lin a η) = (Multiset.map (fun x => rexp (-a x)) η).prod
  induction η using Multiset.induction <;> simp [exp_add, *, mul_comm]

theorem LP_W_add (ξ) : LP l (fun η => W v (ξ + η)) = W v ξ * Zp v fun y => l y * exp (-lin (v y) ξ) := by
  simp only [W_add, LP_mul, LP_exp, Zp]
theorem Q1_eq (x) : Q1 v l x = Zp v (fun y => l y * exp (-v x y)) / Zp v l := by simp only [Q1, W_cons, LP_exp, Zp]

theorem Zp_map [DecidableEq X] (p : Y → X) (l : Y → ℝ) : Zp (v.comap p) l = Zp v fun x => ∑ y, if p y = x then l y else 0 := by
  rw [Zp, Zp, ← LP_map]; /-> ⊢ LP l (W (v.comap p)) = LP l fun η => W v (Multiset.map p η) -/ exact LP_ext fun η => by simp [W, En_map]
theorem Zp_equiv (p : Y ≃ X) (l : X → ℝ) : Zp (v.comap p) (fun y => l (p y)) = Zp v l := by
  rw [Zp, Zp, ← LP_equiv p]; /-> ⊢ LP (fun y => l (p y)) (W (v.comap ⇑p)) = LP (fun x => l (p x)) fun η => W v (Multiset.map (⇑p) η) -/ exact LP_ext fun η => by simp [W, En_map]
theorem Zp_congr {v u : Pot X} (h : ∀ x y, l x ≠ 0 → l y ≠ 0 → v x y = u x y) : Zp v l = Zp u l :=
  LP_congr fun η k => by rw [W, W, le_antisymm (a := En v η) (b := En u η)] <;> exact En_mono (by simp +contextual [*])

theorem one_le_Zp (hl : ∀ x, 0 ≤ l x) : 1 ≤ Zp v l := (W_zero v).ge.trans (LP_ge hl fun _ => (W_pos _ _).le)
theorem Zp_pos (hl : ∀ x, 0 ≤ l x) : 0 < Zp v l := LP_pos hl (W_pos v)
theorem Q1_pos (hl : ∀ x, 0 ≤ l x) (x) : 0 < Q1 v l x := div_pos (LP_pos hl fun _ => W_pos _ _) (Zp_pos v hl)
theorem Q1_le (hl : ∀ x, 0 ≤ l x) (x) : Q1 v l x ≤ 1 := (div_le_one (Zp_pos v hl)).2 (LP_mono hl (W_cons_le v x))
theorem Zp_anti {v u : Pot X} (hl : ∀ x, 0 ≤ l x) (h : ∀ x y, v x y ≤ u x y) : Zp u l ≤ Zp v l :=
  LP_mono hl fun η => by simpa [W] using En_mono fun x _ y _ => h x y

theorem Zp_split : Zp v (fun x => l x + l' x) = LP l fun ξ => W v ξ * Zp v fun y => l' y * exp (-lin (v y) ξ) := by
  rw [Zp, LP_split]; /-> ⊢ (LP l fun ξ => LP l' fun η => W v (ξ + η)) = LP l fun ξ => W v ξ * Zp v fun y => l' y * rexp (-lin (v.v y) ξ) -/ simp only [LP_W_add]

theorem Zp_mul (h : ∀ x y, l x ≠ 0 → l' y ≠ 0 → v y x = 0) : Zp v (fun x => l x + l' x) = Zp v l * Zp v l' := by
  rw [Zp_split, Zp, ← LP_mul']
  --> ⊢ (LP l fun ξ => W v ξ * Zp v fun y => l' y * rexp (-lin (v.v y) ξ)) = LP l fun η => W v η * Zp v l'
  refine LP_congr fun ξ k => ?_
  --> ξ : Multiset X;  k : ∀ x ∈ ξ, l x ≠ 0
  --> ⊢ (W v ξ * Zp v fun y => l' y * rexp (-lin (v.v y) ξ)) = W v ξ * Zp v l'
  congr! 3 with y
  --> y : X  ⊢ l' y * rexp (-lin (v.v y) ξ) = l' y
  by_cases e : l' y = 0
  --> e : l' y = 0
  · simp [e]
  --> e : ¬l' y = 0
  · simp [lin_congr fun x i => h x y (k x i) e]

theorem Zp_mono (hl : ∀ x, 0 ≤ l x) (h : ∀ x, l x ≤ l' x) : Zp v l ≤ Zp v l' := by
  rw [show l' = fun x => (l' x - l x) + l x by simp, Zp, Zp, LP_split]
  --> ⊢ LP l (W v) ≤ LP (fun x => l' x - l x) fun ξ => LP l fun η => W v (ξ + η)
  exact le_trans (by simp) (LP_ge (by simpa) fun _ => LP_nonneg hl fun _ => (W_pos _ _).le)

theorem Zp_le (hl : ∀ x, 0 ≤ l x) (h : ∀ x, l x ≤ l' x) : Zp v l' ≤ exp (∑ x, (l' x - l x)) * Zp v l := by
  conv_lhs => rw [show l' = fun x => (l' x - l x) + l x by simp]
  --> ⊢ (Zp v fun x => l' x - l x + l x) ≤ rexp (∑ x, (l' x - l x)) * Zp v l
  rw [Zp, LP_split, ← LP_const]
  --> ⊢ (LP (fun x => l' x - l x) fun ξ => LP l fun η => W v (ξ + η)) ≤ LP (fun x => l' x - l x) fun x => Zp v l
  exact LP_mono (by simpa) fun ξ => LP_mono hl (W_add_le v ξ)

theorem jensen_LP {E : Multiset X → ℝ} {e z : ℝ} (hl : ∀ x, 0 ≤ l x) (h : HasLP l (fun η => W v η * E η) e)
    (k : HasLP l (fun η => exp (-E η) * W v η) z) (hc : e ≤ c * Zp v l) : exp (-c) * Zp v l ≤ z := by
  refine le_trans ?_ <| ((((Bdd.hasLP (F := W v) (by fun_prop) l).mul (1 + c)).add (h.mul (-1))).mul (exp (-c))).le k hl fun η _ => ?_
  --> ⊢ rexp (-c) * Zp v l ≤ rexp (-c) * ((1 + c) * LP l (W v) + -1 * e)
  · gcongr; unfold Zp at *; /-> hc : e ≤ c * LP l (W v)  ⊢ LP l (W v) ≤ (1 + c) * LP l (W v) + -1 * e -/ linarith
  --> η : Multiset X;  x✝ : ∀ x ∈ η, l x ≠ 0
  --> ⊢ rexp (-c) * ((1 + c) * W v η + -1 * (W v η * E η)) ≤ rexp (-E η) * W v η
  · have := W_pos v η
    --> this : 0 < W v η
    grw [show -E η = -c + (c - E η) by ring, exp_add, ← add_one_le_exp (c - E η)]
    --> ⊢ rexp (-c) * ((1 + c) * W v η + -1 * (W v η * E η)) ≤ rexp (-c) * (c - E η + 1) * W v η
    linarith

theorem Q1_ge (hl : ∀ x, 0 ≤ l x) (x) : exp (-∑ y, l y * Q1 v l y * v x y) ≤ Q1 v l x := by
  have z := Zp_pos v hl
  --> z : 0 < Zp v l
  refine (le_div_iff₀ z).2 <| jensen_LP v hl (HasLP.lin (fun y => (Bdd.W v (y ::ₘ ·)).hasLP l) (v x)) ?_ ?_
  --> ⊢ HasLP l (fun η => rexp (-lin (v.v x) η) * W v η) (LP l fun η => W v (x ::ₘ η))
  · simpa only [← W_cons] using (Bdd.W v (x ::ₘ ·)).hasLP l
  --> ⊢ ∑ x_1, l x_1 * (v.v x x_1 * LP l fun a => W v (x_1 ::ₘ a)) ≤ (∑ y, l y * Q1 v l y * v.v x y) * Zp v l
  · simp only [sum_mul, Q1]; gcongr 1; field_simp; /-> a✝ : x ∈ univ  ⊢ (l x * v.v x✝ x * LP l fun a => W v (x ::ₘ a)) ≤ l x * v.v x✝ x * LP l fun a => W v (x ::ₘ a) -/ rfl

theorem Zp_perturb {v u : Pot X} (d : Pot X) (hl : ∀ x, 0 ≤ l x) (h : ∀ x y, u x y ≤ v x y + d x y) :
    log (Zp v l) ≤ log (Zp u l) + ∑ x, ∑ y, l x * l y * d x y / 2 := by
  rw [← neg_add_le_iff_le_add', le_log_iff_exp_le (Zp_pos _ hl), exp_add, exp_log (Zp_pos _ hl)]
  --> ⊢ rexp (-∑ x, ∑ y, l x * l y * d.v x y / 2) * Zp v l ≤ Zp u l
  refine le_trans ?_ (Zp_anti (u := v.add d) hl h)
  --> ⊢ rexp (-∑ x, ∑ y, l x * l y * d.v x y / 2) * Zp v l ≤ Zp (v.add d) l
  have k := HasLP.pick fun x => (HasLP.lin (F := fun η => W v (x ::ₘ η)) (fun y => (Bdd.W v (x ::ₘ y ::ₘ ·)).hasLP l) (d x)).mul 2⁻¹
  --> k : HasLP l (pick fun x η => 2⁻¹ * (W v (x ::ₘ η) * lin (d.v x) η)) (∑ x, l x * (2⁻¹ * ∑ x_1, l x_1 * (d.v x x_1 * LP l fun a => W v (x ::ₘ x_1 ::ₘ a))))
  simp only [mul_left_comm (2⁻¹ : ℝ), ← div_eq_inv_mul] at k
  --> k : HasLP l (pick fun x η => W v (x ::ₘ η) * (lin (d.v x) η / 2)) (∑ x, l x * ((∑ x_1, …) / 2))
  rw [← funext (mul_pick (W v) fun x ξ => lin (d x) ξ / 2)] at k
  --> k : HasLP l (fun x => W v x * pick (fun x ξ => lin (d.v x) ξ / 2) x) …
  refine jensen_LP v (E := En d) hl k ?_ ?_
  --> ⊢ HasLP l (fun η => rexp (-En d η) * W v η) (Zp (v.add d) l)
  · convert! (Bdd.W (v.add d) fun η => η).hasLP l using 2; /-> x✝ : Multiset X  ⊢ rexp (-En d x✝) * W v x✝ = W (v.add d) x✝ -/ simp [W, En_plus, exp_add]
  --> ⊢ ∑ x, l x * ((∑ x_1, l x_1 * (d.v x x_1 * LP l fun a => W v (x ::ₘ x_1 ::ₘ a))) / 2) ≤ (∑ x, ∑ y, l x * l y * d.v x y / 2) * Zp v l
  · simp only [sum_mul _ _ (Zp _ _), mul_sum, sum_div]
    --> ⊢ ∑ x, ∑ i, l x * (l i * (d.v x i * LP l fun a => W v (x ::ₘ i ::ₘ a)) / 2) ≤ ∑ x, ∑ i, l x * l i * d.v x i / 2 * Zp v l
    gcongr 2 with x _ y
    --> x : X;  a✝¹ : x ∈ univ;  y : X;  a✝ : y ∈ univ
    --> ⊢ l x * (l y * (d.v x y * LP l fun a => W v (x ::ₘ y ::ₘ a)) / 2) ≤ l x * l y * d.v x y / 2 * Zp v l
    have := hl x; have := hl y; have := d.nonneg x y
    --> this✝¹ : 0 ≤ l x;  this✝ : 0 ≤ l y;  this : 0 ≤ d.v x y
    grw [LP_mono hl fun η => (W_cons_le v x _).trans (W_cons_le v y η), Zp]
    --> ⊢ l x * (l y * (d.v x y * LP l (W v)) / 2) ≤ l x * l y * d.v x y / 2 * LP l (W v)
    linarith

theorem log_Zp_deriv {l : ℝ → X → ℝ} (h : ∀ x, HasDerivAt (l · x) (l' x) t) (hl : ∀ x, 0 ≤ l t x) :
    HasDerivAt (fun s => log (Zp v (l s))) (∑ x, l' x * Q1 v (l t) x) t :=
  ((LP_deriv h).log (Zp_pos v hl).ne').congr_deriv (by simp [Q1, Zp, sum_div, mul_div])

theorem Q1_deriv {l : ℝ → X → ℝ} (h : ∀ x, HasDerivAt (l · x) (l' x) t) (hl : ∀ x, 0 ≤ l t x) (x) :
    HasDerivAt (fun s => Q1 v (l s) x) (∑ y, l' y * Q2 v (l t) x y) t := by
  have z : 0 < LP (l t) (W v) := Zp_pos v hl
  refine ((LP_deriv (F := fun η => W v (x ::ₘ η)) h).fun_div (LP_deriv (F := W v) h) z.ne').congr_deriv ?_
  --> ⊢ ((∑ x_1, l' x_1 * LP (l t) fun η => W v (x ::ₘ x_1 ::ₘ η)) * LP (l t) (W v) - (LP (l t) fun η => W v (x ::ₘ η)) * ∑ x, l' x * LP (l t) fun η => W v (x ::ₘ η)) / LP (l t) (W v) ^ 2 = ∑ y, l' y * Q2 v (l t) x y
  simp only [sum_mul _ _ (LP _ _), mul_sum, ← sum_sub_distrib, sum_div, Q2, Q1, Zp]
  --> ⊢ ∑ i, ((l' i * LP (l t) fun η => W v (x ::ₘ i ::ₘ η)) * LP (l t) (W v) - (LP (l t) fun η => W v (x ::ₘ η)) * (l' i * LP (l t) fun η => W v (i ::ₘ η))) / LP (l t) (W v) ^ 2 = ∑ y, l' y * ((LP (l t) fun η => W v (x ::ₘ y ::ₘ η)) / LP (l t) (W v) - (LP (l t) fun η => W v (x ::ₘ η)) / LP (l t) (W v) * ((LP (l t) fun η => W v (y ::ₘ η)) / LP (l t) (W v)))
  congr! 1; /-> a✝ : x✝ ∈ univ  ⊢ ((l' x✝ * LP (l t) fun η => W v (x ::ₘ x✝ ::ₘ η)) * LP (l t) (W v) - (LP (l t) fun η => W v (x ::ₘ η)) * (l' x✝ * LP (l t) fun η => W v (x✝ ::ₘ η))) / LP (l t) (W v) ^ 2 = l' x✝ * ((LP (l t) fun η => W v (x ::ₘ x✝ ::ₘ η)) / LP (l t) (W v) - … * ((LP (l t) fun η => W v (x✝ ::ₘ η)) / LP (l t) (W v))) -/ field_simp

theorem log_Zp_deriv2 {l a : ℝ → X → ℝ} {a' : X → ℝ} (h : ∀ x, HasDerivAt (l · x) (l' x) t) (hl : ∀ x, 0 ≤ l t x)
    (k : ∀ x, HasDerivAt (a · x) (a' x) t) : HasDerivAt (fun s => ∑ x, a s x * Q1 v (l s) x)
      (∑ x, a' x * Q1 v (l t) x + ∑ x, ∑ y, a t x * l' y * Q2 v (l t) x y) t :=
  (HasDerivAt.fun_sum fun x _ => (k x).fun_mul (Q1_deriv v h hl x)).congr_deriv (by simp [sum_add_distrib, mul_sum, mul_assoc])

theorem mvt {f f' : ℝ → ℝ} {a b : ℝ} (h : ∀ t, a ≤ t → t ≤ b → HasDerivAt f (f' t) t) (k : a < b) :
    ∃ t, a < t ∧ t < b ∧ f b - f a = f' t * (b - a) := by
  obtain ⟨t, i, e⟩ := exists_hasDerivAt_eq_slope f f' k (HasDerivAt.continuousOn fun t i => h t i.1 i.2) fun t i => h t i.1.le i.2.le
  --> t : ℝ;  i : t ∈ Set.Ioo a b;  e : f' t = (f b - f a) / (b - a)
  exact ⟨t, i.1, i.2, by rw [e, div_mul_cancel₀ _ (sub_pos.2 k).ne']⟩

theorem taylor2 {f f' f'' : ℝ → ℝ} (h : ∀ t, 0 ≤ t → t ≤ 1 → HasDerivAt f (f' t) t) (k : ∀ t, 0 ≤ t → t ≤ 1 → HasDerivAt f' (f'' t) t) :
    ∃ t, 0 < t ∧ t < 1 ∧ f 1 = f 0 + f' 0 + f'' t / 2 := by
  obtain ⟨c, hc⟩ : ∃ c, c = f 1 - f 0 - f' 0 := ⟨_, rfl⟩
  obtain ⟨s, s0, s1, e⟩ := mvt (fun t a b => (h t a b).fun_sub ((hasDerivAt_pow 2 t).const_mul c)) one_pos
  --> s : ℝ;  s0 : 0 < s;  s1 : s < 1
  --> e : f 1 - c * 1 ^ 2 - (f 0 - c * 0 ^ 2) = (f' s - c * (↑2 * s ^ (2 - 1))) * (1 - 0)
  obtain ⟨t, t0, t1, e'⟩ := mvt (fun t a b => k t a (b.trans s1.le)) s0
  --> t : ℝ;  t0 : 0 < t;  t1 : t < s;  e' : f' s - f' 0 = f'' t * (s - 0)
  have : f'' t = 2 * c := mul_right_cancel₀ s0.ne' (by norm_num at e e'; /-> e : f 1 - c - f 0 = f' s - c * (2 * s);  e' : f' s - f' 0 = f'' t * s  ⊢ f'' t * s = 2 * c * s -/ linarith)
  exact ⟨t, t0, t1.trans s1, by linarith⟩

/-- The Mayer function is nearly positive definite on the sites in `P`. -/
def Form (P : X → Prop) (Ω m : X → ℝ) (t c : ℝ) : Prop := ∀ a : X → ℝ, (∀ x, a x ≠ 0 → P x) →
  ∑ x, (2 * t * a x - Ω x * m x * a x ^ 2) ≤ c + ∑ x, ∑ y, Ω x * a x * a y * (1 - exp (-v x y))

variable {v} {P : X → Prop}

theorem Form.curv {β : X → ℝ} (h : Form v P Ω m t c) (hl : ∀ x, 0 ≤ l x) (hP : ∀ x, l x ≠ 0 → P x) (hΩ : ∀ x, 0 ≤ Ω x)
    (hm : ∀ x, 0 ≤ m x) (hβ : ∀ x, l x * m x ≤ β x) : Curv l (W v) Ω β t fun η => W v η * c := by
  intro η u
  --> η : Multiset X;  u : X → ℝ
  --> ⊢ ∑ x, l x * W v (x ::ₘ η) * (2 * t * u x - Ω x * β x * u x ^ 2) ≤ (fun η => W v η * c) η + ∑ x, ∑ y, Ω x * (l x * u x * (l y * u y)) * (W v (x ::ₘ η) * W v (y ::ₘ η) / W v η - W v (x ::ₘ y ::ₘ η))
  have w := W_pos v η
  --> w : 0 < W v η
  refine le_trans ?_ <| (mul_le_mul_of_nonneg_left (h (fun x => l x * (exp (-lin (v x) η) * u x))
    fun x k => hP x (left_ne_zero_of_mul k)) w.le).trans_eq ?_
  --> ⊢ … ≤ W v η * ∑ x, (2 * t * (l x * (rexp (-lin (v.v x) η) * u x)) - Ω x * m x * (l x * (rexp (-lin (v.v x) η) * u x)) ^ 2)
  · rw [mul_sum]; gcongr 1 with x
    --> x : X;  a✝ : x ∈ univ
    --> ⊢ l x * W v (x ::ₘ η) * (2 * t * u x - Ω x * β x * u x ^ 2) ≤ W v η * (2 * t * (l x * (rexp (-lin (v.v x) η) * u x)) - Ω x * m x * (l x * (rexp (-lin (v.v x) η) * u x)) ^ 2)
    have := hl x; have := hΩ x; have := hm x
    --> this✝¹ : 0 ≤ l x;  this✝ : 0 ≤ Ω x;  this : 0 ≤ m x
    grw [W_cons, ← hβ x, ← mul_le_of_le_one_right (mul_nonneg (hl x) (hm x)) (field_le v x η)]
    --> ⊢ l x * (rexp (-lin (v.v x) η) * W v η) * (2 * t * u x - Ω x * (l x * m x * rexp (-lin (v.v x) η)) * u x ^ 2) ≤ …
    linarith
  --> ⊢ W v η * (c + ∑ x, ∑ y, Ω x * (l x * (rexp (-lin (v.v x) η) * u x)) * (l y * (rexp (-lin (v.v y) η) * u y)) * (1 - rexp (-v.v x y))) = …
  · simp only [W_cons2]
    --> ⊢ … = W v η * c + ∑ x, ∑ x_1, Ω x * (l x * u x * (l x_1 * u x_1)) * (W v (x ::ₘ η) * W v (x_1 ::ₘ η) / W v η - rexp (-v.v x x_1) * (rexp (-lin (v.v x) η) * rexp (-lin (v.v x_1) η) * W v η))
    simp only [mul_add, mul_sum, W_cons, mul_div_assoc, div_self w.ne']; /-> ⊢ W v η * c + ∑ x, ∑ i, W v η * (… * (l i * (rexp (-lin (v.v i) η) * u i)) * (1 - rexp (-v.v x i))) = W v η * c + ∑ x, ∑ x_1, Ω x * (l x * u x * (l x_1 * u x_1)) * (rexp (-lin (v.v x) η) * W v η * (rexp (-lin (v.v x_1) η) * 1) - …) -/ sring

theorem Form.lin_le {β : X → ℝ} (h : Form v P Ω m t c) (hl : ∀ x, 0 ≤ l x) (hP : ∀ x, l x ≠ 0 → P x) (hΩ : ∀ x, 0 ≤ Ω x)
    (hm : ∀ x, 0 ≤ m x) (hβ : ∀ x, l x * m x ≤ β x) (a b B : X → ℝ)
    (hb : ∀ x u, a x * u + (Ω x * u * (b x - (1 - β x) * u) - 2 * t * u) ≤ B x) :
    ∑ x, ∑ y, l x * a x * (l y * b y) * Q2 v l x y ≤ c + ∑ x, l x * Q1 v l x * (B x - a x * b x) := by
  have z : 0 < LP l (W v) := Zp_pos v hl
  convert! div_le_div_of_nonneg_right ((h.curv hl hP hΩ hm hβ).lin_le hl (W_pos v) (by fun_prop) hΩ (by fun_prop) a b B hb) z.le using 1 <;>
    simp only [Q2, Q1, Zp, sum_div, add_div, LP_mul', mul_div_cancel_left₀ _ z.ne'] <;> sring

theorem Form.concave {k : ℝ} {e ψ : X → ℝ} (h : Form v ⊤ 1 m 0 0) (hl : ∀ x, 0 ≤ l x) (hm : ∀ x, 0 ≤ m x) (hk : 0 < k)
    (hβ : ∀ x, l x * m x ≤ k / (1 + k)) (e0 : ∀ x, 0 < e x) (he : ∀ x, e x ≤ (1 + k - exp (-k * ψ x)) / k) :
    log (Zp v fun x => l x * e x) ≤ log (Zp v l) + ∑ x, l x * Q1 v l x * ψ x := by
  let G (t x) := (1 + k - exp (t * (-k * ψ x))) / k
  have G0 (t) (t0 : 0 ≤ t) (t1 : t ≤ 1) (x) : 0 < G t x := by
    rcases le_total 0 (-k * ψ x) with p | p <;> unfold G
    --> p : 0 ≤ -k * ψ x  ⊢ 0 < (1 + k - rexp (t * (-k * ψ x))) / k
    · grw [t1, one_mul, ← he]; /-> ⊢ 0 < e x -/ exact e0 x
    --> p : -k * ψ x ≤ 0  ⊢ 0 < (1 + k - rexp (t * (-k * ψ x))) / k
    · grw [p]; /-> ⊢ 0 < (1 + k - rexp (t * 0)) / k -/ simp [hk]
  have L0 (t t0 t1 x) := mul_nonneg (hl x) (G0 t t0 t1 x).le
  --> L0 : ∀ (t : ℝ), 0 ≤ t → t ≤ 1 → ∀ (x : X), 0 ≤ l x * G t x
  have d0 (t x) := (hasDerivAt_mul_const (x := t) (-k * ψ x)).exp
  --> d0 : ∀ (t : ℝ) (x : X), HasDerivAt (fun x_1 => rexp (x_1 * (-k * ψ x))) (rexp (t * (-k * ψ x)) * (-k * ψ x)) t
  have d1 (t x) : HasDerivAt (fun t => l x * G t x) (l x * ψ x * exp (t * (-k * ψ x))) t :=
    ((((d0 t x).const_sub _).div_const _).const_mul _).congr_deriv (by field_simp)
  obtain ⟨t, t0, t1, E⟩ := taylor2 (fun t a b => log_Zp_deriv v (d1 t) (L0 t a b))
    fun t a b => log_Zp_deriv2 v (d1 t) (L0 t a b) fun x => (d0 t x).const_mul (l x * ψ x)
  --> t : ℝ;  t0 : 0 < t;  t1 : t < 1
  --> E : log (Zp v fun x => l x * G 1 x) = log (Zp v fun x => l x * G 0 x) + ∑ x, l x * ψ x * rexp (0 * (-k * ψ x)) * Q1 v (fun x => l x * G 0 x) x + (∑ x, l x * ψ x * (rexp (t * (-k * ψ x)) * (-k * ψ x)) * Q1 v (fun x => l x * G t x) x + ∑ x, ∑ y, l x * ψ x * rexp (t * (-k * ψ x)) * (l y * ψ y * rexp (t * (-k * ψ y))) * Q2 v (fun x => l x * G t x) x y) / 2
  replace G0 := G0 t t0.le t1.le
  --> G0 : ∀ (x : X), 0 < G t x
  let a (x) := ψ x * exp (t * (-k * ψ x)) / G t x
  have H := h.lin_le (β := fun x => 1 - exp (t * (-k * ψ x)) / (1 + k)) (L0 t t0.le t1.le) (by simp) (by simp) hm
    (fun x => by have := G0 x; grw [mul_right_comm, hβ]; unfold G; field_simp; rfl) a a
    (fun x => (exp (t * (-k * ψ x)) / (1 + k))⁻¹ * a x ^ 2) fun x u => by
      --> x : X;  u : ℝ
      --> ⊢ a x * u + (1 x * u * (a x - (1 - (1 - rexp (t * (-k * ψ x)) / (1 + k))) * u) - 2 * 0 * u) ≤ (rexp (t * (-k * ψ x)) / (1 + k))⁻¹ * a x ^ 2
      dsimp; /-> ⊢ a x * u + (1 * u * … - 2 * 0 * u) ≤ … -/ linarith [quad_le (show 0 < exp (t * (-k * ψ x)) / (1 + k) by positivity) (a x) u]
  --> H : ∑ x, ∑ y, l x * G t x * a x * (l y * G t y * a y) * Q2 v (fun x => l x * G t x) x y ≤ 0 + ∑ x, l x * G t x * Q1 v (fun x => l x * G t x) x * ((rexp (t * (-k * ψ x)) / (1 + k))⁻¹ * a x ^ 2 - a x * a x)
  have e1 (x) : l x * G t x * a x = l x * ψ x * exp (t * (-k * ψ x)) := by have := G0 x; unfold a; /-> this : 0 < G t x  ⊢ l x * G t x * (ψ x * rexp (t * (-k * ψ x)) / G t x) = l x * ψ x * rexp (t * (-k * ψ x)) -/ field_simp
  have e2 (x q) : l x * G t x * q * ((exp (t * (-k * ψ x)) / (1 + k))⁻¹ * a x ^ 2 - a x * a x) =
      -(l x * ψ x * (exp (t * (-k * ψ x)) * (-k * ψ x)) * q) := by
    have := G0 x
    --> this : 0 < G t x
    rw [show 1 + k = k * G t x + exp (t * (-k * ψ x)) by unfold G; field_simp; /-> ⊢ 1 + k = 1 + k - rexp (-(k * t * ψ x)) + rexp (-(k * t * ψ x)) -/ ring]
    --> ⊢ l x * G t x * q * ((rexp (t * (-k * ψ x)) / (k * G t x + rexp (t * (-k * ψ x))))⁻¹ * a x ^ 2 - a x * a x) = …
    unfold a; field_simp; /-> ⊢ l x * q * ψ x ^ 2 * (G t x * k + rexp (-(t * k * ψ x)) - rexp (-(t * k * ψ x))) = l x * G t x * q * k * ψ x ^ 2 -/ ring
  simp only [e1, e2, sum_neg_distrib] at H
  --> H : ∑ x, ∑ x_1, l x * ψ x * rexp (t * (-k * ψ x)) * (l x_1 * ψ x_1 * rexp (t * (-k * ψ x_1))) * Q2 v (fun x => l x * G t x) x x_1 ≤ 0 + -∑ x, l x * ψ x * (rexp (t * (-k * ψ x)) * (-k * ψ x)) * Q1 v (fun x => l x * G t x) x
  simp only [show ∀ x, G 0 x = 1 by simp [G, hk.ne'], zero_mul, exp_zero, mul_one, mul_right_comm _ (ψ _) (Q1 v l _)] at E
  --> E : log (Zp v fun x => l x * G 1 x) = log (Zp v fun x => l x) + ∑ x, l x * Q1 v l x * ψ x + …
  have p (x) := mul_nonneg (hl x) (e0 x).le
  --> p : ∀ (x : X), 0 ≤ l x * e x
  have := log_le_log (Zp_pos v p) (Zp_mono v (l' := fun x => l x * G 1 x) p fun x => by have := hl x; grw [he]; /-> x : X;  this : 0 ≤ l x  ⊢ l x * ((1 + k - rexp (-k * ψ x)) / k) ≤ l x * G 1 x -/ simp [G])
  --> this : log (Zp v fun x => l x * e x) ≤ log (Zp v fun x => l x * G 1 x)
  linarith

theorem Form.cross {β δ : ℝ} {a b : X → ℝ} (h : Form v P Ω m 0 0) (hl : ∀ x, 0 ≤ l x) (hP : ∀ x, l x ≠ 0 → P x) (hΩ : ∀ x, 0 < Ω x)
    (hm : ∀ x, 0 ≤ m x) (hβ : ∀ x, l x * m x ≤ β) (β1 : β < 1) (δ0 : 0 ≤ δ) (δ1 : δ < 1) (a0 : ∀ x, 0 ≤ a x) (b0 : ∀ x, 0 ≤ b x)
    (ha : ∀ x, P x → a x ≠ 0 → (Ω x)⁻¹ ≤ δ) (hb : ∀ x, P x → b x ≠ 0 → Ω x ≤ δ) :
    |log (Zp v fun x => l x * exp (-(a x + b x))) - log (Zp v fun x => l x * exp (-a x)) -
      (log (Zp v fun x => l x * exp (-b x)) - log (Zp v l))| ≤ (∑ x, l x) * (4 * δ / (1 - β)) := by
  let A (u : ℝ) := exp (-u / 2) - 1
  have A0 : A 0 = 0 := by simp [A]
  have A1 (u) : (1 + A u) ^ 2 = exp (-u) := by simp [A, sq, ← exp_add]
  have A2 {u} (h : 0 ≤ u) : -1 < A u ∧ A u ≤ 0 := by simp [A, exp_pos]; /-> ⊢ -u / 2 ≤ 0 -/ linarith
  have A3 {u t} (h : 0 ≤ u) (t1 : t ≤ 1) : 0 < 1 + t * A u := by nlinarith [A2 h]
  have A4 {u w} (h : 0 ≤ u) (k : u ≠ 0 → w ≤ δ) : w * A u ^ 2 ≤ δ := by
    by_cases e : u = 0
    --> e : u = 0
    · simpa [e, A0]
    --> e : ¬u = 0
    · grw [k e, show A u ^ 2 ≤ 1 by nlinarith [A2 h], mul_one]
  have dis (x) : l x * A (a x) * A (b x) = 0 := by
    by_contra k
    --> k : ¬l x * A (a x) * A (b x) = 0  ⊢ False
    have p := hP x fun e => k (by simp [e])
    --> p : P x
    have h1 := (ha x p fun e => k (by simp [e, A0])).trans_lt δ1
    --> h1 : (Ω x)⁻¹ < 1
    linarith [hb x p fun e => k (by simp [e, A0]), (inv_lt_one₀ (hΩ x)).1 h1]
  let L (s t x) := l x * (1 + s * A (a x)) ^ 2 * (1 + t * A (b x)) ^ 2
  have L0 (s t x) : 0 ≤ L s t x := by positivity [hl x]
  have d (u t) : HasDerivAt (fun t => (1 + t * A u) ^ 2) (2 * (1 + t * A u) * A u) t := by
    simpa using ((hasDerivAt_mul_const (x := t) (A u)).const_add 1).fun_pow 2
  have d1 (s t) := log_Zp_deriv v (l := (L · t)) (fun x => ((d (a x) s).const_mul (l x)).mul_const _) (L0 s t)
  --> d1 : ∀ (s t : ℝ), HasDerivAt (fun s => log (Zp v (L s t))) (∑ x, l x * (2 * (1 + s * A (a x)) * A (a x)) * (1 + t * A (b x)) ^ 2 * Q1 v (L s t) x) s
  obtain ⟨s, s0, s1, E⟩ := mvt (fun s _ _ => (d1 s 1).fun_sub (d1 s 0)) one_pos
  --> s : ℝ;  s0 : 0 < s;  s1 : s < 1
  --> E : log (Zp v (L 1 1)) - log (Zp v (L 1 0)) - (log (Zp v (L 0 1)) - log (Zp v (L 0 0))) = (∑ x, l x * (2 * (1 + s * A (a x)) * A (a x)) * (1 + 1 * A (b x)) ^ 2 * Q1 v (L s 1) x - ∑ x, l x * (2 * (1 + s * A (a x)) * A (a x)) * (1 + 0 * A (b x)) ^ 2 * Q1 v (L s 0) x) * (1 - 0)
  obtain ⟨t, t0, t1, E'⟩ := mvt (fun t _ _ => log_Zp_deriv2 v (l := L s) (fun x => (d (b x) t).const_mul _) (L0 s t)
    fun x => (d (b x) t).const_mul (l x * (2 * (1 + s * A (a x)) * A (a x)))) one_pos
  --> t : ℝ;  t0 : 0 < t;  t1 : t < 1
  rw [E', sum_eq_zero fun x _ => by linear_combination 4 * (1 + s * A (a x)) * (1 + t * A (b x)) * Q1 v (L s t) x * dis x] at E
  --> E : … = (0 + ∑ x, ∑ y, … * (1 + t * A (b x)) ^ 2 * (l y * (1 + s * A (a y)) ^ 2 * (2 * (1 + t * A (b y)) * A (b y))) * Q2 v (L s t) x y) * (1 - 0) * (1 - 0)
  conv_lhs at E => simp only [L, one_mul, zero_mul, add_zero, one_pow, mul_one, A1, mul_assoc, ← exp_add, ← neg_add]
  --> E : log (Zp v fun x => l x * rexp (-(a x + b x))) - log (Zp v fun x => l x * rexp (-a x)) - (log (Zp v fun x => l x * rexp (-b x)) - log (Zp v fun x => l x)) = …
  rw [E, sub_zero, mul_one, zero_add]
  --> ⊢ |(∑ x, ∑ y, l x * (2 * (1 + s * A (a x)) * A (a x)) * (1 + t * A (b x)) ^ 2 * (l y * (1 + s * A (a y)) ^ 2 * (2 * (1 + t * A (b y)) * A (b y))) * Q2 v (L s t) x y) * 1| ≤ (∑ x, l x) * (4 * δ / (1 - β))
  have sg (r B : ℝ) (h : ∀ σ : ℝ, σ ^ 2 = 1 → σ * r ≤ B) : |r| ≤ B := abs_le'.2 ⟨by simpa using h 1, by simpa using h (-1)⟩
  refine sg _ _ fun σ hσ => ?_
  --> σ : ℝ;  hσ : σ ^ 2 = 1  ⊢ σ * (… * 1) ≤ (∑ x, l x) * (4 * δ / (1 - β))
  have g := sub_pos.2 β1
  --> g : 0 < 1 - β
  have pa (x) := A3 (a0 x) s1.le
  --> pa : ∀ (x : X), 0 < 1 + s * A (a x)
  have pb (x) := A3 (b0 x) t1.le
  --> pb : ∀ (x : X), 0 < 1 + t * A (b x)
  have ua (x) : (1 + s * A (a x)) ^ 2 ≤ 1 := pow_le_one₀ (pa x).le (by grw [(A2 (a0 x)).2]; /-> x : X  ⊢ 1 + s * 0 ≤ 1 -/ simp)
  have ub (x) : (1 + t * A (b x)) ^ 2 ≤ 1 := pow_le_one₀ (pb x).le (by grw [(A2 (b0 x)).2]; /-> x : X  ⊢ 1 + t * 0 ≤ 1 -/ simp)
  clear E E'
  let a' (x) := σ * 2 * A (a x) / (1 + s * A (a x))
  let b' (x) := 2 * A (b x) / (1 + t * A (b x))
  refine le_trans ?_ <| (h.lin_le (β := fun _ => β) (L0 s t) (fun x k => hP x fun e => k (by simp [L, e])) (fun x => (hΩ x).le) hm
    (fun x => ?_) a' b' (fun x => ((Ω x)⁻¹ * a' x ^ 2 + Ω x * b' x ^ 2) / (2 * (1 - β))) fun x u => ?_).trans ?_
  --> ⊢ … ≤ ∑ x, ∑ y, L s t x * a' x * (L s t y * b' y) * Q2 v (L s t) x y
  · simp only [sub_zero, mul_one, mul_sum]; gcongr 2 with x _ y
    --> x : X;  a✝¹ : x ∈ univ;  y : X;  a✝ : y ∈ univ  ⊢ σ * (… * Q2 v (L s t) x y) ≤ …
    have := pa x; have := pb y
    --> this✝ : 0 < 1 + s * A (a x);  this : 0 < 1 + t * A (b y)
    simp only [L, a', b']; field_simp; /-> ⊢ σ * l x * A (a x) * (1 + t * A (b x)) ^ 2 * l y * (1 + s * A (a y)) ^ 2 * A (b y) * Q2 v (fun x => l x * (1 + s * A (a x)) ^ 2 * (1 + t * A (b x)) ^ 2) x y ≤ σ * l x * A (a x) * (1 + t * A (b x)) ^ 2 * l y * (1 + s * A (a y)) ^ 2 * A (b y) * Q2 v (fun x => l x * (1 + s * A (a x)) ^ 2 * (1 + t * A (b x)) ^ 2) x y -/ rfl
  --> x : X  ⊢ L s t x * m x ≤ β
  · have := hl x; have := hm x
    --> this✝ : 0 ≤ l x;  this : 0 ≤ m x
    unfold L; /-> ⊢ l x * (1 + s * A (a x)) ^ 2 * (1 + t * A (b x)) ^ 2 * m x ≤ β -/ grw [ua, ub, mul_one, mul_one, hβ]
  --> x : X;  u : ℝ
  --> ⊢ a' x * u + (Ω x * u * (b' x - (1 - β) * u) - 2 * 0 * u) ≤ ((Ω x)⁻¹ * a' x ^ 2 + Ω x * b' x ^ 2) / (2 * (1 - β))
  · have := hΩ x
    --> this : 0 < Ω x
    field_simp
    --> ⊢ u * Ω x * (1 - β) * 2 * (a' x + (Ω x * (b' x - u * (1 - β)) - 2 * 0)) ≤ a' x ^ 2 + Ω x ^ 2 * b' x ^ 2
    linarith [sq_nonneg (a' x - Ω x * (1 - β) * u), sq_nonneg (Ω x * b' x - Ω x * (1 - β) * u)]
  --> ⊢ 0 + ∑ x, L s t x * Q1 v (L s t) x * (((Ω x)⁻¹ * a' x ^ 2 + Ω x * b' x ^ 2) / (2 * (1 - β)) - a' x * b' x) ≤ (∑ x, l x) * (4 * δ / (1 - β))
  rw [zero_add, sum_mul]; gcongr 1 with x
  --> x : X;  a✝ : x ∈ univ  ⊢ … ≤ l x * (4 * δ / (1 - β))
  by_cases e : l x = 0
  --> e : l x = 0
  · simp [L, e]
  --> e : ¬l x = 0
  have := pa x; have := pb x; have := hΩ x; have := hl x
  --> this✝² : 0 < 1 + s * A (a x);  this✝¹ : 0 < 1 + t * A (b x);  this✝ : 0 < Ω x;  this : 0 ≤ l x
  calc _ = Q1 v (L s t) x * l x * 2 * ((Ω x)⁻¹ * A (a x) ^ 2 * (1 + t * A (b x)) ^ 2 * σ ^ 2 + Ω x * A (b x) ^ 2 * (1 + s * A (a x)) ^ 2) / (1 - β) -
        l x * A (a x) * A (b x) * (4 * σ * (1 + s * A (a x)) * (1 + t * A (b x)) * Q1 v (L s t) x) := by
        simp only [L, a', b']; generalize 1 + s * A (a x) = p at *; generalize 1 + t * A (b x) = q at *; field_simp; ring
    _ ≤ _ := by
      rw [dis, hσ, zero_mul]
      --> ⊢ Q1 v (L s t) x * l x * 2 * (… * 1 + …) / (1 - β) - 0 ≤ l x * (4 * δ / (1 - β))
      grw [Q1_le v (L0 s t), ua, ub, A4 (a0 x) (ha x (hP x e)), A4 (b0 x) (hb x (hP x e))]
      --> ⊢ 1 * l x * 2 * (δ * 1 * 1 + δ * 1) / (1 - β) - 0 ≤ l x * (4 * δ / (1 - β))
      exact le_of_eq (by ring)

end
end GC

end
section

/-! The aliasing bound: the fine torus and its BCC sublattice have nearly the same pressure. -/
namespace GC
noncomputable section
open Finset Real Filter Topology MeasureTheory
open scoped Complex

section
variable {X : Type*} [Fintype X] {l : X → ℝ} {F : Multiset X → ℝ} {c : ℝ}
theorem abs_LP_le (hl : ∀ x, 0 ≤ l x) (hF : Bdd F) (h : ∀ S, ∑ η ∈ S, coef l η * |F η| ≤ c) : |LP l F| ≤ c := by
  refine le_of_tendsto' (lim_sum hF).abs fun K => le_trans ?_ (h (capS X K))
  --> K : ℕ  ⊢ |∑ η ∈ capS X K, capm 1 K 0 l F η| ≤ ∑ η ∈ capS X K, coef l η * |F η|
  grw [abs_sum_le_sum_abs]; gcongr 1 with η
  --> η : Multiset X;  a✝ : η ∈ capS X K  ⊢ |capm 1 K 0 l F η| ≤ coef l η * |F η|
  have := coef_nonneg hl η
  --> this : 0 ≤ coef l η
  rcases cap_01 K η with e | e <;> simp [capm, e, abs_of_nonneg, this, mul_nonneg]

theorem HasLP.sum_le (h : HasLP l F c) (hl : ∀ x, 0 ≤ l x) (hF : ∀ η, 0 ≤ F η) (S) : ∑ η ∈ S, coef l η * F η ≤ c := by
  classical
  simp only [mul_comm (coef _ _)]
  --> ⊢ ∑ x ∈ S, F x * coef l x ≤ c
  refine (HasLP.sum S fun η => (Bdd.hasLP (F := fun ξ => if ξ = η then 1 else 0) (by fun_prop) l).mul (F η)).le h hl fun η _ => ?_
  --> η : Multiset X;  x✝ : ∀ x ∈ η, l x ≠ 0  ⊢ (∑ i ∈ S, F i * if η = i then 1 else 0) ≤ F η
  simp; /-> ⊢ (if η ∈ S then F η else 0) ≤ F η -/ split_ifs <;> simp [hF]

theorem hasLP_exp (v : Pot X) (a : X → ℝ) : HasLP l (fun η => exp (-lin a η) * W v η) (Zp v fun x => l x * exp (-a x)) := by
  refine HasSum.congr_fun (Bdd.hasLP (F := W v) (by fun_prop) _) fun n => ?_
  --> n : ℕ
  --> ⊢ (iter l n fun η => rexp (-lin a η) * W v η) / ↑n.factorial = iter (fun x => l x * rexp (-a x)) n (W v) / ↑n.factorial
  congr 1; generalize W v = F
  --> F : Multiset X → ℝ
  --> ⊢ (iter l n fun η => rexp (-lin a η) * F η) = iter (fun x => l x * rexp (-a x)) n F
  induction n generalizing F <;> simp [iter, mul_assoc, iter_mul, *, neg_add, -neg_add_rev, exp_add]

@[fun_prop] theorem Bdd.field {Y : Type*} (v : Pot X) (x) (g : Y → Multiset X) : Bdd fun a => exp (-lin (v x) (g a)) :=
  .of_le 1 (fun _ => exp_nonneg _) fun _ => field_le _ _ _

theorem Q1_equiv (v : Pot X) (p : X ≃ X) (hv : ∀ x y, v (p x) (p y) = v x y) (hl : ∀ x, l (p x) = l x) (x) : Q1 v l (p x) = Q1 v l x := by
  rw [Q1_eq, Q1_eq, ← Zp_equiv v p, show v.comap p = v from Pot.ext hv]; /-> ⊢ (Zp v fun y => l (p y) * rexp (-v.v (p x) (p y))) / Zp v l = (Zp v fun y => l y * rexp (-v.v x y)) / Zp v l -/ simp only [hv, hl]

theorem Q2_sum (v : Pot X) (hl : ∀ x, 0 ≤ l x) (c : X → ℝ) : (∑ x, ∑ y, c x * c y * Q2 v l x y) * Zp v l =
    Var l (W v) (fun η => ∑ x, c x * exp (-lin (v x) η)) -
      LP l fun η => W v η * ∑ x, c x * ∑ y, c y * ((1 - exp (-v x y)) * (exp (-lin (v x) η) * exp (-lin (v y) η))) := by
  have := Zp_pos v hl
  --> this : 0 < Zp v l
  rw [Var, sub_right_comm, ← LP_sub, ← Zp, LP_ext (G := fun η => ∑ x, ∑ y, c x * c y * W v (x ::ₘ y ::ₘ η)) fun η => by
    --> η : Multiset X
    --> ⊢ W v η * (∑ x, c x * rexp (-lin (v.v x) η)) ^ 2 - … = ∑ x, ∑ y, c x * c y * W v (x ::ₘ y ::ₘ η)
    rw [sq, sum_mul]; simp only [mul_sum, ← sum_sub_distrib, W_cons2]; /-> ⊢ ∑ x, ∑ x_1, (W v η * (c x * rexp (-lin (v.v x) η) * (c x_1 * rexp (-lin (v.v x_1) η))) - W v η * (c x * (c x_1 * ((1 - rexp (-v.v x x_1)) * (rexp (-lin (v.v x) η) * rexp (-lin (v.v x_1) η)))))) = ∑ x, ∑ x_1, c x * c x_1 * (rexp (-v.v x x_1) * (rexp (-lin (v.v x) η) * rexp (-lin (v.v x_1) η) * W v η)) -/ sring]
  --> ⊢ … = (LP l fun η => ∑ x, ∑ y, c x * c y * W v (x ::ₘ y ::ₘ η)) - (LP l fun η => W v η * ∑ x, c x * rexp (-lin (v.v x) η)) ^ 2 / Zp v l
  simp only [sum_mul _ _ (W _ _), mul_comm (W _ _), mul_assoc _ (exp _), ← W_cons]
  --> ⊢ … = … - (LP l fun η => ∑ x, c x * W v (x ::ₘ η)) ^ 2 / Zp v l
  rw [LP_sum, LP_sum, sq, sum_mul_sum, sum_div, ← sum_sub_distrib, sum_mul]; congr! 1
  --> x✝ : X;  a✝ : x✝ ∈ univ
  --> ⊢ (∑ y, c x✝ * c y * Q2 v l x✝ y) * Zp v l = (LP l fun η => ∑ y, c x✝ * c y * W v (x✝ ::ₘ y ::ₘ η)) - (∑ j, (LP l fun η => c x✝ * W v (x✝ ::ₘ η)) * LP l fun η => c j * W v (j ::ₘ η)) / Zp v l
  rw [LP_sum, sum_div, ← sum_sub_distrib, sum_mul]; congr! 1
  --> a✝¹ : x✝¹ ∈ univ
  --> ⊢ c x✝¹ * c x✝ * Q2 v l x✝¹ x✝ * Zp v l = (LP l fun η => c x✝¹ * c x✝ * W v (x✝¹ ::ₘ x✝ ::ₘ η)) - ((LP l fun η => c x✝¹ * W v (x✝¹ ::ₘ η)) * LP l fun η => c x✝ * W v (x✝ ::ₘ η)) / Zp v l
  simp only [LP_mul, Q2, Q1]; /-> ⊢ c x✝¹ * c x✝ * ((LP l fun η => W v (x✝¹ ::ₘ x✝ ::ₘ η)) / Zp v l - (LP l fun η => W v (x✝¹ ::ₘ η)) / Zp v l * ((LP l fun η => W v (x✝ ::ₘ η)) / Zp v l)) * Zp v l = (c x✝¹ * c x✝ * LP l fun η => W v (x✝¹ ::ₘ x✝ ::ₘ η)) - (c x✝¹ * LP l fun η => W v (x✝¹ ::ₘ η)) * (c x✝ * LP l fun η => W v (x✝ ::ₘ η)) / Zp v l -/ field_simp

theorem Form.of_schur {v : Pot X} {P e : X → X → ℝ} (hl : ∀ x, 0 < l x) (hP : ∀ a : X → ℝ, 0 ≤ ∑ x, ∑ y, a x * a y * P x y)
    (he : ∀ x y, |P x y - (1 - exp (-v x y))| ≤ e x y) (hs : ∀ x y, e x y = e y x) : Form v ⊤ 1 (fun x => (∑ y, l y * e x y) / l x) 0 0 := by
  intro a _
  --> a : X → ℝ;  a✝ : ∀ (x : X), a x ≠ 0 → ⊤ x
  --> ⊢ ∑ x, (2 * 0 * a x - 1 x * (fun x => (∑ y, l y * e x y) / l x) x * a x ^ 2) ≤ 0 + ∑ x, ∑ y, 1 x * a x * a y * (1 - rexp (-v.v x y))
  suffices ∑ x, ∑ y, a x * a y * P x y ≤ ∑ x, ∑ y, (a x * a y * (1 - exp (-v x y)) + (l y * e x y / l x * a x ^ 2 + l x * e y x / l y * a y ^ 2) / 2) by
    --> this : ∑ x, ∑ y, a x * a y * P x y ≤ ∑ x, ∑ y, (a x * a y * (1 - rexp (-v.v x y)) + (l y * e x y / l x * a x ^ 2 + l x * e y x / l y * a y ^ 2) / 2)
    grw [← hP] at this
    --> this : 0 ≤ ∑ x, ∑ y, (a x * a y * (1 - rexp (-v.v x y)) + (l y * e x y / l x * a x ^ 2 + l x * e y x / l y * a y ^ 2) / 2)
    simp only [sum_add_distrib, ← sum_div] at this
    --> this : 0 ≤ ∑ x, ∑ x_1, a x * a x_1 * (1 - rexp (-v.v x x_1)) + (∑ x, ∑ x_1, l x_1 * e x x_1 / l x * a x ^ 2 + ∑ x, ∑ x_1, l x * e x_1 x / l x_1 * a x_1 ^ 2) / 2
    rw [sum_comm (f := fun x y => l x * e y x / l y * a y ^ 2)] at this
    --> this : 0 ≤ … + (… + ∑ y, ∑ x, l x * e y x / l y * a y ^ 2) / 2
    simpa [sum_div, sum_mul, neg_le_iff_add_nonneg]
  gcongr 2 with x _ y
  --> x : X;  a✝¹ : x ∈ univ;  y : X;  a✝ : y ∈ univ
  --> ⊢ a x * a y * P x y ≤ a x * a y * (1 - rexp (-v.v x y)) + …
  have := hl x; have := hl y; have := (abs_nonneg _).trans (he x y)
  --> this✝¹ : 0 < l x;  this✝ : 0 < l y;  this : 0 ≤ e x y
  grw [← sub_le_iff_le_add', ← mul_sub, le_abs_self (a x * _ * _), abs_mul, abs_mul, he, hs y, ← sq_abs (a x), ← sq_abs (a y)]
  --> ⊢ |a x| * |a y| * e x y ≤ (l y * e x y / l x * |a x| ^ 2 + l x * e x y / l y * |a y| ^ 2) / 2
  field_simp
  --> ⊢ |a x| * |a y| * e x y * l y * l x * 2 ≤ e x y * (|a x| ^ 2 * l y ^ 2 + |a y| ^ 2 * l x ^ 2)
  linarith [mul_nonneg this (sq_nonneg (l y * |a x| - l x * |a y|))]
end

variable {ℓ h I J k ρ Y s : ℝ} {F G : C3 → ℂ} {b : R3}

theorem Ent.const (c : ℂ) : Ent fun _ => c := ⟨contDiff_const, by simp⟩
theorem Ent.mul (h : Ent F) (k : Ent G) : Ent fun ζ => F ζ * G ζ := ⟨h.1.mul k.1, by simp [h.2, k.2]⟩
theorem Ent.one_sub (h : Ent F) : Ent fun ζ => 1 - F ζ := ⟨contDiff_const.sub h.1, by simp [h.2]⟩
theorem Ent.exp (h : Ent F) : Ent fun ζ => cexp (-F ζ) := ⟨h.1.neg.cexp, by simp [h.2]⟩
theorem Ent.sum {X : Type*} [Fintype X] {F : X → _} (h : ∀ x, Ent (F x)) : Ent fun ζ => ∑ x, F x ζ :=
  ⟨.sum fun x _ => (h x).1, by simp [(h _).2]⟩
theorem Ent.left (h : Ent F) (ξ) : Ent fun ζ => F (ζ - ξ) := ⟨h.1.comp (by fun_prop), by simp [add_sub_right_comm, h.2]⟩
theorem Ent.right (h : Ent F) (ξ) : Ent fun ζ => F (ξ - ζ) := ⟨h.1.comp (by fun_prop), fun ζ k => by rw [← h.2 _ k]; /-> ⊢ F (ξ - (ζ + cx (ofZ k) 0) + cx (ofZ k) 0) = F (ξ - ζ) -/ sring⟩

def Vc (ℓ : ℝ) (ζ : C3) : ℂ := ∑' k : Z3, cexp (-∑ i, (ℓ * (ζ i + k i)) ^ 2)

theorem Ent.Vc (p : 0 < ℓ) : Ent (Vc ℓ) := by
  refine ⟨?_, fun ζ k => by rw [eq_comm, GC.Vc, ← (Equiv.addLeft k).tsum_eq]; /-> ζ : C3;  k : Z3  ⊢ ∑' (c : Z3), cexp (-∑ i, (↑ℓ * (ζ i + ↑((Equiv.addLeft k) c i))) ^ 2) = GC.Vc ℓ (ζ + cx (ofZ k) 0) -/ simp [GC.Vc, cx, add_assoc]⟩
  --> ⊢ ContDiff ℂ 1 (GC.Vc ℓ)
  have d : ContDiff ℂ 1 (jacobiTheta₂ · ((ℓ ^ 2 / π : ℝ) * .I)) :=
    Differentiable.contDiff fun _ => differentiableAt_jacobiTheta₂_fst _ (by rw [Complex.mul_I_im, Complex.ofReal_re]; /-> x✝ : ℂ  ⊢ 0 < ℓ ^ 2 / π -/ positivity)
  have e (ζ : C3) : GC.Vc ℓ ζ = _ := ((hasSum_pi fun i => theta_hasSum (pow_pos p 2) (-2 * ℓ ^ 2 * ζ i) (-(ℓ * ζ i) ^ 2)).congr_fun
    fun k => by rw [← Complex.exp_sum, ← sum_neg_distrib]; push_cast; sring).tsum_eq
  --> e : ∀ (ζ : C3), GC.Vc ℓ ζ = ∏ i, cexp (-(↑ℓ * ζ i) ^ 2) * jacobiTheta₂ (-2 * ↑ℓ ^ 2 * ζ i / (2 * ↑π * Complex.I)) (↑(ℓ ^ 2 / π) * Complex.I)
  rw [funext e]; /-> ⊢ ContDiff ℂ 1 fun x => ∏ i, cexp (-(↑ℓ * x i) ^ 2) * jacobiTheta₂ (-2 * ↑ℓ ^ 2 * x i / (2 * ↑π * Complex.I)) (↑(ℓ ^ 2 / π) * Complex.I) -/ exact contDiff_prod fun i _ => .mul (by fun_prop) (d.comp (by fun_prop))

theorem Vc_sub (p : 0 < ℓ) (t t' b b') : Vc ℓ (cx (rep t) (ℓ⁻¹ • b) - cx (rep t') (ℓ⁻¹ • b')) = per ℓ (gc (b - b')) (t - t') := by
  rw [show t - t' = toT (rep t - rep t') by simp, per_toT, Vc]; unfold gc
  --> ⊢ ∑' (k : Z3), cexp (-∑ i, (↑ℓ * (… i + ↑(k i))) ^ 2) = ∑' (k : Z3), cexp (-∑ i, (↑((ℓ • (rep t - rep t' + ofZ k)) i) + Complex.I * ↑((b - b') i)) ^ 2)
  congr! 6; have : (ℓ : ℂ) ≠ 0 := mod_cast p.ne'
  --> x✝¹ : Z3;  x✝ : Fin 3;  a✝ : x✝ ∈ univ
  --> ⊢ ↑ℓ * (… x✝ + ↑(x✝¹ x✝)) = ↑((ℓ • (rep t - rep t' + ofZ x✝¹)) x✝) + Complex.I * ↑((b - b') x✝)
  simp [cx]; field_simp; /-> ⊢ ↑ℓ * ↑(rep t x✝) + Complex.I * ↑(b x✝) - (↑ℓ * ↑(rep t' x✝) + Complex.I * ↑(b' x✝)) + ↑ℓ * ↑(x✝¹ x✝) = ↑ℓ * (↑(rep t x✝) - ↑(rep t' x✝) + ↑(x✝¹ x✝)) + Complex.I * (↑(b x✝) - ↑(b' x✝)) -/ ring
theorem Vc_sub1 (p : 0 < ℓ) (t t' b) : Vc ℓ (cx (rep t) (ℓ⁻¹ • b) - cx (rep t') 0) = per ℓ (gc b) (t - t') := by
  simpa using Vc_sub p t t' b 0
theorem Vc_sub0 (p : 0 < ℓ) (t t') : Vc ℓ (cx (rep t) 0 - cx (rep t') 0) = (per ℓ gr (t - t') : ℝ) := by
  simpa [per, Complex.ofReal_tsum] using Vc_sub p t t' 0 0

theorem per_comm {H : R3 → ℝ} (h : ∀ x, H (-x) = H x) (t t') : per ℓ H (t - t') = per ℓ H (t' - t) := by
  rw [show t - t' = toT (-rep (t' - t)) by simp, per_toT, ← (Equiv.neg _).tsum_eq]
  --> ⊢ ∑' (c : Z3), H (ℓ • (-rep (t' - t) + ofZ ((Equiv.neg Z3) c))) = per ℓ H (t' - t)
  simp only [Equiv.neg_apply, map_neg, ← neg_add, smul_neg, h, per]
theorem V_nonneg (t) : 0 ≤ per ℓ gr t := tsum_nonneg fun _ => (gr_pos _).le

def fT (ℓ : ℝ) (b : R3) (t : T3) : ℝ := ‖1 - cexp (-per ℓ (gc b) t)‖
theorem fT_cont (p : 0 < ℓ) (b) : Continuous (fT ℓ b) := by
  simpa [onT, Vc_sub1 p] using! (((Ent.Vc p).exp.one_sub.left (cx (rep 0) 0)).cont (ℓ⁻¹ • b)).norm

theorem small {δ : ℝ} : ∀ᶠ ℓ : ℝ in atTop, 0 < ℓ ∧ δ / ℓ ^ 3 ≤ 1 :=
  (eventually_gt_atTop 0).and ((tendsto_const_nhds.div_atTop (tendsto_pow_atTop (by simp))).eventually_le_const one_pos)

theorem exp_near (b) {δ : ℝ} (d0 : 0 < δ) : ∀ᶠ ℓ in atTop, ∀ t, ‖cexp (-per ℓ (gc b) t) - cexp (-gc b (ℓ • rep t))‖ ≤ δ / ℓ ^ 3 := by
  filter_upwards [(Decay.gc b).near (δ := δ / 2 / exp (exp (sq3 b))) (by positivity), small] with ℓ h s t
  --> ℓ : ℝ;  h : ∀ (t : T3), ‖per ℓ (gc b) t - gc b (ℓ • rep t)‖ ≤ δ / 2 / rexp (rexp (sq3 b)) / ℓ ^ 3
  --> s : 0 < ℓ ∧ ?m.67 / ℓ ^ 3 ≤ 1;  t : T3
  rw [show -per ℓ (gc b) t = -gc b (ℓ • rep t) + -(per ℓ (gc b) t - gc b (ℓ • rep t)) by ring, Complex.exp_add, ← mul_sub_one, norm_mul]
  --> ⊢ ‖cexp (-gc b (ℓ • rep t))‖ * ‖cexp (-(per ℓ (gc b) t - gc b (ℓ • rep t))) - 1‖ ≤ δ / ℓ ^ 3
  have := s.1
  --> this : 0 < ℓ
  grw [Complex.norm_exp_sub_one_le (by rw [norm_neg]; exact (h t).trans s.2), Complex.norm_exp_le_exp_norm, norm_neg, norm_neg, h, gc_le]
  --> s : 0 < ℓ ∧ δ / 2 / rexp (rexp (sq3 b)) / ℓ ^ 3 ≤ 1
  --> ⊢ rexp (rexp (sq3 b)) * (2 * (δ / 2 / rexp (rexp (sq3 b)) / ℓ ^ 3)) ≤ δ / ℓ ^ 3
  field_simp; /-> ⊢ 1 ≤ 1 -/ rfl

def Maj (b : R3) (I : ℝ) : Prop := ∃ H F, FT H F ∧ Decay H ∧ (∀ x, ‖1 - cexp (-gc b x)‖ ≤ H x) ∧ F 0 < I
def Psi (h k : ℝ) (b : R3) (J : ℝ) : Prop := ∃ H, LS h H J ∧ Decay H ∧ ∀ x, exp (-(2 * (gc b x).re)) ≤ (1 + k - exp (-k * H x)) / k
def Pd (h β : ℝ) : Prop := ∃ P F E J, FT P F ∧ Decay P ∧ LS h E J ∧ Decay E ∧ (∀ G, 0 ≤ F G) ∧ 6 * J < β ∧ (∀ x, E (-x) = E x) ∧
  ∀ x, |P x - (1 - exp (-gr x))| ≤ E x

theorem Maj.int (h : Maj b I) : ∀ᶠ ℓ in atTop, ℓ ^ 3 * ∫ t, fT ℓ b t ∂μT ≤ I := by
  obtain ⟨H, F, f, d, e, i⟩ := h
  --> H F : R3 → ℝ;  f : FT H F;  d : Decay H;  e : ∀ (x : R3), ‖1 - cexp (-gc b x)‖ ≤ H x;  i : F 0 < I
  have p := half_pos (sub_pos.2 i)
  --> p : 0 < (I - F 0) / 2
  filter_upwards [d.near p, exp_near b p, eventually_gt_atTop 0] with ℓ h k l
  --> ℓ : ℝ;  h : ∀ (t : T3), ‖per ℓ H t - H (ℓ • rep t)‖ ≤ (I - F 0) / 2 / ℓ ^ 3
  --> k : ∀ (t : T3), ‖cexp (-per ℓ (gc b) t) - cexp (-gc b (ℓ • rep t))‖ ≤ (I - F 0) / 2 / ℓ ^ 3
  --> l : 0 < ℓ
  grw [integral_mono (g := fun t => per ℓ H t + (I - F 0) / ℓ ^ 3) (intT (fT_cont l b)) (intT ((f.cont l).add_const _)) fun t => ?_,
    integral_add (intT (f.cont l)) (integrable_const _), f.integral l]
  --> ⊢ ℓ ^ 3 * (F 0 / ℓ ^ 3 + ∫ (a : T3), (I - F 0) / ℓ ^ 3 ∂μT) ≤ I
  · simp [← add_div, mul_div_cancel₀, l.ne']
  --> t : T3  ⊢ fT ℓ b t ≤ (fun t => per ℓ H t + (I - F 0) / ℓ ^ 3) t
  · grw [fT, norm_sub_le_norm_sub_add_norm_sub _ (cexp (-gc b (ℓ • rep t))), e, norm_sub_rev, k]
    --> ⊢ H (ℓ • rep t) + (I - F 0) / 2 / ℓ ^ 3 ≤ (fun t => per ℓ H t + (I - F 0) / ℓ ^ 3) t
    linear_combination neg_le_of_abs_le (h t)

def Grid.pot (g : Grid) : Pot g.X :=
  ⟨fun x y => per g.ℓ gr (g.pos x - g.pos y), fun _ _ => per_comm (by simp [gr]) _ _, fun _ _ => V_nonneg _⟩
def big (h : ℝ) : Filter Grid := comap Grid.ℓ atTop ⊓ 𝓟 {g | g.h = h}
theorem big_l : Tendsto Grid.ℓ (big h) atTop := tendsto_inf_left tendsto_comap
theorem big_h : ∀ᶠ g in big h, g.h = h := mem_inf_of_right (mem_principal_self _)

theorem Pd.form {β} (p : Pd h β) : ∀ᶠ g in big h, ∀ s, 0 ≤ s → s < 1 →
    ∃ m, Form g.pot ⊤ 1 m 0 0 ∧ (∀ x, 0 ≤ m x) ∧ ∀ x, g.lam s x * m x ≤ β := by
  obtain ⟨P, F, E, J, f, dP, ls, dE, F0, hJ, ev, e⟩ := p
  --> P F E : R3 → ℝ;  J : ℝ;  f : FT P F;  dP : Decay P;  ls : LS h E J;  dE : Decay E
  --> F0 : ∀ (G : R3), 0 ≤ F G;  hJ : 6 * J < β;  ev : ∀ (x : R3), E (-x) = E x
  --> e : ∀ (x : R3), |P x - (1 - rexp (-gr x))| ≤ E x
  have p : 0 < (β / 6 - J) / 3 := by linarith
  filter_upwards [big_h, big_l.eventually (dP.near p), big_l.eventually (dE.near p), big_l.eventually (exp_near 0 p)]
  --> ⊢ ∀ (a : Grid), a.h = h → (∀ (t : T3), ‖per a.ℓ P t - P (a.ℓ • rep t)‖ ≤ (β / 6 - J) / 3 / a.ℓ ^ 3) → (∀ (t : T3), ‖per a.ℓ E t - E (a.ℓ • rep t)‖ ≤ (β / 6 - J) / 3 / a.ℓ ^ 3) → (∀ (t : T3), ‖cexp (-per a.ℓ (gc 0) t) - cexp (-gc 0 (a.ℓ • rep t))‖ ≤ (β / 6 - J) / 3 / a.ℓ ^ 3) → ∀ (s : ℝ), 0 ≤ s → s < 1 → ∃ m, Form a.pot ⊤ 1 m 0 0 ∧ (∀ (x : a.X), 0 ≤ m x) ∧ ∀ (x : a.X), a.lam s x * m x ≤ β
  rintro g rfl h1 h2 h3 s s0 s1
  --> g : Grid;  ls : LS g.h E J
  --> h1 : ∀ (t : T3), ‖per g.ℓ P t - P (g.ℓ • rep t)‖ ≤ (β / 6 - J) / 3 / g.ℓ ^ 3
  --> h2 : ∀ (t : T3), ‖per g.ℓ E t - E (g.ℓ • rep t)‖ ≤ (β / 6 - J) / 3 / g.ℓ ^ 3
  --> h3 : ∀ (t : T3), ‖cexp (-per g.ℓ (gc 0) t) - cexp (-gc 0 (g.ℓ • rep t))‖ ≤ (β / 6 - J) / 3 / g.ℓ ^ 3
  --> s : ℝ;  s0 : 0 ≤ s;  s1 : s < 1
  --> ⊢ ∃ m, Form g.pot ⊤ 1 m 0 0 ∧ (∀ (x : g.X), 0 ≤ m x) ∧ ∀ (x : g.X), g.lam s x * m x ≤ β
  have l := g.lam_pos s0 s1; have l0 := g.l0
  --> l : ∀ (x : g.X), 0 < g.lam s x;  l0 : 0 < g.ℓ
  have b (t) : |per g.ℓ P t - (1 - exp (-per g.ℓ gr t))| ≤ per g.ℓ E t + (β / 6 - J) / g.ℓ ^ 3 := by
    have h3 := h3 t
    --> h3 : ‖cexp (-per g.ℓ (gc 0) t) - cexp (-gc 0 (g.ℓ • rep t))‖ ≤ (β / 6 - J) / 3 / g.ℓ ^ 3
    rw [show per g.ℓ (gc 0) t = (per g.ℓ gr t : ℝ) by simp [per, Complex.ofReal_tsum], gc_zero] at h3
    --> h3 : ‖cexp (-↑(per g.ℓ gr t)) - cexp (-↑(gr (g.ℓ • rep t)))‖ ≤ (β / 6 - J) / 3 / g.ℓ ^ 3
    norm_cast at h3
    --> h3 : ‖rexp (-per g.ℓ gr t) - rexp (-gr (g.ℓ • rep t))‖ ≤ (β / 6 - J) / 3 / g.ℓ ^ 3
    simp only [norm_eq_abs, abs_le, div_right_comm _ (3 : ℝ)] at *
    --> e : ∀ (x : R3), -E x ≤ P x - (1 - rexp (-gr x)) ∧ P x - (1 - rexp (-gr x)) ≤ E x
    --> h1 : ∀ (t : T3), -((β / 6 - J) / g.ℓ ^ 3 / 3) ≤ per g.ℓ P t - P (g.ℓ • rep t) ∧ per g.ℓ P t - P (g.ℓ • rep t) ≤ (β / 6 - J) / g.ℓ ^ 3 / 3
    --> h2 : ∀ (t : T3), -((β / 6 - J) / g.ℓ ^ 3 / 3) ≤ per g.ℓ E t - E (g.ℓ • rep t) ∧ per g.ℓ E t - E (g.ℓ • rep t) ≤ (β / 6 - J) / g.ℓ ^ 3 / 3
    --> h3✝ : ∀ (t : T3), ‖cexp (-per g.ℓ (gc 0) t) - cexp (-gc 0 (g.ℓ • rep t))‖ ≤ (β / 6 - J) / g.ℓ ^ 3 / 3
    --> h3 : -((β / 6 - J) / g.ℓ ^ 3 / 3) ≤ … ∧ rexp (-per g.ℓ gr t) - rexp (-gr (g.ℓ • rep t)) ≤ (β / 6 - J) / g.ℓ ^ 3 / 3
    --> ⊢ -(per g.ℓ E t + (β / 6 - J) / g.ℓ ^ 3) ≤ … ∧ per g.ℓ P t - (1 - rexp (-per g.ℓ gr t)) ≤ per g.ℓ E t + (β / 6 - J) / g.ℓ ^ 3
    constructor <;> linarith [h1 t, h2 t, e (g.ℓ • rep t)]
  refine ⟨_, .of_schur l (f.psd g.l0 F0 g.pos) (fun x y => b _) fun x y => by rw [per_comm ev], fun x => ?_, fun x => ?_⟩
  --> x : g.X  ⊢ 0 ≤ (∑ y, g.lam s y * (per g.ℓ E (g.pos x - g.pos y) + (β / 6 - J) / g.ℓ ^ 3)) / g.lam s x
  · exact div_nonneg (sum_nonneg fun y _ => mul_nonneg (l y).le ((abs_nonneg _).trans (b _))) (l x).le
  --> x : g.X
  --> ⊢ g.lam s x * ((∑ y, g.lam s y * (per g.ℓ E (g.pos x - g.pos y) + (β / 6 - J) / g.ℓ ^ 3)) / g.lam s x) ≤ β
  simp only [mul_div_cancel₀ _ (l x).ne', mul_add, sum_add_distrib, ← sum_mul]
  --> ⊢ ∑ x_1, g.lam s x_1 * per g.ℓ E (g.pos x - g.pos x_1) + (∑ i, g.lam s i) * ((β / 6 - J) / g.ℓ ^ 3) ≤ β
  grw [g.weighted ls (fun _ => (l _).le) (g.lam_add s), g.sum_lam]; field_simp; /-> ⊢ 6 * J + (β - 6 * J) ≤ β -/ linarith

theorem Grid.rho (g : Grid) {H} (ls : LS g.h H J) (s0 : 0 ≤ s) (s1 : s ≤ 1) (t) :
    ∑ w, g.lam s w * Q1 g.pot (g.lam s) w * per g.ℓ H (t - g.pos w) ≤ (∑ w, g.lam s w * Q1 g.pot (g.lam s) w) / g.ℓ ^ 3 * J :=
  have l := g.lam_nonneg s0 s1
  g.weighted ls (fun w => mul_nonneg (l w) (Q1_pos _ l w).le)
    (fun y i w => congrArg₂ _ (g.lam_add s y i w) (Q1_equiv g.pot (.addRight y) (by simp [pot]) (g.lam_add s y i) w)) t

theorem Grid.density (g : Grid) (ls : LS g.h gr J) (J0 : 0 ≤ J) (hρ : ρ ≤ 6 * exp (-(ρ * J))) (s0 : 0 ≤ s) (s1 : s ≤ 1) :
    ρ ≤ (∑ w, g.lam s w * Q1 g.pot (g.lam s) w) / g.ℓ ^ 3 := by
  have l := g.lam_nonneg s0 s1; have := g.l0
  --> l : ∀ (x : g.X), 0 ≤ g.lam s x;  this : 0 < g.ℓ
  refine (le_total _ _).elim id fun k => ?_
  --> k : (∑ w, g.lam s w * Q1 g.pot (g.lam s) w) / g.ℓ ^ 3 ≤ ρ
  have e (x) : exp (-(ρ * J)) ≤ Q1 g.pot (g.lam s) x := by grw [← k, ← g.rho ls s0 s1 (g.pos x)]; /-> ⊢ rexp (-∑ w, g.lam s w * Q1 g.pot (g.lam s) w * per g.ℓ gr (g.pos x - g.pos w)) ≤ Q1 g.pot (g.lam s) x -/ exact Q1_ge g.pot l x
  grw [← sum_le_sum fun x _ => mul_le_mul_of_nonneg_left (e x) (l x), ← sum_mul, g.sum_lam]; field_simp; /-> ⊢ ρ ≤ 6 * rexp (-(ρ * J)) -/ exact hρ

theorem Psi.bound {J1} (p : Psi h k b J) (k0 : 0 < k) (pd : Pd h (k / (1 + k))) (ls1 : LS h gr J1) (J10 : 0 ≤ J1)
    (hρ : ρ ≤ 6 * exp (-(ρ * J1))) (J0 : J ≤ 0) (hY : ρ * J < Y) : ∀ᶠ g in big h, ∀ s, 0 ≤ s → s < 1 → ∀ t,
    Zp g.pot (fun w => g.lam s w * exp (-(2 * (per g.ℓ (gc b) (t - g.pos w)).re))) ≤ exp Y * Zp g.pot (g.lam s) := by
  obtain ⟨H, ls, d, e⟩ := p
  --> H : R3 → ℝ;  ls : LS h H J;  d : Decay H
  --> e : ∀ (x : R3), rexp (-(2 * (gc b x).re)) ≤ (1 + k - rexp (-k * H x)) / k
  obtain ⟨δ, p, hδ⟩ := exists_pos_mul_lt (sub_pos.2 hY) (6 + 12 * ((1 + k) / k))
  --> δ : ℝ;  p : 0 < δ;  hδ : (6 + 12 * ((1 + k) / k)) * δ < Y - ρ * J
  filter_upwards [big_h, pd.form, big_l.eventually (d.near p), big_l.eventually ((Decay.gc b).near (half_pos p)), big_l.eventually (@small δ)]
  rintro g rfl f h1 h2 ⟨l0, sm⟩ s s0 s1 t
  --> g : Grid;  pd : Pd g.h (k / (1 + k));  ls1 : LS g.h gr J1;  ls : LS g.h H J
  --> f : ∀ (s : ℝ), 0 ≤ s → s < 1 → ∃ m, Form g.pot ⊤ 1 m 0 0 ∧ (∀ (x : g.X), 0 ≤ m x) ∧ ∀ (x : g.X), g.lam s x * m x ≤ k / (1 + k)
  --> h1 : ∀ (t : T3), ‖per g.ℓ H t - H (g.ℓ • rep t)‖ ≤ δ / g.ℓ ^ 3
  --> h2 : ∀ (t : T3), ‖per g.ℓ (gc b) t - gc b (g.ℓ • rep t)‖ ≤ δ / 2 / g.ℓ ^ 3;  l0 : 0 < g.ℓ
  --> sm : δ / g.ℓ ^ 3 ≤ 1;  s : ℝ;  s0 : 0 ≤ s;  s1 : s < 1;  t : T3
  obtain ⟨m, f, m0, hm⟩ := f s s0 s1
  --> m : g.X → ℝ;  f : Form g.pot ⊤ 1 m 0 0;  m0 : ∀ (x : g.X), 0 ≤ m x
  --> hm : ∀ (x : g.X), g.lam s x * m x ≤ k / (1 + k)
  have l := g.lam_nonneg s0 s1.le
  --> l : ∀ (x : g.X), 0 ≤ g.lam s x
  have d0 : 0 ≤ δ / g.ℓ ^ 3 := by positivity
  let E (w) := exp (-(2 * (per g.ℓ (gc b) (t - g.pos w)).re) - δ / g.ℓ ^ 3)
  have hE (w) : E w ≤ (1 + k - exp (-k * (per g.ℓ H (t - g.pos w) + δ / g.ℓ ^ 3))) / k := by
    refine le_trans (exp_le_exp.2 ?_) ((e (g.ℓ • rep (t - g.pos w))).trans ?_)
    --> ⊢ -(2 * (per g.ℓ (gc b) (t - g.pos w)).re) - δ / g.ℓ ^ 3 ≤ -(2 * (gc b (g.ℓ • rep (t - g.pos w))).re)
    · have := neg_le_of_abs_le ((Complex.abs_re_le_norm _).trans (h2 (t - g.pos w)))
      --> this : -(δ / 2 / g.ℓ ^ 3) ≤ (per g.ℓ (gc b) (t - g.pos w) - gc b (g.ℓ • rep (t - g.pos w))).re
      rw [Complex.sub_re] at this; /-> this : -(δ / 2 / g.ℓ ^ 3) ≤ (per g.ℓ (gc b) (t - g.pos w)).re - (gc b (g.ℓ • rep (t - g.pos w))).re -/ linear_combination 2 * this
    --> ⊢ (1 + k - rexp (-k * H (g.ℓ • rep (t - g.pos w)))) / k ≤ …
    · simp only [neg_mul]; gcongr; /-> ⊢ H (g.ℓ • rep (t - g.pos w)) ≤ per g.ℓ H (t - g.pos w) + δ / g.ℓ ^ 3 -/ linarith [neg_le_of_abs_le (h1 (t - g.pos w))]
  have L (w) : 0 ≤ g.lam s w * E w := by positivity [l w]
  have C := f.concave l m0 k0 hm (fun _ => exp_pos _) hE
  --> C : log (Zp g.pot fun x => g.lam s x * rexp (-(2 * (per g.ℓ (gc b) (t - g.pos x)).re) - δ / g.ℓ ^ 3)) ≤ log (Zp g.pot (g.lam s)) + ∑ x, g.lam s x * Q1 g.pot (g.lam s) x * (per g.ℓ H (t - g.pos x) + δ / g.ℓ ^ 3)
  simp only [mul_add, sum_add_distrib, ← sum_mul] at C
  --> C : … ≤ log (Zp g.pot (g.lam s)) + (∑ x, g.lam s x * Q1 g.pot (g.lam s) x * per g.ℓ H (t - g.pos x) + (∑ i, g.lam s i * Q1 g.pot (g.lam s) i) * (δ / g.ℓ ^ 3))
  grw [g.rho ls s0 s1.le, mul_le_mul_of_nonpos_right (g.density ls1 J10 hρ s0 s1.le) J0,
    sum_le_sum fun w _ => mul_le_of_le_one_right (l w) (Q1_le g.pot l w), g.sum_lam, log_le_iff_le_exp (Zp_pos _ L)] at C
  --> C : (Zp g.pot fun x => g.lam s x * E x) ≤ rexp (log (Zp g.pot (g.lam s)) + (ρ * J + 6 * g.ℓ ^ 3 * (δ / g.ℓ ^ 3)))
  have x : exp (δ / g.ℓ ^ 3) - 1 ≤ 2 * (δ / g.ℓ ^ 3) := by
    simpa only [abs_of_nonneg d0] using le_of_abs_le (abs_exp_sub_one_le ((abs_of_nonneg d0).trans_le sm))
  have x0 := sub_nonneg.2 (one_le_exp d0)
  --> x0 : 0 ≤ rexp (δ / g.ℓ ^ 3) - 1
  rw [show (fun w => _) = fun w => g.lam s w * E w * exp (δ / g.ℓ ^ 3) by simp [E, mul_assoc, ← exp_add]]
  --> ⊢ (Zp g.pot fun w => g.lam s w * E w * rexp (δ / g.ℓ ^ 3)) ≤ rexp Y * Zp g.pot (g.lam s)
  grw [Zp_le _ L fun w => le_mul_of_one_le_right (L w) (one_le_exp d0), C,
    sum_le_sum (g := fun w => g.lam s w * ((1 + k) / k * (2 * (δ / g.ℓ ^ 3)))) fun w _ => ?_, ← sum_mul, g.sum_lam]
  --> ⊢ rexp (6 * g.ℓ ^ 3 * ((1 + k) / k * (2 * (δ / g.ℓ ^ 3)))) * rexp (log (Zp g.pot (g.lam s)) + (ρ * J + 6 * g.ℓ ^ 3 * (δ / g.ℓ ^ 3))) ≤ rexp Y * Zp g.pot (g.lam s)
  · nth_rw 2 [← exp_log (Zp_pos g.pot l)]
    --> ⊢ … ≤ rexp Y * rexp (log (Zp g.pot (g.lam s)))
    simp only [← exp_add, exp_le_exp]; generalize (1 + k) / k = c at hδ; field_simp; /-> c : ℝ;  hδ : (6 + 12 * c) * δ < Y - ρ * J  ⊢ 6 * c * 2 * δ + (log (Zp g.pot (g.lam s)) + (ρ * J + 6 * δ)) ≤ Y + log (Zp g.pot (g.lam s)) -/ linarith
  --> w : g.X;  x✝ : w ∈ univ
  --> ⊢ g.lam s w * E w * rexp (δ / g.ℓ ^ 3) - g.lam s w * E w ≤ g.lam s w * ((1 + k) / k * (2 * (δ / g.ℓ ^ 3)))
  · have := l w
    --> this : 0 ≤ g.lam s w
    grw [← mul_sub_one, hE, ← exp_nonneg (-k * _), sub_zero, x, mul_assoc]

namespace Grid
variable (g : Grid) {β : ℕ → ℝ}

def ef (η : Multiset g.X) (ζ : C3) : ℂ := (η.map fun w => cexp (-Vc g.ℓ (ζ - cx (rep (g.pos w)) 0))).prod
theorem ef_ent (η) : Ent (g.ef η) := by
  unfold ef
  --> ⊢ Ent fun ζ => (Multiset.map (fun w => cexp (-Vc g.ℓ (ζ - cx (rep (g.pos w)) 0))) η).prod
  induction η using Multiset.induction with
  --> ⊢ Ent fun ζ => (Multiset.map (fun w => cexp (-Vc g.ℓ (ζ - cx (rep (g.pos w)) 0))) 0).prod
  | empty => exact .const 1
  --> w : g.X;  ih : Ent fun ζ => (Multiset.map (fun w => cexp (-Vc g.ℓ (ζ - cx (rep (g.pos w)) 0))) η).prod
  --> ⊢ Ent fun ζ => (Multiset.map (fun w => cexp (-Vc g.ℓ (ζ - cx (rep (g.pos w)) 0))) (w ::ₘ η)).prod
  | cons w η ih => simpa using ((Ent.Vc g.l0).exp.left _).mul ih
theorem ef_real (η x) : g.ef η (cx (rep (g.pos x)) 0) = exp (-lin (g.pot x) η) := by
  induction η using Multiset.induction <;> simp_all [ef, Vc_sub0 g.l0, pot, Complex.exp_add, mul_comm]
theorem ef_norm (η t) : ‖g.ef η (cx (rep t) (g.ℓ⁻¹ • b))‖ ^ 2 = exp (-lin (fun w => 2 * (per g.ℓ (gc b) (t - g.pos w)).re) η) := by
  induction η using Multiset.induction <;> simp_all [ef, Vc_sub1 g.l0, mul_pow, Complex.norm_exp, two_mul, exp_add]; ring

def YB (s : ℝ) (β : ℕ → ℝ) (Y : ℝ) : Prop := ∀ σ ∈ cube 1, ∀ t,
  Zp g.pot (fun w => g.lam s w * exp (-(2 * (per g.ℓ (gc (shiftv β σ)) (t - g.pos w)).re))) ≤ Y

theorem quad2 (hβ : ∀ j, 0 < β j) (l : ∀ x, 0 ≤ g.lam s x) (hY : g.YB s β Y) (κ : C3 → C3 → ℂ) (e1 : ∀ ξ, Ent (κ · ξ)) (e2 : ∀ ζ, Ent (κ ζ))
    {I : Z3 → ℝ} {I' : Z3 → Z3 → ℝ} {M : Z3 → T3 → ℝ} (cM : ∀ σ, Continuous (M σ))
    (h1 : ∀ σ ∈ cube 1, ∀ τ ∈ cube 1, ∀ t, g.ℓ ^ 3 * ∫ t', ‖κ (cx (rep t) (g.ℓ⁻¹ • shiftv β σ)) (cx (rep t') (g.ℓ⁻¹ • shiftv β τ))‖ ∂μT ≤ M σ t * I' σ τ)
    (h2 : ∀ σ ∈ cube 1, g.ℓ ^ 3 * ∫ t, M σ t ∂μT ≤ I σ) (I0 : ∀ σ ∈ cube 1, ∀ τ ∈ cube 1, 0 ≤ I' σ τ)
    (K : g.X → g.X → ℝ) (hK : ∀ x y, κ (cx (rep (g.pos x)) 0) (cx (rep (g.pos y)) 0) = K x y) :
    |LP (g.lam s) fun η => W g.pot η * ∑ x, g.c x * ∑ y, g.c y * (K x y * (exp (-lin (g.pot x) η) * exp (-lin (g.pot y) η)))| ≤
      6 * ∑ σ ∈ cube 1, shiftw (π / g.h) β (l1 σ) * (I σ * (Y * 6 * ∑ τ ∈ cube 1, shiftw (π / g.h) β (l1 τ) * I' σ τ)) := by
  refine abs_LP_le l (by fun_prop) fun S => ?_
  --> S : Finset (Multiset g.X)  ⊢ ∑ η ∈ S, coef (g.lam s) η * |…| ≤ …
  have w (η) := mul_nonneg (coef_nonneg l η) (W_pos g.pot η).le
  --> w : ∀ (η : Multiset g.X), 0 ≤ coef (g.lam s) η * W g.pot η
  have y (σ i t S) : ∑ η ∈ S, coef (g.lam s) η * W g.pot η * ‖g.ef η (cx (rep t) (g.ℓ⁻¹ • shiftv β σ))‖ ^ 2 ≤ Y :=
    le_of_eq_of_le (by simp only [ef_norm]; sring) (((hasLP_exp _ _).sum_le l (fun η => by positivity [W_pos g.pot η]) S).trans (hY σ i t))
  refine le_of_eq_of_le ?_ <| g.quad (S := S) (F := fun η ζ => g.cs fun ξ => κ ζ ξ * (g.ef η ζ * g.ef η ξ)) hβ w
    (fun η => .sum fun y => .mul (.const _) ((e1 _).mul ((g.ef_ent η).mul (.const _)))) fun σ i => ?_
  --> ⊢ … = ∑ a ∈ S, coef (g.lam s) a * W g.pot a * ‖g.cs fun ζ => g.cs fun ξ => κ ζ ξ * (g.ef a ζ * g.ef a ξ)‖
  · simp only [cs, onT, hK, ef_real, abs_mul, abs_of_pos (W_pos _ _), mul_assoc]; /-> ⊢ ∑ x ∈ S, coef (g.lam s) x * (W g.pot x * |∑ x_1, g.c x_1 * ∑ y, g.c y * (K x_1 y * (rexp (-lin (g.pot.v x_1) x) * rexp (-lin (g.pot.v y) x)))|) = ∑ x ∈ S, coef (g.lam s) x * (W g.pot x * ‖∑ x_1, ↑(g.c x_1) * ∑ x_2, ↑(g.c x_2) * (↑(K x_1 x_2) * (↑(rexp (-lin (g.pot.v x_1) x)) * ↑(rexp (-lin (g.pot.v x_2) x))))‖) -/ norm_cast
  --> σ : Z3;  i : σ ∈ cube 1
  --> ⊢ ∃ H, Continuous H ∧ g.ℓ ^ 3 * ∫ (t : T3), H t ∂μT ≤ I σ * … ∧ ∀ (t : T3), ∑ a ∈ S, coef (g.lam s) a * W g.pot a * ‖onT (fun ζ => g.cs fun ξ => κ ζ ξ * (g.ef a ζ * g.ef a ξ)) (g.ℓ⁻¹ • shiftv β σ) t‖ ≤ H t
  have Y0 : 0 ≤ Y := y σ i 0 ∅
  have := sum_nonneg fun τ j => mul_nonneg (shiftw_nonneg g.h0 hβ j) (I0 σ i τ j)
  --> this : 0 ≤ ∑ i ∈ cube 1, shiftw (π / g.h) β (l1 i) * I' σ i
  refine ⟨fun t => M σ t * (Y * 6 * ∑ τ ∈ cube 1, shiftw (π / g.h) β (l1 τ) * I' σ τ), by fun_prop,
    by grw [integral_mul_const, ← mul_assoc, h2 σ i], fun t => ?_⟩
  --> t : T3  ⊢ … ≤ (fun t => M σ t * (Y * 6 * ∑ τ ∈ cube 1, shiftw (π / g.h) β (l1 τ) * I' σ τ)) t
  refine (g.quad (I := fun τ => M σ t * I' σ τ * Y) hβ w (fun η => (e2 _).mul (.mul (.const _) (g.ef_ent η))) fun τ j =>
    ⟨_, ((e2 (cx (rep t) (g.ℓ⁻¹ • shiftv β σ))).cont (g.ℓ⁻¹ • shiftv β τ)).norm.mul_const Y, ?_, fun t' => ?_⟩).trans_eq (by simp only [mul_sum]; /-> ⊢ ∑ i ∈ cube 1, 6 * (shiftw (π / g.h) β (l1 i) * (M σ t * I' σ i * Y)) = ∑ i ∈ cube 1, M σ t * (Y * 6 * (shiftw (π / g.h) β (l1 i) * I' σ i)) -/ sring)
  --> τ : Z3;  j : τ ∈ cube 1
  --> ⊢ g.ℓ ^ 3 * ∫ (t_1 : T3), ‖onT (κ (cx (rep t) (g.ℓ⁻¹ • shiftv β σ))) (g.ℓ⁻¹ • shiftv β τ) t_1‖ * Y ∂μT ≤ M σ t * I' σ τ * Y
  · grw [integral_mul_const, ← mul_assoc, ← h1 σ i τ j]; /-> ⊢ (g.ℓ ^ 3 * ∫ (a : T3), ‖onT … (g.ℓ⁻¹ • shiftv β τ) a‖ ∂μT) * Y ≤ (g.ℓ ^ 3 * ∫ (t' : T3), ‖κ (cx (rep t) (g.ℓ⁻¹ • shiftv β σ)) (cx (rep t') (g.ℓ⁻¹ • shiftv β τ))‖ ∂μT) * Y -/ rfl
  --> τ : Z3;  j : τ ∈ cube 1;  t' : T3
  --> ⊢ ∑ a ∈ S, coef (g.lam s) a * W g.pot a * ‖onT (fun ζ => κ (cx (rep t) (g.ℓ⁻¹ • shiftv β σ)) ζ * (g.ef a (cx (rep t) (g.ℓ⁻¹ • shiftv β σ)) * g.ef a ζ)) (g.ℓ⁻¹ • shiftv β τ) t'‖ ≤ ‖onT (κ (cx (rep t) (g.ℓ⁻¹ • shiftv β σ))) (g.ℓ⁻¹ • shiftv β τ) t'‖ * Y
  have e := add_le_add (y σ i t S) (y τ j t' S)
  --> e : ∑ η ∈ S, coef (g.lam s) η * W g.pot η * ‖g.ef η (cx (rep t) (g.ℓ⁻¹ • shiftv β σ))‖ ^ 2 + ∑ η ∈ S, coef (g.lam s) η * W g.pot η * ‖g.ef η (cx (rep t') (g.ℓ⁻¹ • shiftv β τ))‖ ^ 2 ≤ Y + Y
  grw [← add_self_div_two Y, ← e, ← sum_add_distrib, sum_div, mul_sum]; gcongr 1 with η
  --> η : Multiset g.X;  a✝ : η ∈ S
  --> ⊢ coef (g.lam s) η * W g.pot η * ‖onT (fun ζ => … * (g.ef η (cx (rep t) (g.ℓ⁻¹ • shiftv β σ)) * g.ef η ζ)) (g.ℓ⁻¹ • shiftv β τ) t'‖ ≤ … * ((coef (g.lam s) η * W g.pot η * ‖g.ef η (cx (rep t) (g.ℓ⁻¹ • shiftv β σ))‖ ^ 2 + coef (g.lam s) η * W g.pot η * ‖g.ef η (cx (rep t') (g.ℓ⁻¹ • shiftv β τ))‖ ^ 2) / 2)
  have := w η
  --> this : 0 ≤ coef (g.lam s) η * W g.pot η
  simp only [onT, norm_mul]
  --> ⊢ coef (g.lam s) η * W g.pot η * (‖κ (cx (rep t) (g.ℓ⁻¹ • shiftv β σ)) (cx (rep t') (g.ℓ⁻¹ • shiftv β τ))‖ * (… * …)) ≤ ‖κ (cx (rep t) (g.ℓ⁻¹ • shiftv β σ)) (cx (rep t') (g.ℓ⁻¹ • shiftv β τ))‖ * ((coef (g.lam s) η * W g.pot η * ‖g.ef η (cx (rep t) (g.ℓ⁻¹ • shiftv β σ))‖ ^ 2 + coef (g.lam s) η * W g.pot η * ‖g.ef η (cx (rep t') (g.ℓ⁻¹ • shiftv β τ))‖ ^ 2) / 2)
  grw [← mul_add, ← two_mul_le_add_sq]; /-> ⊢ … ≤ … * (coef (g.lam s) η * W g.pot η * (2 * … * …) / 2) -/ linarith

def sumT (h : ℝ) (β : ℕ → ℝ) (I : R3 → ℝ) : ℝ :=
  ∑ σ ∈ cube 1, shiftw (π / h) β (l1 σ) * ∑ τ ∈ cube 1, shiftw (π / h) β (l1 τ) * I (shiftv β σ - shiftv β τ)
def sumH (h : ℝ) (β : ℕ → ℝ) (I : R3 → ℝ) : ℝ := ∑ σ ∈ cube 1, shiftw (π / h) β (l1 σ) * I (shiftv β σ)

theorem int_nonneg : 0 ≤ g.ℓ ^ 3 * ∫ t, fT g.ℓ b t ∂μT := by unfold fT; /-> ⊢ 0 ≤ g.ℓ ^ 3 * ∫ (t : T3), ‖1 - cexp (-per g.ℓ (gc b) t)‖ ∂μT -/ positivity [g.l0]

theorem boundT (hβ : ∀ j, 0 < β j) (l : ∀ x, 0 ≤ g.lam s x) (hY : g.YB s β Y) {I : R3 → ℝ}
    (hI : ∀ σ ∈ cube 1, ∀ τ ∈ cube 1, g.ℓ ^ 3 * ∫ t, fT g.ℓ (shiftv β σ - shiftv β τ) t ∂μT ≤ I (shiftv β σ - shiftv β τ)) :
    |LP (g.lam s) fun η => W g.pot η * ∑ x, g.c x * ∑ y, g.c y * ((1 - exp (-g.pot x y)) * (exp (-lin (g.pot x) η) * exp (-lin (g.pot y) η)))| ≤
      36 * g.ℓ ^ 3 * Y * sumT g.h β I := by
  have e := (Ent.Vc g.l0).exp.one_sub
  --> e : Ent fun ζ => 1 - cexp (-Vc g.ℓ ζ)
  refine (g.quad2 hβ l hY _ e.left e.right (M := fun _ _ => 1) (I := fun _ => g.ℓ ^ 3) (fun _ => continuous_const) (fun σ i τ j t => ?_) (by simp)
    (fun σ i τ j => g.int_nonneg.trans (hI σ i τ j)) _ (by simp [Vc_sub0 g.l0, pot])).trans_eq (by simp only [sumT, mul_sum]; /-> ⊢ ∑ x ∈ cube 1, ∑ i ∈ cube 1, 6 * (shiftw (π / g.h) β (l1 x) * (g.ℓ ^ 3 * (Y * 6 * (shiftw (π / g.h) β (l1 i) * I (shiftv β x - shiftv β i))))) = ∑ x ∈ cube 1, ∑ i ∈ cube 1, 36 * g.ℓ ^ 3 * Y * (shiftw (π / g.h) β (l1 x) * (shiftw (π / g.h) β (l1 i) * I (shiftv β x - shiftv β i))) -/ sring)
  --> σ : Z3;  i : σ ∈ cube 1;  τ : Z3;  j : τ ∈ cube 1;  t : T3
  --> ⊢ g.ℓ ^ 3 * ∫ (t' : T3), ‖1 - cexp (-Vc g.ℓ (cx (rep t) (g.ℓ⁻¹ • shiftv β σ) - cx (rep t') (g.ℓ⁻¹ • shiftv β τ)))‖ ∂μT ≤ 1 * I (shiftv β σ - shiftv β τ)
  simp only [Vc_sub g.l0, one_mul]
  --> ⊢ g.ℓ ^ 3 * ∫ (t' : T3), ‖1 - cexp (-per g.ℓ (gc (shiftv β σ - shiftv β τ)) (t - t'))‖ ∂μT ≤ I (shiftv β σ - shiftv β τ)
  exact (@integral_sub_left_eq_self T3 _ _ _ _ _ _ _ (fT g.ℓ (shiftv β σ - shiftv β τ)) μT (Measure.pi.isNegInvariant _) _ t) ▸ hI σ i τ j

theorem boundH (hβ : ∀ j, 0 < β j) (l : ∀ x, 0 ≤ g.lam s x) (hY : g.YB s β Y) {I : R3 → ℝ}
    (hI : ∀ σ ∈ cube 1, g.ℓ ^ 3 * ∫ t, fT g.ℓ (shiftv β σ) t ∂μT ≤ I (shiftv β σ)) :
    Dir (g.lam s) (W g.pot) (fun η => ∑ x, g.c x * exp (-lin (g.pot x) η)) ≤ 6 * g.ℓ ^ 3 * (36 * Y * sumH g.h β I ^ 2) := by
  rw [← g.sum_lam s, sum_mul, Dir]; gcongr with w; /-> w : g.X;  a✝ : w ∈ univ  ⊢ 0 ≤ g.lam s w -/ exact l w
  --> w : g.X;  a✝ : w ∈ univ
  --> ⊢ (LP (g.lam s) fun η => W g.pot (w ::ₘ η) * (∑ x, g.c x * rexp (-lin (g.pot.v x) (w ::ₘ η)) - …) ^ 2) ≤ 36 * Y * sumH g.h β I ^ 2
  have e := (Ent.Vc g.l0).exp.one_sub.left (cx (rep (g.pos w)) 0)
  --> e : Ent fun ζ => 1 - cexp (-Vc g.ℓ (ζ - cx (rep (g.pos w)) 0))
  refine le_trans (LP_mono l fun η => ?_) <| le_of_abs_le <| (g.quad2 hβ l hY
    (fun ζ ξ => (1 - cexp (-Vc g.ℓ (ζ - cx (rep (g.pos w)) 0))) * (1 - cexp (-Vc g.ℓ (ξ - cx (rep (g.pos w)) 0))))
    (fun _ => e.mul (.const _)) (fun _ => .mul (.const _) e) (M := fun σ t => fT g.ℓ (shiftv β σ) (t - g.pos w)) (I := fun σ => I (shiftv β σ))
    (fun _ => (fT_cont g.l0 _).comp (by fun_prop)) (fun σ i τ j t => ?_) (fun σ i => by rw [integral_sub_right_eq_self]; /-> σ : Z3;  i : σ ∈ cube 1  ⊢ g.ℓ ^ 3 * ∫ (x : T3), fT g.ℓ (shiftv β σ) x ∂μT ≤ I (shiftv β σ) -/ exact hI σ i)
    (fun σ i τ j => g.int_nonneg.trans (hI τ j)) (fun x y => (1 - exp (-g.pot x w)) * (1 - exp (-g.pot y w)))
    (by simp [Vc_sub0 g.l0, pot])).trans_eq (by rw [sq, sumH, sum_mul]; simp only [mul_sum]; /-> ⊢ ∑ x ∈ cube 1, ∑ i ∈ cube 1, 6 * (shiftw (π / g.h) β (l1 x) * (I (shiftv β x) * (Y * 6 * (shiftw (π / g.h) β (l1 i) * I (shiftv β i))))) = ∑ x ∈ cube 1, ∑ i ∈ cube 1, 36 * Y * (shiftw (π / g.h) β (l1 x) * I (shiftv β x) * (shiftw (π / g.h) β (l1 i) * I (shiftv β i))) -/ sring)
  --> η : Multiset g.X
  --> ⊢ … ≤ W g.pot η * ∑ x, g.c x * ∑ y, g.c y * ((1 - rexp (-g.pot.v x w)) * (1 - rexp (-g.pot.v y w)) * (rexp (-lin (g.pot.v x) η) * rexp (-lin (g.pot.v y) η)))
  · grw [W_cons_le]; refine le_of_eq (congrArg _ ?_)
    --> ⊢ (∑ x, g.c x * rexp (-lin (g.pot.v x) (w ::ₘ η)) - ∑ x, g.c x * rexp (-lin (g.pot.v x) η)) ^ 2 = ∑ x, g.c x * ∑ y, g.c y * ((1 - rexp (-g.pot.v x w)) * (1 - rexp (-g.pot.v y w)) * (rexp (-lin (g.pot.v x) η) * rexp (-lin (g.pot.v y) η)))
    rw [← sum_sub_distrib, sq, sum_mul]; simp only [mul_sum, lin_cons, neg_add, exp_add]; /-> ⊢ ∑ x, ∑ i, (g.c x * (rexp (-g.pot.v x w) * rexp (-lin (g.pot.v x) η)) - g.c x * rexp (-lin (g.pot.v x) η)) * (g.c i * (rexp (-g.pot.v i w) * rexp (-lin (g.pot.v i) η)) - g.c i * rexp (-lin (g.pot.v i) η)) = ∑ x, ∑ i, g.c x * (g.c i * ((1 - rexp (-g.pot.v x w)) * (1 - rexp (-g.pot.v i w)) * (rexp (-lin (g.pot.v x) η) * rexp (-lin (g.pot.v i) η)))) -/ sring
  --> σ : Z3;  i : σ ∈ cube 1;  τ : Z3;  j : τ ∈ cube 1;  t : T3
  --> ⊢ g.ℓ ^ 3 * ∫ (t' : T3), ‖(1 - cexp (-Vc g.ℓ (cx (rep t) (g.ℓ⁻¹ • shiftv β σ) - cx (rep (g.pos w)) 0))) * (1 - cexp (-Vc g.ℓ (cx (rep t') (g.ℓ⁻¹ • shiftv β τ) - cx (rep (g.pos w)) 0)))‖ ∂μT ≤ fT g.ℓ (shiftv β σ) (t - g.pos w) * I (shiftv β τ)
  · simp only [Vc_sub1 g.l0, norm_mul, ← fT.eq_1, integral_const_mul, integral_sub_right_eq_self]
    --> ⊢ g.ℓ ^ 3 * (fT g.ℓ (shiftv β σ) (t - g.pos w) * ∫ (x : T3), fT g.ℓ (shiftv β τ) x ∂μT) ≤ …
    grw [mul_left_comm, hI τ j]; /-> ⊢ 0 ≤ fT g.ℓ (shiftv β σ) (t - g.pos w) -/ exact norm_nonneg _
end Grid

open Grid in
theorem aliasing {J1 Y1 Y2 : ℝ} {β γ : ℕ → ℝ} {I : R3 → ℝ} (k0 : 0 < k) (pd : Pd h (k / (1 + k))) (ls1 : LS h gr J1) (J10 : 0 ≤ J1)
    (hρ : ρ ≤ 6 * exp (-(ρ * J1))) (hβ : ∀ j, 0 < β j) (hγ : ∀ j, 0 < γ j)
    (p1 : ∀ σ ∈ cube 1, ∃ J ≤ 0, Psi h k (shiftv β σ) J ∧ ρ * J < Y1) (p2 : ∀ σ ∈ cube 1, ∃ J ≤ 0, Psi h k (shiftv γ σ) J ∧ ρ * J < Y2)
    (m1 : ∀ σ ∈ cube 1, ∀ τ ∈ cube 1, Maj (shiftv β σ - shiftv β τ) (I (shiftv β σ - shiftv β τ)))
    (m2 : ∀ σ ∈ cube 1, Maj (shiftv γ σ) (I (shiftv γ σ))) : ∀ᶠ g in big h,
    (log (Zp g.pot (g.lam 1)) - log (Zp g.pot (g.lam 0))) / g.ℓ ^ 3 ∈
      Set.Icc (-(18 * exp Y1 * sumT h β I)) (18 * exp Y1 * sumT h β I + 108 * (1 + k) * exp Y2 * sumH h γ I ^ 2) := by
  have y {β Y} (p : ∀ σ ∈ cube 1, ∃ J ≤ 0, Psi h k (shiftv β σ) J ∧ ρ * J < Y) := (cube 1).eventually_all.2 fun σ i =>
    have a := (p σ i).choose_spec; a.2.1.bound k0 pd ls1 J10 hρ a.1 a.2.2
  --> y : ∀ {β : ℕ → ℝ} {Y : ℝ}, (∀ σ ∈ cube 1, ∃ J ≤ 0, Psi h k (shiftv β σ) J ∧ ρ * J < Y) → ∀ᶠ (x : Grid) in big h, ∀ i ∈ cube 1, ∀ (s : ℝ), 0 ≤ s → s < 1 → ∀ (t : T3), (Zp x.pot fun w => x.lam s w * rexp (-(2 * (per x.ℓ (gc (shiftv β i)) (t - x.pos w)).re))) ≤ rexp Y * Zp x.pot (x.lam s)
  filter_upwards [big_h, pd.form, y p1, y p2, big_l.eventually ((cube 1).eventually_all.2 fun σ i => (cube 1).eventually_all.2 fun τ j => (m1 σ i τ j).int),
    big_l.eventually ((cube 1).eventually_all.2 fun σ i => (m2 σ i).int)]
  rintro g rfl f y1 y2 i1 i2
  --> g : Grid;  pd : Pd g.h (k / (1 + k));  ls1 : LS g.h gr J1
  --> p1 : ∀ σ ∈ cube 1, ∃ J ≤ 0, Psi g.h k (shiftv β σ) J ∧ ρ * J < Y1
  --> p2 : ∀ σ ∈ cube 1, ∃ J ≤ 0, Psi g.h k (shiftv γ σ) J ∧ ρ * J < Y2
  --> y : ∀ {β : ℕ → ℝ} {Y : ℝ}, (∀ σ ∈ cube 1, ∃ J ≤ 0, Psi g.h k (shiftv β σ) J ∧ ρ * J < Y) → ∀ᶠ (x : Grid) in big g.h, …
  --> f : ∀ (s : ℝ), 0 ≤ s → s < 1 → ∃ m, Form g.pot ⊤ 1 m 0 0 ∧ (∀ (x : g.X), 0 ≤ m x) ∧ ∀ (x : g.X), g.lam s x * m x ≤ k / (1 + k)
  --> y1 : ∀ i ∈ cube 1, ∀ (s : ℝ), 0 ≤ s → s < 1 → ∀ (t : T3), (Zp g.pot fun w => g.lam s w * rexp (-(2 * (per g.ℓ (gc (shiftv β i)) (t - g.pos w)).re))) ≤ rexp Y1 * Zp g.pot (g.lam s)
  --> y2 : ∀ i ∈ cube 1, ∀ (s : ℝ), 0 ≤ s → s < 1 → ∀ (t : T3), (Zp g.pot fun w => g.lam s w * rexp (-(2 * (per g.ℓ (gc (shiftv γ i)) (t - g.pos w)).re))) ≤ rexp Y2 * Zp g.pot (g.lam s)
  --> i1 : ∀ i ∈ cube 1, ∀ i_1 ∈ cube 1, g.ℓ ^ 3 * ∫ (t : T3), fT g.ℓ (shiftv β i - shiftv β i_1) t ∂μT ≤ I (shiftv β i - shiftv β i_1)
  --> i2 : ∀ i ∈ cube 1, g.ℓ ^ 3 * ∫ (t : T3), fT g.ℓ (shiftv γ i) t ∂μT ≤ I (shiftv γ i)
  --> ⊢ … ∈ Set.Icc (-(18 * rexp Y1 * sumT g.h β I)) (18 * rexp Y1 * sumT g.h β I + 108 * (1 + k) * rexp Y2 * sumH g.h γ I ^ 2)
  obtain ⟨s, s0, s1, E⟩ := taylor2 (fun t a b => log_Zp_deriv g.pot (g.lam_deriv t) (g.lam_nonneg a b))
    fun t a b => log_Zp_deriv2 g.pot (g.lam_deriv t) (g.lam_nonneg a b) fun x => hasDerivAt_const t (g.c x)
  --> s : ℝ;  s0 : 0 < s;  s1 : s < 1
  --> E : log (Zp g.pot (g.lam 1)) = log (Zp g.pot (g.lam 0)) + ∑ x, g.c x * Q1 g.pot (g.lam 0) x + (∑ x, 0 * Q1 g.pot (g.lam s) x + ∑ x, ∑ y, g.c x * g.c y * Q2 g.pot (g.lam s) x y) / 2
  have q (x) : Q1 g.pot (g.lam 0) x = Q1 g.pot (g.lam 0) 0 := by
    simpa using Q1_equiv (l := g.lam 0) g.pot (.addRight x) (by simp [pot]) (by simp [lam]) 0
  rw [sum_congr rfl fun x _ => congrArg _ (q x), ← sum_mul, show ∑ x, g.c x = 0 by simp [c, sum_lam]] at E
  --> E : log (Zp g.pot (g.lam 1)) = log (Zp g.pot (g.lam 0)) + 0 * Q1 g.pot (g.lam 0) 0 + …
  simp only [zero_mul, sum_const_zero] at E
  --> E : log (Zp g.pot (g.lam 1)) = log (Zp g.pot (g.lam 0)) + 0 + (0 + …) / 2
  obtain ⟨m, f, m0, hm⟩ := f s s0.le s1
  --> m : g.X → ℝ;  f : Form g.pot ⊤ 1 m 0 0;  m0 : ∀ (x : g.X), 0 ≤ m x
  --> hm : ∀ (x : g.X), g.lam s x * m x ≤ k / (1 + k)
  have l := g.lam_nonneg s0.le s1.le
  --> l : ∀ (x : g.X), 0 ≤ g.lam s x
  have T := abs_le.1 (g.boundT hβ l (fun σ i => y1 σ i s s0.le s1) i1)
  have P := (f.curv l (by simp) (by simp) m0 hm)
  --> P : Curv (g.lam s) (W g.pot) 1 (fun x => k / (1 + k)) 0 fun η => W g.pot η * 0
  simp only [mul_zero] at P
  --> P : Curv (g.lam s) (W g.pot) 1 (fun x => k / (1 + k)) 0 fun η => 0
  replace P := P.poincare (F := fun η => ∑ x, g.c x * exp (-lin (g.pot x) η)) l (W_pos _) (by fun_prop) (by field_simp; linarith) (by fun_prop)
  --> P : (Var (g.lam s) (W g.pot) fun η => ∑ x, g.c x * rexp (-lin (g.pot.v x) η)) ≤ (1 - k / (1 + k))⁻¹ * Dir (g.lam s) (W g.pot) fun η => ∑ x, g.c x * rexp (-lin (g.pot.v x) η)
  rw [show (1 - k / (1 + k))⁻¹ = 1 + k by field_simp; simp] at P
  --> P : (Var (g.lam s) (W g.pot) fun η => ∑ x, g.c x * rexp (-lin (g.pot.v x) η)) ≤ (1 + k) * Dir (g.lam s) (W g.pot) fun η => ∑ x, g.c x * rexp (-lin (g.pot.v x) η)
  grw [g.boundH hγ l (fun σ i => y2 σ i s s0.le s1) i2] at P
  --> P : … ≤ (1 + k) * (6 * g.ℓ ^ 3 * (36 * (rexp Y2 * Zp g.pot (g.lam s)) * sumH g.h γ I ^ 2))
  have V := Var_nonneg (F := fun η => ∑ x, g.c x * exp (-lin (g.pot x) η)) l (W_pos g.pot) (by fun_prop) (by fun_prop)
  --> V : 0 ≤ Var (g.lam s) (W g.pot) fun η => ∑ x, g.c x * rexp (-lin (g.pot.v x) η)
  have Q := Q2_sum g.pot l g.c
  --> Q : (∑ x, ∑ y, g.c x * g.c y * Q2 g.pot (g.lam s) x y) * Zp g.pot (g.lam s) = (Var (g.lam s) (W g.pot) fun η => ∑ x, g.c x * rexp (-lin (g.pot.v x) η)) - LP (g.lam s) fun η => W g.pot η * ∑ x, g.c x * ∑ y, g.c y * ((1 - rexp (-g.pot.v x y)) * (rexp (-lin (g.pot.v x) η) * rexp (-lin (g.pot.v y) η)))
  rw [Set.mem_Icc, le_div_iff₀ (pow_pos g.l0 3), div_le_iff₀ (pow_pos g.l0 3), E]
  --> ⊢ -(18 * rexp Y1 * sumT g.h β I) * g.ℓ ^ 3 ≤ log (Zp g.pot (g.lam 0)) + 0 + (0 + ∑ x, ∑ y, g.c x * g.c y * Q2 g.pot (g.lam s) x y) / 2 - log (Zp g.pot (g.lam 0)) ∧ log (Zp g.pot (g.lam 0)) + 0 + (0 + ∑ x, ∑ y, g.c x * g.c y * Q2 g.pot (g.lam s) x y) / 2 - log (Zp g.pot (g.lam 0)) ≤ … * g.ℓ ^ 3
  constructor <;> exact le_of_mul_le_mul_right (by linarith only [T, P, V, Q]) (Zp_pos g.pot l)

end
end GC

end
section

/-! The continuous cube and the fine torus have the same pressure. -/
namespace GC
noncomputable section
open Finset Real Filter Topology MeasureTheory
variable {X : Type*} [Fintype X]

theorem iter_eq (l : X → ℝ) (n F) : iter l n F = ∑ y : Fin n → X, (∏ i, l (y i)) * F (List.ofFn y) := by
  induction n generalizing F with
  --> ⊢ iter l 0 F = ∑ y, (∏ i, l (y i)) * F ↑(List.ofFn y)
  | zero => simp [iter]
  --> ih : ∀ (F : Multiset X → ℝ), iter l n F = ∑ y, (∏ i, l (y i)) * F ↑(List.ofFn y)
  --> ⊢ iter l (n + 1) F = ∑ y, (∏ i, l (y i)) * F ↑(List.ofFn y)
  | succ n ih => rw [← (Fin.consEquiv _).sum_comp]; /-> ⊢ iter l (n + 1) F = ∑ i, (∏ i_1, l ((Fin.consEquiv fun i => X) i i_1)) * F ↑(List.ofFn ((Fin.consEquiv fun i => X) i)) -/ simp [iter, ih, Fintype.sum_prod_type, Fin.prod_univ_succ, mul_sum, mul_assoc]

theorem En_ofFn {X : Type*} (v : Pot X) {n} (y : Fin n → X) : En v (List.ofFn y) = ∑ j, ∑ i ∈ Iio j, v (y i) (y j) := by
  simp only [← filter_gt_eq_Iio, sum_filter]
  --> ⊢ En v ↑(List.ofFn y) = ∑ x, ∑ a, if a < x then v.v (y a) (y x) else 0
  induction n with
  --> y : Fin 0 → X
  | zero => simp
  | succ n ih =>
    --> ih : ∀ (y : Fin n → X), En v ↑(List.ofFn y) = ∑ x, ∑ a, if a < x then v.v (y a) (y x) else 0
    --> y : Fin (n + 1) → X
    rw [List.ofFn_succ, ← Multiset.cons_coe, En_cons, ih]
    --> ⊢ (lin (v.v (y 0)) ↑(List.ofFn fun i => y i.succ) + ∑ x, ∑ a, if a < x then v.v (y a.succ) (y x.succ) else 0) = …
    simp [Fin.sum_univ_succ, lin, List.sum_ofFn, sum_add_distrib]

def bigCube (L : ℕ) : Set R3 := Set.Icc 0 fun _ => L

theorem sandwich [MeasurableSpace X] [DiscreteMeasurableSpace X] (L : ℕ) {q : R3 → X} (m : Measurable q) (u v : Pot X)
    (h : ∀ x ∈ bigCube L, ∀ y ∈ bigCube L, u (q x) (q y) ≤ gr (x - y) ∧ gr (x - y) ≤ v (q x) (q y)) :
    letI l (y) := 6 * ((volume.restrict (bigCube L)).map q).real {y}
    Zp v l ≤ Problem.partition L ∧ Problem.partition L ≤ Zp u l := by
  have : IsFiniteMeasure (volume.restrict (bigCube L)) := isFiniteMeasure_restrict.2 measure_Icc_lt_top.ne
  have s (n) : Problem.inCube L n = .pi .univ fun _ => bigCube L := by ext; /-> x✝ : Fin n → Problem.Point  ⊢ x✝ ∈ Problem.inCube L n ↔ x✝ ∈ Set.univ.pi fun x => bigCube L -/ simp [Problem.inCube, bigCube, Pi.le_def, forall_and]
  --> s : ∀ (n : ℕ), Problem.inCube L n = Set.univ.pi fun x => bigCube L
  have r (n) : volume.restrict (Problem.inCube L n) = .pi fun _ => volume.restrict (bigCube L) := by rw [s, volume_pi, Measure.restrict_pi_pi]
  --> r : ∀ (n : ℕ), volume.restrict (Problem.inCube L n) = Measure.pi fun x => volume.restrict (bigCube L)
  have e (v : Pot X) : HasSum (fun n : ℕ => (6 : ℝ) ^ n / n.factorial * ∫ x in Problem.inCube L n, W v (List.ofFn fun i => q (x i)))
      (Zp v fun y => 6 * ((volume.restrict (bigCube L)).map q).real {y}) := by
    refine HasSum.congr_fun (Bdd.hasLP (F := W v) (by fun_prop) _) fun n => ?_
    --> n : ℕ  ⊢ … = iter (fun y => …) n (W v) / ↑n.factorial
    rw [r, ← integral_map (φ := fun (x : Fin n → R3) i => q (x i)) (f := fun y => W v (List.ofFn y)) (Measurable.aemeasurable (by fun_prop)) .of_discrete,
      Measure.pi_map_pi fun _ => m.aemeasurable, integral_fintype .of_finite, iter_eq, div_mul_eq_mul_div]
    --> ⊢ (6 ^ n * ∑ x, (Measure.pi fun i => Measure.map q (volume.restrict (bigCube L))).real {x} • W v ↑(List.ofFn x)) / ↑n.factorial = (∑ y, (∏ i, 6 * … {y i}) * W v ↑(List.ofFn y)) / ↑n.factorial
    simp [Measure.real, prod_mul_distrib, mul_sum, mul_assoc]
  have i1 (v : Pot X) (n) : IntegrableOn (fun x => W v (List.ofFn fun i => q (x i))) (Problem.inCube L n) := by
    rw [IntegrableOn, r]
    --> ⊢ Integrable (fun x => W v ↑(List.ofFn fun i => q (x i))) (Measure.pi fun x => volume.restrict (bigCube L))
    exact Integrable.comp_measurable (f := fun (x : Fin n → R3) i => q (x i)) (g := fun y => W v (List.ofFn y)) .of_finite (by fun_prop)
  have c (n) : IsCompact (Problem.inCube L n) := s n ▸ isCompact_univ_pi fun _ => isCompact_Icc
  have i2 (n) : IntegrableOn (fun x => exp (-Problem.energy x)) (Problem.inCube L n) :=
    ContinuousOn.integrableOn_compact (c n) (by unfold Problem.energy Problem.repulsion; /-> n : ℕ  ⊢ ContinuousOn (fun x => rexp (-∑ j, ∑ i < j, rexp (-∑ k, (x i k - x j k) ^ 2))) (Problem.inCube L n) -/ fun_prop)
  have k {a b c : ℕ → ℝ} {A C} (ha : HasSum a A) (hc : HasSum c C) (h0 : ∀ n, 0 ≤ b n) (h1 : ∀ n, a n ≤ b n) (h2 : ∀ n, b n ≤ c n) :
      A ≤ ∑' n, b n ∧ ∑' n, b n ≤ C :=
    have := (hc.summable.of_nonneg_of_le h0 h2).hasSum; ⟨hasSum_le h1 ha this, hasSum_le h2 this hc⟩
  refine k (e v) (e u) (fun _ => by positivity) ?_ ?_ <;> intro n <;>
    refine mul_le_mul_of_nonneg_left (setIntegral_mono_on (by simp only [i1, i2]) (by simp only [i1, i2]) (c n).measurableSet fun x hx => ?_) (by positivity) <;>
    rw [W, En_ofFn, Problem.energy] <;> rw [s] at hx <;> gcongr
  --> n : ℕ;  x : Fin n → Problem.Point;  hx : x ∈ Set.univ.pi fun x => bigCube L;  j : Fin n
  --> a✝¹ : j ∈ univ;  i : Fin n;  a✝ : i ∈ Iio j
  --> ⊢ Problem.repulsion (x i) (x j) ≤ v.v (q (x i)) (q (x j))
  exacts [(h _ (hx _ trivial) _ (hx _ trivial)).2, (h _ (hx _ trivial) _ (hx _ trivial)).1]

namespace Grid
variable (g : Grid)
def rnd (x : R3) : g.X := fun i => (⌊x i / (g.ℓ / g.N)⌋ : ℤ)

theorem cube_near {L : ℕ} {d : ℝ} (d0 : 0 ≤ d) (hL : L < g.ℓ)
    (h : ∀ x ∈ bigCube L, ∀ y ∈ bigCube L, |g.pot (g.rnd x) (g.rnd y) - gr (x - y)| ≤ d) :
    |log (Problem.partition L) - log (Zp g.pot (g.lam 0))| ≤ 6 * (g.ℓ ^ 3 - L ^ 3) + 18 * L ^ 6 * d := by
  have m : Measurable g.rnd := measurable_pi_lambda _ fun i => measurable_from_top.comp ((measurable_pi_apply i).div_const _).floor
  let D : Pot g.X := ⟨fun _ _ => d, fun _ _ => rfl, fun _ _ => d0⟩
  let u : Pot g.X := ⟨fun x y => max (g.pot x y - d) 0, fun x y => by rw [g.pot.symm], by simp⟩
  obtain ⟨a, b⟩ := sandwich L m u (g.pot.add D) fun x i y j => by
    --> x : R3;  i : x ∈ bigCube L;  y : R3;  j : y ∈ bigCube L
    --> ⊢ u.v (g.rnd x) (g.rnd y) ≤ gr (x - y) ∧ gr (x - y) ≤ (g.pot.add D).v (g.rnd x) (g.rnd y)
    have := abs_le.1 (h x i y j)
    --> this : -d ≤ g.pot.v (g.rnd x) (g.rnd y) - gr (x - y) ∧ g.pot.v (g.rnd x) (g.rnd y) - gr (x - y) ≤ d
    exact ⟨max_le (by linarith) (gr_pos _).le, by simp only [Pot.add, D]; /-> ⊢ gr (x - y) ≤ g.pot.v (g.rnd x) (g.rnd y) + d -/ linarith⟩
  --> a : (Zp (g.pot.add D) fun y => 6 * (Measure.map g.rnd (volume.restrict (bigCube L))).real {y}) ≤ Problem.partition L
  --> b : Problem.partition L ≤ Zp u fun y => 6 * (Measure.map g.rnd (volume.restrict (bigCube L))).real {y}
  have : IsFiniteMeasure (volume.restrict (bigCube L)) := isFiniteMeasure_restrict.2 measure_Icc_lt_top.ne
  set l := fun y => 6 * ((volume.restrict (bigCube L)).map g.rnd).real {y}
  have l0 (y) : 0 ≤ l y := by positivity
  have S : ∑ y, l y = 6 * L ^ 3 := by simp [l, ← mul_sum]; /-> ⊢ (Measure.map g.rnd (volume.restrict (bigCube L))).real Set.univ = ↑L ^ 3 -/ simp [Measure.real, m, bigCube, volume_Icc_pi]
  have p : 0 < g.ℓ / g.N := div_pos g.l0 (by simp [NeZero.pos])
  have le (y) : l y ≤ g.lam 0 y := by
    unfold l
    --> ⊢ 6 * (Measure.map g.rnd (volume.restrict (bigCube L))).real {y} ≤ g.lam 0 y
    grw [map_measureReal_apply m (by simp), measureReal_restrict_apply (m (by simp)),
      measureReal_mono (s₂ := Set.Icc (fun i => (y i).val * (g.ℓ / g.N)) fun i => ((y i).val + 1) * (g.ℓ / g.N)) ?_ measure_Icc_lt_top.ne]
    --> ⊢ 6 * volume.real (Set.Icc (fun i => ↑(y i).val * (g.ℓ / ↑g.N)) fun i => (↑(y i).val + 1) * (g.ℓ / ↑g.N)) ≤ g.lam 0 y
    · simp [Measure.real, volume_Icc_pi, add_mul, p.le, lam]; /-> ⊢ 6 * (g.ℓ / ↑g.N) ^ 3 ≤ 6 * g.ℓ ^ 3 * (↑g.N ^ 3)⁻¹ -/ exact le_of_eq (by ring)
    --> ⊢ g.rnd ⁻¹' {y} ∩ bigCube L ⊆ Set.Icc (fun i => ↑(y i).val * (g.ℓ / ↑g.N)) fun i => (↑(y i).val + 1) * (g.ℓ / ↑g.N)
    rintro x ⟨rfl, x0, x1⟩
    --> x : Fin 3 → ℝ;  x0 : 0 ≤ x;  x1 : x ≤ fun x => ↑L
    --> ⊢ x ∈ Set.Icc (fun i => ↑(g.rnd x i).val * (g.ℓ / ↑g.N)) fun i => (↑(g.rnd x i).val + 1) * (g.ℓ / ↑g.N)
    have this (i) : ((g.rnd x i).val : ℝ) = ⌊x i / (g.ℓ / g.N)⌋ := by
      rw [← Int.cast_natCast, rnd, ZMod.val_intCast, Int.emod_eq_of_lt (Int.floor_nonneg.2 (div_nonneg (x0 i) p.le))]
      --> ⊢ ⌊x i / (g.ℓ / ↑g.N)⌋ < ↑g.N
      simpa [Int.floor_lt, div_lt_iff₀ p, mul_div_cancel₀, NeZero.ne] using (x1 i).trans_lt hL
    simp [Pi.le_def, this, ← le_div_iff₀ p, ← div_le_iff₀ p, Int.floor_le, (Int.lt_floor_add_one _).le, -ZMod.natCast_val]
  have h1 := Zp_perturb (v := u) (u := g.pot) D l0 fun _ _ => sub_le_iff_le_add.1 (le_max_left _ _)
  --> h1 : log (Zp u l) ≤ log (Zp g.pot l) + ∑ x, ∑ y, l x * l y * D.v x y / 2
  have h2 := Zp_perturb (v := g.pot) (u := g.pot.add D) D l0 fun _ _ => le_rfl
  --> h2 : log (Zp g.pot l) ≤ log (Zp (g.pot.add D) l) + ∑ x, ∑ y, l x * l y * D.v x y / 2
  have h3 := log_le_log (Zp_pos _ fun y => (l0 y).trans (le y)) (Zp_le g.pot l0 le)
  --> h3 : log (Zp g.pot (g.lam 0)) ≤ log (rexp (∑ x, (g.lam 0 x - l x)) * Zp g.pot l)
  simp only [D, ← sum_div, ← sum_mul, ← mul_sum, S] at h1 h2
  --> h1 : log (Zp u l) ≤ log (Zp g.pot l) + 6 * ↑L ^ 3 * (6 * ↑L ^ 3) * d / 2
  --> h2 : log (Zp g.pot l) ≤ log (Zp (g.pot.add { v := fun x x_1 => d, symm := ⋯, nonneg := ⋯ }) l) + 6 * ↑L ^ 3 * (6 * ↑L ^ 3) * d / 2
  rw [log_mul (exp_ne_zero _) (Zp_pos _ l0).ne', log_exp, sum_sub_distrib, S, sum_lam] at h3
  --> h3 : log (Zp g.pot (g.lam 0)) ≤ 6 * g.ℓ ^ 3 - 6 * ↑L ^ 3 + log (Zp g.pot l)
  have z := Zp_pos (g.pot.add D) l0
  --> z : 0 < Zp (g.pot.add D) l
  rw [abs_le]; /-> ⊢ -(6 * (g.ℓ ^ 3 - ↑L ^ 3) + 18 * ↑L ^ 6 * d) ≤ … ∧ log (Problem.partition L) - log (Zp g.pot (g.lam 0)) ≤ … -/ constructor <;> linarith [log_le_log z a, log_le_log (z.trans_le a) b, log_le_log (Zp_pos _ l0) (Zp_mono g.pot l0 le)]

theorem pos_rnd (x) : dist (g.pos (g.rnd x)) (toT (g.ℓ⁻¹ • x)) ≤ 1 / g.K := by
  have p : (0 : ℝ) < g.N := by simp [NeZero.pos]
  have := g.K0
  --> this : 0 < g.K
  refine (dist_pi_le_iff (by positivity)).2 fun i => ?_
  --> i : Fin 3  ⊢ dist (g.pos (g.rnd x) i) (toT (g.ℓ⁻¹ • x) i) ≤ 1 / ↑g.K
  rw [dist_eq_norm', show g.pos (g.rnd x) i = _ from ZMod.toAddCircle_intCast _, toT_apply, ← AddCircle.coe_sub]
  --> ⊢ ‖↑((g.ℓ⁻¹ • x) i - ↑⌊x i / (g.ℓ / ↑g.N)⌋ / ↑g.N)‖ ≤ 1 / ↑g.K
  grw [QuotientAddGroup.norm_mk_le_norm, show (g.ℓ⁻¹ • x) i = x i / (g.ℓ / g.N) / g.N by simp; field_simp, ← sub_div, norm_div,
    Int.self_sub_floor, norm_eq_abs, Int.abs_fract, Int.fract_lt_one, Real.norm_natCast]
  --> ⊢ 1 / ↑g.N ≤ 1 / ↑g.K
  gcongr; simp [N, *]; /-> ⊢ 1 ≤ 2 * g.n -/ linarith [g.n0]

theorem refine {δ : ℝ} (d0 : 0 < δ) : ∃ (K : ℕ) (K0 : 0 < K), letI g' : Grid := {g with K, K0}
    ∀ x y, |g'.pot (g'.rnd x) (g'.rnd y) - per g.ℓ gr (toT (g.ℓ⁻¹ • (x - y)))| ≤ δ := by
  obtain ⟨ε, e0, h⟩ := Metric.uniformContinuous_iff.1 (CompactSpace.uniformContinuous_of_continuous (FT.gr.cont g.l0)) δ d0
  --> ε : ℝ;  e0 : ε > 0;  h : ∀ ⦃a b : T3⦄, dist a b < ε → dist (per g.ℓ gr a) (per g.ℓ gr b) < δ
  obtain ⟨K, k⟩ := exists_nat_one_div_lt (half_pos e0)
  --> K : ℕ;  k : 1 / (↑K + 1) < ε / 2
  refine ⟨K + 1, K.succ_pos, fun x y => (h ?_).le⟩
  --> x y : R3
  --> ⊢ dist ({ h := g.h, n := g.n, K := K + 1, h0 := ⋯, n0 := ⋯, K0 := ⋯ }.pos ({ h := g.h, n := g.n, K := K + 1, h0 := ⋯, n0 := ⋯, K0 := ⋯ }.rnd x) - { h := g.h, n := g.n, K := K + 1, h0 := ⋯, n0 := ⋯, K0 := ⋯ }.pos ({ h := g.h, n := g.n, K := K + 1, h0 := ⋯, n0 := ⋯, K0 := ⋯ }.rnd y)) (toT (g.ℓ⁻¹ • (x - y))) < ε
  have := pos_rnd {g with K := K + 1, K0 := K.succ_pos}
  --> this : ∀ (x : R3), dist ({ h := g.h, n := g.n, K := K + 1, h0 := ⋯, n0 := ⋯, K0 := ⋯ }.pos ({ h := g.h, n := g.n, K := K + 1, h0 := ⋯, n0 := ⋯, K0 := ⋯ }.rnd x)) (toT ({ h := g.h, n := g.n, K := K + 1, h0 := ⋯, n0 := ⋯, K0 := ⋯ }.ℓ⁻¹ • x)) ≤ 1 / ↑{ h := g.h, n := g.n, K := K + 1, h0 := ⋯, n0 := ⋯, K0 := ⋯ }.K
  rw [smul_sub, map_sub]
  --> ⊢ dist … (toT (g.ℓ⁻¹ • x) - toT (g.ℓ⁻¹ • y)) < ε
  exact (dist_sub_sub_le_of_le (this x) (this y)).trans_lt (by push_cast; /-> ⊢ 1 / (↑K + 1) + 1 / (↑K + 1) < ε -/ linarith)
end Grid

theorem value_mem {h a b : ℝ} {M : ℕ} (h0 : 0 < h) (M0 : 0 < M)
    (H : ∀ᶠ g in big h, M ∣ g.n → log (Zp g.pot (g.lam 0)) / g.ℓ ^ 3 ∈ Set.Icc a b) : value ∈ Set.Icc a b := by
  let E (c r : ℝ) := 6 * (r ^ 3 - 1) + 36 * (c - 1)
  suffices ∀ c > 1, value ∈ Set.Icc (a * c ^ 3 - E c c - (c - 1)) (b * c ^ 3 + E c c + (c - 1)) by
    --> this : ∀ c > 1, value ∈ Set.Icc (a * c ^ 3 - E c c - (c - 1)) (b * c ^ 3 + E c c + (c - 1))
    have k {f : ℝ → ℝ} (h : Continuous f) := (h.continuousWithinAt (s := .Ioi 1) (x := 1)).tendsto
    --> k : ∀ {f : ℝ → ℝ}, Continuous f → Tendsto f (𝓝[>] 1) (𝓝 (f 1))
    have := eventually_and.1 (eventually_nhdsWithin_of_forall (s := .Ioi 1) (a := 1) this)
    --> this : (∀ᶠ (x : ℝ) in 𝓝[>] 1, a * x ^ 3 - E x x - (x - 1) ≤ value) ∧ ∀ᶠ (x : ℝ) in 𝓝[>] 1, value ≤ b * x ^ 3 + E x x + (x - 1)
    simpa [E] using And.intro (le_of_tendsto (k (by fun_prop)) this.1) (ge_of_tendsto (k (by fun_prop)) this.2)
  intro c c1
  --> c : ℝ;  c1 : c > 1
  have c0 := sub_pos.2 c1
  --> c0 : 0 < c - 1
  let G (L K K0) : Grid := ⟨h, M * (⌊c / (2 * h * M) * (L : ℕ)⌋₊ + 1), K, h0, by positivity, K0⟩
  have T : Tendsto (fun L => (G L 1 one_pos).ℓ / L) atTop (𝓝 c) := by
    convert (((tendsto_nat_floor_mul_div_atTop (a := c / (2 * h * M)) (by positivity)).add tendsto_inv_atTop_zero).const_mul (2 * h * M)).comp
      tendsto_natCast_atTop_atTop using 2 <;> simp [G, Grid.ℓ] <;> field_simp
  have I := tendsto_natCast_atTop_atTop.num (by positivity) T
  --> I : Tendsto (fun x => (G x 1 ⋯).ℓ) atTop atTop
  suffices k : ∀ᶠ L in atTop, log (Problem.partition L) / L ^ 3 ∈ Set.Icc (a * c ^ 3 - E c c - (c - 1)) (b * c ^ 3 + E c c + (c - 1)) from
    have k := eventually_and.1 k
    ⟨le_limsup_of_frequently_le k.1.frequently ⟨_, k.2⟩, limsup_le_of_le (.of_frequently_ge k.1.frequently) k.2⟩
  --> ⊢ ∀ᶠ (L : ℕ) in atTop, log (Problem.partition L) / ↑L ^ 3 ∈ …
  obtain ⟨r, r1, rc⟩ := exists_between c1
  --> r : ℝ;  r1 : 1 < r;  rc : r < c
  filter_upwards [I.eventually (eventually_comap.1 (eventually_inf_principal.1 H)), T.eventually_const_lt rc, eventually_gt_atTop 0,
    I.eventually (Decay.gr.tail (sub_pos.2 (inv_lt_one_of_one_lt₀ r1)) c0),
    (((by fun_prop : Continuous fun r => a * r ^ 3 - E c r).tendsto c).comp T).eventually_const_le (sub_lt_self _ c0),
    (((by fun_prop : Continuous fun r => b * r ^ 3 + E c r).tendsto c).comp T).eventually_le_const (lt_add_of_pos_right _ c0)] with L H hL L0 tl ha hb
  --> L : ℕ
  --> H : ∀ (a_1 : Grid), a_1.ℓ = (G L 1 ⋯).ℓ → a_1.h = h → M ∣ a_1.n → log (Zp a_1.pot (a_1.lam 0)) / a_1.ℓ ^ 3 ∈ Set.Icc a b
  --> hL : r < (G L 1 ⋯).ℓ / ↑L;  L0 : 0 < L
  --> tl : ∀ (x : R3), (∀ (i : Fin 3), |x i| ≤ 1 - (1 - r⁻¹)) → ‖per (G L 1 ⋯).ℓ gr (toT x) - gr ((G L 1 ⋯).ℓ • x)‖ ≤ (c - 1) / (G L 1 ⋯).ℓ ^ 3
  --> ha : a * c ^ 3 - E c c - (c - 1) ≤ ((fun r => a * r ^ 3 - E c r) ∘ fun L => (G L 1 ⋯).ℓ / ↑L) L
  --> hb : ((fun r => b * r ^ 3 + E c r) ∘ fun L => (G L 1 ⋯).ℓ / ↑L) L ≤ b * c ^ 3 + E c c + (c - 1)
  obtain ⟨K, K0, k⟩ := (G L 1 one_pos).refine (div_pos c0 (pow_pos (G L 1 one_pos).l0 3))
  --> K : ℕ;  K0 : 0 < K
  --> k : ∀ (x y : R3), |{ h := (G L 1 ⋯).h, n := (G L 1 ⋯).n, K := K, h0 := ⋯, n0 := ⋯, K0 := K0 }.pot.v ({ h := (G L 1 ⋯).h, n := (G L 1 ⋯).n, K := K, h0 := ⋯, n0 := ⋯, K0 := K0 }.rnd x) ({ h := (G L 1 ⋯).h, n := (G L 1 ⋯).n, K := K, h0 := ⋯, n0 := ⋯, K0 := K0 }.rnd y) - per (G L 1 ⋯).ℓ gr (toT ((G L 1 ⋯).ℓ⁻¹ • (x - y)))| ≤ (c - 1) / (G L 1 ⋯).ℓ ^ 3
  replace H := H (G L K K0) rfl rfl (dvd_mul_right _ _)
  --> H : log (Zp (G L K K0).pot ((G L K K0).lam 0)) / (G L K K0).ℓ ^ 3 ∈ Set.Icc a b
  change ∀ x y, |(G L K K0).pot ((G L K K0).rnd x) ((G L K K0).rnd y) - _| ≤ _ at k
  --> k : ∀ (x y : R3), |(G L K K0).pot.v ((G L K K0).rnd x) ((G L K K0).rnd y) - …| ≤ (c - 1) / (G L 1 ⋯).ℓ ^ 3
  simp only [Function.comp, E, show (G L 1 one_pos).ℓ = (G L K K0).ℓ from rfl] at k hL tl ha hb
  --> k : ∀ (x y : R3), |… - per (G L K K0).ℓ gr (toT ((G L K K0).ℓ⁻¹ • (x - y)))| ≤ (c - 1) / (G L K K0).ℓ ^ 3
  --> hL : r < (G L K K0).ℓ / ↑L
  --> tl : ∀ (x : R3), … → ‖per (G L K K0).ℓ gr (toT x) - gr ((G L K K0).ℓ • x)‖ ≤ (c - 1) / (G L K K0).ℓ ^ 3
  --> ha : a * c ^ 3 - (6 * (c ^ 3 - 1) + 36 * (c - 1)) - (c - 1) ≤ a * ((G L K K0).ℓ / ↑L) ^ 3 - (6 * (((G L K K0).ℓ / ↑L) ^ 3 - 1) + 36 * (c - 1))
  --> hb : b * ((G L K K0).ℓ / ↑L) ^ 3 + (6 * (((G L K K0).ℓ / ↑L) ^ 3 - 1) + 36 * (c - 1)) ≤ b * c ^ 3 + (6 * (c ^ 3 - 1) + 36 * (c - 1)) + (c - 1)
  generalize G L K K0 = g at *
  --> g : Grid;  H : log (Zp g.pot (g.lam 0)) / g.ℓ ^ 3 ∈ Set.Icc a b
  --> k : ∀ (x y : R3), |g.pot.v (g.rnd x) (g.rnd y) - per g.ℓ gr (toT (g.ℓ⁻¹ • (x - y)))| ≤ (c - 1) / g.ℓ ^ 3
  --> hL : r < g.ℓ / ↑L
  --> tl : ∀ (x : R3), (∀ (i : Fin 3), |x i| ≤ 1 - (1 - r⁻¹)) → ‖per g.ℓ gr (toT x) - gr (g.ℓ • x)‖ ≤ (c - 1) / g.ℓ ^ 3
  --> ha : … ≤ a * (g.ℓ / ↑L) ^ 3 - (6 * ((g.ℓ / ↑L) ^ 3 - 1) + 36 * (c - 1))
  --> hb : b * (g.ℓ / ↑L) ^ 3 + (6 * ((g.ℓ / ↑L) ^ 3 - 1) + 36 * (c - 1)) ≤ …
  have l0 := g.l0
  --> l0 : 0 < g.ℓ
  rw [lt_div_iff₀ (by positivity)] at hL
  --> hL : r * ↑L < g.ℓ
  have N := g.cube_near (L := L) (d := (c - 1) / g.ℓ ^ 3 + (c - 1) / g.ℓ ^ 3) (by positivity) (by nlinarith) fun x i y j => by
    --> x : R3;  i : x ∈ bigCube L;  y : R3;  j : y ∈ bigCube L
    --> ⊢ |g.pot.v (g.rnd x) (g.rnd y) - gr (x - y)| ≤ (c - 1) / g.ℓ ^ 3 + (c - 1) / g.ℓ ^ 3
    refine (abs_sub_le _ _ _).trans (add_le_add (k x y) ((le_of_eq (by simp [l0.ne'])).trans (tl (g.ℓ⁻¹ • (x - y)) fun n => ?_)))
    --> n : Fin 3  ⊢ |(g.ℓ⁻¹ • (x - y)) n| ≤ 1 - (1 - r⁻¹)
    simp [abs_of_pos l0]
    --> ⊢ g.ℓ⁻¹ * |x n - y n| ≤ r⁻¹
    grw [abs_sub_le_of_nonneg_of_le (i.1 n) (i.2 n) (j.1 n) (j.2 n), ← hL]; field_simp; rfl
  --> N : |log (Problem.partition L) - log (Zp g.pot (g.lam 0))| ≤ 6 * (g.ℓ ^ 3 - ↑L ^ 3) + 18 * ↑L ^ 6 * ((c - 1) / g.ℓ ^ 3 + (c - 1) / g.ℓ ^ 3)
  replace N := abs_le.1 <| N.trans (show _ ≤ 6 * (g.ℓ ^ 3 - L ^ 3) + 36 * (c - 1) * L ^ 3 by
    rw [add_le_add_iff_left]; grw [← hL, ← r1]; field_simp; /-> ⊢ 18 * (1 + 1) ≤ 36 -/ norm_num)
  --> N : -(6 * (g.ℓ ^ 3 - ↑L ^ 3) + 36 * (c - 1) * ↑L ^ 3) ≤ … ∧ log (Problem.partition L) - log (Zp g.pot (g.lam 0)) ≤ 6 * (g.ℓ ^ 3 - ↑L ^ 3) + 36 * (c - 1) * ↑L ^ 3
  rw [Set.mem_Icc, le_div_iff₀ (by positivity), div_le_iff₀ (by positivity)] at H
  --> H : a * g.ℓ ^ 3 ≤ log (Zp g.pot (g.lam 0)) ∧ log (Zp g.pot (g.lam 0)) ≤ b * g.ℓ ^ 3
  refine ⟨ha.trans ?_, le_trans ?_ hb⟩ <;> field_simp <;> linarith only [N.1, N.2, H.1, H.2]

end
end GC

end
section

/-! The field dynamics (thin, then resample what is missing) contracts translation invariant functions. -/
namespace GC
noncomputable section
open Finset Real Filter Topology
variable {X ι : Type*} {F G : Multiset X → ℝ} {ε z c : ℝ}

def Th2 (ε : ℝ) (H : Multiset X → Multiset X → ℝ) (η : Multiset X) : ℝ :=
  (η.antidiagonal.map fun p => (1 - ε) ^ p.1.card * ε ^ p.2.card * H p.1 p.2).sum
@[simp] theorem Th2_zero (H : Multiset X → _) : Th2 ε H 0 = H 0 0 := by simp [Th2]
@[simp] theorem Th2_cons (H) (x : X) (η) : Th2 ε H (x ::ₘ η) =
    (1 - ε) * Th2 ε (fun ξ η => H (x ::ₘ ξ) η) η + ε * Th2 ε (fun ξ η => H ξ (x ::ₘ η)) η := by
  rw [add_comm]; simp [Th2, ← Multiset.sum_map_mul_left]; congr 3 <;> sring

/-- Deletes each particle with probability `ε`. -/
def Th (ε : ℝ) (G : Multiset X → ℝ) : Multiset X → ℝ := Th2 ε fun ξ _ => G ξ
@[simp] theorem Th_zero : Th ε G 0 = G 0 := Th2_zero _
@[simp] theorem Th_cons (x η) : Th ε G (x ::ₘ η) = (1 - ε) * Th ε (fun ξ => G (x ::ₘ ξ)) η + ε * Th ε G η := Th2_cons _ _ _
theorem Th_map (p : ι → X) (η : Multiset ι) : Th ε G (η.map p) = Th ε (fun ξ => G (ξ.map p)) η := by
  induction η using Multiset.induction generalizing G <;> simp [*]
theorem Th_add (η η') : Th ε G (η + η') = Th ε (fun ξ => Th ε (fun ξ' => G (ξ + ξ')) η') η := by
  induction η using Multiset.induction generalizing G <;> simp [*]
theorem Th_const (c : ℝ) (η : Multiset X) : Th ε (fun _ => c) η = c := by
  induction η using Multiset.induction <;> simp [*, sub_mul]
theorem Th_mono (e0 : 0 ≤ ε) (e1 : ε ≤ 1) {η} (h : ∀ ξ, F ξ ≤ G ξ) : Th ε F η ≤ Th ε G η := by
  have := sub_nonneg.2 e1
  --> this : 0 ≤ 1 - ε
  induction η using Multiset.induction generalizing F G with
  --> ⊢ Th ε F 0 ≤ Th ε G 0
  | empty => simp [h]
  --> x : X;  ih : ∀ {F G : Multiset X → ℝ}, (∀ (ξ : Multiset X), F ξ ≤ G ξ) → Th ε F η ≤ Th ε G η
  --> ⊢ Th ε F (x ::ₘ η) ≤ Th ε G (x ::ₘ η)
  | cons x η ih => grw [Th_cons, Th_cons, ih h, ih fun ξ => h (x ::ₘ ξ)]
theorem Bdd.Th (e0 : 0 ≤ ε) (e1 : ε ≤ 1) (h : Bdd G) : Bdd (Th ε G) := h.imp fun C h η =>
  abs_le.2 ⟨(Th_const _ η).ge.trans (Th_mono e0 e1 fun ξ => neg_le_of_abs_le (h ξ)),
    (Th_mono e0 e1 fun ξ => le_of_abs_le (h ξ)).trans (Th_const _ η).le⟩

variable [Fintype X] (v : Pot X)

def th (c : ℝ) (F : Multiset X → ℝ) (ξ : Multiset X) : ℝ := LP (fun _ => c) fun η => F (ξ + η)
/-- Adds a gas of activity `c` to the particles `ξ`. -/
def fill (c : ℝ) (F : Multiset X → ℝ) (ξ : Multiset X) : ℝ := th c (fun η => W v η * F η) ξ / th c (W v) ξ

theorem LP_Th (hF : Bdd F := by fun_prop) (hG : Bdd G := by fun_prop) :
    LP (fun _ => z) (fun η => F η * Th ε G η) = LP (fun _ => (1 - ε) * z) fun ξ => th (ε * z) F ξ * G ξ := by
  simp only [th, ← LP_mul']
  --> ⊢ … = LP (fun x => (1 - ε) * z) fun ξ => LP (fun x => ε * z) fun η => F (ξ + η) * G ξ
  rw [LP_double _, LP]; clear hF hG
  --> ⊢ ∑' (n : ℕ), (iter (fun x => z) n fun η => F η * Th ε G η) / ↑n.factorial = ∑' (n : ℕ), (iter2 (fun x => (1 - ε) * z) (fun x => ε * z) n fun ξ η => F (ξ + η) * G ξ) / ↑n.factorial
  congr! 3 with n
  --> n : ℕ  ⊢ … = iter2 (fun x => (1 - ε) * z) (fun x => ε * z) n fun ξ η => F (ξ + η) * G ξ
  induction n generalizing F G with
  --> ⊢ (iter (fun x => z) 0 fun η => F η * Th ε G η) = iter2 (fun x => (1 - ε) * z) (fun x => ε * z) 0 fun ξ η => F (ξ + η) * G ξ
  | zero => simp [iter, iter2]
  | succ n ih =>
    --> ih : ∀ {F G : Multiset X → ℝ}, (iter (fun x => z) n fun η => F η * Th ε G η) = iter2 (fun x => (1 - ε) * z) (fun x => ε * z) n fun ξ η => F (ξ + η) * G ξ
    --> ⊢ (iter (fun x => z) (n + 1) fun η => F η * Th ε G η) = iter2 (fun x => (1 - ε) * z) (fun x => ε * z) (n + 1) fun ξ η => F (ξ + η) * G ξ
    simp only [iter, iter2_succ, Th_cons, mul_add, mul_left_comm (F _), iter_add, iter_mul, ih, Multiset.cons_add, Multiset.add_cons]
    --> ⊢ ∑ x, (z * ((1 - ε) * iter2 (fun x => (1 - ε) * z) (fun x => ε * z) n fun ξ η => F (x ::ₘ (ξ + η)) * G (x ::ₘ ξ)) + z * (ε * iter2 (fun x => (1 - ε) * z) (fun x => ε * z) n fun ξ η => F (x ::ₘ (ξ + η)) * G ξ)) = ∑ x, (((1 - ε) * z * iter2 (fun x => (1 - ε) * z) (fun x => ε * z) n fun ξ η => F (x ::ₘ (ξ + η)) * G (x ::ₘ ξ)) + ε * z * iter2 (fun x => (1 - ε) * z) (fun x => ε * z) n fun ξ η => F (x ::ₘ (ξ + η)) * G ξ)
    sring

theorem LP_th (hF : Bdd F := by fun_prop) : LP (fun _ => (1 - ε) * z) (th (ε * z) F) = LP (fun _ => z) F := by
  unfold th; rw [← LP_split]; congr! 2; /-> x✝ : X  ⊢ (1 - ε) * z + ε * z = z -/ ring
theorem th_cons (x ξ) : th c F (x ::ₘ ξ) = th c (fun η => F (x ::ₘ η)) ξ := by simp [th]
theorem th_pos (h : 0 ≤ c) (ξ) : 0 < th c (W v) ξ := LP_pos (fun _ => h) fun _ => W_pos _ _
theorem th_fill (h : 0 ≤ c) (ξ) : th c (W v) ξ * fill v c F ξ = th c (fun η => W v η * F η) ξ :=
  mul_div_cancel₀ _ (th_pos v h ξ).ne'

@[fun_prop] theorem Bdd.th {c : ι → ℝ} (hc : Bdd c) (h : Bdd F) (g : ι → Multiset X) : Bdd fun i => th (c i) F (g i) :=
  let ⟨C, h⟩ := h; let ⟨D, k⟩ := hc
  ⟨exp (∑ _ : X, D) * C, fun i => (LP_abs fun _ => h _).trans (by have := (abs_nonneg _).trans (h 0); gcongr; /-> this : 0 ≤ C;  x : X;  a✝ : x ∈ univ  ⊢ |c i| ≤ D -/ exact k i)⟩

theorem Bdd.fill {c : ι → ℝ} (hc : ∀ i, 0 ≤ c i) (hF : Bdd F) (g : ι → Multiset X) : Bdd fun i => fill v (c i) F (g i) := by
  refine hF.imp fun C h i => abs_le.2 ⟨(le_div_iff₀' (th_pos v (hc i) _)).2 ?_, (div_le_iff₀' (th_pos v (hc i) _)).2 ?_⟩ <;>
    simp only [GC.th, ← LP_mul'] <;> refine LP_mono (fun _ => hc i) fun η => mul_le_mul_of_nonneg_left ?_ (W_pos _ _).le <;>
    simp [abs_le.1 (h _)]

theorem LP_deriv_param {L : ℝ → X → ℝ} {l' : X → ℝ} {H H' : ℝ → Multiset X → ℝ} (e0 : 0 < ε) (e1 : ε < 1)
    (hl : ∀ x, HasDerivAt (L · x) (l' x) ε) (h : ∀ t ∈ unitInterval, ∀ η, HasDerivAt (H · η) (H' t η) t) (b : Bdd (H ε))
    (b' : Bdd fun p : unitInterval × _ => H' p.1 p.2) :
    HasDerivAt (fun t => LP (L t) (H t)) (∑ x, l' x * LP (L ε) (fun η => H ε (x ::ₘ η)) + LP (L ε) (H' ε)) ε := by
  obtain ⟨C, k⟩ := b'
  --> C : ℝ;  k : ∀ (a : ↑unitInterval × Multiset X), |(fun p => H' (↑p.1) p.2) a| ≤ C
  have i : ε ∈ unitInterval := ⟨e0.le, e1.le⟩
  have B : ∀ᶠ t in 𝓝[≠] ε, ∀ η, |slope (H · η) ε t| ≤ C := by
    filter_upwards [nhdsWithin_le_nhds (Icc_mem_nhds e0 e1), self_mem_nhdsWithin] with t j n η
    --> t : ℝ;  j : t ∈ Set.Icc 0 1;  n : t ∈ {ε}ᶜ;  η : Multiset X
    rw [slope_def_field, abs_div, div_le_iff₀ (abs_sub_pos.2 n)]
    --> ⊢ |H t η - H ε η| ≤ C * |t - ε|
    exact (convex_Icc (0 : ℝ) 1).norm_image_sub_le_of_norm_hasDerivWithin_le (fun t j => (h t j η).hasDerivWithinAt)
      (fun t j => k (⟨t, j⟩, η)) i j
  refine hasDerivAt_iff_tendsto_slope.2 <| ((LP_deriv hl b).tendsto_slope.add <|
    LP_tendsto (fun x => (hl x).continuousAt.continuousWithinAt) (fun η => (h ε i η).tendsto_slope) B).congr' ?_
  --> ⊢ (fun x => slope (fun s => LP (L s) (H ε)) ε x + LP (L x) fun η => slope (fun x => H x η) ε x) =ᶠ[𝓝[≠] ε] slope (fun t => LP (L t) (H t)) ε
  filter_upwards [B, self_mem_nhdsWithin] with t B n
  --> t : ℝ;  B : ∀ (η : Multiset X), |slope (fun x => H x η) ε t| ≤ C;  n : t ∈ {ε}ᶜ
  --> ⊢ (slope (fun s => LP (L s) (H ε)) ε t + LP (L t) fun η => slope (fun x => H x η) ε t) = slope (fun t => LP (L t) (H t)) ε t
  have B : Bdd fun η => slope (H · η) ε t := ⟨C, B⟩
  have n : t - ε ≠ 0 := sub_ne_zero.2 n
  rw [slope_def_field, slope_def_field, LP_ext (F := H t) (G := fun η => H ε η + (t - ε) * slope (H · η) ε t)
    fun η => by rw [slope_def_field]; field_simp; ring, LP_add b ((Bdd.const _).mul B), LP_mul]
  --> ⊢ ((LP (L t) (H ε) - LP (L ε) (H ε)) / (t - ε) + …) = ((LP (L t) (H ε) + (t - ε) * LP (L t) fun a => slope (fun x => H x a) ε t) - LP (L ε) (H ε)) / (t - ε)
  field_simp; /-> ⊢ (LP (L t) (H ε) - LP (L ε) (H ε) + (t - ε) * …) = (LP (L t) (H ε) + (t - ε) * LP (L t) fun η => slope (fun x => H x η) ε t) - LP (L ε) (H ε) -/ ring

theorem fill_deriv (hz : 0 < z) (e0 : 0 < ε) (e1 : ε < 1) (hF : Bdd F) :
    HasDerivAt (fun ε => LP (fun _ => (1 - ε) * z) fun ξ => th (ε * z) (W v) ξ * fill v (ε * z) F ξ ^ 2)
      (-(1 - ε)⁻¹ * Dir (fun _ => (1 - ε) * z) (th (ε * z) (W v)) (fill v (ε * z) F)) ε := by
  have d (F : Multiset X → ℝ) (h : Bdd F) (t ξ) : HasDerivAt (fun t => th (t * z) F ξ) (∑ x, z * th (t * z) F (x ::ₘ ξ)) t :=
    (LP_deriv fun _ => hasDerivAt_mul_const z).congr_deriv (by simp [th])
  have b : Bdd (fill v (ε * z) F) := hF.fill v (fun _ => by positivity) _
  have B := hF.fill v (c := fun p : unitInterval × Multiset X => p.1 * z) fun p => mul_nonneg p.1.2.1 hz.le
  --> B : ∀ (g : ↑unitInterval × Multiset X → Multiset X), Bdd fun i => fill v (↑i.1 * z) F (g i)
  have I : Bdd fun p : unitInterval × Multiset X => p.1 * z := .mul (.of_le 1 (·.1.2.1) (·.1.2.2)) (.const _)
  refine (LP_deriv_param (H' := fun t ξ => ∑ x, z * (th (t * z) (W v) (x ::ₘ ξ) *
    (fill v (t * z) F (x ::ₘ ξ) ^ 2 - (fill v (t * z) F (x ::ₘ ξ) - fill v (t * z) F ξ) ^ 2))) e0 e1
    (fun _ => ((hasDerivAt_id' ε).const_sub 1).mul_const z) (fun t i ξ => ?_) (by fun_prop)
    (.sum _ fun x => .mul (.const _) <| .mul (.th I (by fun_prop) _) <| ((B _).pow 2).sub (((B _).sub (B _)).pow 2))).congr_deriv ?_
  --> t : ℝ;  i : t ∈ unitInterval;  ξ : Multiset X
  --> ⊢ HasDerivAt (fun x => th (x * z) (W v) ξ * fill v (x * z) F ξ ^ 2) (∑ x, z * (th (t * z) (W v) (x ::ₘ ξ) * (fill v (t * z) F (x ::ₘ ξ) ^ 2 - (fill v (t * z) F (x ::ₘ ξ) - fill v (t * z) F ξ) ^ 2))) t
  · have p := th_pos v (mul_nonneg i.1 hz.le)
    --> p : ∀ (ξ : Multiset X), 0 < th (t * z) (W v) ξ
    have d1 := d (W v) (by fun_prop) t ξ
    --> d1 : HasDerivAt (fun t => th (t * z) (W v) ξ) (∑ x, z * th (t * z) (W v) (x ::ₘ ξ)) t
    refine (d1.fun_mul (((d (fun η => W v η * F η) (by fun_prop) t ξ).fun_div d1 (p ξ).ne').fun_pow 2)).congr_deriv ?_
    --> ⊢ (∑ x, z * th (t * z) (W v) (x ::ₘ ξ)) * (th (t * z) (fun η => W v η * F η) ξ / th (t * z) (W v) ξ) ^ 2 + th (t * z) (W v) ξ * (↑2 * (th (t * z) (fun η => W v η * F η) ξ / th (t * z) (W v) ξ) ^ (2 - 1) * (((∑ x, z * th (t * z) (fun η => W v η * F η) (x ::ₘ ξ)) * th (t * z) (W v) ξ - th (t * z) (fun η => W v η * F η) ξ * ∑ x, z * th (t * z) (W v) (x ::ₘ ξ)) / th (t * z) (W v) ξ ^ 2)) = ∑ x, …
    simp only [sum_mul, mul_sum, sum_div, ← sum_sub_distrib, ← sum_add_distrib, fill]
    congr! 1 with x
    --> x : X;  a✝ : x ∈ univ  ⊢ (long)
    have := p ξ; have := p (x ::ₘ ξ)
    --> this✝ : 0 < th (t * z) (W v) ξ;  this : 0 < th (t * z) (W v) (x ::ₘ ξ)  ⊢ (long)
    generalize t * z = c at *
    --> c : ℝ;  p : ∀ (ξ : Multiset X), 0 < th c (W v) ξ
    --> d1 : HasDerivAt (fun t => th (t * z) (W v) ξ) (∑ x, z * th c (W v) (x ::ₘ ξ)) t
    --> this✝ : 0 < th c (W v) ξ;  this : 0 < th c (W v) (x ::ₘ ξ)  ⊢ (long)
    norm_num; field_simp; /-> ⊢ th c (W v) (x ::ₘ ξ) * th c (fun η => W v η * F η) ξ * (th c (W v) (x ::ₘ ξ) * th c (fun η => W v η * F η) ξ + 2 * (th c (W v) ξ * th c (fun η => W v η * F η) (x ::ₘ ξ) - th c (W v) (x ::ₘ ξ) * th c (fun η => W v η * F η) ξ)) = th c (W v) ξ ^ 2 * th c (fun η => W v η * F η) (x ::ₘ ξ) ^ 2 - (th c (W v) ξ * th c (fun η => W v η * F η) (x ::ₘ ξ) - th c (W v) (x ::ₘ ξ) * th c (fun η => W v η * F η) ξ) ^ 2 -/ ring
  --> ⊢ ((∑ x, -1 * z * LP (fun x => (1 - ε) * z) fun η => th (ε * z) (W v) (x ::ₘ η) * fill v (ε * z) F (x ::ₘ η) ^ 2) + LP (fun x => (1 - ε) * z) fun ξ => ∑ x, z * (th (ε * z) (W v) (x ::ₘ ξ) * (fill v (ε * z) F (x ::ₘ ξ) ^ 2 - (fill v (ε * z) F (x ::ₘ ξ) - fill v (ε * z) F ξ) ^ 2))) = -(1 - ε)⁻¹ * …
  · rw [LP_sum, Dir, mul_sum, ← sum_add_distrib]
    --> ⊢ ∑ x, ((-1 * z * …) + LP (fun x => (1 - ε) * z) fun ξ => …) = ∑ i, -(1 - ε)⁻¹ * ((1 - ε) * z * LP (fun x => (1 - ε) * z) fun η => th (ε * z) (W v) (i ::ₘ η) * (fill v (ε * z) F (i ::ₘ η) - fill v (ε * z) F η) ^ 2)
    congr! 1 with x
    --> x : X;  a✝ : x ∈ univ
    --> ⊢ … = -(1 - ε)⁻¹ * ((1 - ε) * z * LP (fun x => (1 - ε) * z) fun η => th (ε * z) (W v) (x ::ₘ η) * (fill v (ε * z) F (x ::ₘ η) - fill v (ε * z) F η) ^ 2)
    simp only [LP_mul, mul_sub (th _ _ _)]
    --> ⊢ (… + z * LP (fun x => (1 - ε) * z) fun η => th (ε * z) (W v) (x ::ₘ η) * fill v (ε * z) F (x ::ₘ η) ^ 2 - …) = -(1 - ε)⁻¹ * ((1 - ε) * z * LP (fun x => (1 - ε) * z) fun η => th (ε * z) (W v) (x ::ₘ η) * (fill v (ε * z) F (x ::ₘ η) - fill v (ε * z) F η) ^ 2)
    rw [LP_sub]
    --> ⊢ … + z * ((LP (fun x => (1 - ε) * z) fun η => …) - …) = -(1 - ε)⁻¹ * ((1 - ε) * z * LP (fun x => (1 - ε) * z) fun η => th (ε * z) (W v) (x ::ₘ η) * (fill v (ε * z) F (x ::ₘ η) - fill v (ε * z) F η) ^ 2)
    simp only [← mul_assoc, neg_mul, inv_mul_cancel₀ (sub_pos.2 e1).ne']; /-> ⊢ -(1 * z * …) + … = -(1 * z * …) -/ ring

theorem curv_th {m β a : ℝ} (h : ∀ t, Form v ⊤ 1 (fun _ => m) t (t ^ 2 * a)) (hz : 0 < z) (m0 : 0 ≤ m) (hβ : z * m ≤ β)
    (β1 : β < 1) (a0 : 0 ≤ a) (e0 : 0 < ε) (e1 : ε < 1) (t) : Curv (fun _ => (1 - ε) * z) (th (ε * z) (W v)) 1 (fun _ => β) t
      fun ξ => t ^ 2 * (a * th (ε * z) (W v) ξ + ∑ x, ε * z * th (ε * z) (W v) (x ::ₘ ξ)) := by
  intro ξ u
  --> ξ : Multiset X;  u : X → ℝ
  --> ⊢ ∑ x, (fun x => (1 - ε) * z) x * th (ε * z) (W v) (x ::ₘ ξ) * (2 * t * u x - 1 x * (fun x => β) x * u x ^ 2) ≤ (fun ξ => …) ξ + ∑ x, ∑ y, 1 x * ((fun x => (1 - ε) * z) x * u x * ((fun x => (1 - ε) * z) y * u y)) * (th (ε * z) (W v) (x ::ₘ ξ) * th (ε * z) (W v) (y ::ₘ ξ) / th (ε * z) (W v) ξ - th (ε * z) (W v) (x ::ₘ y ::ₘ ξ))
  have β0 : 0 ≤ β := le_trans (by positivity) hβ
  obtain ⟨s, hs⟩ : ∃ s, s = 1 - ε := ⟨_, rfl⟩
  obtain ⟨g, hg⟩ : ∃ g, g = 1 - ε * β := ⟨_, rfl⟩
  have s0 : 0 < s := by linarith
  have sg : s ≤ g := by nlinarith
  have g1 : g ≤ 1 := by nlinarith
  have g0 := s0.trans_le sg
  --> g0 : 0 < g
  have l0 (_ : X) : 0 ≤ ε * z := by positivity
  have H := (((h (t * ε / s * g)).curv (β := fun _ => ε * β) l0 (by simp) (by simp) (fun _ => m0)
    fun _ => by grw [mul_assoc, hβ]).pin ξ).lin_le l0 (fun _ => W_pos _ _) (by fun_prop) (by simp) (by fun_prop) u u
    (fun x => g⁻¹ * (u x - t * ε / s * g) ^ 2) fun x w => by dsimp; rw [← hg]; /-> x : X;  w : ℝ  ⊢ u x * w + (1 * w * (u x - g * w) - 2 * (t * ε / s * g) * w) ≤ g⁻¹ * (u x - t * ε / s * g) ^ 2 -/ linarith [quad_le g0 (u x - t * ε / s * g) w]
  simp only [Multiset.add_cons, LP_mul'] at H
  simp only [← Multiset.cons_add, ← th.eq_1] at H
  --> H : ∑ x, ∑ x_1, ε * z * u x * (ε * z * u x_1) * (th (ε * z) (W v) (x ::ₘ x_1 ::ₘ ξ) - th (ε * z) (W v) (x ::ₘ ξ) * th (ε * z) (W v) (x_1 ::ₘ ξ) / th (ε * z) (W v) ξ) ≤ th (ε * z) (W v) ξ * ((t * ε / s * g) ^ 2 * a) + ∑ x, ε * z * th (ε * z) (W v) (x ::ₘ ξ) * (g⁻¹ * (u x - t * ε / s * g) ^ 2 - u x * u x)
  have p := th_pos v (c := ε * z) (by positivity)
  --> p : ∀ (ξ : Multiset X), 0 < th (ε * z) (W v) ξ
  generalize th (ε * z) (W v) = w at *
  --> w : Multiset X → ℝ
  --> H : ∑ x, ∑ x_1, ε * z * u x * (ε * z * u x_1) * (w (x ::ₘ x_1 ::ₘ ξ) - w (x ::ₘ ξ) * w (x_1 ::ₘ ξ) / w ξ) ≤ w ξ * ((t * ε / s * g) ^ 2 * a) + ∑ x, ε * z * w (x ::ₘ ξ) * …
  --> p : ∀ (ξ : Multiset X), 0 < w ξ
  --> ⊢ ∑ x, (fun x => (1 - ε) * z) x * w (x ::ₘ ξ) * … ≤ (fun ξ => t ^ 2 * (a * w ξ + ∑ x, ε * z * w (x ::ₘ ξ))) ξ + ∑ x, ∑ y, … * (w (x ::ₘ ξ) * w (y ::ₘ ξ) / w ξ - w (x ::ₘ y ::ₘ ξ))
  replace H := mul_le_mul_of_nonneg_left H (sq_nonneg (s / ε))
  --> H : (s / ε) ^ 2 * … ≤ (s / ε) ^ 2 * (w ξ * ((t * ε / s * g) ^ 2 * a) + …)
  simp only [mul_add, mul_sum] at H
  --> H : ∑ x, ∑ i, (s / ε) ^ 2 * (ε * z * u x * (ε * z * u i) * (w (x ::ₘ i ::ₘ ξ) - w (x ::ₘ ξ) * w (i ::ₘ ξ) / w ξ)) ≤ (s / ε) ^ 2 * (w ξ * ((t * ε / s * g) ^ 2 * a)) + ∑ i, (s / ε) ^ 2 * (ε * z * w (i ::ₘ ξ) * (g⁻¹ * (u i - t * ε / s * g) ^ 2 - u i * u i))
  simp only [mul_add, mul_sum, ← hs, Pi.one_apply]
  --> ⊢ ∑ x, s * z * w (x ::ₘ ξ) * (2 * t * u x - 1 * β * u x ^ 2) ≤ t ^ 2 * (a * w ξ) + ∑ i, t ^ 2 * (ε * z * w (i ::ₘ ξ)) + ∑ x, ∑ x_1, 1 * (s * z * u x * (s * z * u x_1)) * (w (x ::ₘ ξ) * w (x_1 ::ₘ ξ) / w ξ - w (x ::ₘ x_1 ::ₘ ξ))
  have k {A B C D B' E A' : ℝ} (h : A ≤ B + C) (_ : A' = -A) (_ : B ≤ B') (_ : C + D ≤ E) : D ≤ B' + E + A' := by linarith
  refine k H ?_ ?_ ?_
  --> ⊢ … = -∑ x, ∑ i, (s / ε) ^ 2 * (ε * z * u x * (ε * z * u i) * (w (x ::ₘ i ::ₘ ξ) - w (x ::ₘ ξ) * w (i ::ₘ ξ) / w ξ))
  · simp only [← sum_neg_distrib]; congr! 2; field_simp; /-> x✝¹ : X;  a✝¹ : x✝¹ ∈ univ;  x✝ : X;  a✝ : x✝ ∈ univ  ⊢ u x✝¹ * u x✝ * (w (x✝¹ ::ₘ ξ) * w (x✝ ::ₘ ξ) / w ξ - w (x✝¹ ::ₘ x✝ ::ₘ ξ)) = -(u x✝¹ * u x✝ * (w (x✝¹ ::ₘ x✝ ::ₘ ξ) - w (x✝¹ ::ₘ ξ) * w (x✝ ::ₘ ξ) / w ξ)) -/ ring
  --> ⊢ (s / ε) ^ 2 * (w ξ * ((t * ε / s * g) ^ 2 * a)) ≤ t ^ 2 * (a * w ξ)
  · have := p ξ; field_simp; grw [g1]; /-> this : 0 < w ξ  ⊢ t ^ 2 * 1 ^ 2 * a ≤ t ^ 2 * a -/ simp
  --> ⊢ ∑ i, (s / ε) ^ 2 * (ε * z * w (i ::ₘ ξ) * (g⁻¹ * (u i - t * ε / s * g) ^ 2 - u i * u i)) + … ≤ ∑ i, t ^ 2 * (ε * z * w (i ::ₘ ξ))
  · rw [← sum_add_distrib]; gcongr 1 with x
    --> x : X;  a✝ : x ∈ univ
    --> ⊢ (s / ε) ^ 2 * (ε * z * w (x ::ₘ ξ) * (g⁻¹ * (u x - t * ε / s * g) ^ 2 - u x * u x)) + … ≤ t ^ 2 * (ε * z * w (x ::ₘ ξ))
    have := p (x ::ₘ ξ)
    --> this : 0 < w (x ::ₘ ξ)
    refine sub_nonneg.1 <| le_of_le_of_eq (b := z * w (x ::ₘ ξ) * (s * β * u x ^ 2 * (g - s) / g + t ^ 2 * ε * (1 - g)))
      (by positivity [sub_nonneg.2 sg, sub_nonneg.2 g1]) ?_
    --> ⊢ z * w (x ::ₘ ξ) * (s * β * u x ^ 2 * (g - s) / g + t ^ 2 * ε * (1 - g)) = t ^ 2 * (ε * z * w (x ::ₘ ξ)) - (… + …)
    rw [show β = (1 - g) / ε by simp [hg, e0.ne']]; field_simp; /-> ⊢ (1 - g) * (s * u x ^ 2 * (g - s) + g * ε ^ 2 * t ^ 2) = g * ε ^ 2 * t ^ 2 - ((s * u x - g * ε * t) ^ 2 - s ^ 2 * g * u x ^ 2 + s * g * u x * (ε * t * 2 - (1 - g) * u x)) -/ ring

variable [AddCommGroup X]

def TI (F : Multiset X → ℝ) : Prop := ∀ g (η : Multiset X), F (η.map (· + g)) = F η

theorem TI.mul (h : TI F) (k : TI G) : TI fun η => F η * G η := fun g η => by simp only [h g η, k g η]
theorem TI.th (h : TI F) (c) : TI (th c F) := fun g ξ => by
  --> ⊢ GC.th c F (Multiset.map (fun x => x + g) ξ) = GC.th c F ξ
  rw [GC.th, ← LP_equiv (Equiv.addRight g)]
  --> ⊢ (LP (fun x => c) fun η => F (Multiset.map (fun x => x + g) ξ + Multiset.map (⇑(Equiv.addRight g)) η)) = GC.th c F ξ
  exact LP_ext fun η => by simpa using h g (ξ + η)
theorem TI.Th (h : TI F) (c) : TI (Th c F) := fun g ξ => by simp only [Th_map, h g]
theorem TI.palm (h : TI F) (c x) : LP (fun _ => c) (fun η => F (x ::ₘ η)) = GC.th c F {0} := by
  simpa [GC.th] using h.th c x {0}
theorem TI.fill (hv : TI (W v)) (h : TI F) (c) : TI (fill v c F) := fun g ξ => by
  --> ⊢ GC.fill v c F (Multiset.map (fun x => x + g) ξ) = GC.fill v c F ξ
  simp only [GC.fill, hv.th c g, (hv.mul h).th c g]
theorem Pot.ti (h : ∀ g x y, v (x + g) (y + g) = v x y) : TI (W v) := fun g η => by
  --> ⊢ W v (Multiset.map (fun x => x + g) η) = W v η
  rw [W, En_map, show v.comap (· + g) = v from Pot.ext (h g), W]

structure GapHyp (z β ε : ℝ) : Prop where
  ti : TI (W v)
  z0 : 0 < z
  e0 : 0 < ε
  e1 : ε < 1
  β1 : β < 1
  form : ∃ m a, 0 ≤ m ∧ 0 ≤ a ∧ z * m ≤ β ∧ (∀ t, Form v ⊤ 1 (fun _ => m) t (t ^ 2 * (Fintype.card X * a))) ∧
    a ≤ (1 - 2 * ε) * (z * Q1 v (fun _ => z) 0)

variable {v} {β : ℝ}

theorem GapHyp.poincare (h : GapHyp v z β c) (e0 : 0 < ε) (ec : ε ≤ c) (hF : Bdd F) (iF : TI F) :
    Var (fun _ => (1 - ε) * z) (th (ε * z) (W v)) F ≤ (2 * (1 - β))⁻¹ * Dir (fun _ => (1 - ε) * z) (th (ε * z) (W v)) F := by
  obtain ⟨ti, z0, -, e1, β1, m, a, m0, a0, hβ, f, ha⟩ := h
  --> ti : TI (W v);  z0 : 0 < z;  e1 : c < 1;  β1 : β < 1;  m a : ℝ;  m0 : 0 ≤ m;  a0 : 0 ≤ a
  --> hβ : z * m ≤ β;  f : ∀ (t : ℝ), Form v ⊤ 1 (fun x => m) t (t ^ 2 * (↑(Fintype.card X) * a))
  --> ha : a ≤ (1 - 2 * c) * (z * Q1 v (fun x => z) 0)
  have β0 : 0 ≤ β := le_trans (by positivity) hβ
  have s0 : 0 < 1 - ε := by linarith
  have Z0 := Zp_pos v fun _ => z0.le
  --> Z0 : 0 < Zp v fun x => z
  have Z1 := th_pos v z0.le {0}
  --> Z1 : 0 < th z (W v) {0}
  have C := curv_th v f z0 m0 hβ β1 (by positivity) e0 (ec.trans_lt e1)
  --> C : ∀ (t : ℝ), Curv (fun x => (1 - ε) * z) (th (ε * z) (W v)) 1 (fun x => β) t fun ξ => t ^ 2 * (↑(Fintype.card X) * a * th (ε * z) (W v) ξ + ∑ x, ε * z * th (ε * z) (W v) (x ::ₘ ξ))
  have H (t) := (C t).poincare2 (fun _ => by positivity) (th_pos v (by positivity)) (by fun_prop) (by simpa using C 0) β1 hF
    (by fun_prop) fun _ => by positivity
  have N (x) : LP (fun _ => (1 - ε) * z) (fun η => th (ε * z) (W v) (x ::ₘ η)) = th z (W v) {0} := by
    simp only [th_cons]; /-> ⊢ (LP (fun x => (1 - ε) * z) fun η => th (ε * z) (fun η => W v (x ::ₘ η)) η) = th z (W v) {0} -/ rw [LP_th, ti.palm]
  --> N : ∀ (x : X), (LP (fun x => (1 - ε) * z) fun η => th (ε * z) (W v) (x ::ₘ η)) = th z (W v) {0}
  simp only [add_sub_assoc, sum_add_distrib, ← mul_sum _ _ (_⁻¹), ← Dir.eq_1, mul_one, N, ((ti.th _).mul iF).palm, LP_mul] at H
  rw [LP_add, LP_sum, LP_mul, LP_th, ← Zp] at H
  simp only [LP_mul, N, sum_const, nsmul_eq_mul, card_univ] at H
  generalize _ * th ((1 - ε) * z) _ {(0 : X)} - _ = d at H
  --> d : ℝ
  --> H : ∀ (t : ℝ), Var (fun x => (1 - ε) * z) (th (ε * z) (W v)) F ≤ t ^ 2 * ((↑(Fintype.card X) * a * Zp v fun x => z) + ↑(Fintype.card X) * (ε * z * th z (W v) {0})) + ((2 * (1 - β))⁻¹ * Dir (fun x => (1 - ε) * z) (th (ε * z) (W v)) F + ↑(Fintype.card X) * ((1 - β) * (d * d / ((1 - ε) * z * th z (W v) {0})) - 2 * t * d))
  rw [Q1, ti.palm] at ha
  --> ha : a ≤ (1 - 2 * c) * (z * (th z (W v) {0} / Zp v fun x => z))
  grw [H ((1 - β) * d / ((1 - ε) * z * th z (W v) {0})), ha, ← ec]
  --> ⊢ ((1 - β) * d / ((1 - ε) * z * th z (W v) {0})) ^ 2 * ((↑(Fintype.card X) * ((1 - 2 * ε) * (z * (th z (W v) {0} / Zp v fun x => z))) * Zp v fun x => z) + ↑(Fintype.card X) * (ε * z * th z (W v) {0})) + (… + ↑(Fintype.card X) * ((1 - β) * (d * d / ((1 - ε) * z * th z (W v) {0})) - 2 * ((1 - β) * d / ((1 - ε) * z * th z (W v) {0})) * d)) ≤ (2 * (1 - β))⁻¹ * Dir (fun x => (1 - ε) * z) (th (ε * z) (W v)) F
  have g := sub_pos.2 β1
  --> g : 0 < 1 - β
  refine sub_nonneg.1 <| le_of_le_of_eq (b := Fintype.card X * β * (1 - β) * d ^ 2 / ((1 - ε) * z * th z (W v) {0})) (by positivity) ?_
  --> ⊢ ↑(Fintype.card X) * β * (1 - β) * d ^ 2 / ((1 - ε) * z * th z (W v) {0}) = … - (… ^ 2 * ((↑(Fintype.card X) * ((1 - 2 * ε) * (z * (th z (W v) {0} / Zp v fun x => z))) * Zp v fun x => z) + ↑(Fintype.card X) * (ε * z * th z (W v) {0})) + (… + ↑(Fintype.card X) * ((1 - β) * (d * d / ((1 - ε) * z * th z (W v) {0})) - 2 * ((1 - β) * d / ((1 - ε) * z * th z (W v) {0})) * d)))
  generalize Dir _ _ F = D
  --> D : ℝ  ⊢ … = (2 * (1 - β))⁻¹ * D - (… + ((2 * (1 - β))⁻¹ * D + …))
  field_simp; /-> ⊢ ↑(Fintype.card X) * β * (1 - β) ^ 2 * d ^ 2 * (1 - ε) * 2 = (1 - ε) ^ 2 * z * th z (W v) {0} * D - (↑(Fintype.card X) * (1 - β) ^ 3 * d ^ 2 * 2 * (1 - ε * 2 + ε) + (1 - ε) * ((1 - ε) * z * th z (W v) {0} * D + ↑(Fintype.card X) * (1 - β) ^ 2 * d ^ 2 * 2 * (1 - 2))) -/ ring

theorem GapHyp.var_fill (h : GapHyp v z β ε) (hF : Bdd F) (iF : TI F) :
    Var (fun _ => (1 - ε) * z) (th (ε * z) (W v)) (fill v (ε * z) F) ≤ exp (2 * (1 - β) * log (1 - ε)) * Var (fun _ => z) (W v) F := by
  have z0 := h.z0
  --> z0 : 0 < z
  let V (ε) := LP (fun _ => (1 - ε) * z) (fun ξ => th (ε * z) (W v) ξ * fill v (ε * z) F ξ ^ 2) -
    LP (fun _ => z) (fun η => W v η * F η) ^ 2 / LP (fun _ => z) (W v)
  have e {ε} (e0 : 0 < ε) : Var (fun _ => (1 - ε) * z) (th (ε * z) (W v)) (fill v (ε * z) F) = V ε := by
    simp only [Var, th_fill v (mul_pos e0 z0).le]; /-> ⊢ (LP (fun x => (1 - ε) * z) fun η => th (ε * z) (W v) η * fill v (ε * z) F η ^ 2) - (LP (fun x => (1 - ε) * z) fun η => th (ε * z) (fun η => W v η * F η) η) ^ 2 / LP (fun x => (1 - ε) * z) (th (ε * z) (W v)) = V ε -/ rw [LP_th, LP_th]
  --> e : ∀ {ε : ℝ}, 0 < ε → Var (fun x => (1 - ε) * z) (th (ε * z) (W v)) (fill v (ε * z) F) = V ε
  rw [e h.e0, show Var (fun _ => z) (W v) F = V 0 by simp [V, Var, fill, th, (W_pos _ _).ne'], ← div_le_iff₀' (exp_pos _)]
  --> ⊢ V ε / rexp (2 * (1 - β) * log (1 - ε)) ≤ V 0
  have d0 (t) (i : t ≤ ε) := ((((hasDerivAt_id' t).const_sub 1).log (by linarith [h.e1])).const_mul (2 * (1 - β))).exp
  --> d0 : ∀ t ≤ ε, HasDerivAt (fun x => rexp (2 * (1 - β) * log (1 - x))) (rexp (2 * (1 - β) * log (1 - t)) * (2 * (1 - β) * (-1 / (1 - t)))) t
  have d1 (t) (i : t ∈ Set.Ioo 0 ε) : HasDerivAt V _ t := (fill_deriv v z0 i.1 (i.2.trans h.e1) hF).sub_const _
  --> d1 : ∀ t ∈ Set.Ioo 0 ε, HasDerivAt V (-(1 - t)⁻¹ * Dir (fun x => (1 - t) * z) (th (t * z) (W v)) (fill v (t * z) F)) t
  have co : ContinuousOn V unitInterval := fun t i => by
    --> t : ℝ;  i : t ∈ unitInterval  ⊢ ContinuousWithinAt V unitInterval t
    have B := hF.fill v (c := fun p : unitInterval × Multiset X => p.1 * z) fun p => mul_nonneg p.1.2.1 z0.le
    --> B : ∀ (g : ↑unitInterval × Multiset X → Multiset X), Bdd fun i => fill v (↑i.1 * z) F (g i)
    have I : Bdd fun p : unitInterval × Multiset X => p.1 * z := .mul (.of_le 1 (·.1.2.1) (·.1.2.2)) (.const _)
    obtain ⟨C, k⟩ := (Bdd.th (F := W v) I (by fun_prop) (·.2)).mul ((B (·.2)).pow 2)
    --> C : ℝ
    --> k : ∀ (a : ↑unitInterval × Multiset X), |(fun a => th (↑a.1 * z) (W v) a.2 * fill v (↑a.1 * z) F a.2 ^ 2) a| ≤ C
    have d (F : Multiset X → ℝ) (h : Bdd F) (ξ) : ContinuousWithinAt (fun t => th (t * z) F ξ) unitInterval t :=
      (LP_deriv fun _ => hasDerivAt_mul_const z).continuousAt.continuousWithinAt
    have w := d (W v) (by fun_prop)
    --> w : ∀ (ξ : Multiset X), ContinuousWithinAt (fun t => th (t * z) (W v) ξ) unitInterval t
    exact Tendsto.sub_const (LP_tendsto (fun _ => (by fun_prop : ContinuousWithinAt (fun t => (1 - t) * z) _ t))
      (fun ξ => (w ξ).mul (((d _ (by fun_prop) ξ).div (w ξ) (th_pos v (mul_nonneg i.1 z0.le) ξ).ne').pow 2))
      (eventually_nhdsWithin_of_forall fun t i η => k (⟨t, i⟩, η))) _
  obtain ⟨t, i, E⟩ := exists_hasDerivAt_eq_slope _ _ h.e0
    ((co.mono (Set.Icc_subset_Icc_right h.e1.le)).div (HasDerivAt.continuousOn fun t i => d0 t i.2) (by simp))
    fun t i => (d1 t i).div (d0 t i.2.le) (exp_pos _).ne'
  --> t : ℝ;  i : t ∈ Set.Ioo 0 ε
  --> E : (-(1 - t)⁻¹ * Dir (fun x => (1 - t) * z) (th (t * z) (W v)) (fill v (t * z) F) * rexp (2 * (1 - β) * log (1 - t)) - V t * (rexp (2 * (1 - β) * log (1 - t)) * (2 * (1 - β) * (-1 / (1 - t))))) / rexp (2 * (1 - β) * log (1 - t)) ^ 2 = ((V / fun x => rexp (2 * (1 - β) * log (1 - x))) ε - (V / fun x => rexp (2 * (1 - β) * log (1 - x))) 0) / (ε - 0)
  have P := h.poincare (F := fill v (t * z) F) i.1 i.2.le (hF.fill v (fun _ => (mul_pos i.1 z0).le) _) (h.ti.fill v iF _)
  --> P : Var (fun x => (1 - t) * z) (th (t * z) (W v)) (fill v (t * z) F) ≤ (2 * (1 - β))⁻¹ * Dir (fun x => (1 - t) * z) (th (t * z) (W v)) (fill v (t * z) F)
  rw [e i.1, le_inv_mul_iff₀ (by linarith [h.β1])] at P
  --> P : 2 * (1 - β) * V t ≤ Dir (fun x => (1 - t) * z) (th (t * z) (W v)) (fill v (t * z) F)
  have s0 := sub_pos.2 (i.2.trans h.e1)
  --> s0 : 0 < 1 - t
  have := E.ge.trans <| div_nonpos_of_nonpos_of_nonneg (by grw [neg_mul, ← P]; exact le_of_eq (by ring)) (sq_nonneg _)
  --> this : ((V / fun x => rexp (2 * (1 - β) * log (1 - x))) ε - (V / fun x => rexp (2 * (1 - β) * log (1 - x))) 0) / (ε - 0) ≤ 0
  simpa [div_le_iff₀ h.e0] using this

def sweep (v : Pot X) (z ε : ℝ) (F : Multiset X → ℝ) : Multiset X → ℝ := Th ε (fill v (ε * z) F)

structure Nice (F : Multiset X → ℝ) : Prop where
  bdd : Bdd F
  ti : TI F
  nonneg : ∀ η, 0 ≤ F η

theorem GapHyp.nice_fill (h : GapHyp v z β ε) (k : Nice F) : Nice (fill v (ε * z) F) :=
  have p := (mul_pos h.e0 h.z0).le
  ⟨k.bdd.fill v (fun _ => p) _, h.ti.fill v k.ti _, fun ξ =>
    div_nonneg (LP_nonneg (fun _ => p) fun _ => mul_nonneg (W_pos _ _).le (k.nonneg _)) (th_pos v p ξ).le⟩

theorem GapHyp.nice (h : GapHyp v z β ε) (k : Nice F) : Nice (sweep v z ε F) :=
  have k := h.nice_fill k
  ⟨k.bdd.Th h.e0.le h.e1.le, k.ti.Th ε, fun η => (Th_const 0 η).ge.trans (Th_mono h.e0.le h.e1.le k.nonneg)⟩

theorem GapHyp.mean (h : GapHyp v z β ε) (k : Nice F) :
    LP (fun _ => z) (fun η => W v η * sweep v z ε F η) = LP (fun _ => z) fun η => W v η * F η := by
  have := k.bdd; have := (h.nice_fill k).bdd
  --> this✝ : Bdd F;  this : Bdd (fill v (ε * z) F)
  rw [sweep, LP_Th]; simp only [th_fill v (mul_pos h.e0 h.z0).le]; /-> ⊢ (LP (fun x => (1 - ε) * z) fun ξ => th (ε * z) (fun η => W v η * F η) ξ) = … -/ rw [LP_th]

theorem GapHyp.var (h : GapHyp v z β ε) (k : Nice F) :
    Var (fun _ => z) (W v) (sweep v z ε F) ≤ exp (2 * (1 - β) * log (1 - ε)) ^ 2 * Var (fun _ => z) (W v) F := by
  have g := h.nice k
  --> g : Nice (sweep v z ε F)
  have := k.bdd; have := g.bdd; have b := (h.nice_fill k).bdd
  --> this✝ : Bdd F;  this : Bdd (sweep v z ε F);  b : Bdd (fill v (ε * z) F)
  have p := (mul_pos h.e0 h.z0).le
  --> p : 0 ≤ ε * z
  have H := cov_le (fun _ => (mul_pos (sub_pos.2 h.e1) h.z0).le) (th_pos v p) (by fun_prop) b (h.nice_fill g).bdd
    (exp (2 * (1 - β) * log (1 - ε)))
  simp only [th_fill v p] at H
  grw [h.var_fill k.bdd k.ti, h.var_fill g.bdd g.ti] at H
  rw [LP_th, LP_th, LP_th, ← LP_Th, ← sweep, ← h.mean k] at H
  --> H : 2 * rexp (2 * (1 - β) * log (1 - ε)) * ((LP (fun x => z) fun η => W v η * sweep v z ε F η * sweep v z ε F η) - ((LP (fun x => z) fun η => W v η * sweep v z ε F η) * LP (fun x => z) fun η => W v η * sweep v z ε F η) / LP (fun x => z) (W v)) ≤ rexp (2 * (1 - β) * log (1 - ε)) * Var (fun x => z) (W v) (sweep v z ε F) + rexp (2 * (1 - β) * log (1 - ε)) ^ 2 * (rexp (2 * (1 - β) * log (1 - ε)) * Var (fun x => z) (W v) F)
  simp only [mul_assoc (W v _), ← sq, ← Var.eq_1] at H
  --> H : … * … ≤ rexp (2 * (1 - β) * log (1 - ε)) * Var (fun x => z) (W v) (sweep v z ε F) + …
  exact le_of_mul_le_mul_left (by linarith) (exp_pos (2 * (1 - β) * log (1 - ε)))

theorem GapHyp.iterate (h : GapHyp v z β ε) (k : Nice F) (n : ℕ) : Nice ((sweep v z ε)^[n] F) ∧
    LP (fun _ => z) (fun η => W v η * (sweep v z ε)^[n] F η) = LP (fun _ => z) (fun η => W v η * F η) ∧
    Var (fun _ => z) (W v) ((sweep v z ε)^[n] F) ≤ (exp (2 * (1 - β) * log (1 - ε)) ^ n) ^ 2 * Var (fun _ => z) (W v) F := by
  induction n with
  --> ⊢ Nice ((sweep v z ε)^[0] F) ∧ ((LP (fun x => z) fun η => W v η * (sweep v z ε)^[0] F η) = …) ∧ Var (fun x => z) (W v) ((sweep v z ε)^[0] F) ≤ (rexp (2 * (1 - β) * log (1 - ε)) ^ 0) ^ 2 * Var (fun x => z) (W v) F
  | zero => simpa
  | succ n ih =>
    --> ih : Nice ((sweep v z ε)^[n] F) ∧ ((LP (fun x => z) fun η => W v η * (sweep v z ε)^[n] F η) = LP (fun x => z) fun η => W v η * F η) ∧ Var (fun x => z) (W v) ((sweep v z ε)^[n] F) ≤ (rexp (2 * (1 - β) * log (1 - ε)) ^ n) ^ 2 * Var (fun x => z) (W v) F
    --> ⊢ Nice ((sweep v z ε)^[n + 1] F) ∧ ((LP (fun x => z) fun η => W v η * (sweep v z ε)^[n + 1] F η) = …) ∧ Var (fun x => z) (W v) ((sweep v z ε)^[n + 1] F) ≤ (rexp (2 * (1 - β) * log (1 - ε)) ^ (n + 1)) ^ 2 * Var (fun x => z) (W v) F
    rw [Function.iterate_succ_apply']
    --> ⊢ Nice (sweep v z ε ((sweep v z ε)^[n] F)) ∧ ((LP (fun x => z) fun η => W v η * sweep v z ε ((sweep v z ε)^[n] F) η) = …) ∧ Var (fun x => z) (W v) (sweep v z ε ((sweep v z ε)^[n] F)) ≤ …
    refine ⟨h.nice ih.1, (h.mean ih.1).trans ih.2.1, ?_⟩
    --> ⊢ Var (fun x => z) (W v) (sweep v z ε ((sweep v z ε)^[n] F)) ≤ (rexp (2 * (1 - β) * log (1 - ε)) ^ (n + 1)) ^ 2 * Var (fun x => z) (W v) F
    grw [h.var ih.1, ih.2.2]; /-> ⊢ rexp (2 * (1 - β) * log (1 - ε)) ^ 2 * ((rexp (2 * (1 - β) * log (1 - ε)) ^ n) ^ 2 * Var (fun x => z) (W v) F) ≤ … -/ exact le_of_eq (by ring)

end
end GC

end
section

/-! The pressure of one small helical torus is nearly that of the infinite system. -/
namespace GC
noncomputable section
open Finset Real Filter Topology
variable {X Y : Type*} [Fintype X] [Fintype Y] {z m a β δ κ p : ℝ}

theorem LP_sumType (l : X ⊕ Y → ℝ) {F} (hF : Bdd F) :
    LP l F = LP (fun x => l (.inl x)) fun ξ => LP (fun y => l (.inr y)) fun η => F (ξ.map .inl + η.map .inr) := by
  classical
  rw [LP_ext fun ξ : Multiset X => LP_map (l := fun y => l (.inr y)) Sum.inr fun η => F (ξ.map Sum.inl + η), LP_map Sum.inl fun ξ => LP _ fun η => F (ξ + η), ← LP_split]
  --> ⊢ LP l F = LP (fun x => (∑ x_1, if Sum.inl x_1 = x then l (Sum.inl x_1) else 0) + ∑ x_1, if Sum.inr x_1 = x then l (Sum.inr x_1) else 0) F
  congr; /-> ⊢ l = fun x => … -/ ext (_ | _) <;> simp

def Pot.tw (u v : Pot X) : Pot (X ⊕ X) :=
  ⟨Sum.elim (fun x => Sum.elim (u x) (v x)) fun x => Sum.elim (v x) (u x), by simp [u.symm, v.symm], by simp [u.nonneg, v.nonneg]⟩

theorem LP_tw {u v : Pot X} {l : X ⊕ X → ℝ} (h : ∀ x y, l x ≠ 0 → l y ≠ 0 → v (x.elim id id) (y.elim id id) = 0) {F} (hF : Bdd F) :
    LP l (fun ζ => W (u.tw v) ζ * F ζ) = LP (fun x => l (.inl x)) fun ξ => LP (fun y => l (.inr y)) fun η =>
      W (u.add v) ξ * W (u.add v) η * F (ξ.map .inl + η.map .inr) := by
  refine (LP_sumType l (by fun_prop)).trans (LP_congr fun ξ a => LP_congr fun η b => ?_)
  --> ξ : Multiset X;  a : ∀ x ∈ ξ, l (Sum.inl x) ≠ 0;  η : Multiset X;  b : ∀ x ∈ η, l (Sum.inr x) ≠ 0
  --> ⊢ W (u.tw v) … * F (Multiset.map Sum.inl ξ + Multiset.map Sum.inr η) = W (u.add v) ξ * W (u.add v) η * F (Multiset.map Sum.inl ξ + Multiset.map Sum.inr η)
  have e {ξ} (h : ∀ x ∈ ξ, ∀ y ∈ ξ, v x y = 0) : En (u.add v) ξ = En u ξ := by apply le_antisymm <;> exact En_mono (by simp +contextual [h])
  rw [W_add, lin_map, lin_congr fun y j => (lin_map _ _ _).trans (lin_congr fun x i => by exact h _ _ (b y j) (a x i))]
  --> ⊢ W (u.tw v) (Multiset.map Sum.inl ξ) * (rexp (-lin (fun y => lin (fun x => 0) ξ) η) * W (u.tw v) (Multiset.map Sum.inr η)) * … = …
  simp [W, En_map, e fun x i y j => h _ _ (a x i) (a y j), e fun x i y j => h _ _ (b x i) (b y j)]
  --> ⊢ rexp (-En ((u.tw v).comap Sum.inl) ξ) * rexp (-En ((u.tw v).comap Sum.inr) η) = rexp (-En u ξ) * rexp (-En u η) ∨ … = 0
  exact .inl rfl

theorem Form.double {u v : Pot X} {P Ω} (f : Form (u.add v) P Ω (fun _ => m) 0 0) (z0 : 0 < z) (hΩ : ∀ x, 0 < Ω x) (m0 : 0 ≤ m)
    (hβ : z * m ≤ β) (β1 : β < 1) (δ0 : 0 ≤ δ) (δ1 : δ < 1) (hv : ∀ x y, v x y ≠ 0 → (P x ↔ ¬P y) ∧ (P x → (Ω x)⁻¹ ≤ δ))
    (hu : ∀ x y, u x y ≠ 0 → ¬P y → Ω x ≤ δ) :
    |log (Zp (u.tw v) fun _ => z) - 2 * log (Zp (u.add v) fun _ => z)| ≤ 4 * (Fintype.card X * z * (4 * δ / (1 - β))) := by
  classical
  let S (x) := if P x then 0 else z
  let B (x) := if P x then z else 0
  have S0 (x) : 0 ≤ S x := by positivity
  have B0 (x) : 0 ≤ B x := by positivity
  have SB (x) : z = S x + B x := by simp [S, B, ite_add_ite]
  have vS (x y) : S x ≠ 0 → S y ≠ 0 → v x y = 0 := by have := hv x y; simp [S]; /-> this : v.v x y ≠ 0 → (P x ↔ ¬P y) ∧ (P x → (Ω x)⁻¹ ≤ δ)  ⊢ ¬P x → ¬z = 0 → ¬P y → ¬z = 0 → v.v x y = 0 -/ tauto
  have vB (x y) : B x ≠ 0 → B y ≠ 0 → v x y = 0 := by have := hv x y; simp [B]; /-> this : v.v x y ≠ 0 → (P x ↔ ¬P y) ∧ (P x → (Ω x)⁻¹ ≤ δ)  ⊢ P x → ¬z = 0 → P y → ¬z = 0 → v.v x y = 0 -/ tauto
  let T (ξ η) := Zp (u.add v) fun x => B x * exp (-(lin (v x) ξ + lin (u x) η))
  have T0 (ξ η) : 0 < T ξ η := Zp_pos _ fun _ => by positivity
  have bd {Y : Type _} [Fintype Y] {ι : Type _} (w : Pot Y) (l : Y → ℝ) (a : ι → Y → ℝ) (hl : ∀ x, 0 ≤ l x) (ha : ∀ i x, 0 ≤ a i x) :
      Bdd fun i => Zp w fun x => l x * exp (-a i x) :=
    .of_le (Zp w l) (fun _ => (Zp_pos _ fun x => by positivity [hl x]).le) fun _ =>
      Zp_mono _ (fun x => by positivity [hl x]) fun x => mul_le_of_le_one_right (hl x) (by simp [ha])
  have bT : Bdd fun p : _ × _ => T p.1 p.2 := bd _ _ _ B0 fun _ x => add_nonneg (lin_nonneg (v.nonneg x) _) (lin_nonneg (u.nonneg x) _)
  --> bd : ∀ {Y : Type u_1} [inst : Fintype Y] {ι : Type u_1} (w : Pot Y) (l : Y → ℝ) (a : ι → Y → ℝ), …
  --> bT : Bdd fun p => T p.1 p.2
  have e1 : Zp (u.add v) (fun _ => z) = LP S fun ξ => W (u.add v) ξ * T ξ ξ := by
    rw [funext SB, Zp_split]; simp only [T, ← lin_fadd, add_comm (v _ _)]; /-> ⊢ (LP S fun ξ => W (u.add v) ξ * Zp (u.add v) fun y => B y * rexp (-lin ((u.add v).v y) ξ)) = LP S fun ξ => W (u.add v) ξ * Zp (u.add v) fun x => B x * rexp (-lin (fun x_1 => u.v x x_1 + v.v x x_1) ξ) -/ rfl
  --> e1 : (Zp (u.add v) fun x => z) = LP S fun ξ => W (u.add v) ξ * T ξ ξ
  have e2 : Zp (u.tw v) (fun _ => z) = LP S fun ξ => LP S fun η => W (u.add v) ξ * W (u.add v) η * (T η ξ * T ξ η) := by
    rw [funext fun x : X ⊕ X => SB (x.elim id id), Zp_split, LP_tw (fun _ _ => vS _ _) (bd _ _ _ (fun _ => B0 _) fun _ _ => lin_nonneg (Pot.nonneg _ _) _)]
    --> ⊢ (LP (fun x => S (Sum.elim id id (Sum.inl x))) fun ξ => LP (fun y => S (Sum.elim id id (Sum.inr y))) fun η => W (u.add v) ξ * W (u.add v) η * Zp (u.tw v) fun x => B (Sum.elim id id x) * rexp (-lin ((u.tw v).v x) (Multiset.map Sum.inl ξ + Multiset.map Sum.inr η))) = …
    congr! 5 with ξ η
    --> η x✝ : Multiset X
    --> ⊢ (Zp (u.tw v) fun x => B (Sum.elim id id x) * rexp (-lin ((u.tw v).v x) (Multiset.map Sum.inl η + Multiset.map Sum.inr x✝))) = T x✝ η * T η x✝
    rw [Zp, LP_ext fun ζ => (mul_one (W _ ζ)).symm, LP_tw (fun _ _ a b => vB _ _ (left_ne_zero_of_mul a) (left_ne_zero_of_mul b)) (.const _)]
    --> ⊢ (LP (fun x => B (Sum.elim id id (Sum.inl x)) * rexp (-lin ((u.tw v).v (Sum.inl x)) …)) fun ξ => LP (fun y => B (Sum.elim id id (Sum.inr y)) * rexp (-lin ((u.tw v).v (Sum.inr y)) (Multiset.map Sum.inl η + Multiset.map Sum.inr x✝))) fun η => W (u.add v) ξ * W (u.add v) η * 1) = T x✝ η * T η x✝
    simp [LP_mul, LP_mul', T, Zp, Pot.tw, add_comm]
  --> e2 : (Zp (u.tw v) fun x => z) = LP S fun ξ => LP S fun η => W (u.add v) ξ * W (u.add v) η * (T η ξ * T ξ η)
  set E := Fintype.card X * z * (4 * δ / (1 - β))
  --> ⊢ |log (Zp (u.tw v) fun x => z) - 2 * log (Zp (u.add v) fun x => z)| ≤ 4 * E
  have C (ξ η : Multiset X) (h : ∀ y ∈ η, S y ≠ 0) : |log (T ξ η) - log (T ξ 0) - (log (T 0 η) - log (T 0 0))| ≤ E := by
    have ex {a : X → ℝ} {ξ} (h : lin a ξ ≠ 0) : ∃ y ∈ ξ, a y ≠ 0 := by contrapose! h; /-> h : ∀ y ∈ ξ, a y = 0  ⊢ lin a ξ = 0 -/ simp [lin_congr h]
    have := f.cross B0 (by simp +contextual [B]) hΩ (fun _ => m0) (fun x => by grw [← hβ, SB x, ← S0, zero_add]) β1 δ0 δ1
      (fun x => lin_nonneg (v.nonneg x) ξ) (fun x => lin_nonneg (u.nonneg x) η) (fun x p n => let ⟨y, _, n⟩ := ex n; (hv x y n).2 p)
      fun x _ n => let ⟨y, i, n⟩ := ex n; hu x y n fun p => h y i (if_pos p)
    --> this : |log (Zp (u.add v) fun x => B x * rexp (-(lin (v.v x) ξ + lin (u.v x) η))) - log (Zp (u.add v) fun x => B x * rexp (-lin (v.v x) ξ)) - (log (Zp (u.add v) fun x => B x * rexp (-lin (u.v x) η)) - log (Zp (u.add v) B))| ≤ (∑ x, B x) * (4 * δ / (1 - β))
    have g := sub_pos.2 β1
    --> g : 0 < 1 - β
    grw [sum_le_sum fun x _ => (le_add_of_nonneg_left (S0 x)).trans (SB x).ge] at this
    --> this : … ≤ (∑ i, z) * (4 * δ / (1 - β))
    simpa [T] using this
  have M {F G : Multiset X → Multiset X → ℝ} (hF : Bdd fun p : _ × _ => F p.1 p.2) (hG : Bdd fun p : _ × _ => G p.1 p.2)
      (F0 : ∀ ξ η, 0 < F ξ η) (G0 : ∀ ξ η, 0 < G ξ η) (h : ∀ ξ η, (∀ y ∈ ξ, S y ≠ 0) → (∀ y ∈ η, S y ≠ 0) → log (F ξ η) - log (G ξ η) ≤ 4 * E) :
      log (LP S fun ξ => LP S (F ξ)) - log (LP S fun ξ => LP S (G ξ)) ≤ 4 * E := by
    have k {a b : ℝ} (p : 0 < a) (q : 0 < b) : log a - log b ≤ 4 * E ↔ a ≤ exp (4 * E) * b := by
      rw [sub_le_iff_le_add, log_le_iff_le_exp p, exp_add, exp_log q]
    have f (ξ) : Bdd (F ξ) := hF.comp (g := (ξ, ·))
    have g (ξ) : Bdd (G ξ) := hG.comp (g := (ξ, ·))
    exact (k (LP_pos S0 (fun ξ => LP_pos S0 (F0 ξ) (f ξ)) hF.LP) (LP_pos S0 (fun ξ => LP_pos S0 (G0 ξ) (g ξ)) hG.LP)).2 <|
      (hF.LP.hasLP S).le ((hG.LP.hasLP S).mul _) S0 fun ξ a => ((f ξ).hasLP S).le (((g ξ).hasLP S).mul _) S0 fun η b =>
        (k (F0 _ _) (G0 _ _)).1 (h ξ η a b)
  rw [e2, show 2 * log (Zp (u.add v) fun _ => z) = log (LP S fun ξ => LP S fun η => W (u.add v) ξ * W (u.add v) η * (T ξ ξ * T η η)) by
    simp only [mul_mul_mul_comm _ (W _ _), LP_mul, LP_mul', ← e1, ← sq, log_pow]; rfl, abs_sub_le_iff]
  --> ⊢ log (LP S fun ξ => LP S fun η => W (u.add v) ξ * W (u.add v) η * (T η ξ * T ξ η)) - log (LP S fun ξ => LP S fun η => W (u.add v) ξ * W (u.add v) η * (T ξ ξ * T η η)) ≤ 4 * E ∧ log (LP S fun ξ => LP S fun η => W (u.add v) ξ * W (u.add v) η * (T ξ ξ * T η η)) - log (LP S fun ξ => LP S fun η => W (u.add v) ξ * W (u.add v) η * (T η ξ * T ξ η)) ≤ 4 * E
  have b (f g : Multiset X × Multiset X → _) : Bdd fun p => T (f p) (g p) := bT.comp (g := fun p => (f p, g p))
  clear_value T
  constructor <;> refine M (.mul (by fun_prop) ((b _ _).mul (b _ _))) (.mul (by fun_prop) ((b _ _).mul (b _ _))) (by simp [W_pos, T0]) (by simp [W_pos, T0])
    fun ξ η i j => ?_ <;> simp only [log_mul, ne_eq, mul_eq_zero, (W_pos _ _).ne', (T0 _ _).ne', or_self, not_false_eq_true, abs_le] at C ⊢ <;>
    linarith only [C ξ ξ i, C ξ η j, C η ξ i, C η η j]

theorem Zp_near {v u : Pot X} (z0 : 0 ≤ z) (h : ∀ x y, v x y ≤ u x y) :
    |log (Zp u fun _ => z) - log (Zp v fun _ => z)| ≤ z * z * (∑ x, ∑ y, u x y - ∑ x, ∑ y, v x y) / 2 := by
  rw [abs_of_nonpos (sub_nonpos.2 (log_le_log (Zp_pos _ fun _ => z0) (Zp_anti (fun _ => z0) h))), neg_sub, sub_le_iff_le_add']
  --> ⊢ log (Zp v fun x => z) ≤ log (Zp u fun x => z) + z * z * (∑ x, ∑ y, u.v x y - ∑ x, ∑ y, v.v x y) / 2
  simpa only [← sum_sub_distrib, mul_sum, sum_div] using
    Zp_perturb (v := v) (u := u) ⟨fun x y => u x y - v x y, by simp [u.symm, v.symm], by simpa⟩ (fun _ => z0) (by simp)

theorem Zp_pow [DecidableEq Y] {u : Pot (Y × X)} {v : Pot X} (h : ∀ p q, u p q = if p.1 = q.1 then v p.2 q.2 else 0) :
    Zp u (fun _ => z) = Zp v (fun _ => z) ^ Fintype.card Y := by
  classical
  suffices ∀ S : Finset Y, Zp u (fun p => if p.1 ∈ S then z else 0) = Zp v (fun _ => z) ^ #S by simpa using this univ
  --> ⊢ ∀ (S : Finset Y), (Zp u fun p => if p.1 ∈ S then z else 0) = (Zp v fun x => z) ^ #S
  intro S
  --> S : Finset Y
  induction S using Finset.cons_induction with
  --> ⊢ (Zp u fun p => if p.1 ∈ ∅ then z else 0) = (Zp v fun x => z) ^ #∅
  | empty => simp [Zp]
  | cons y S n ih =>
    --> y : Y;  n : y ∉ S;  ih : (Zp u fun p => if p.1 ∈ S then z else 0) = (Zp v fun x => z) ^ #S
    --> ⊢ (Zp u fun p => if p.1 ∈ cons y S n then z else 0) = (Zp v fun x => z) ^ #(cons y S n)
    rw [card_cons, pow_succ, ← ih, show v = u.comap (y, ·) from Pot.ext (by simp [h]), Zp_map, ← Zp_mul] <;> simp [Prod.ext_iff, ite_and, h]
    --> ⊢ (Zp u fun p => if p.1 = y ∨ p.1 ∈ S then z else 0) = Zp u fun x => (if x.1 ∈ S then z else 0) + if y = x.1 then z else 0
    · congr! 2; /-> x✝ : Y × X  ⊢ (if x✝.1 = y ∨ x✝.1 ∈ S then z else 0) = (if x✝.1 ∈ S then z else 0) + if y = x✝.1 then z else 0 -/ grind
    --> ⊢ ∀ (a : Y) (b : X) (a_1 : Y) (b_1 : X), a ∈ S → ¬z = 0 → y = a_1 → ¬z = 0 → a_1 = a → v.v b_1 b = 0
    · grind

open Classical in
def gv (u : Z3) : ℝ := if sq3 (ofZ (xc u)) ≤ 600 then exp (-(0.06 * sq3 (ofZ (xc u)))) else 0
def gsum : ℝ := ∑ u ∈ cube 24, gv u
def zz : ℝ := 24 * √0.06 ^ 3
theorem zz_pos : 0 < zz := by unfold zz; /-> ⊢ 0 < 24 * √6e-2 ^ 3 -/ positivity
theorem gv_nonneg (u) : 0 ≤ gv u := by unfold gv; /-> ⊢ 0 ≤ if sq3 (ofZ (xc u)) ≤ 600 then rexp (-(6e-2 * sq3 (ofZ (xc u)))) else 0 -/ positivity
@[simp] theorem gv_neg (u) : gv (-u) = gv u := by simp [gv]
theorem gv_sq {u} (h : gv u ≠ 0) : (2 * u 0 + u 2) ^ 2 + (2 * u 1 + u 2) ^ 2 + u 2 ^ 2 ≤ 600 := by
  rify; /-> ⊢ (2 * ↑(u 0) + ↑(u 2)) ^ 2 + (2 * ↑(u 1) + ↑(u 2)) ^ 2 + ↑(u 2) ^ 2 ≤ 600 -/ simpa [gv, sq3, Fin.sum_univ_three, xc_apply] using h
theorem gv_supp {u} (h : gv u ≠ 0) : u ∈ cube 24 := by
  have h := gv_sq h
  --> h : (2 * u 0 + u 2) ^ 2 + (2 * u 1 + u 2) ^ 2 + u 2 ^ 2 ≤ 600
  have (a : ℤ) : 0 ≤ a ^ 2 ∧ (a ^ 2 < 25 ^ 2 → -25 < a ∧ a < 25) := ⟨sq_nonneg _, (abs_lt_of_sq_lt_sq' · (by simp))⟩
  have a := this (2 * u 0 + u 2); have b := this (2 * u 1 + u 2); have c := this (u 2)
  --> a : 0 ≤ (2 * u 0 + u 2) ^ 2 ∧ ((2 * u 0 + u 2) ^ 2 < 25 ^ 2 → -25 < 2 * u 0 + u 2 ∧ 2 * u 0 + u 2 < 25)
  --> b : 0 ≤ (2 * u 1 + u 2) ^ 2 ∧ ((2 * u 1 + u 2) ^ 2 < 25 ^ 2 → -25 < 2 * u 1 + u 2 ∧ 2 * u 1 + u 2 < 25)
  --> c : 0 ≤ u 2 ^ 2 ∧ (u 2 ^ 2 < 25 ^ 2 → -25 < u 2 ∧ u 2 < 25)
  simp only [mem_cube, all3, abs_le]; /-> ⊢ (-↑24 ≤ u 0 ∧ u 0 ≤ ↑24) ∧ (-↑24 ≤ u 1 ∧ u 1 ≤ ↑24) ∧ -↑24 ≤ u 2 ∧ u 2 ≤ ↑24 -/ omega
theorem sum_cube_neg (r) (f : Z3 → ℝ) : ∑ u ∈ cube r, f (-u) = ∑ u ∈ cube r, f u := sum_equiv (.neg _) (by simp [mem_cube]) (by simp)
attribute [local irreducible] cube

open Classical in
def rsum (r : Z3 → Prop) : ℝ := ∑ u ∈ cube 24, if r u then gv u else 0
def rpot {X : Type*} (r : X → Z3 → X → Prop) (h : ∀ x u y, r x (-u) y ↔ r y u x) : Pot X :=
  ⟨fun x y => rsum (r x · y), fun x y => by rw [rsum, ← sum_cube_neg]; /-> ⊢ (∑ u ∈ cube 24, if r x (-u) y then gv (-u) else 0) = rsum fun x_1 => r y x_1 x -/ exact sum_congr rfl fun u _ => by rw [propext (h x u y), gv_neg],
    fun x y => sum_nonneg fun u _ => by positivity [gv_nonneg u]⟩
theorem rpot_apply {X : Type*} {r : X → Z3 → X → Prop} {h} (x y) [∀ u, Decidable (r x u y)] :
    rpot r h x y = ∑ u ∈ cube 24, if r x u y then gv u else 0 := by simp only [rpot, rsum]; /-> ⊢ (∑ x_1 ∈ cube 24, if r x x_1 y then gv x_1 else 0) = ∑ u ∈ cube 24, if r x u y then gv u else 0 -/ congr!
theorem rpot_mono {r r' : Z3 → Prop} (k : ∀ u, gv u ≠ 0 → r u → r' u) : rsum r ≤ rsum r' :=
  sum_le_sum fun u _ => by have := gv_nonneg u; by_cases e : gv u = 0; simp [e]; split_ifs with a b; rfl; exact (b (k u e a)).elim; exact this; /-> this : 0 ≤ gv u;  e : ¬gv u = 0;  a : ¬r u;  h✝ : ¬r' u  ⊢ 0 ≤ 0 -/ rfl
theorem rpot_congr {r r' : Z3 → Prop} (k : ∀ u, gv u ≠ 0 → (r u ↔ r' u)) : rsum r = rsum r' :=
  le_antisymm (rpot_mono fun u n => (k u n).1) (rpot_mono fun u n => (k u n).2)
theorem rpot_ne {r} (k : rsum r ≠ 0) : ∃ u, r u ∧ gv u ≠ 0 := (exists_ne_zero_of_sum_ne_zero k).imp fun _ h => by simpa using h.2

variable [AddCommGroup X] {φ : Z3 →+ X} {f : Z3 → ℝ}
def lpot (φ : Z3 →+ X) : Pot X := rpot (fun x u y => x + φ u = y) (by grind [map_neg])
def Pr (φ : Z3 →+ X) : ℝ := log (Zp (lpot φ) fun _ => zz) / Fintype.card X
theorem lpot_sum (x) : ∑ y, lpot φ x y = gsum := by classical simp only [lpot, rpot_apply]; rw [sum_comm]; /-> ⊢ (∑ y ∈ cube 24, ∑ x_1, if x + φ y = x_1 then gv y else 0) = gsum -/ simp [gsum]
def Inj (Γ : Z3 → Prop) : Prop := ∀ u w, gv u ≠ 0 → gv w ≠ 0 → Γ (u - w) → u = w

theorem Inj.sum (h : Inj (φ · = 0)) (x) (b : X → ℝ) : ∑ y, b y * (1 - exp (-lpot φ x y)) = ∑ u ∈ cube 24, b (x + φ u) * (1 - exp (-gv u)) := by
  classical
  suffices ∀ y, 1 - exp (-lpot φ x y) = ∑ u ∈ cube 24, if x + φ u = y then 1 - exp (-gv u) else 0 by
    --> this : ∀ (y : X), 1 - rexp (-(lpot φ).v x y) = ∑ u ∈ cube 24, if x + φ u = y then 1 - rexp (-gv u) else 0
    simp only [this, mul_sum]; rw [sum_comm]; /-> ⊢ (∑ y ∈ cube 24, ∑ x_1, b x_1 * if x + φ y = x_1 then 1 - rexp (-gv y) else 0) = … -/ simp
  intro y; rw [lpot, rpot_apply]
  --> y : X  ⊢ 1 - rexp (-∑ u ∈ cube 24, if x + φ u = y then gv u else 0) = …
  by_cases! e : ∀ u, x + φ u = y → gv u = 0
  --> e : ∀ (u : Z3), x + φ u = y → gv u = 0
  · simp +contextual [e]
  --> e : ∃ u, x + φ u = y ∧ gv u ≠ 0
  obtain ⟨u, rfl, n⟩ := e
  --> u : Z3;  n : gv u ≠ 0
  --> ⊢ 1 - rexp (-∑ u_1 ∈ cube 24, if x + φ u_1 = x + φ u then gv u_1 else 0) = ∑ u_1 ∈ cube 24, if x + φ u_1 = x + φ u then 1 - rexp (-gv u_1) else 0
  have k (w) (ne : w ≠ u) (e : φ w = φ u) : gv w = 0 := by_contra fun k => ne (h w u k n (by simp [e]))
  rw [sum_eq_single_of_mem u (gv_supp n), sum_eq_single_of_mem u (gv_supp n)] <;> simp +contextual [k]

def SOS (f : Z3 → ℝ) (m a : ℝ) : Prop := ∃ s : ℕ → Z3 → ℝ, (∀ n w, s n w ≠ 0 → w ∈ cube 12) ∧
  ∑ u ∈ cube 24, |∑ w ∈ cube 12, ∑ n ∈ range 2, s n w * s n (w + u) - (f u + f (-u)) / 2| ≤ m ∧ 1 ≤ a * (∑ w ∈ cube 12, s 0 w) ^ 2

theorem SOS.m0 : SOS f m a → 0 ≤ m := fun ⟨_, _, h, _⟩ => le_trans (by positivity) h
theorem SOS.a0 : SOS f m a → 0 < a := fun ⟨_, _, _, h⟩ => pos_of_mul_pos_left (one_pos.trans_le h) (sq_nonneg _)

theorem SOS.form (h : SOS f m a) (φ : Z3 →+ X) (t) (b : X → ℝ) :
    ∑ x, (2 * t * b x - m * b x ^ 2) ≤ t ^ 2 * (Fintype.card X * a) + ∑ x, ∑ u ∈ cube 24, b x * b (x + φ u) * f u := by
  obtain ⟨S, hs, hm, ha⟩ := h
  --> S : ℕ → Z3 → ℝ;  hs : ∀ (n : ℕ) (w : Z3), S n w ≠ 0 → w ∈ cube 12
  --> hm : ∑ u ∈ cube 24, |∑ w ∈ cube 12, ∑ n ∈ range 2, S n w * S n (w + u) - (f u + f (-u)) / 2| ≤ m
  --> ha : 1 ≤ a * (∑ w ∈ cube 12, S 0 w) ^ 2
  have tr (F : X → ℝ) (y) : ∑ x, F (x + y) = ∑ x, F x := Equiv.sum_comp (.addRight y) F
  let C (u) := ∑ x, b x * b (x + φ u)
  have h1 (u) : |C u| ≤ ∑ x, b x ^ 2 := abs_le_of_sq_le_sq ((sum_mul_sq_le_sq_mul_sq _ _ _).trans_eq (by rw [tr (b · ^ 2), sq])) (by positivity)
  have h2 : ∑ u ∈ cube 24, C u * f (-u) = ∑ u ∈ cube 24, C u * f u := by
    rw [← sum_cube_neg]; simp only [neg_neg, C]; congr! 2 with u; rw [← tr _ (φ u)]; /-> u : Z3;  a✝ : u ∈ cube 24  ⊢ ∑ x, b (x + φ u) * b (x + φ u + φ (-u)) = ∑ x, b x * b (x + φ u) -/ simp [mul_comm]
  have h3 (s : Z3 → ℝ) (hs : ∀ w, s w ≠ 0 → w ∈ cube 12) : ∑ x, (∑ w ∈ cube 12, s w * b (x + φ w)) ^ 2 = ∑ u ∈ cube 24, C u * ∑ w ∈ cube 12, s w * s (w + u) := by
    simp only [sq, sum_mul_sum]; simp only [mul_sum]; rw [sum_comm, sum_comm (s := cube 24)]; congr! 1 with w i
    --> w : Z3;  i : w ∈ cube 12
    --> ⊢ ∑ x, ∑ j ∈ cube 12, s w * b (x + φ w) * (s j * b (x + φ j)) = ∑ x ∈ cube 24, C x * (s w * s (w + x))
    rw [sum_comm, ← finsum_eq_sum_of_support_subset, ← finsum_eq_sum_of_support_subset, ← finsum_comp_equiv (.addLeft w)]
    --> ⊢ ∑ᶠ (i : Z3), ∑ x, s w * b (x + φ w) * (s ((Equiv.addLeft w) i) * b (x + φ ((Equiv.addLeft w) i))) = ∑ᶠ (i : Z3), C i * (s w * s (w + i))
    · congr! 2 with u; rw [sum_mul, eq_comm, ← tr _ (φ w)]; simp [add_assoc]; /-> u : Z3  ⊢ ∑ x, b (x + φ w) * b (x + (φ w + φ u)) * (s w * s (w + u)) = ∑ x, s w * b (x + φ w) * (s (w + u) * b (x + (φ w + φ u))) -/ sring
    --> ⊢ (Function.support fun x => C x * (s w * s (w + x))) ⊆ ↑(cube 24)
    · intro u n
      --> u : Z3;  n : u ∈ Function.support fun x => C x * (s w * s (w + x))  ⊢ u ∈ ↑(cube 24)
      have j := hs (w + u) fun e => by simp [e] at n
      --> j : w + u ∈ cube 12
      simp only [mem_coe, mem_cube, all3, abs_le, Pi.add_apply] at i j ⊢; /-> i : (-↑12 ≤ w 0 ∧ w 0 ≤ ↑12) ∧ (-↑12 ≤ w 1 ∧ w 1 ≤ ↑12) ∧ -↑12 ≤ w 2 ∧ w 2 ≤ ↑12;  j : (-↑12 ≤ w 0 + u 0 ∧ w 0 + u 0 ≤ ↑12) ∧ (-↑12 ≤ w 1 + u 1 ∧ w 1 + u 1 ≤ ↑12) ∧ -↑12 ≤ w 2 + u 2 ∧ w 2 + u 2 ≤ ↑12  ⊢ (-↑24 ≤ u 0 ∧ u 0 ≤ ↑24) ∧ (-↑24 ≤ u 1 ∧ u 1 ≤ ↑24) ∧ -↑24 ≤ u 2 ∧ u 2 ≤ ↑24 -/ omega
    --> ⊢ (Function.support fun y => ∑ x, s w * b (x + φ w) * (s y * b (x + φ y))) ⊆ ↑(cube 12)
    · exact fun u n => hs u fun e => by simp [e] at n
  have h4 : ∑ u ∈ cube 24, C u * (∑ w ∈ cube 12, ∑ n ∈ range 2, S n w * S n (w + u) - (f u + f (-u)) / 2) ≤ (∑ x, b x ^ 2) * m := by
    grw [← hm, mul_sum]; gcongr 1 with u; /-> u : Z3;  a✝ : u ∈ cube 24  ⊢ … ≤ (∑ x, b x ^ 2) * |∑ w ∈ cube 12, ∑ n ∈ range 2, S n w * S n (w + u) - (f u + f (-u)) / 2| -/ grw [← h1 u, ← abs_mul, ← le_abs_self]
  have h6 := le_of_le_of_eq (a := 0) (by positivity) (h3 _ (hs 1))
  --> h6 : 0 ≤ ∑ u ∈ cube 24, C u * ∑ w ∈ cube 12, S 1 w * S 1 (w + u)
  replace h3 := h3 _ (hs 0)
  --> h3 : ∑ x, (∑ w ∈ cube 12, S 0 w * b (x + φ w)) ^ 2 = ∑ u ∈ cube 24, C u * ∑ w ∈ cube 12, S 0 w * S 0 (w + u)
  simp only [sum_range_succ _ 1, sum_range_one] at h4
  --> h4 : ∑ x ∈ cube 24, C x * (∑ x_1 ∈ cube 12, (S 0 x_1 * S 0 (x_1 + x) + S 1 x_1 * S 1 (x_1 + x)) - (f x + f (-x)) / 2) ≤ (∑ x, b x ^ 2) * m
  generalize S 0 = s at *
  --> s : Z3 → ℝ;  ha : 1 ≤ a * (∑ w ∈ cube 12, s w) ^ 2
  --> h3 : ∑ x, (∑ w ∈ cube 12, s w * b (x + φ w)) ^ 2 = ∑ u ∈ cube 24, C u * ∑ w ∈ cube 12, s w * s (w + u)
  --> h4 : ∑ x ∈ cube 24, C x * (∑ x_1 ∈ cube 12, (s x_1 * s (x_1 + x) + S 1 x_1 * S 1 (x_1 + x)) - (f x + f (-x)) / 2) ≤ (∑ x, b x ^ 2) * m
  have h5 := sum_le_sum (s := univ) fun x _ => two_mul_le_add_sq (t / ∑ w ∈ cube 12, s w) (∑ w ∈ cube 12, s w * b (x + φ w))
  --> h5 : ∑ i, 2 * (t / ∑ w ∈ cube 12, s w) * ∑ w ∈ cube 12, s w * b (i + φ w) ≤ ∑ i, ((t / ∑ w ∈ cube 12, s w) ^ 2 + (∑ w ∈ cube 12, s w * b (i + φ w)) ^ 2)
  rw [sum_add_distrib, h3, ← mul_sum, sum_comm] at h5
  --> h5 : 2 * (t / ∑ w ∈ cube 12, s w) * ∑ y ∈ cube 12, ∑ x, s y * b (x + φ y) ≤ ∑ x, (t / ∑ w ∈ cube 12, s w) ^ 2 + ∑ u ∈ cube 24, C u * ∑ w ∈ cube 12, s w * s (w + u)
  rw [sum_comm]
  --> ⊢ ∑ x, (2 * t * b x - m * b x ^ 2) ≤ t ^ 2 * (↑(Fintype.card X) * a) + ∑ y ∈ cube 24, ∑ x, b x * b (x + φ y) * f y
  simp only [← mul_sum, ← sum_mul, tr b, sum_const, card_univ, nsmul_eq_mul, sum_sub_distrib, mul_sub, mul_div (C _), mul_add, ← sum_div, sum_add_distrib, h2] at h4 h5 ⊢
  --> h4 : ∑ x ∈ cube 24, C x * ∑ x_1 ∈ cube 12, s x_1 * s (x_1 + x) + ∑ x ∈ cube 24, C x * ∑ x_1 ∈ cube 12, S 1 x_1 * S 1 (x_1 + x) - (∑ x ∈ cube 24, C x * f x + ∑ u ∈ cube 24, C u * f u) / 2 ≤ (∑ x, b x ^ 2) * m
  --> h5 : 2 * (t / ∑ w ∈ cube 12, s w) * ((∑ w ∈ cube 12, s w) * ∑ x, b x) ≤ ↑(Fintype.card X) * (t / ∑ w ∈ cube 12, s w) ^ 2 + …
  --> ⊢ 2 * t * ∑ i, b i - m * ∑ i, b i ^ 2 ≤ t ^ 2 * (↑(Fintype.card X) * a) + ∑ x ∈ cube 24, (∑ i, b i * b (i + φ x)) * f x
  generalize ∑ w ∈ cube 12, s w = c at *
  --> c : ℝ;  ha : 1 ≤ a * c ^ 2;  h5 : 2 * (t / c) * (c * ∑ x, b x) ≤ ↑(Fintype.card X) * (t / c) ^ 2 + …
  have c0 : c ≠ 0 := by rintro rfl; /-> ha : 1 ≤ a * 0 ^ 2;  h5 : 2 * (t / 0) * (0 * ∑ x, b x) ≤ ↑(Fintype.card X) * (t / 0) ^ 2 + …  ⊢ False -/ norm_num at ha
  grw [div_pow, div_eq_mul_one_div (t ^ 2), ha, mul_div_cancel_right₀ _ (pow_ne_zero 2 c0), mul_assoc, ← mul_assoc _ c, div_mul_cancel₀ _ c0] at h5
  --> h5 : 2 * (t * ∑ x, b x) ≤ ↑(Fintype.card X) * (t ^ 2 * a) + ∑ u ∈ cube 24, C u * ∑ w ∈ cube 12, s w * s (w + u)
  linarith only [h4, h5, h6]

theorem SOS.gap {ε r : ℝ} (h : SOS (fun u => 1 - exp (-gv u)) m a) (i : Inj (φ · = 0)) (hβ : zz * m ≤ β) (β1 : β < 1) (e0 : 0 < ε) (e1 : 0 < 1 - 2 * ε)
    (hr : r ≤ zz * exp (-(r * gsum))) (ha : a ≤ (1 - 2 * ε) * r) : GapHyp (lpot φ) zz β ε := by
  have ti (g x y) : lpot φ (x + g) (y + g) = lpot φ x y := rpot_congr (by simp [add_right_comm _ g])
  have l (_ : X) := zz_pos.le
  --> l : ∀ (x : X), 0 ≤ zz
  refine ⟨Pot.ti _ ti, zz_pos, e0, by linarith, β1, m, a, h.m0, h.a0.le, hβ, fun t b _ => by simpa [i.sum] using h.form φ t b, ha.trans ?_⟩
  --> ⊢ (1 - 2 * ε) * r ≤ (1 - 2 * ε) * (zz * Q1 (lpot φ) (fun x => zz) 0)
  gcongr; refine (le_total _ _).elim id fun k => ?_
  --> k : zz * Q1 (lpot φ) (fun x => zz) 0 ≤ r  ⊢ r ≤ zz * Q1 (lpot φ) (fun x => zz) 0
  have q (x) : Q1 (lpot φ) (fun _ => zz) x = Q1 (lpot φ) (fun _ => zz) 0 := by simpa using Q1_equiv (l := fun _ => zz) _ (.addRight x) (ti x) (by simp) 0
  --> q : ∀ (x : X), Q1 (lpot φ) (fun x => zz) x = Q1 (lpot φ) (fun x => zz) 0
  have := zz_pos; have : 0 ≤ gsum := sum_nonneg fun _ _ => gv_nonneg _
  grw [← Q1_ge _ l, hr, ← k]; simp only [q, ← mul_sum, lpot_sum]; /-> ⊢ zz * rexp (-(zz * Q1 (lpot φ) (fun x => zz) 0 * gsum)) ≤ zz * rexp (-(zz * Q1 (lpot φ) (fun x => zz) 0 * gsum)) -/ rfl

theorem ex_equiv {α β : Type*} {f : α → β} (a : f.Injective) (b : f.Surjective) : ∃ e : α ≃ β, ∀ x, e x = f x := ⟨.ofBijective f ⟨a, b⟩, fun _ => rfl⟩

theorem cutting {ε : ℝ} (e0 : 0 < ε) : ∀ᶠ n : ℕ in atTop, ∃ p, ∀ (X : Type) [Fintype X] [AddCommGroup X] (φ : Z3 →+ X), Function.Surjective φ →
    (∀ u, φ u = 0 → ∀ i, (n : ℤ) ∣ u i) → |Pr φ - p| ≤ ε := by
  classical
  filter_upwards [eventually_gt_atTop 48, (((by fun_prop : Continuous fun t => zz * zz * (gsum - (1 - t) ^ 3 * gsum) / 2).tendsto 0).comp
    (tendsto_const_div_atTop_nhds_zero_nat 48)).eventually_le_const (u := ε) (by simpa)] with n n0 hn
  --> n : ℕ;  n0 : 48 < n
  --> hn : ((fun t => zz * zz * (gsum - (1 - t) ^ 3 * gsum) / 2) ∘ fun n => 48 / ↑n) n ≤ ε
  obtain ⟨B, cB, hB⟩ : ∃ B : Finset Z3, #B = n ^ 3 ∧ ∀ w, w ∈ B ↔ ∀ i, 0 ≤ w i ∧ w i < n := ⟨Fintype.piFinset fun _ => Ico 0 n, by simp⟩
  let v : Pot B := rpot (fun x u y => x + u = y) (by grind only)
  refine ⟨log (Zp v fun _ => zz) / n ^ 3, fun X _ _ φ s k => ?_⟩
  --> X : Type;  x✝¹ : Fintype X;  x✝ : AddCommGroup X;  φ : Z3 →+ X;  s : Function.Surjective ⇑φ
  --> k : ∀ (u : Z3), φ u = 0 → ∀ (i : Fin 3), ↑n ∣ u i  ⊢ |Pr φ - log (Zp v fun x => zz) / ↑n ^ 3| ≤ ε
  let H := Set.range fun u => φ (n • u)
  obtain ⟨e, he⟩ : ∃ e : H × B ≃ X, ∀ p, e p = p.1 + φ p.2 := by
    refine ex_equiv ?_ <| s.forall.2 fun u => ⟨(⟨_, fun i => u i / n, rfl⟩, ⟨fun i => u i % n, (hB _).2 fun i =>
      ⟨Int.emod_nonneg _ (by omega), Int.emod_lt_of_pos _ (by omega)⟩⟩), (map_add ..).symm.trans (congrArg φ (by ext; /-> u : Z3;  x✝ : Fin 3  ⊢ ((n • fun i => u i / ↑n) + ↑(⟨(fun u => φ (n • u)) fun i => u i / ↑n, ⋯⟩, ⟨fun i => u i % ↑n, ⋯⟩).2) x✝ = u x✝ -/ simp [Int.mul_ediv_add_emod]))⟩
    --> ⊢ Function.Injective fun p => ↑p.1 + φ ↑p.2
    rintro ⟨⟨_, a, rfl⟩, x, i⟩ ⟨⟨_, b, rfl⟩, y, j⟩ e
    --> a x : Z3;  i : x ∈ B;  b y : Z3;  j : y ∈ B
    --> e : (fun p => ↑p.1 + φ ↑p.2) (⟨(fun u => φ (n • u)) a, ⋯⟩, ⟨x, i⟩) = (fun p => ↑p.1 + φ ↑p.2) (⟨(fun u => φ (n • u)) b, ⋯⟩, ⟨y, j⟩)
    --> ⊢ (⟨(fun u => φ (n • u)) a, ⋯⟩, ⟨x, i⟩) = (⟨(fun u => φ (n • u)) b, ⋯⟩, ⟨y, j⟩)
    obtain rfl : x = y := funext fun c => by
      --> c : Fin 3  ⊢ x c = y c
      have : (n : ℤ) ∣ x c - y c := by
        refine (dvd_add_right (dvd_mul_right _ (a c - b c))).1 ?_
        --> ⊢ ↑n ∣ ↑n * (a c - b c) + (x c - y c)
        convert! k _ ((map_sub ..).trans (sub_eq_zero.2 ((map_add ..).trans (e.trans (map_add ..).symm)))) c using 1; simp; /-> ⊢ ↑n * (a c - b c) + (x c - y c) = ↑n * a c + x c - (↑n * b c + y c) -/ ring
      have i := (hB x).1 i c; have j := (hB y).1 j c
      --> e : (fun p => ↑p.1 + φ ↑p.2) (⟨(fun u => φ (n • u)) a, ⋯⟩, ⟨x, i✝⟩) = (fun p => ↑p.1 + φ ↑p.2) (⟨(fun u => φ (n • u)) b, ⋯⟩, ⟨y, j✝⟩)
      --> i : 0 ≤ x c ∧ x c < ↑n;  j : 0 ≤ y c ∧ y c < ↑n
      exact sub_eq_zero.1 (Int.eq_zero_of_abs_lt_dvd this (by rw [abs_lt]; /-> ⊢ -↑n < x c - y c ∧ x c - y c < ↑n -/ omega))
    --> ⊢ (⟨(fun u => φ (n • u)) a, ⋯⟩, ⟨x, i⟩) = (⟨(fun u => φ (n • u)) b, ⋯⟩, ⟨x, j⟩)
    simpa using e
  let w : Pot (H × B) := rpot (fun p u q => p.1 = q.1 ∧ p.2 + u = q.2) (by clear * -; /-> ⊢ ∀ (x : ↑H × ↥B) (u : Z3) (y : ↑H × ↥B), x.1 = y.1 ∧ ↑x.2 + -u = ↑y.2 ↔ y.1 = x.1 ∧ ↑y.2 + u = ↑x.2 -/ grind only)
  have N := Zp_near (v := w) (u := (lpot φ).comap e) zz_pos.le fun p q => rpot_mono fun u _ h => by simp [he, ← h.1, ← h.2, add_assoc]
  --> N : |log (Zp ((lpot φ).comap ⇑e) fun x => zz) - log (Zp w fun x => zz)| ≤ zz * zz * (∑ x, ∑ y, ((lpot φ).comap ⇑e).v x y - ∑ x, ∑ y, w.v x y) / 2
  have hw (p q) : w p q = if p.1 = q.1 then v p.2 q.2 else 0 := by simp only [w, v, rpot_apply, ite_and]; /-> ⊢ (∑ x ∈ cube 24, if p.1 = q.1 then if ↑p.2 + x = ↑q.2 then gv x else 0 else 0) = if p.1 = q.1 then ∑ u ∈ cube 24, if ↑p.2 + u = ↑q.2 then gv u else 0 else 0 -/ simp
  have hv : ((n : ℝ) - 48) ^ 3 * gsum ≤ ∑ x, ∑ y, v x y := by
    calc _ = ∑ x ∈ Fintype.piFinset fun _ => Ico (24 : ℤ) (n - 24), ∑ y ∈ B, ∑ u ∈ cube 24, if x + u = y then gv u else 0 := by
          rw [sum_congr rfl (g := fun _ => gsum) fun x i => sum_comm.trans (sum_congr rfl fun u j => ?_)]
          --> ⊢ (↑n - 48) ^ 3 * gsum = ∑ x ∈ Fintype.piFinset fun x => Ico 24 (↑n - 24), gsum
          · simp [show ((n : ℤ) - 24 - 24).toNat = n - 48 by omega, n0.le]
          --> x : Fin 3 → ℤ;  i : x ∈ Fintype.piFinset fun x => Ico 24 (↑n - 24);  u : Z3;  j : u ∈ cube 24
          --> ⊢ (∑ x_1 ∈ B, if x + u = x_1 then gv u else 0) = gv u
          · rw [sum_ite_eq, if_pos]; simp [hB, mem_cube, all3, abs_le] at i j ⊢; /-> i : (24 ≤ x 0 ∧ x 0 < ↑n - 24) ∧ (24 ≤ x 1 ∧ x 1 < ↑n - 24) ∧ 24 ≤ x 2 ∧ x 2 < ↑n - 24;  j : (-24 ≤ u 0 ∧ u 0 ≤ 24) ∧ (-24 ≤ u 1 ∧ u 1 ≤ 24) ∧ -24 ≤ u 2 ∧ u 2 ≤ 24  ⊢ (0 ≤ x 0 + u 0 ∧ x 0 + u 0 < ↑n) ∧ (0 ≤ x 1 + u 1 ∧ x 1 + u 1 < ↑n) ∧ 0 ≤ x 2 + u 2 ∧ x 2 + u 2 < ↑n -/ omega
      _ ≤ _ := sum_le_sum_of_subset_of_nonneg (t := B) (fun x => by simp [hB, all3]; omega) fun x _ _ =>
          sum_nonneg fun _ _ => sum_nonneg fun u _ => by positivity [gv_nonneg u]
      _ = _ := by simp only [v, rpot_apply, ← sum_coe_sort B]
  rw [Zp_equiv _ e fun _ => zz, Zp_pow hw] at N
  --> N : |log (Zp (lpot φ) fun x => zz) - log ((Zp v fun x => zz) ^ Fintype.card ↑H)| ≤ …
  simp only [Pot.comap_v, e.sum_comp, lpot_sum, hw, Fintype.sum_prod_type_right (f := fun _ => ite _ _ _), sum_ite_eq, mem_univ, if_true] at N
  --> N : … ≤ zz * zz * (∑ x, gsum - ∑ x, ∑ x_1, v.v x.2 x_1) / 2
  simp only [Fintype.sum_prod_type, sum_const, card_univ, Fintype.card_prod, Fintype.card_coe, cB, nsmul_eq_mul, Nat.cast_mul, Nat.cast_pow] at N
  --> N : … ≤ zz * zz * (↑(Fintype.card ↑H) * ↑n ^ 3 * gsum - ↑(Fintype.card ↑H) * ∑ x, ∑ x_1, v.v x x_1) / 2
  have := zz_pos; have : Nonempty H := Set.instNonemptyRange _
  rw [Pr, ← Fintype.card_congr e, Fintype.card_prod, Fintype.card_coe, cB, ← mul_div_mul_left _ ((n : ℝ) ^ 3) (c := (Fintype.card H : ℝ)) (by positivity)]
  --> ⊢ |log (Zp (lpot φ) fun x => zz) / ↑(Fintype.card ↑H * n ^ 3) - ↑(Fintype.card ↑H) * log (Zp v fun x => zz) / (↑(Fintype.card ↑H) * ↑n ^ 3)| ≤ ε
  push_cast
  --> ⊢ |log (Zp (lpot φ) fun x => zz) / (↑(Fintype.card ↑H) * ↑n ^ 3) - …| ≤ ε
  grw [← sub_div, abs_div, ← log_pow, N, ← hv, ← hn, abs_of_pos (by positivity), Function.comp]
  --> ⊢ zz * zz * (↑(Fintype.card ↑H) * ↑n ^ 3 * gsum - ↑(Fintype.card ↑H) * ((↑n - 48) ^ 3 * gsum)) / 2 / (↑(Fintype.card ↑H) * ↑n ^ 3) ≤ zz * zz * (gsum - (1 - 48 / ↑n) ^ 3 * gsum) / 2
  field_simp; /-> ⊢ gsum * (↑n ^ 3 - (↑n - 48) ^ 3) ≤ gsum * (↑n ^ 3 - (↑n - 48) ^ 3) -/ rfl

def Has (Γ : Z3 → Prop) (p : ℝ) : Prop :=
  ∃ (X : Type) (_ : Fintype X) (_ : AddCommGroup X) (φ : Z3 →+ X), Function.Surjective φ ∧ (φ · = 0) = Γ ∧ Pr φ = p

structure Axis (k : Z3 →+ ℤ) (D R : ℤ) (κ δ : ℝ) : Prop where
  sos : ∃ m a, SOS (fun u => (1 - exp (-gv u)) * exp (-(κ * k u))) m a ∧ zz * m ≤ 0.9
  le : ∀ u, gv u ≠ 0 → |k u| ≤ R
  κ0 : 0 < κ
  δ0 : exp (κ * (3 * R - D)) ≤ δ
  δ1 : δ ≤ 1 / 2

variable {k : Z3 →+ ℤ} {D R : ℤ} {Γ : Z3 → Prop} {γ : Z3}
theorem Axis.lt (A : Axis k D R κ δ) : 0 ≤ R ∧ 3 * R < D := by
  refine ⟨by simpa [gv] using A.le 0, ?_⟩
  --> ⊢ 3 * R < D
  rify; /-> ⊢ 3 * ↑R < ↑D -/ exact sub_neg.1 (neg_of_mul_neg_right (exp_lt_one_iff.1 (by linarith [A.δ0, A.δ1])) A.κ0.le)

theorem Has.double (h : Has Γ p) (inj : Inj Γ) (A : Axis k D R κ δ) (hk : ∀ u, Γ u → D ∣ k u) (γ0 : Γ γ) (γ1 : k γ = D) :
    ∃ q, Has (fun u => Γ u ∧ 2 * D ∣ k u) q ∧ |q - p| ≤ 80 * zz * δ := by
  classical
  obtain ⟨X, _, _, φ, s, rfl, rfl⟩ := h
  --> X : Type;  w✝¹ : Fintype X;  w✝ : AddCommGroup X;  φ : Z3 →+ X;  s : Function.Surjective ⇑φ
  --> inj : Inj fun x => φ x = 0;  hk : ∀ (u : Z3), (fun x => φ x = 0) u → D ∣ k u;  γ0 : φ γ = 0
  --> ⊢ ∃ q, Has (fun u => (fun x => φ x = 0) u ∧ 2 * D ∣ k u) q ∧ |q - Pr φ| ≤ 80 * zz * δ
  have lt := A.lt
  --> lt : 0 ≤ R ∧ 3 * R < D
  obtain ⟨⟨m, a, sos, hm⟩, le, κ0, δ0, δ1⟩ := A
  --> le : ∀ (u : Z3), gv u ≠ 0 → |k u| ≤ R;  κ0 : 0 < κ;  δ0 : rexp (κ * (3 * ↑R - ↑D)) ≤ δ
  --> δ1 : δ ≤ 1 / 2;  m a : ℝ;  sos : SOS (fun u => (1 - rexp (-gv u)) * rexp (-(κ * ↑(k u)))) m a
  --> hm : zz * m ≤ 0.9
  have : NeZero (2 * D).natAbs := ⟨by omega⟩
  obtain ⟨Y, _, _, ψ, s', hψ⟩ : ∃ (Y : Type) (_ : Fintype Y) (_ : AddCommGroup Y) (ψ : Z3 →+ Y), Function.Surjective ψ ∧
      ∀ u w, ψ u = ψ w ↔ φ u = φ w ∧ 2 * D ∣ k w - k u :=
    ⟨_, inferInstance, _, (φ.prod ((Int.castAddHom (ZMod (2 * D).natAbs)).comp k)).rangeRestrict, AddMonoidHom.rangeRestrict_surjective _,
      by simp [Subtype.ext_iff, ZMod.intCast_eq_intCast_iff_dvd_sub, -abs_mul]⟩
  --> Y : Type;  w✝¹ : Fintype Y;  w✝ : AddCommGroup Y;  ψ : Z3 →+ Y;  s' : Function.Surjective ⇑ψ
  --> hψ : ∀ (u w : Z3), ψ u = ψ w ↔ φ u = φ w ∧ 2 * D ∣ k w - k u
  refine ⟨_, ⟨Y, ‹_›, _, ψ, s', by ext u; simpa using hψ u 0, rfl⟩, ?_⟩
  --> ⊢ |Pr ψ - Pr φ| ≤ 80 * zz * δ
  replace γ0 : φ γ = 0 := γ0
  choose L φL hL using show ∀ x, ∃ u, φ u = x ∧ 0 ≤ k u ∧ k u < D from s.forall.2 fun u => ⟨u - (k u / D) • γ, by
    --> u : Z3  ⊢ φ (u - (k u / D) • γ) = φ u ∧ 0 ≤ k (u - (k u / D) • γ) ∧ k (u - (k u / D) • γ) < D
    simp only [map_sub, map_zsmul, γ0, γ1, smul_eq_mul, mul_comm _ D, ← Int.emod_def]
    --> ⊢ φ u - (k u / D) • 0 = φ u ∧ 0 ≤ k u % D ∧ k u % D < D
    exact ⟨by simp, Int.emod_nonneg _ (by omega), Int.emod_lt_of_pos _ (by omega)⟩⟩
  --> L : X → Z3;  φL : ∀ (x : X), φ (L x) = x;  hL : ∀ (x : X), 0 ≤ k (L x) ∧ k (L x) < D
  have dv {D d : ℤ} (h : -(2 * D) < d ∧ d < 2 * D) : D ∣ d ↔ d = 0 ∨ d = D ∨ d = -D := by
    refine ⟨?_, by rintro (e | e | e) <;> simp [e]⟩
    --> ⊢ D ∣ d → d = 0 ∨ d = D ∨ d = -D
    rintro ⟨c, rfl⟩
    --> c : ℤ;  h : -(2 * D) < D * c ∧ D * c < 2 * D  ⊢ D * c = 0 ∨ D * c = D ∨ D * c = -D
    have : -2 < c := by nlinarith only [h.1, h.2]
    have : c < 2 := by nlinarith only [h.1, h.2]
    interval_cases c <;> simp
  have key {x y u} (e : x + φ u = y) (n : gv u ≠ 0) :=
    have h := And.intro (abs_le.1 (le u n)) (And.intro (hL x) (hL y))
    And.intro h ((@dv D (k (L x) + k u - k (L y)) (by omega)).1 (by simpa [φL, e] using hk (L x + u - L y)))
  --> key : ∀ {x y : X} {u : Z3}, x + φ u = y → gv u ≠ 0 → ((-R ≤ k u ∧ k u ≤ R) ∧ (0 ≤ k (L x) ∧ k (L x) < D) ∧ 0 ≤ k (L y) ∧ k (L y) < D) ∧ (k (L x) + k u - k (L y) = 0 ∨ k (L x) + k u - k (L y) = D ∨ k (L x) + k u - k (L y) = -D)
  obtain ⟨e, he⟩ : ∃ e : X ⊕ X ≃ Y, ∀ x, e x = ψ (x.elim L (L · + γ)) := by
    refine ex_equiv ?_ (s'.forall.2 fun u => ?_)
    --> ⊢ Function.Injective fun x => ψ (Sum.elim L (fun x => L x + γ) x)
    · have : ¬2 * D ∣ D := by rw [dv] <;> omega
      rintro (x | x) (y | y) <;> simp +contextual only [Sum.elim_inl, Sum.elim_inr, hψ, φ.map_add, φL, γ0, add_zero] <;> simp +contextual [this, γ1]
    --> u : Z3  ⊢ ∃ a, (fun x => ψ (Sum.elim L (fun x => L x + γ) x)) a = ψ u
    obtain ⟨c, e⟩ := hk (u - L (φ u)) (by simp [φL])
    --> c : ℤ;  e : k (u - L (φ u)) = D * c
    rw [map_sub] at e
    --> e : k u - k (L (φ u)) = D * c
    obtain ⟨c, rfl | rfl⟩ := c.even_or_odd'
    --> e : k u - k (L (φ u)) = D * (2 * c)
    exacts [⟨.inl (φ u), (hψ _ _).2 ⟨φL _, c, by simp; linarith⟩⟩, ⟨.inr (φ u), (hψ _ _).2 ⟨by simp [φL, γ0], c, by simp; /-> e : k u - k (L (φ u)) = D * (2 * c + 1)  ⊢ k u - (k (L (φ u)) + k γ) = 2 * D * c -/ linarith⟩⟩]
  let v (b : Prop) : Pot X := rpot (fun x u y => x + φ u = y ∧ (k (L x) + k u = k (L y) ↔ b)) (by clear * -; simp only [map_neg]; /-> b : Prop  ⊢ ∀ (x : X) (u : Z3) (y : X), x + -φ u = y ∧ (k (L x) + -k u = k (L y) ↔ b) ↔ y + φ u = x ∧ (k (L y) + k u = k (L x) ↔ b) -/ grind only)
  have e1 : (v True).add (v False) = lpot φ := Pot.ext fun x y => by
    --> x y : X  ⊢ ((v True).add (v False)).v x y = (lpot φ).v x y
    simp only [Pot.add_v, v, lpot, rpot_apply, ← sum_add_distrib]; /-> ⊢ ∑ x_1 ∈ cube 24, ((if x + φ x_1 = y ∧ (k (L x) + k x_1 = k (L y) ↔ True) then gv x_1 else 0) + if x + φ x_1 = y ∧ (k (L x) + k x_1 = k (L y) ↔ False) then gv x_1 else 0) = ∑ u ∈ cube 24, if x + φ u = y then gv u else 0 -/ simp [ite_and, ite_add_ite]
  have e2 : (v True).tw (v False) = (lpot ψ).comap e := Pot.ext <| by
    --> ⊢ ∀ (x y : X ⊕ X), ((v True).tw (v False)).v x y = ((lpot ψ).comap ⇑e).v x y
    rintro (x | x) (y | y) <;> refine rpot_congr fun u n => ?_ <;> simp only [he, ← ψ.map_add, hψ] <;>
      simp only [Sum.elim_inl, Sum.elim_inr, map_add, φL, γ0, γ1, add_zero, iff_true, iff_false] <;>
      exact and_congr_right fun e => by have := key e n; rw [dv] <;> omega
  let w (x) := exp (κ * (k (L x) - (D + R) / 2))
  have f : Form (lpot φ) (fun x => R ≤ k (L x)) (w · ^ 2) (fun _ => m) 0 0 := fun b hb => by
    --> b : X → ℝ;  hb : ∀ (x : X), b x ≠ 0 → (fun x => R ≤ k (L x)) x
    --> ⊢ ∑ x, (2 * 0 * b x - (fun x => w x ^ 2) x * (fun x => m) x * b x ^ 2) ≤ 0 + ∑ x, ∑ y, (fun x => w x ^ 2) x * b x * b y * (1 - rexp (-(lpot φ).v x y))
    convert sos.form φ 0 fun x => w x * b x using 2; ring; /-> ⊢ 0 = 0 ^ 2 * (↑(Fintype.card X) * a) -/ ring
    --> ⊢ … = ∑ x, ∑ u ∈ cube 24, w x * b x * (w (x + φ u) * b (x + φ u)) * ((1 - rexp (-gv u)) * rexp (-(κ * ↑(k u))))
    simp only [inj.sum]; congr! 2 with x _ u
    --> x : X;  a✝¹ : x ∈ univ;  u : Z3;  a✝ : u ∈ cube 24
    --> ⊢ w x ^ 2 * b x * b (x + φ u) * (1 - rexp (-gv u)) = …
    by_cases! n : gv u = 0 ∨ b x = 0 ∨ b (x + φ u) = 0
    --> n : gv u = 0 ∨ b x = 0 ∨ b (x + φ u) = 0
    · rcases n with n | n | n <;> simp [n]
    --> n : gv u ≠ 0 ∧ b x ≠ 0 ∧ b (x + φ u) ≠ 0
    have : k (L (x + φ u)) = k u + k (L x) := by have := @key x _ u rfl n.1; have := hb _ n.2.1; have := hb _ n.2.2; /-> this✝¹ : ((-R ≤ k u ∧ k u ≤ R) ∧ (0 ≤ k (L x) ∧ k (L x) < D) ∧ 0 ≤ k (L (x + φ u)) ∧ k (L (x + φ u)) < D) ∧ (k (L x) + k u - k (L (x + φ u)) = 0 ∨ k (L x) + k u - k (L (x + φ u)) = D ∨ k (L x) + k u - k (L (x + φ u)) = -D);  this✝ : (fun x => R ≤ k (L x)) x;  this : (fun x => R ≤ k (L x)) (x + φ u) -/ omega
    simp only [w, this, Int.cast_add, add_sub_assoc, mul_add, exp_add, exp_neg (κ * _)]; /-> ⊢ rexp (κ * (↑(k (L x)) - (↑D + ↑R) / 2)) ^ 2 * b x * b (x + φ u) * (1 - rexp (-gv u)) = rexp (κ * (↑(k (L x)) - (↑D + ↑R) / 2)) * b x * (rexp (κ * ↑(k u)) * rexp (κ * (↑(k (L x)) - (↑D + ↑R) / 2)) * b (x + φ u)) * ((1 - rexp (-gv u)) * (rexp (κ * ↑(k u)))⁻¹) -/ field_simp
  --> f : Form (lpot φ) (fun x => R ≤ k (L x)) (fun x => w x ^ 2) (fun x => m) 0 0
  rw [← e1] at f
  --> f : Form ((v True).add (v False)) (fun x => R ≤ k (L x)) (fun x => w x ^ 2) (fun x => m) 0 0
  have hw {t : ℤ} (h : t ≤ 3 * R - D) {s} (e : s = κ * t) : exp s ≤ δ := by grw [e, h, ← δ0]; /-> ⊢ rexp (κ * ↑(3 * R - D)) ≤ rexp (κ * (3 * ↑R - ↑D)) -/ simp
  have H := f.double (δ := δ) zz_pos (fun _ => by positivity) sos.m0 hm (by norm_num) ((exp_nonneg _).trans δ0) (by linarith) (fun x y n => ?_) fun x y n => ?_
  --> H : |log (Zp ((v True).tw (v False)) fun x => zz) - 2 * log (Zp ((v True).add (v False)) fun x => zz)| ≤ 4 * (↑(Fintype.card X) * zz * (4 * δ / (1 - 0.9)))
  · rw [e1, e2, Zp_equiv _ e fun _ => zz] at H
    --> H : |log (Zp (lpot ψ) fun x => zz) - 2 * log (Zp (lpot φ) fun x => zz)| ≤ …
    grw [Pr, Pr, ← Fintype.card_congr e, Fintype.card_sum, Nat.cast_add, ← two_mul, ← mul_div_mul_left _ (Fintype.card X : ℝ) two_ne_zero,
      ← sub_div, abs_div, H, abs_of_pos (by positivity)]
    --> ⊢ 4 * (↑(Fintype.card X) * zz * (4 * δ / (1 - 0.9))) / (2 * ↑(Fintype.card X)) ≤ 80 * zz * δ
    field_simp; /-> ⊢ 4 ^ 2 * zz * δ ≤ zz * δ * (1 - 0.9) * 2 * 80 -/ linarith
  --> x y : X;  n : (v False).v x y ≠ 0  ⊢ (R ≤ k (L x) ↔ ¬R ≤ k (L y)) ∧ (R ≤ k (L x) → (w x ^ 2)⁻¹ ≤ δ)
  all_goals
    obtain ⟨u, ⟨e, c⟩, n⟩ := rpot_ne n
    have := key e n
    simp only [w, sq, ← exp_add, ← exp_neg, iff_true, iff_false] at c ⊢
  --> he : ∀ (x : X ⊕ X), e✝ x = ψ (Sum.elim L (fun x => L x + γ) x)
  --> e2 : (v True).tw (v False) = (lpot ψ).comap ⇑e✝;  u : Z3;  n : gv u ≠ 0;  e : x + φ u = y
  --> this : ((-R ≤ k u ∧ k u ≤ R) ∧ (0 ≤ k (L x) ∧ k (L x) < D) ∧ 0 ≤ k (L y) ∧ k (L y) < D) ∧ (k (L x) + k u - k (L y) = 0 ∨ k (L x) + k u - k (L y) = D ∨ k (L x) + k u - k (L y) = -D)
  --> c : ¬k (L x) + k u = k (L y)
  --> ⊢ (R ≤ k (L x) ↔ ¬R ≤ k (L y)) ∧ (R ≤ k (L x) → rexp (-(κ * (↑(k (L x)) - (↑D + ↑R) / 2) + κ * (↑(k (L x)) - (↑D + ↑R) / 2))) ≤ δ)
  · exact ⟨by omega, fun _ => hw (t := D + R - 2 * k (L x)) (by omega) (by push_cast; /-> x✝ : R ≤ k (L x)  ⊢ -(κ * (↑(k (L x)) - (↑D + ↑R) / 2) + κ * (↑(k (L x)) - (↑D + ↑R) / 2)) = κ * (↑D + ↑R - 2 * ↑(k (L x))) -/ ring)⟩
  --> he : ∀ (x : X ⊕ X), e✝ x = ψ (Sum.elim L (fun x => L x + γ) x)
  --> e2 : (v True).tw (v False) = (lpot ψ).comap ⇑e✝;  n✝ : (v True).v x y ≠ 0;  u : Z3;  n : gv u ≠ 0
  --> e : x + φ u = y
  --> this : ((-R ≤ k u ∧ k u ≤ R) ∧ (0 ≤ k (L x) ∧ k (L x) < D) ∧ 0 ≤ k (L y) ∧ k (L y) < D) ∧ (k (L x) + k u - k (L y) = 0 ∨ k (L x) + k u - k (L y) = D ∨ k (L x) + k u - k (L y) = -D)
  --> c : k (L x) + k u = k (L y)
  --> ⊢ ¬R ≤ k (L y) → rexp (κ * (↑(k (L x)) - (↑D + ↑R) / 2) + κ * (↑(k (L x)) - (↑D + ↑R) / 2)) ≤ δ
  · exact fun _ => hw (t := 2 * k (L x) - D - R) (by omega) (by push_cast; /-> x✝ : ¬R ≤ k (L y)  ⊢ κ * (↑(k (L x)) - (↑D + ↑R) / 2) + κ * (↑(k (L x)) - (↑D + ↑R) / 2) = κ * (2 * ↑(k (L x)) - ↑D - ↑R) -/ ring)

theorem Has.add : Has Γ p → Γ γ → Γ (γ + γ) := by rintro ⟨X, _, _, φ, -, rfl, -⟩; /-> X : Type;  w✝¹ : Fintype X;  w✝ : AddCommGroup X;  φ : Z3 →+ X  ⊢ (fun x => φ x = 0) γ → (fun x => φ x = 0) (γ + γ) -/ simp +contextual

theorem Has.unroll (j : ℕ) (h : Has Γ p) (inj : Inj Γ) (A : Axis k D R κ δ) (hk : ∀ u, Γ u → D ∣ k u) (γ0 : Γ γ) (γ1 : k γ = D) :
    ∃ q, Has (fun u => Γ u ∧ 2 ^ j * D ∣ k u) q ∧ |q - p| ≤ 160 * zz * δ := by
  induction j generalizing Γ p D δ γ with
  --> ⊢ ∃ q, Has (fun u => Γ u ∧ 2 ^ 0 * D ∣ k u) q ∧ |q - p| ≤ 160 * zz * δ
  | zero => exact ⟨p, by simpa [and_iff_left_of_imp (hk _)], by rw [sub_self, abs_zero]; /-> ⊢ 0 ≤ 160 * zz * δ -/ positivity [zz_pos, (exp_nonneg _).trans A.δ0]⟩
  | succ j ih =>
    --> ih : ∀ {δ p : ℝ} {D : ℤ} {Γ : Z3 → Prop} {γ : Z3}, Has Γ p → Inj Γ → Axis k D R κ δ → (∀ (u : Z3), Γ u → D ∣ k u) → Γ γ → k γ = D → ∃ q, Has (fun u => Γ u ∧ 2 ^ j * D ∣ k u) q ∧ |q - p| ≤ 160 * zz * δ
    --> ⊢ ∃ q, Has (fun u => Γ u ∧ 2 ^ (j + 1) * D ∣ k u) q ∧ |q - p| ≤ 160 * zz * δ
    obtain ⟨q, k, e⟩ := h.double inj A hk γ0 γ1
    --> ih : ∀ {δ p : ℝ} {D : ℤ} {Γ : Z3 → Prop} {γ : Z3}, Has Γ p → Inj Γ → Axis k✝ D R κ δ → (∀ (u : Z3), Γ u → D ∣ k✝ u) → Γ γ → k✝ γ = D → ∃ q, Has (fun u => Γ u ∧ 2 ^ j * D ∣ k✝ u) q ∧ |q - p| ≤ 160 * zz * δ
    --> A : Axis k✝ D R κ δ;  hk : ∀ (u : Z3), Γ u → D ∣ k✝ u;  γ1 : k✝ γ = D;  q : ℝ
    --> k : Has (fun u => Γ u ∧ 2 * D ∣ k✝ u) q;  e : |q - p| ≤ 80 * zz * δ
    --> ⊢ ∃ q, Has (fun u => Γ u ∧ 2 ^ (j + 1) * D ∣ k✝ u) q ∧ |q - p| ≤ 160 * zz * δ
    have := A.κ0; have := (exp_nonneg _).trans A.δ0; have := A.δ1
    --> this✝¹ : 0 < κ;  this✝ : 0 ≤ δ;  this : δ ≤ 1 / 2
    obtain ⟨r, k, f⟩ := ih (D := 2 * D) (δ := δ / 2) k (fun u w a b c => inj u w a b c.1) ⟨A.1, A.2, A.3, by
      --> ⊢ rexp (κ * (3 * ↑R - ↑(2 * D))) ≤ δ / 2
      grw [show 3 * R - (2 * D : ℤ) ≤ (3 * R - D + (3 * R - D) : ℝ) by exact_mod_cast show 3 * R - 2 * D ≤ 3 * R - D + (3 * R - D) by linarith [A.lt], mul_add, exp_add, A.δ0]; nlinarith [A.δ0], by linarith⟩
      (by simp) ⟨h.add γ0, by simp [γ1, two_mul]⟩ (by simp [γ1, two_mul])
    --> ih : ∀ {δ p : ℝ} {D : ℤ} {Γ : Z3 → Prop} {γ : Z3}, Has Γ p → Inj Γ → Axis k✝¹ D R κ δ → (∀ (u : Z3), Γ u → D ∣ k✝¹ u) → Γ γ → k✝¹ γ = D → ∃ q, Has (fun u => Γ u ∧ 2 ^ j * D ∣ k✝¹ u) q ∧ |q - p| ≤ 160 * zz * δ
    --> A : Axis k✝¹ D R κ δ;  hk : ∀ (u : Z3), Γ u → D ∣ k✝¹ u;  γ1 : k✝¹ γ = D
    --> k✝ : Has (fun u => Γ u ∧ 2 * D ∣ k✝¹ u) q;  r : ℝ
    --> k : Has (fun u => (Γ u ∧ 2 * D ∣ k✝¹ u) ∧ 2 ^ j * (2 * D) ∣ k✝¹ u) r
    --> f : |r - q| ≤ 160 * zz * (δ / 2)
    --> ⊢ ∃ q, Has (fun u => Γ u ∧ 2 ^ (j + 1) * D ∣ k✝¹ u) q ∧ |q - p| ≤ 160 * zz * δ
    refine ⟨r, ?_, by linarith [abs_sub_le r q p]⟩
    --> ⊢ Has (fun u => Γ u ∧ 2 ^ (j + 1) * D ∣ k✝¹ u) r
    simpa only [and_assoc, and_iff_right_of_imp dvd_of_mul_left_dvd, pow_succ, mul_assoc] using k

structure Helix (k : Fin 3 → Z3 →+ ℤ) (γ : Fin 3 → Z3) (D : ℤ) (δ : ℝ) : Prop where
  dual : ∀ i j, k i (γ j) = if i = j then D else 0
  span : ∀ u c, D * u c = ∑ i, k i u * γ i c
  axis : ∀ i, ∃ R κ, Axis (k i) D R κ δ

theorem Helix.inj {k γ} (H : Helix k γ D δ) : Inj fun u => ∀ i, D ∣ k i u := fun u w a b h => by
  --> ⊢ u = w
  choose R κ A using H.axis
  --> R : Fin 3 → ℤ;  κ : Fin 3 → ℝ;  A : ∀ (i : Fin 3), Axis (k i) D (R i) (κ i) δ
  have e (i) : k i (u - w) = 0 := Int.eq_zero_of_abs_lt_dvd (h i) (by grw [map_sub, abs_sub, (A i).le u a, (A i).le w b]; /-> i : Fin 3  ⊢ R i + R i < D -/ linarith [(A i).lt])
  ext c; /-> c : Fin 3  ⊢ u c = w c -/ simpa only [e, zero_mul, sum_const_zero, mul_eq_zero, Pi.sub_apply, sub_eq_zero, show D ≠ 0 by linarith [(A 0).lt], false_or] using H.span (u - w) c

theorem Helix.limit {k γ} (H : Helix k γ D δ) (h : Has (fun u => ∀ i, D ∣ k i u) p) : ∃ n : ℕ, 0 < n ∧
    ∀ (X : Type) [Fintype X] [AddCommGroup X] (φ : Z3 →+ X), Function.Surjective φ → (∀ u, φ u = 0 → ∀ i, (n : ℤ) ∣ u i) → |Pr φ - p| ≤ 482 * zz * δ := by
  choose R κ A using H.axis
  --> R : Fin 3 → ℤ;  κ : Fin 3 → ℝ;  A : ∀ (i : Fin 3), Axis (k i) D (R i) (κ i) δ
  obtain ⟨j, p0, c⟩ := ((tendsto_pow_atTop_atTop_of_one_lt one_lt_two).eventually (cutting (mul_pos zz_pos ((exp_pos _).trans_le (A 0).δ0)))).exists
  --> j : ℕ;  p0 : ℝ
  --> c : ∀ (X : Type) [inst : Fintype X] [inst_1 : AddCommGroup X] (φ : Z3 →+ X), Function.Surjective ⇑φ → (∀ (u : Z3), φ u = 0 → ∀ (i : Fin 3), ↑(2 ^ j) ∣ u i) → |Pr φ - p0| ≤ zz * δ
  obtain ⟨p1, h, e1⟩ := h.unroll (γ := γ 0) j H.inj (A 0) (fun _ h => h _) (by simp [all3, H.dual]) (by simp [H.dual])
  --> p1 : ℝ;  h : Has (fun u => (∀ (i : Fin 3), D ∣ (k i) u) ∧ 2 ^ j * D ∣ (k 0) u) p1
  --> e1 : |p1 - p| ≤ 160 * zz * δ
  obtain ⟨p2, h, e2⟩ := h.unroll (γ := γ 1) j (fun u w a b c => H.inj u w a b c.1) (A 1) (fun _ h => h.1 _) (by simp [all3, H.dual]) (by simp [H.dual])
  --> p2 : ℝ
  --> h : Has (fun u => ((∀ (i : Fin 3), D ∣ (k i) u) ∧ 2 ^ j * D ∣ (k 0) u) ∧ 2 ^ j * D ∣ (k 1) u) p2
  --> e2 : |p2 - p1| ≤ 160 * zz * δ
  obtain ⟨p3, ⟨Y, _, _, ψ, t, e, rfl⟩, e3⟩ := h.unroll (γ := γ 2) j (fun u w a b c => H.inj u w a b c.1.1) (A 2) (fun _ h => h.1.1 _)
    (by simp [all3, H.dual]) (by simp [H.dual])
  --> Y : Type;  w✝¹ : Fintype Y;  w✝ : AddCommGroup Y;  ψ : Z3 →+ Y;  t : Function.Surjective ⇑ψ
  --> e : (fun x => ψ x = 0) = fun u => (((∀ (i : Fin 3), D ∣ (k i) u) ∧ 2 ^ j * D ∣ (k 0) u) ∧ 2 ^ j * D ∣ (k 1) u) ∧ 2 ^ j * D ∣ (k 2) u
  --> e3 : |Pr ψ - p2| ≤ 160 * zz * δ
  refine ⟨2 ^ j, by simp, fun X _ _ φ s k => ?_⟩
  --> H : Helix k✝ γ D δ;  h✝¹ : Has (fun u => ∀ (i : Fin 3), D ∣ (k✝ i) u) p
  --> A : ∀ (i : Fin 3), Axis (k✝ i) D (R i) (κ i) δ
  --> h✝ : Has (fun u => (∀ (i : Fin 3), D ∣ (k✝ i) u) ∧ 2 ^ j * D ∣ (k✝ 0) u) p1
  --> h : Has (fun u => ((∀ (i : Fin 3), D ∣ (k✝ i) u) ∧ 2 ^ j * D ∣ (k✝ 0) u) ∧ 2 ^ j * D ∣ (k✝ 1) u) p2
  --> e : (fun x => ψ x = 0) = fun u => (((∀ (i : Fin 3), D ∣ (k✝ i) u) ∧ 2 ^ j * D ∣ (k✝ 0) u) ∧ 2 ^ j * D ∣ (k✝ 1) u) ∧ 2 ^ j * D ∣ (k✝ 2) u
  --> X : Type;  x✝¹ : Fintype X;  x✝ : AddCommGroup X;  φ : Z3 →+ X;  s : Function.Surjective ⇑φ
  --> k : ∀ (u : Z3), φ u = 0 → ∀ (i : Fin 3), ↑(2 ^ j) ∣ u i
  have e4 := c X φ s k
  --> e4 : |Pr φ - p0| ≤ zz * δ
  have e5 := c Y ψ t fun u z c => by
    --> u : Z3;  z : ψ u = 0;  c : Fin 3  ⊢ ↑(2 ^ j) ∣ u c
    have ⟨⟨⟨_, a⟩, b⟩, d⟩ := (congrFun e u).mp z
    --> left✝ : ∀ (i : Fin 3), D ∣ (k✝ i) u;  a : 2 ^ j * D ∣ (k✝ 0) u;  b : 2 ^ j * D ∣ (k✝ 1) u
    --> d : 2 ^ j * D ∣ (k✝ 2) u
    rw [← mul_dvd_mul_iff_left (show D ≠ 0 by linarith [(A 0).lt]), H.span, Fin.sum_univ_three, mul_comm]
    --> ⊢ ↑(2 ^ j) * D ∣ (k✝ 0) u * γ 0 c + (k✝ 1) u * γ 1 c + (k✝ 2) u * γ 2 c
    exact ((a.mul_right _).add (b.mul_right _)).add (d.mul_right _)
  --> e5 : |Pr ψ - p0| ≤ zz * δ
  rw [abs_le] at *; /-> e1 : -(160 * zz * δ) ≤ p1 - p ∧ p1 - p ≤ 160 * zz * δ;  e2 : -(160 * zz * δ) ≤ p2 - p1 ∧ p2 - p1 ≤ 160 * zz * δ;  e3 : -(160 * zz * δ) ≤ Pr ψ - p2 ∧ Pr ψ - p2 ≤ 160 * zz * δ;  e4 : -(zz * δ) ≤ Pr φ - p0 ∧ Pr φ - p0 ≤ zz * δ;  e5 : -(zz * δ) ≤ Pr ψ - p0 ∧ Pr ψ - p0 ≤ zz * δ  ⊢ -(482 * zz * δ) ≤ Pr φ - p ∧ Pr φ - p ≤ 482 * zz * δ -/ constructor <;> linarith

instance (g : Grid) : Fintype g.emb.range := .ofFinite _

theorem Grid.trunc (g : Grid) (hh : g.h = √0.06) : |log (Zp g.pot (g.lam 1)) / g.ℓ ^ 3 - 6 / zz * Pr g.emb.rangeRestrict| ≤
    3 * zz * (exp ((0.0025 - 0.06) * 600) * (2 * √(π / 0.0025) ^ 3)) := by
  classical
  obtain ⟨s, b, S⟩ := theta_tail (a := 0.0025) (α := 0.06) (by norm_num) (by norm_num) (by norm_num) 600
  --> s : ℝ;  b : s ≤ rexp ((25e-4 - 6e-2) * 600) * (2 * √(π / 25e-4) ^ 3)
  --> S : HasSum (fun k => if sq3 (ofZ k) ≤ 600 then 0 else rexp (-(6e-2 * sq3 (ofZ k)))) s
  grw [← S.tsum_eq, ← tsum_comp_le_tsum_of_inj S.summable (fun _ => by positivity) xc_inj] at b
  --> b : tsum ((fun k => if sq3 (ofZ k) ≤ 600 then 0 else rexp (-(6e-2 * sq3 (ofZ k)))) ∘ ⇑xc) ≤ …
  have T : HasSum (fun u => exp (-(0.06 * sq3 (ofZ (xc u))))) (gsum + _) :=
    ((hasSum_sum_of_ne_finset_zero fun u => not_imp_comm.1 gv_supp).add (S.summable.comp_injective xc_inj).hasSum).congr_fun (by simp [gv, ite_add_ite])
  --> T : HasSum (fun u => rexp (-(6e-2 * sq3 (ofZ (xc u))))) (gsum + ∑' (b : Z3), ((fun k => if sq3 (ofZ k) ≤ 600 then 0 else rexp (-(6e-2 * sq3 (ofZ k)))) ∘ ⇑xc) b)
  have e (x y : g.emb.range) : HasSum (fun u => if x + g.emb.rangeRestrict u = y then exp (-(0.06 * sq3 (ofZ (xc u)))) else 0) (g.pot x y) := by
    refine (T.summable.summable_of_eq_zero_or_self fun _ => (ite_eq_or_eq ..).symm).hasSum_iff.2 ?_
    --> ⊢ (∑' (b : Z3), if x + g.emb.rangeRestrict b = y then rexp (-(6e-2 * sq3 (ofZ (xc b)))) else 0) = g.pot.v ↑x ↑y
    rw [g.pot.symm]
    --> ⊢ (∑' (b : Z3), if x + g.emb.rangeRestrict b = y then rexp (-(6e-2 * sq3 (ofZ (xc b)))) else 0) = g.pot.v ↑y ↑x
    simpa [pot, hh, gr, sq3_smul, show (0 : ℝ) ≤ 0.06 by norm_num, eq_sub_iff_add_eq', Subtype.ext_iff] using (g.per_emb gr 0 (g.mem_Y.2 (y - x).2)).symm
  have N := Zp_near (v := lpot g.emb.rangeRestrict) (u := g.pot.comap (↑)) zz_pos.le fun x y => by
    --> x y : ↥g.emb.range  ⊢ (lpot g.emb.rangeRestrict).v x y ≤ (g.pot.comap Subtype.val).v x y
    grw [lpot, rpot_apply, Pot.comap_v, ← sum_le_hasSum (cube 24) (fun _ _ => by positivity) (e x y)]
    --> ⊢ (∑ u ∈ cube 24, if x + g.emb.rangeRestrict u = y then gv u else 0) ≤ ∑ i ∈ cube 24, if x + g.emb.rangeRestrict i = y then rexp (-(6e-2 * sq3 (ofZ (xc i)))) else 0
    gcongr 1; unfold gv; /-> u : Z3;  a✝ : u ∈ cube 24  ⊢ (if x + g.emb.rangeRestrict u = y then if sq3 (ofZ (xc u)) ≤ 600 then rexp (-(6e-2 * sq3 (ofZ (xc u)))) else 0 else 0) ≤ if x + g.emb.rangeRestrict u = y then rexp (-(6e-2 * sq3 (ofZ (xc u)))) else 0 -/ split_ifs <;> simp [exp_nonneg]
  --> N : |log (Zp (g.pot.comap Subtype.val) fun x => zz) - log (Zp (lpot g.emb.rangeRestrict) fun x => zz)| ≤ zz * zz * (∑ x, ∑ y, (g.pot.comap Subtype.val).v x y - ∑ x, ∑ y, (lpot g.emb.rangeRestrict).v x y) / 2
  have e2 (x) := (hasSum_sum (s := univ) fun y _ => e x y).unique (T.congr_fun (by simp))
  --> e2 : ∀ (x : ↥g.emb.range), ∑ i, g.pot.v ↑x ↑i = gsum + ∑' (b : Z3), ((fun k => if sq3 (ofZ k) ≤ 600 then 0 else rexp (-(6e-2 * sq3 (ofZ k)))) ∘ ⇑xc) b
  have := g.l0; have := zz_pos
  --> this✝ : 0 < g.ℓ;  this : 0 < zz
  have c : (#g.Y : ℝ) = 6 * g.ℓ ^ 3 / zz := by rw [card_Y, zz, hh]; /-> ⊢ g.ℓ ^ 3 / (4 * √6e-2 ^ 3) = 6 * g.ℓ ^ 3 / (24 * √6e-2 ^ 3) -/ ring
  simp only [Pot.comap_v, e2, lpot_sum, ← sum_sub_distrib, add_sub_cancel_left] at N
  --> N : … ≤ (zz * zz * ∑ x, ∑' (b : Z3), ((fun k => if sq3 (ofZ k) ≤ 600 then 0 else rexp (-(6e-2 * sq3 (ofZ k)))) ∘ ⇑xc) b) / 2
  rw [Zp_map, show (fun x => _) = g.lam 1 from funext fun x => ?_, sum_const, nsmul_eq_mul, card_univ] at N
  --> N : |log (Zp g.pot (g.lam 1)) - …| ≤ zz * zz * (↑(Fintype.card ↥g.emb.range) * …) / 2
  · rw [Pr]; rw [Fintype.card_of_subtype g.Y fun _ => g.mem_Y, c] at N ⊢
    --> N : … ≤ zz * zz * (6 * g.ℓ ^ 3 / zz * …) / 2
    --> ⊢ |log (Zp g.pot (g.lam 1)) / g.ℓ ^ 3 - 6 / zz * (log (Zp (lpot g.emb.rangeRestrict) fun x => zz) / (6 * g.ℓ ^ 3 / zz))| ≤ …
    grw [show ∀ t, 6 / zz * (t / (6 * g.ℓ ^ 3 / zz)) = t / g.ℓ ^ 3 from fun _ => by field_simp, ← sub_div, abs_div, N, b, abs_of_pos (by positivity)]
    --> ⊢ zz * zz * (6 * g.ℓ ^ 3 / zz * …) / 2 / g.ℓ ^ 3 ≤ 3 * zz * (rexp ((25e-4 - 6e-2) * 600) * (2 * √(π / 25e-4) ^ 3))
    field_simp; /-> ⊢ 6 ≤ 2 * 3 -/ norm_num
  --> N : |log (Zp g.pot fun x => ∑ y, if ↑y = x then zz else 0) - …| ≤ …;  x : g.X
  --> ⊢ (∑ y, if ↑y = x then zz else 0) = g.lam 1 x
  by_cases i : x ∈ g.Y
  --> i : x ∈ g.Y
  · lift x to g.emb.range using g.mem_Y.1 i
    --> x : ↥g.emb.range;  i : ↑x ∈ g.Y  ⊢ (∑ y, if ↑y = ↑x then zz else 0) = g.lam 1 ↑x
    simp [lam, i, c]; /-> ⊢ zz = 6 * g.ℓ ^ 3 * (zz / (6 * g.ℓ ^ 3)) -/ field_simp
  --> i : x ∉ g.Y
  · rw [sum_eq_zero fun y _ => if_neg fun e : y.1 = x => i (e ▸ g.mem_Y.2 y.2)]; /-> ⊢ 0 = g.lam 1 x -/ simp [lam, i]

theorem Helix.value {k γ} {b E : ℝ} (H : Helix k γ D δ) (h : Has (fun u => ∀ i, D ∣ k i u) p)
    (A : ∀ᶠ g in big √0.06, (log (Zp g.pot (g.lam 1)) - log (Zp g.pot (g.lam 0))) / g.ℓ ^ 3 ∈ Set.Icc (-a) b)
    (hE : 2892 * δ + 3 * zz * (exp ((0.0025 - 0.06) * 600) * (2 * √(π / 0.0025) ^ 3)) ≤ E) :
    value ∈ Set.Icc (6 / zz * p - (b + E)) (6 / zz * p + (a + E)) := by
  obtain ⟨n, n0, L⟩ := H.limit h
  --> n : ℕ;  n0 : 0 < n
  --> L : ∀ (X : Type) [inst : Fintype X] [inst_1 : AddCommGroup X] (φ : Z3 →+ X), Function.Surjective ⇑φ → (∀ (u : Z3), φ u = 0 → ∀ (i : Fin 3), ↑n ∣ u i) → |Pr φ - p| ≤ 482 * zz * δ
  refine value_mem (h := √0.06) (by positivity) n0 ?_
  --> ⊢ ∀ᶠ (g : Grid) in big √6e-2, n ∣ g.n → log (Zp g.pot (g.lam 0)) / g.ℓ ^ 3 ∈ …
  filter_upwards [A, big_h] with g ⟨a, b⟩ hh d
  --> A : ∀ᶠ (g : Grid) in big √6e-2, (log (Zp g.pot (g.lam 1)) - log (Zp g.pot (g.lam 0))) / g.ℓ ^ 3 ∈ Set.Icc (-a✝) b✝
  --> g : Grid;  a : -a✝ ≤ (log (Zp g.pot (g.lam 1)) - log (Zp g.pot (g.lam 0))) / g.ℓ ^ 3
  --> b : (log (Zp g.pot (g.lam 1)) - log (Zp g.pot (g.lam 0))) / g.ℓ ^ 3 ≤ b✝;  hh : g.h = √6e-2
  --> d : n ∣ g.n
  --> ⊢ log (Zp g.pot (g.lam 0)) / g.ℓ ^ 3 ∈ Set.Icc (6 / zz * p - (b✝ + E)) (6 / zz * p + (a✝ + E))
  replace d := Int.natCast_dvd_natCast.2 d
  --> d : ↑n ∣ ↑g.n
  have t := abs_le.1 (g.trunc hh); have := zz_pos
  --> t : -(3 * zz * (rexp ((25e-4 - 6e-2) * 600) * (2 * √(π / 25e-4) ^ 3))) ≤ log (Zp g.pot (g.lam 1)) / g.ℓ ^ 3 - 6 / zz * Pr g.emb.rangeRestrict ∧ log (Zp g.pot (g.lam 1)) / g.ℓ ^ 3 - 6 / zz * Pr g.emb.rangeRestrict ≤ 3 * zz * (rexp ((25e-4 - 6e-2) * 600) * (2 * √(π / 25e-4) ^ 3))
  --> this : 0 < zz
  have : |6 / zz * (Pr g.emb.rangeRestrict - p)| ≤ 2892 * δ := by
    grw [abs_mul, L _ _ g.emb.rangeRestrict_surjective fun u e i => .trans ?_ (g.emb_eq_zero.1 (congrArg Subtype.val e) i), abs_of_pos (by positivity)]
    --> ⊢ 6 / zz * (482 * zz * δ) ≤ 2892 * δ
    · field_simp; /-> ⊢ 6 * 482 * δ ≤ δ * 2892 -/ linarith
    --> u : Z3;  e : g.emb.rangeRestrict u = 0;  i : Fin 3  ⊢ ↑n ∣ ↑(![g.n, g.n, 2 * g.n] i)
    · fin_cases i <;> simp [d, d.mul_left]
  rw [abs_le] at this; rw [sub_div] at a b; /-> a : -a✝ ≤ log (Zp g.pot (g.lam 1)) / g.ℓ ^ 3 - log (Zp g.pot (g.lam 0)) / g.ℓ ^ 3;  b : log (Zp g.pot (g.lam 1)) / g.ℓ ^ 3 - log (Zp g.pot (g.lam 0)) / g.ℓ ^ 3 ≤ b✝;  this : -(2892 * δ) ≤ 6 / zz * (Pr g.emb.rangeRestrict - p) ∧ 6 / zz * (Pr g.emb.rangeRestrict - p) ≤ 2892 * δ -/ constructor <;> linarith

end
end GC

end
section

/-! Sufficient conditions, that can be computed, for the hypotheses of the aliasing bound. -/
namespace GC
noncomputable section
open Finset Real
open scoped Complex
variable {b : R3} {d : ℕ} {p : ℕ → ℝ} {k c J : ℝ}

def pol (b : R3) (d : ℕ) (p : ℕ → ℝ) (x : R3) : ℝ := ∑ m ∈ range d, p m * (‖gc b x‖ ^ (1 - m) * (gc b x).re ^ m)
def polF (b : R3) (d : ℕ) (p : ℕ → ℝ) (G : R3) : ℝ := ∑ m ∈ range d, p m * mom (m + (1 - m)) m (sq3 b) (sq3 G) (G ⬝ᵥ b)
theorem FT.pol (b d p) : FT (pol b d p) (polF b d p) := .sum d fun _ => (FT.mono b (by omega)).mul _
theorem Decay.pol (b d p) : Decay (pol b d p) := .sum d fun _ => (Decay.mono b (by omega)).mul _
@[simp] theorem pol_zero (x) : pol 0 d p x = ∑ m ∈ range d, p m * gr x ^ (1 - m + m) := by simp [pol, abs_of_pos (gr_pos x), pow_add]

theorem dot_le (s : ℝ) (G b : R3) : 2 * s * G ⬝ᵥ b ≤ sq3 G + s ^ 2 * sq3 b := by
  simp only [sq3, dotProduct, mul_sum, ← sum_add_distrib]; gcongr 1 with i; /-> i : Fin 3;  a✝ : i ∈ univ  ⊢ 2 * s * (G i * b i) ≤ G i ^ 2 + s ^ 2 * b i ^ 2 -/ linarith [sq_nonneg (G i - s * b i)]

theorem mom_le {a m : ℕ} (a0 : 0 < a) (h : m ≤ a) (G b) : |mom a m (sq3 b) (sq3 G) (G ⬝ᵥ b)| ≤ √(π / a) ^ 3 * exp (2 * a * sq3 b) * exp (-(sq3 G / 8 / a)) := by
  grw [mom, abs_of_nonneg (by positivity), sum_le_sum (g := fun j => m.choose j * (exp (2 * a * sq3 b) * exp (-(sq3 G / 8 / a)))) fun j i => ?_,
    ← sum_mul, ← Nat.cast_sum, Nat.sum_range_choose]
  --> ⊢ √(π / ↑a) ^ 3 / 2 ^ m * (↑(2 ^ m) * (rexp (2 * ↑a * sq3 b) * rexp (-(sq3 G / 8 / ↑a)))) ≤ …
  · push_cast; field_simp; rfl
  --> j : ℕ;  i : j ∈ range (m + 1)
  --> ⊢ ↑(m.choose j) * rexp (↑a * sq3 b - (sq3 G / 4 - (↑m - 2 * ↑j) * G ⬝ᵥ b + (↑m - 2 * ↑j) ^ 2 * sq3 b) / ↑a) ≤ ↑(m.choose j) * (rexp (2 * ↑a * sq3 b) * rexp (-(sq3 G / 8 / ↑a)))
  have : (m - 2 * j : ℝ) ^ 2 ≤ a ^ 2 := by
    rw [mem_range_succ_iff] at i; rify at i h; /-> i : ↑j ≤ ↑m;  h : ↑m ≤ ↑a -/ apply sq_le_sq' <;> linarith [j.cast_nonneg (α := ℝ)]
  rw [← exp_add]; gcongr 2; field_simp
  --> ⊢ (↑a ^ 2 * sq3 b * 4 - (sq3 G - 4 * (↑m - 2 * ↑j) * G ⬝ᵥ b + sq3 b * 4 * (↑m - 2 * ↑j) ^ 2)) * 8 ≤ 4 * (↑a ^ 2 * sq3 b * 2 * 8 + -sq3 G)
  linarith [dot_le (4 * (m - 2 * j)) G b, mul_le_mul_of_nonneg_left this (sq3_nonneg b)]

def polJ (b : R3) (d : ℕ) (p : ℕ → ℝ) : ℝ := (∑ k ∈ cube 4, if sq3 (ofZ k) ≤ 20 ∧ Even (l1 k) then
  if k = 0 then polF b d p ((π / √0.06) • ofZ k) else |polF b d p ((π / √0.06) • ofZ k)| else 0) +
  (∑ m ∈ range d, |p m| * (√(π / (m + (1 - m) : ℕ)) ^ 3 * exp (2 * (m + (1 - m) : ℕ) * sq3 b))) * (exp ((0.1 - 17 / d) * 20) * (2 * √(π / 0.1) ^ 3))

theorem pol_ls (d0 : 0 < d) (d1 : d ≤ 16) (h : polJ b d p ≤ J) : LS √0.06 (pol b d p) J := by
  refine (FT.pol b d p).ls_cube (by positivity) (by grw [d1]; norm_num) (by norm_num) (fun x => ?_) h
  --> x : R3
  --> ⊢ |polF b d p ((π / √6e-2) • x)| ≤ (∑ m ∈ range d, |p m| * (√(π / ↑(m + (1 - m))) ^ 3 * rexp (2 * ↑(m + (1 - m)) * sq3 b))) * rexp (-(17 / ↑d * sq3 x))
  grw [polF, abs_sum_le_sum_abs, sum_mul]; gcongr 1 with m i
  --> m : ℕ;  i : m ∈ range d
  --> ⊢ |p m * mom (m + (1 - m)) m (sq3 b) (sq3 ((π / √6e-2) • x)) ((π / √6e-2) • x ⬝ᵥ b)| ≤ … * rexp (-(17 / ↑d * sq3 x))
  grw [abs_mul, mom_le (by omega) (by omega), mul_assoc |_|]; gcongr 4
  --> ⊢ 17 / ↑d * sq3 x ≤ sq3 ((π / √6e-2) • x) / 8 / ↑(m + (1 - m))
  have := sq3_nonneg x
  --> this : 0 ≤ sq3 x
  grw [show m + (1 - m) ≤ d by grind, sq3_smul, div_pow, sq_sqrt (by norm_num), ← pi_gt_three]
  --> ⊢ 17 / ↑d * sq3 x ≤ 3 ^ 2 / 6e-2 * sq3 x / 8 / ↑d
  · field_simp; /-> ⊢ 17 * sq3 x * 6e-2 * 8 ≤ sq3 x * 3 ^ 2 -/ linarith
  --> ⊢ 0 ≤ sq3 ((π / √6e-2) • x) / 8
  · positivity [sq3_nonneg ((π / √0.06) • x)]
  --> ⊢ 0 < ↑(m + (1 - m))
  · norm_cast; /-> ⊢ 0 < m + (1 - m) -/ omega

def majI (b2 : ℝ) : ℝ := ∑ m ∈ range 56, (-1) ^ m / (m + 1).factorial * mom (m + 1) m b2 0 0 + exp b2 ^ 56 / Nat.factorial 56 * 2 * mom 1 0 b2 0 0 + 0.001

theorem norm_one_sub_exp {ζ : ℂ} {n : ℕ} (h : ‖ζ‖ ≤ c) (hc : c / n.succ ≤ 1 / 2) :
    ‖1 - cexp (-ζ)‖ ≤ ‖ζ‖ * (∑ m ∈ range n, (-ζ.re) ^ m / (m + 1).factorial + c ^ n / n.factorial * 2) := by
  have d (t : ℝ) := ((hasDerivAt_mul_const (x := (t : ℂ)) (-ζ)).cexp.const_sub 1).comp_ofReal
  --> d : ∀ (t : ℝ), HasDerivAt (fun y => 1 - cexp (↑y * -ζ)) (-(cexp (↑t * -ζ) * -ζ)) t
  refine le_of_eq_of_le (by simp) <| (image_norm_le_of_norm_deriv_right_le_deriv_boundary (a := 0) (b := 1) (by fun_prop) (fun t _ => (d t).hasDerivWithinAt) (by simp)
    (fun t => ((HasDerivAt.fun_sum (u := range n) fun m _ => (hasDerivAt_pow (m + 1) t).mul_const ((-ζ.re) ^ m / (m + 1).factorial)).fun_add
      (hasDerivAt_mul_const (c ^ n / n.factorial * 2))).const_mul ‖ζ‖) (fun t i => ?_) (x := 1) (by simp)).trans_eq (by simp)
  --> t : ℝ;  i : t ∈ Set.Ico 0 1
  --> ⊢ ‖-(cexp (↑t * -ζ) * -ζ)‖ ≤ ‖ζ‖ * (∑ i ∈ range n, ↑(i + 1) * t ^ (i + 1 - 1) * ((-ζ.re) ^ i / ↑(i + 1).factorial) + c ^ n / ↑n.factorial * 2)
  have b : ‖((t * -ζ.re : ℝ) : ℂ)‖ ≤ c := by grw [Complex.norm_real, norm_eq_abs, abs_mul, abs_neg, ζ.abs_re_le_norm, abs_of_nonneg i.1, i.2, one_mul, h]
  have := (Complex.re_le_norm _).trans (Complex.exp_bound' (x := (t * -ζ.re : ℝ)) (n := n) (by grw [b, hc]))
  --> this : (cexp ↑(t * -ζ.re) - ∑ m ∈ range n, ↑(t * -ζ.re) ^ m / ↑m.factorial).re ≤ ‖↑(t * -ζ.re)‖ ^ n / ↑n.factorial * 2
  grw [b] at this
  --> this : (cexp ↑(t * -ζ.re) - ∑ m ∈ range n, ↑(t * -ζ.re) ^ m / ↑m.factorial).re ≤ c ^ n / ↑n.factorial * 2
  norm_cast at this
  --> this : rexp (t * -ζ.re) - ∑ i ∈ range n, (t * -ζ.re) ^ i / ↑i.factorial ≤ c ^ n / ↑n.factorial * 2
  grw [norm_neg, norm_mul, norm_neg, mul_comm, Complex.norm_exp, Complex.re_ofReal_mul, Complex.neg_re, sub_le_iff_le_add'.1 this]
  --> ⊢ ‖ζ‖ * (∑ i ∈ range n, (t * -ζ.re) ^ i / ↑i.factorial + c ^ n / ↑n.factorial * 2) ≤ …
  gcongr 3; simp only [mul_pow, Nat.factorial_succ]; push_cast; field_simp; /-> i : ℕ;  a✝ : i ∈ range n  ⊢ t ^ i * (-ζ.re) ^ i ≤ t ^ i * (-ζ.re) ^ i -/ rfl

theorem maj_ok (h : exp (sq3 b) ≤ 28) : Maj b (majI (sq3 b)) := by
  replace h : exp (sq3 b) / Nat.succ 56 ≤ 1 / 2 := by grw [h]; /-> ⊢ 28 / ↑(Nat.succ 56) ≤ 1 / 2 -/ norm_num
  unfold majI; generalize 56 = n at *
  --> n : ℕ;  h : rexp (sq3 b) / ↑n.succ ≤ 1 / 2
  --> ⊢ Maj b (∑ m ∈ range n, (-1) ^ m / ↑(m + 1).factorial * mom (m + 1) m (sq3 b) 0 0 + rexp (sq3 b) ^ n / ↑n.factorial * 2 * mom 1 0 (sq3 b) 0 0 + 1e-3)
  refine ⟨_, _, (FT.sum n fun m => (FT.mono b m.add_one_pos).mul ((-1) ^ m / (m + 1).factorial)).add
    ((FT.mono b (Nat.add_one_pos 0)).mul (exp (sq3 b) ^ n / n.factorial * 2)),
    (Decay.sum n fun m => (Decay.mono b (by simp)).mul _).add ((Decay.mono b (by simp)).mul _), fun x => ?_, by norm_num⟩
  --> x : R3
  --> ⊢ ‖1 - cexp (-gc b x)‖ ≤ ∑ i ∈ range n, (-1) ^ i / ↑(i + 1).factorial * (‖gc b x‖ ^ 1 * (gc b x).re ^ i) + rexp (sq3 b) ^ n / ↑n.factorial * 2 * (‖gc b x‖ ^ 1 * (gc b x).re ^ 0)
  refine (norm_one_sub_exp (gc_le b x) h).trans_eq ?_
  --> ⊢ ‖gc b x‖ * (∑ m ∈ range n, (-(gc b x).re) ^ m / ↑(m + 1).factorial + rexp (sq3 b) ^ n / ↑n.factorial * 2) = …
  simp only [mul_add, mul_sum, neg_pow (gc b x).re]; /-> ⊢ ∑ i ∈ range n, ‖gc b x‖ * ((-1) ^ i * (gc b x).re ^ i / ↑(i + 1).factorial) + ‖gc b x‖ * (rexp (sq3 b) ^ n / ↑n.factorial * 2) = … -/ sring

theorem gc_ge (c0 : 0 < c) (b x) : -(exp (sq3 b * (1 + c ^ 2) - c * π / 2 - 1) / c) ≤ (gc b x).re := by
  have k (θ) (h : 0 ≤ θ) : -cos θ ≤ exp (c * (θ - π / 2) - 1) / c := by
    rcases le_total θ (π / 2) with e | e
    --> e : θ ≤ π / 2
    · grw [← cos_nonneg_of_neg_pi_div_two_le_of_le (by linarith) e, neg_zero]; /-> ⊢ 0 ≤ rexp (c * (θ - π / 2) - 1) / c -/ positivity
    --> e : π / 2 ≤ θ
    · grw [← sin_sub_pi_div_two, sin_le (by linarith), ← add_one_le_exp]; /-> ⊢ θ - π / 2 ≤ (c * (θ - π / 2) - 1 + 1) / c -/ simp [c0.ne']
  grw [neg_le, gc_re, ← mul_neg, ← cos_abs, k _ (abs_nonneg _), mul_div, ← exp_add, dotProduct_comm]; gcongr 2
  --> ⊢ sq3 b - sq3 x + (c * (|2 * x ⬝ᵥ b| - π / 2) - 1) ≤ sq3 b * (1 + c ^ 2) - c * π / 2 - 1
  rcases abs_choice (2 * x ⬝ᵥ b) with e | e <;> rw [e] <;> linarith [dot_le c x b, dot_le (-c) x b]

def starV (k : ℝ) (d : ℕ) (p : ℕ → ℝ) (s : ℝ) (i : ℕ) : ℝ :=
  letI a (j) := ∑ m ∈ range d, p (m + 1) * s ^ (m + 1) * i ^ (m - j) * m.choose j
  k * exp (-(2 * (s * (i + 1)))) + exp (-k * ((i + 1) * (∑ j ∈ range d, min (a j * 0 ^ j) (a j) + p 0 * |s|)))

theorem mul_between {a x y z : ℝ} (h : x ≤ y) (k : y ≤ z) : min (a * x) (a * z) ≤ a * y :=
  min_le_iff.2 <| (le_total 0 a).imp (mul_le_mul_of_nonneg_left h) (mul_le_mul_of_nonpos_left k)

theorem star_ok {s u : ℝ} (k0 : 0 < k) (s0 : s ≠ 0) (t0 : 0 ≤ u / s) (h : starV k d p s ⌊u / s⌋₊ ≤ 1 + k) :
    k * exp (-(2 * u)) + exp (-k * (∑ m ∈ range d, p (m + 1) * u ^ (m + 1) + p 0 * |u|)) ≤ 1 + k := by
  rw [← mul_div_cancel₀ u s0]; generalize u / s = t at *
  --> t : ℝ;  t0 : 0 ≤ t;  h : starV k d p s ⌊t⌋₊ ≤ 1 + k
  --> ⊢ k * rexp (-(2 * (s * t))) + rexp (-k * (∑ m ∈ range d, p (m + 1) * (s * t) ^ (m + 1) + p 0 * |s * t|)) ≤ 1 + k
  have i0 := sub_nonneg.2 (Nat.floor_le t0); have i1 := (Nat.lt_floor_add_one t).le
  --> i0 : 0 ≤ t - ↑⌊t⌋₊;  i1 : t ≤ ↑⌊t⌋₊ + 1
  generalize ⌊t⌋₊ = i at *
  --> i : ℕ;  h : starV k d p s i ≤ 1 + k;  i0 : 0 ≤ t - ↑i;  i1 : t ≤ ↑i + 1
  let q := ∑ m ∈ range d, p (m + 1) * s ^ (m + 1) * t ^ m + p 0 * |s|
  replace h : k * exp ((i + 1) * (-2 * s)) + exp ((i + 1) * (-k * q)) ≤ 1 + k := by
    refine le_trans (add_le_add (le_of_eq (by sring)) ?_) h
    --> ⊢ rexp ((↑i + 1) * (-k * q)) ≤ rexp (-k * ((↑i + 1) * (∑ j ∈ range d, min ((fun j => ∑ m ∈ range d, p (m + 1) * s ^ (m + 1) * ↑i ^ (m - j) * ↑(m.choose j)) j * 0 ^ j) ((fun j => ∑ m ∈ range d, p (m + 1) * s ^ (m + 1) * ↑i ^ (m - j) * ↑(m.choose j)) j) + p 0 * |s|)))
    rw [mul_left_comm, neg_mul, neg_mul]; unfold q; gcongr 5
    --> ⊢ … ≤ ∑ m ∈ range d, p (m + 1) * s ^ (m + 1) * t ^ m
    refine (sum_le_sum fun j _ => (mul_between (pow_le_pow_left₀ le_rfl i0 j) (pow_le_one₀ i0 (by linarith))).trans_eq' (by rw [mul_one])).trans_eq ?_
    --> ⊢ ∑ i_1 ∈ range d, (∑ m ∈ range d, p (m + 1) * s ^ (m + 1) * ↑i ^ (m - i_1) * ↑(m.choose i_1)) * (t - ↑i) ^ i_1 = …
    simp only [sum_mul]; rw [sum_comm]; congr! 1 with m hm
    --> m : ℕ;  hm : m ∈ range d
    --> ⊢ ∑ x ∈ range d, p (m + 1) * s ^ (m + 1) * ↑i ^ (m - x) * ↑(m.choose x) * (t - ↑i) ^ x = p (m + 1) * s ^ (m + 1) * t ^ m
    conv_rhs => rw [← sub_add_cancel t i, add_pow, mul_sum]
    --> ⊢ … = ∑ i_1 ∈ range (m + 1), p (m + 1) * s ^ (m + 1) * ((t - ↑i) ^ i_1 * ↑i ^ (m - i_1) * ↑(m.choose i_1))
    rw [sum_subset (range_subset_range.2 (Nat.add_one_le_of_lt (mem_range.1 hm))) (by simp +contextual [Nat.choose_eq_zero_of_lt])]; /-> ⊢ … = ∑ x ∈ range d, p (m + 1) * s ^ (m + 1) * ((t - ↑i) ^ x * ↑i ^ (m - x) * ↑(m.choose x)) -/ sring
  have cv (y : ℝ) : exp (t * y) ≤ t / (i + 1) * exp ((i + 1) * y) + (1 - t / (i + 1)) := by
    simpa [← mul_assoc, Nat.cast_add_one_ne_zero] using convexOn_exp.2 (x := (i + 1) * y) trivial (y := 0) trivial (by positivity)
      (sub_nonneg.2 (div_le_one_of_le₀ i1 (by positivity))) (add_sub_cancel _ _)
  calc _ = k * exp (t * (-2 * s)) + exp (t * (-k * q)) := by simp only [q, mul_add, mul_sum, abs_mul, abs_of_nonneg t0]; /-> ⊢ k * rexp (-(2 * (s * t))) + rexp (∑ i ∈ range d, -k * (p (i + 1) * (s * t) ^ (i + 1)) + -k * (p 0 * (|s| * t))) = k * rexp (t * (-2 * s)) + rexp (∑ i ∈ range d, t * (-k * (p (i + 1) * s ^ (i + 1) * t ^ i)) + t * (-k * (p 0 * |s|))) -/ sring
    _ ≤ _ := by linear_combination k * cv (-2 * s) + cv (-k * q) + t / (i + 1) * h

theorem psi_ok {B : ℝ} (k0 : 0 < k) (ls : LS √0.06 (pol b (d + 1) p) J) (hB : sq3 b ≤ B) (p0 : 0 ≤ p 0) (c0 : 0 < c)
    (h : ∀ i < 4001, starV k d p (exp B / 4000) i ≤ 1 + k ∧ starV k d p (-(exp (B * (1 + c ^ 2) - c * π / 2 - 1) / c) / 4000) i ≤ 1 + k) :
    Psi √0.06 k b J := by
  refine ⟨_, ls, .pol _ _ _, fun x => ?_⟩
  --> x : R3  ⊢ rexp (-(2 * (gc b x).re)) ≤ (1 + k - rexp (-k * pol b (d + 1) p x)) / k
  rw [le_div_iff₀' k0, le_sub_iff_add_le, pol, sum_range_succ']
  --> ⊢ k * rexp (-(2 * (gc b x).re)) + rexp (-k * (∑ k ∈ range d, p (k + 1) * (‖gc b x‖ ^ (1 - (k + 1)) * (gc b x).re ^ (k + 1)) + p 0 * (‖gc b x‖ ^ (1 - 0) * (gc b x).re ^ 0))) ≤ 1 + k
  obtain ⟨s, s0, t0, t1, h⟩ : ∃ s ≠ 0, 0 ≤ (gc b x).re / s ∧ (gc b x).re / s ≤ 1 ∧ ∀ i < 4001, starV k d p (s / 4000) i ≤ 1 + k := by
    rcases le_total 0 (gc b x).re with e | e
    --> e : 0 ≤ (gc b x).re
    · exact ⟨_, by positivity, by positivity, by grw [Complex.re_le_norm, gc_le, hB]; simp, fun i n => (h i n).1⟩
    --> e : (gc b x).re ≤ 0
    · refine ⟨_, neg_ne_zero.2 (by positivity), div_nonneg_of_nonpos e (neg_nonpos.2 (by positivity)), ?_, fun i n => (h i n).2⟩
      --> ⊢ (gc b x).re / -(rexp (B * (1 + c ^ 2) - c * π / 2 - 1) / c) ≤ 1
      grw [div_le_one_of_neg (neg_neg_of_pos (by positivity)), ← gc_ge c0, hB]
  refine le_trans ?_ (star_ok (u := (gc b x).re) k0 (by positivity) ?_ (h _ ((Nat.floor_lt' (by simp)).2 ?_)))
  --> ⊢ … ≤ k * rexp (-(2 * (gc b x).re)) + rexp (-k * (∑ m ∈ range d, p (m + 1) * (gc b x).re ^ (m + 1) + p 0 * |(gc b x).re|))
  · simp [k0]; /-> ⊢ p 0 * |(gc b x).re| ≤ p 0 * ‖gc b x‖ -/ grw [Complex.abs_re_le_norm]
  --> ⊢ 0 ≤ (gc b x).re / (s / 4000)
  all_goals rw [← div_mul]; push_cast; linarith

theorem pd_ok {e : ℕ → ℝ} {β} (ls : LS √0.06 (pol 0 16 e) J) (hJ : 6 * J < β)
    (he : ∀ m, e m = if m = 15 then 0.266 else if m = 6 then 7 / 4320 else 0)
    (hp : ∀ m, p m = if m = 15 then 0.266 else if 0 < m ∧ m < 6 then -(-1) ^ m / (m.factorial : ℝ) else 0)
    (h : ∀ i : ℕ, i < 20001 → 0 ≤ ∑ m ∈ range 16, min (p m * √(π / (m + (1 - m) : ℕ)) ^ 3 * (i / 20000) ^ (60 / m - 4))
      (p m * √(π / (m + (1 - m) : ℕ)) ^ 3 * ((i + 1) / 20000) ^ (60 / m - 4))) : Pd √0.06 β := by
  refine ⟨_, _, _, _, .pol 0 16 p, .pol _ _ _, ls, .pol _ _ _, fun G => ?_, hJ, by simp [gr], fun x => ?_⟩
  --> G : R3  ⊢ 0 ≤ polF 0 16 p G
  · have t0 := exp_nonneg (-sq3 G / 240)
    --> t0 : 0 ≤ rexp (-sq3 G / 240)
    have t1 : exp (-sq3 G / 240) ≤ 1 := by grw [← sq3_nonneg G]; /-> ⊢ rexp (-0 / 240) ≤ 1 -/ simp
    refine (mul_nonneg (h ⌊exp (-sq3 G / 240) * 20000⌋₊ (by grw [t1]; simp)) (exp_nonneg (-sq3 G / 60))).trans ?_
    --> ⊢ (∑ m ∈ range 16, min (p m * √(π / ↑(m + (1 - m))) ^ 3 * (↑⌊rexp (-sq3 G / 240) * 20000⌋₊ / 20000) ^ (60 / m - 4)) (p m * √(π / ↑(m + (1 - m))) ^ 3 * ((↑⌊rexp (-sq3 G / 240) * 20000⌋₊ + 1) / 20000) ^ (60 / m - 4))) * rexp (-sq3 G / 60) ≤ polF 0 16 p G
    rw [sum_mul, polF]; gcongr 1 with m
    --> m : ℕ;  a✝ : m ∈ range 16
    --> ⊢ … * rexp (-sq3 G / 60) ≤ p m * mom (m + (1 - m)) m (sq3 0) (sq3 G) (G ⬝ᵥ 0)
    grw [mul_between (y := exp (-sq3 G / 240) ^ (60 / m - 4)) (by grw [Nat.floor_le (by positivity)]; simp) (by grw [← Nat.lt_floor_add_one]; /-> ⊢ rexp (-sq3 G / 240) ^ (60 / m - 4) ≤ (rexp (-sq3 G / 240) * 20000 / 20000) ^ (60 / m - 4) -/ simp)]
    --> ⊢ p m * √(π / ↑(m + (1 - m))) ^ 3 * rexp (-sq3 G / 240) ^ (60 / m - 4) * rexp (-sq3 G / 60) ≤ …
    by_cases z : p m = 0
    --> z : p m = 0
    · simp [z]
    --> z : ¬p m = 0
    have : m = 15 ∨ m = 1 ∨ m = 2 ∨ m = 3 ∨ m = 4 ∨ m = 5 := by rw [hp] at z; clear * - z; /-> z : ¬(if m = 15 then 0.266 else if 0 < m ∧ m < 6 then -(-1) ^ m / ↑m.factorial else 0) = 0 -/ grind only
    rw [show mom _ m (sq3 0) (sq3 G) (G ⬝ᵥ 0) = √(π / (m + (1 - m) : ℕ)) ^ 3 * exp (-(sq3 G / 4 / (m + (1 - m) : ℕ))) by
      simp [mom, ← sum_mul, ← Nat.cast_sum, Nat.sum_range_choose, ← mul_assoc]]
    --> ⊢ … ≤ p m * (√(π / ↑(m + (1 - m))) ^ 3 * rexp (-(sq3 G / 4 / ↑(m + (1 - m)))))
    simp only [mul_assoc, ← exp_nat_mul, ← exp_add]
    --> ⊢ p m * (√(π / ↑(m + (1 - m))) ^ 3 * rexp (↑(60 / m - 4) * (-sq3 G / 240) + -sq3 G / 60)) ≤ …
    apply le_of_eq; congr 3
    --> ⊢ ↑(60 / m - 4) * (-sq3 G / 240) + -sq3 G / 60 = -(sq3 G / 4 / ↑(m + (1 - m)))
    rcases this with rfl | rfl | rfl | rfl | rfl | rfl <;> norm_num <;> ring
  --> x : R3  ⊢ |pol 0 16 p x - (1 - rexp (-gr x))| ≤ pol 0 16 e x
  have g := abs_of_pos (gr_pos x); have := pow_pos (gr_pos x) 15
  --> g : |gr x| = gr x;  this : 0 < gr x ^ 15
  have k := abs_le.1 (Real.exp_bound (x := -gr x) (by simp [g, gr_le]) (n := 6) (by simp))
  --> k : -(|(-gr x)| ^ 6 * (↑(Nat.succ 6) / (↑(Nat.factorial 6) * ↑6))) ≤ rexp (-gr x) - ∑ m ∈ range 6, (-gr x) ^ m / ↑m.factorial ∧ rexp (-gr x) - ∑ m ∈ range 6, (-gr x) ^ m / ↑m.factorial ≤ |(-gr x)| ^ 6 * (↑(Nat.succ 6) / (↑(Nat.factorial 6) * ↑6))
  simp [sum_range_succ, hp, he, g, Nat.factorial] at k ⊢
  --> k : 1 + -gr x + gr x ^ 2 / 2 + (-gr x) ^ 3 / 6 + (-gr x) ^ 4 / 24 + (-gr x) ^ 5 / 120 ≤ rexp (-gr x) + gr x ^ 6 * (7 / (720 * 6)) ∧ rexp (-gr x) ≤ gr x ^ 6 * (7 / (720 * 6)) + (1 + -gr x + gr x ^ 2 / 2 + (-gr x) ^ 3 / 6 + (-gr x) ^ 4 / 24 + (-gr x) ^ 5 / 120)
  --> ⊢ |gr x + -1 / 2 * gr x ^ 2 + -(-1) ^ 3 / 6 * gr x ^ 3 + -(-1) ^ 4 / 24 * gr x ^ 4 + -(-1) ^ 5 / 120 * gr x ^ 5 + 0.266 * gr x ^ 15 - (1 - rexp (-gr x))| ≤ 7 / 4320 * gr x ^ 6 + 0.266 * gr x ^ 15
  rw [abs_le]; /-> ⊢ -(7 / 4320 * gr x ^ 6 + 0.266 * gr x ^ 15) ≤ … ∧ gr x + -1 / 2 * gr x ^ 2 + -(-1) ^ 3 / 6 * gr x ^ 3 + -(-1) ^ 4 / 24 * gr x ^ 4 + -(-1) ^ 5 / 120 * gr x ^ 5 + 0.266 * gr x ^ 15 - (1 - rexp (-gr x)) ≤ … -/ constructor <;> linarith only [k, this]

def pt (r i j k : ℕ) : Z3 := ![k - r, j - r, i - r]
theorem cube_eq (r) : cube r = (range (2 * r + 1) ×ˢ range (2 * r + 1) ×ˢ range (2 * r + 1)).image fun p => pt r p.1 p.2.1 p.2.2 := by
  ext u; simp [mem_cube, all3, abs_le, pt, ext3]
  --> u : Z3
  --> ⊢ (-↑r ≤ u 0 ∧ u 0 ≤ ↑r) ∧ (-↑r ≤ u 1 ∧ u 1 ≤ ↑r) ∧ -↑r ≤ u 2 ∧ u 2 ≤ ↑r ↔ ∃ a a_1 b, (a ≤ 2 * r ∧ a_1 ≤ 2 * r ∧ b ≤ 2 * r) ∧ ↑b - ↑r = u 0 ∧ ↑a_1 - ↑r = u 1 ∧ ↑a - ↑r = u 2
  exact ⟨fun _ => ⟨(u 2 + r).toNat, (u 1 + r).toNat, (u 0 + r).toNat, by omega⟩, by omega⟩
theorem sum_cube (r) (f : Z3 → ℝ) : ∑ u ∈ cube r, f u = ∑ i ∈ range (2 * r + 1), ∑ j ∈ range (2 * r + 1), ∑ k ∈ range (2 * r + 1), f (pt r i j k) := by
  rw [cube_eq, sum_image fun _ _ _ _ => by simp +contextual [pt, Prod.ext_iff]]; /-> ⊢ ∑ x ∈ range (2 * r + 1) ×ˢ range (2 * r + 1) ×ˢ range (2 * r + 1), f (pt r x.1 x.2.1 x.2.2) = … -/ simp only [sum_product]
theorem all_cube {r} {P : Z3 → Prop} (h : ∀ i < 2 * r + 1, ∀ j < 2 * r + 1, ∀ k < 2 * r + 1, P (pt r i j k)) : ∀ u ∈ cube r, P u := by
  simp +contextual only [cube_eq, forall_mem_image, mem_product, mem_range, h, implies_true]

end
end GC

end
section

/-! What prog/cert.py proves. -/
namespace GC
noncomputable section
open Finset Real Numerics

theorem ofZ_pt (r i j k) : ofZ (pt r i j k) = ![co r k, co r j, co r i] := by simp [ext3, pt, co]
theorem qs_eq (x y z) : qs x y z = sq3 ![x, y, z] := by simp [qs, sq3, Fin.sum_univ_three]
theorem ft_eq (t x y z u v w) : ft t x y z u v w = polF ![x, y, z] (deg t) (pf t) ((π / √0.06) • ![u, v, w]) := by
  simp only [ft, polF, sq3_smul, smul_dotProduct, qs_eq, Matrix.vec3_dotProduct']; /-> ⊢ ∑ x_1 ∈ range (deg t), pf t x_1 * moment (x_1 + (1 - x_1)) x_1 (sq3 ![x, y, z]) ((π / √6e-2) ^ 2 * sq3 ![u, v, w]) (π / √6e-2 * (u * x + v * y + w * z)) = ∑ x_1 ∈ range (deg t), pf t x_1 * mom (x_1 + (1 - x_1)) x_1 (sq3 ![x, y, z]) ((π / √6e-2) ^ 2 * sq3 ![u, v, w]) ((π / √6e-2) • (u * x + v * y + w * z)) -/ rfl

theorem lsb_ok {t x y z J} (h : lsb t x y z ≤ J) : LS √0.06 (pol ![x, y, z] (deg t) (pf t)) J := by
  refine pol_ls (by grind only [deg]) (by grind only [deg]) (le_of_eq_of_le ?_ h)
  --> ⊢ polJ ![x, y, z] (deg t) (pf t) = lsb t x y z
  have a (i j k) : Even (l1 (pt 4 i j k)) ↔ (i + j + k) % 2 = 0 := by simp [l1, pt, Fin.sum_univ_three, Nat.even_iff]; /-> ⊢ ((↑k - 4).natAbs + (↑j - 4).natAbs + (↑i - 4).natAbs) % 2 = 0 ↔ (i + j + k) % 2 = 0 -/ omega
  have b (i j k) : pt 4 i j k = 0 ↔ k = 4 ∧ j = 4 ∧ i = 4 := by simp [pt]; /-> ⊢ ↑k - 4 = 0 ∧ ↑j - 4 = 0 ∧ ↑i - 4 = 0 ↔ k = 4 ∧ j = 4 ∧ i = 4 -/ omega
  simp only [polJ, lsb, sum_cube, a, b, ft_eq, qs_eq, ofZ_pt]

theorem l1_pt (i j k) : l1 (pt 1 i j k) = nz i j k := by simp [l1, pt, Fin.sum_univ_three, nz]; /-> ⊢ (↑k - 1).natAbs + (↑j - 1).natAbs + (↑i - 1).natAbs = i - 1 + (1 - i) + (j - 1 + (1 - j)) + (k - 1 + (1 - k)) -/ omega
theorem shiftv_pt (t i j k) : shiftv (bs t) (pt 1 i j k) = ![sh t (nz i j k) k, sh t (nz i j k) j, sh t (nz i j k) i] := by
  simp [shiftv, l1_pt, ofZ_pt, sh]

variable (F : Fcert)
include F

theorem alias_ok : ∀ᶠ g in big √0.06, (log (Zp g.pot (g.lam 1)) - log (Zp g.pot (g.lam 0))) / g.ℓ ^ 3 ∈ Set.Icc (-errT) (errT + errH) := by
  have z : ![0, 0, 0] = (0 : R3) := by simp
  have b (t j) : 0 < bs t j := lt_max_of_lt_right (by norm_num)
  have p (t) (h : t < 2) : ∀ σ ∈ cube 1, ∃ J ≤ 0, Psi √0.06 0.203 (shiftv (bs t) σ) J ∧ 0.4608 * J < 0.4608 * pa t 5 + 0.0001 :=
    all_cube fun i a j b k c => by
      --> t : ℕ;  h : t < 2;  i : ℕ;  a : i < 2 * 1 + 1;  j : ℕ;  b : j < 2 * 1 + 1;  k : ℕ;  c : k < 2 * 1 + 1
      --> ⊢ ∃ J ≤ 0, Psi (√6e-2) 0.203 (shiftv (bs t) (pt 1 i j k)) J ∧ 0.4608 * J < 0.4608 * pa t 5 + 1e-4
      obtain ⟨h1, -, h2⟩ := F.f3 t h i a j b k c
      --> h1 : q1 t i j k ≤ pa t 0
      --> h2 : lsb t (sh t (nz i j k) k) (sh t (nz i j k) j) (sh t (nz i j k) i) ≤ pa t 5
      obtain ⟨a, b, c, d⟩ := F.f2 t h
      --> a : 0 ≤ pc t 0;  b : 0 < pa t 4;  c : pa t 5 ≤ 0
      --> d : ∀ i < 4001, Numerics.star t (rexp (pa t 0) / 4000) i ≤ 1.203 ∧ Numerics.star t (-(rexp (pa t 0 * (1 + pa t 4 ^ 2) - pa t 4 * π / 2 - 1) / pa t 4) / 4000) i ≤ 1.203
      rw [shiftv_pt]
      --> ⊢ ∃ J ≤ 0, Psi (√6e-2) 0.203 ![sh t (nz i j k) k, sh t (nz i j k) j, sh t (nz i j k) i] J ∧ 0.4608 * J < 0.4608 * pa t 5 + 1e-4
      exact ⟨_, c, psi_ok (d := 10) (by norm_num) (by simpa only [deg, pf.eq_unfold, h, if_true] using lsb_ok h2) ((qs_eq ..).ge.trans h1) a b
        (by rw [show 1 + 0.203 = (1.203 : ℝ) by norm_num]; exact d), by norm_num⟩
  convert aliasing (I := fun b => majI (sq3 b)) (by norm_num) (pd_ok (z ▸ lsb_ok (t := 2) le_rfl) F.f1.1 (by simp [pf]) (by simp [pf]) F.f0)
    ?_ F.f1.2.1 F.f1.2.2 (b 0) (b 1) (p 0 (by simp)) (p 1 (by simp)) (all_cube fun i a j b k c => all_cube fun x d y e z f => maj_ok ?_)
    (all_cube fun i a j b k c => maj_ok ?_) using 3
  --> x✝ : Grid
  --> ⊢ Set.Icc (-errT) (errT + errH) = Set.Icc (-(18 * rexp (0.4608 * pa 0 5 + 1e-4) * Grid.sumT (√6e-2) (bs 0) fun b => majI (sq3 b))) ((18 * rexp (0.4608 * pa 0 5 + 1e-4) * Grid.sumT (√6e-2) (bs 0) fun b => majI (sq3 b)) + 108 * (1 + 0.203) * rexp (0.4608 * pa 1 5 + 1e-4) * (Grid.sumH (√6e-2) (bs 1) fun b => majI (sq3 b)) ^ 2)
  · simp only [Grid.sumT, Grid.sumH, sum_cube, l1_pt, shiftv_pt, Matrix.cons_sub_cons, Matrix.empty_sub_empty, ← qs_eq]; rfl
  --> ⊢ LS (√6e-2) gr (lsb 4 0 0 0)
  · convert lsb_ok le_rfl; ext; /-> x✝ : R3  ⊢ gr x✝ = pol ![0, 0, 0] (deg 4) (pf 4) x✝ -/ simp [z, pf, deg]
  --> i : ℕ;  a : i < 2 * 1 + 1;  j : ℕ;  b : j < 2 * 1 + 1;  k : ℕ;  c : k < 2 * 1 + 1;  x : ℕ
  --> d : x < 2 * 1 + 1;  y : ℕ;  e : y < 2 * 1 + 1;  z : ℕ;  f : z < 2 * 1 + 1
  --> ⊢ rexp (sq3 (shiftv (bs 0) (pt 1 i j k) - shiftv (bs 0) (pt 1 x y z))) ≤ 28
  · simpa [shiftv_pt, q2, qs_eq] using F.f4 i a j b k c x d y e z f
  --> i : ℕ;  a : i < 2 * 1 + 1;  j : ℕ;  b : j < 2 * 1 + 1;  k : ℕ;  c : k < 2 * 1 + 1
  --> ⊢ rexp (sq3 (shiftv (bs 1) (pt 1 i j k))) ≤ 28
  · simpa [shiftv_pt, q1, qs_eq] using (F.f3 1 (by simp) i a j b k c).2.1

def hv (c : ℕ) : Z3 := fun i => hz c i - 15 * NN
def hk (c : ℕ) : Z3 →+ ℤ := .mk' (hv c ⬝ᵥ ·) (by simp)
abbrev Site := ZMod (15 * NN)
def hel : Z3 →+ Site := (Int.castAddHom _).comp (hk 6)

omit F
theorem hv_eq (c i) : hv c i = hx c i := by simp [hv, hx, co]
theorem hk_eq (c u) : hk c u = dot c (u 0) (u 1) (u 2) := by simp [hk, Matrix.vec3_dotProduct, dot, hv_eq]
theorem hk_pt (c r i j k) : hk c (pt r i j k) = dot c (co r k) (co r j) (co r i) := by simp [hk_eq, pt, co]
theorem gv_eq (u) : gv u = gw (u 0) (u 1) (u 2) := by simp [gv, gw, sq3, qs, Fin.sum_univ_three, xc_apply]; /-> ⊢ (if (2 * ↑(u 0) + ↑(u 2)) ^ 2 + (2 * ↑(u 1) + ↑(u 2)) ^ 2 + ↑(u 2) ^ 2 ≤ 600 then rexp (-(6e-2 * ((2 * ↑(u 0) + ↑(u 2)) ^ 2 + (2 * ↑(u 1) + ↑(u 2)) ^ 2 + ↑(u 2) ^ 2))) else 0) = if (2 * ↑(u 0) + ↑(u 2)) ^ 2 + (2 * ↑(u 1) + ↑(u 2)) ^ 2 + ↑(u 2) ^ 2 ≤ 600 then rexp (-(6e-2 * ((2 * ↑(u 0) + ↑(u 2)) ^ 2 + (2 * ↑(u 1) + ↑(u 2)) ^ 2 + ↑(u 2) ^ 2))) else 0 -/ congr
theorem gv_pt (i j k) : gv (pt 24 i j k) = gt i j k := by simp [gv_eq, gt, pt, co]
theorem mass_eq : mass = gsum := by simp only [gsum, sum_cube, gv_pt, mass]
theorem hk_cast (c u) : (hk c u : Site) = ∑ i : Fin 3, (hz c i * u i : Site) := by
  simp [hk, hv, dotProduct, show (15 * NN : Site) = 0 from mod_cast ZMod.natCast_self _]
theorem ndot_cast (c d) : (ndot c d : Site) = hk c (hv d) := by
  simp [hk_cast, ndot, hv, sum_range, show (15 * NN : Site) = 0 from mod_cast ZMod.natCast_self _]

include F
theorem sos_ok {c} (h : c < 4) : SOS (fun u => (1 - exp (-gv u)) * exp (-(hr c 0 * hk c u))) (hr c 1) (hr c 2) := by
  obtain ⟨a, b⟩ := F.f5 c h
  --> a : ∑ i ∈ range 49, ∑ j ∈ range 49, ∑ k ∈ range 49, |(↑(conv c i j k) - 549755813888000000) / 4398046511104 - (if gt i j k = 0 then 0 else (1 - rexp (-gt i j k)) * (rexp (-(hr c 0 * dot c (co 24 k) (co 24 j) (co 24 i))) + rexp (hr c 0 * dot c (co 24 k) (co 24 j) (co 24 i)))) / 2| ≤ hr c 1
  --> b : 1 ≤ hr c 2 * (∑ i ∈ range 25, ∑ j ∈ range 25, ∑ k ∈ range 25, co 4194304 (root c 0 (i + 24) (j + 24) (k + 24)) / 2097152) ^ 2
  obtain ⟨s, hs⟩ : ∃ s : ℕ → ℝ, ∀ n, co 4194304 n / 2097152 = s n := ⟨_, fun _ => rfl⟩
  have s0 : s 4194304 = 0 := by simp [← hs, co]
  have lt (n i j k) : root c n i j k ≤ 8388608 := by unfold root; /-> ⊢ (if 24 ≤ min i (min j k) ∧ max i (max j k) ≤ 48 ∧ sr c i j ≠ 0 then sd c n (i - 24) (j - 24) (k - 24) % 8388608 else 4194304) ≤ 8388608 -/ split_ifs <;> omega
  have tm {a b} (p : a ≤ 8388608) (q : b ≤ 8388608) : times a b = 4398046511104 * (s a * s b + 4) := by
    rw [times, Nat.cast_sub (by nlinarith only [p, q, Nat.zero_le (a * b)])]; simp [← hs, co]; /-> ⊢ ↑a * ↑b + 35184372088832 - 4194304 * (↑a + ↑b) = 4398046511104 * ((↑a - 4194304) / 2097152 * ((↑b - 4194304) / 2097152) + 4) -/ ring
  have cv (i j k) : (conv c i j k - 549755813888000000) / 4398046511104 =
      ∑ x ∈ range 25, ∑ y ∈ range 25, ∑ z ∈ range 25, ∑ n ∈ range 2, s (root c n (x + 24) (y + 24) (z + 24)) * s (root c n (x + i) (y + j) (z + k)) := by
    suffices conv c i j k = ∑ x ∈ range 25, ∑ y ∈ range 25, ∑ z ∈ range 25, ∑ n ∈ range 2, (times (root c n (x + 24) (y + 24) (z + 24)) (root c n (x + i) (y + j) (z + k)) : ℝ) by
      --> this : ↑(conv c i j k) = ∑ x ∈ range 25, ∑ y ∈ range 25, ∑ z ∈ range 25, ∑ n ∈ range 2, ↑(times (root c n (x + 24) (y + 24) (z + 24)) (root c n (x + i) (y + j) (z + k)))
      simp only [this, tm (lt ..) (lt ..), ← mul_sum _ _ (4398046511104 : ℝ), sum_add_distrib]; simp; /-> ⊢ (4398046511104 * (∑ x ∈ range 25, ∑ x_1 ∈ range 25, ∑ x_2 ∈ range 25, ∑ x_3 ∈ range 2, s (root c x_3 (x + 24) (x_1 + 24) (x_2 + 24)) * s (root c x_3 (x + i) (x_1 + j) (x_2 + k)) + 25 * (25 * (25 * (2 * 4)))) - 549755813888000000) / 4398046511104 = … -/ ring
    simp only [conv, Nat.cast_sum, Nat.cast_ite]; congr! 2
    --> a✝¹ : x✝¹ ∈ range 25;  a✝ : x✝ ∈ range 25
    --> ⊢ (if sr c (x✝¹ + i) (x✝ + j) = 0 ∨ sr c (x✝¹ + 24) (x✝ + 24) = 0 then ↑879609302220800 else ∑ x ∈ range 25, ∑ x_1 ∈ range 2, ↑(times (root c x_1 (x✝¹ + 24) (x✝ + 24) (x + 24)) (root c x_1 (x✝¹ + i) (x✝ + j) (x + k)))) = ∑ z ∈ range 25, ∑ n ∈ range 2, ↑(times (root c n (x✝¹ + 24) (x✝ + 24) (z + 24)) (root c n (x✝¹ + i) (x✝ + j) (z + k)))
    refine ite_eq_right_iff.2 fun h => ?_
    --> h : sr c (x✝¹ + i) (x✝ + j) = 0 ∨ sr c (x✝¹ + 24) (x✝ + 24) = 0  ⊢ ↑879609302220800 = …
    simp only [tm (lt ..) (lt ..)]; /-> ⊢ ↑879609302220800 = ∑ x ∈ range 25, ∑ x_1 ∈ range 2, 4398046511104 * (s … * s … + 4) -/ rcases h with h | h <;> norm_num [root, h, s0]
  let S (n) (w : Z3) := s (root c n (w 2 + 36).toNat (w 1 + 36).toNat (w 0 + 36).toNat)
  have e1 (n x y z i j k) : S n (pt 12 x y z + pt 24 i j k) = s (root c n (x + i) (y + j) (z + k)) := by simp [S, pt]; /-> ⊢ s (root c n (↑x - 12 + (↑i - 24) + 36).toNat (↑y - 12 + (↑j - 24) + 36).toNat (↑z - 12 + (↑k - 24) + 36).toNat) = … -/ congr 2 <;> omega
  have e2 (n x y z) : S n (pt 12 x y z) = _ := .trans (by simp [pt]) (e1 n x y z 24 24 24)
  --> e2 : ∀ (n x y z : ℕ), S n (pt 12 x y z) = s (root c n (x + 24) (y + 24) (z + 24))
  refine ⟨S, fun _ w n => ?_, le_of_eq_of_le ?_ a, by simpa only [sum_cube, e2, hs] using b⟩
  --> w : Z3;  n : S x✝ w ≠ 0  ⊢ w ∈ cube 12
  · unfold S root at n; split_ifs at n with e
    --> e : 24 ≤ min (w 2 + 36).toNat (min (w 1 + 36).toNat (w 0 + 36).toNat) ∧ max (w 2 + 36).toNat (max (w 1 + 36).toNat (w 0 + 36).toNat) ≤ 48 ∧ sr c (w 2 + 36).toNat (w 1 + 36).toNat ≠ 0
    --> n : s (sd c x✝ ((w 2 + 36).toNat - 24) ((w 1 + 36).toNat - 24) ((w 0 + 36).toNat - 24) % 8388608) ≠ 0
    · simp only [mem_cube, all3, abs_le]; simp only [le_min_iff, max_le_iff] at e; /-> e : (24 ≤ (w 2 + 36).toNat ∧ 24 ≤ (w 1 + 36).toNat ∧ 24 ≤ (w 0 + 36).toNat) ∧ ((w 2 + 36).toNat ≤ 48 ∧ (w 1 + 36).toNat ≤ 48 ∧ (w 0 + 36).toNat ≤ 48) ∧ …  ⊢ (-↑12 ≤ w 0 ∧ w 0 ≤ ↑12) ∧ (-↑12 ≤ w 1 ∧ w 1 ≤ ↑12) ∧ -↑12 ≤ w 2 ∧ w 2 ≤ ↑12 -/ omega
    --> e : ¬(24 ≤ min (w 2 + 36).toNat (min (w 1 + 36).toNat (w 0 + 36).toNat) ∧ max (w 2 + 36).toNat (max (w 1 + 36).toNat (w 0 + 36).toNat) ≤ 48 ∧ sr c (w 2 + 36).toNat (w 1 + 36).toNat ≠ 0)
    --> n : s 4194304 ≠ 0
    · exact (n s0).elim
  simp only [gv_neg, map_neg, Int.cast_neg, mul_neg, neg_neg, sum_cube, e1, e2, cv, gv_pt, hk_pt, ← mul_add]
  congr! 6; /-> a✝² : x✝² ∈ range 49;  a✝¹ : x✝¹ ∈ range 49;  a✝ : x✝ ∈ range 49  ⊢ (1 - rexp (-gt x✝² x✝¹ x✝)) * (rexp (-(hr c 0 * dot c (co 24 x✝) (co 24 x✝¹) (co 24 x✝²))) + rexp (hr c 0 * dot c (co 24 x✝) (co 24 x✝¹) (co 24 x✝²))) = if gt x✝² x✝¹ x✝ = 0 then 0 else (1 - rexp (-gt x✝² x✝¹ x✝)) * (rexp (-(hr c 0 * dot c (co 24 x✝) (co 24 x✝¹) (co 24 x✝²))) + rexp (hr c 0 * dot c (co 24 x✝) (co 24 x✝¹) (co 24 x✝²))) -/ split_ifs with e <;> simp [e]

theorem helix_ok : Helix (hk ·) (fun i => hv (i + 3)) (15 * NN : ℕ) (hr 4 0) where
  dual i j := by rify; /-> ⊢ ↑((hk ↑i) (hv (↑j + 3))) = ↑(if i = j then 15 * ↑NN else 0) -/ simpa [hk_eq, hv_eq, Fin.val_inj, apply_ite (Rat.cast (K := ℝ))] using (F.f7.2.2 i i.2 j j.2).1
  span u c := by
    --> ⊢ ↑(15 * NN) * u c = ∑ i, (hk ↑i) u * hv (↑i + 3) c
    have e (j : Fin 3) : ∑ i : Fin 3, hv i j * hv (i + 3) c = if c = j then 15 * NN else 0 := by
      rify; /-> ⊢ ∑ x, ↑(hv (↑x) j) * ↑(hv (↑x + 3) c) = ↑(if c = j then 15 * ↑NN else 0) -/ simpa [hv_eq, Fin.val_inj, sum_range, apply_ite (Rat.cast (K := ℝ))] using (F.f7.2.2 c c.2 j j.2).2.1
    simp only [hk, AddMonoidHom.mk'_apply, dotProduct, sum_mul, mul_right_comm _ (u _)]
    --> ⊢ ↑(15 * NN) * u c = ∑ x, ∑ x_1, hv (↑x) x_1 * hv (↑x + 3) c * u x_1
    rw [sum_comm]; /-> ⊢ ↑(15 * NN) * u c = ∑ y, ∑ x, hv (↑x) y * hv (↑x + 3) c * u y -/ simp [← sum_mul, e]
  axis c := by
    --> ⊢ ∃ R κ, Axis (hk ↑c) (↑(15 * NN)) R κ (hr 4 0)
    obtain ⟨a, b, d, e, f⟩ := F.f6 c c.2
    --> a : zs * hr (↑c) 1 ≤ 0.9;  b : 0 < hr (↑c) 0
    --> d : rexp (hr (↑c) 0 * (3 * hx 8 ↑c - ↑(15 * NN))) ≤ hr 4 0;  e : hr 4 0 ≤ 1 / 2
    --> f : ∀ i < 49, ∀ j < 49, ∀ k < 49, gt i j k = 0 ∨ |dot (↑c) (co 24 k) (co 24 j) (co 24 i)| ≤ hx 8 ↑c
    refine ⟨hv 8 c, _, ⟨_, _, sos_ok F (by omega), a⟩, fun u n => ?_, b, by simpa [hv_eq] using d, e⟩
    --> u : Z3;  n : gv u ≠ 0  ⊢ |(hk ↑c) u| ≤ hv 8 c
    rify; /-> ⊢ |↑((hk ↑c) u)| ≤ ↑(hv 8 c) -/ exact (all_cube (P := fun u => gv u = 0 ∨ |(hk c u : ℝ)| ≤ hv 8 c) (by simpa only [gv_pt, hk_pt, hv_eq] using f) u (gv_supp n)).resolve_left n

theorem hel_ker : (hel · = 0) = fun u => ∀ i : Fin 3, ((15 * NN : ℕ) : ℤ) ∣ hk i u := by
  ext u
  --> u : Z3  ⊢ hel u = 0 ↔ ∀ (i : Fin 3), ↑(15 * NN) ∣ (hk ↑i) u
  have e (i j : Fin 3) := (F.f7.2.2 i i.2 j j.2).2.2
  --> e : ∀ (i j : Fin 3), ndot 6 (↑i + 3) = 0 ∧ ndot (↑i) 7 * hz 6 ↑j % (15 * NN) = hz ↑i ↑j % (15 * NN)
  refine ⟨fun h i => ?_, fun h => ?_⟩
  --> h : hel u = 0;  i : Fin 3
  · simp only [← ZMod.intCast_zmod_eq_zero_iff_dvd, hk_cast, ← (ZMod.natCast_eq_natCast_iff' ..).2 (e i _).2, Nat.cast_mul (ndot _ _), mul_assoc, ← mul_sum]
    --> ⊢ ↑(ndot (↑i) 7) * ∑ i, ↑(hz 6 ↑i) * ↑(u i) = 0
    exact mul_eq_zero_of_right _ ((hk_cast _ _).symm.trans h)
  --> h : ∀ (i : Fin 3), ↑(15 * NN) ∣ (hk ↑i) u  ⊢ hel u = 0
  choose q h using h
  --> q : Fin 3 → ℤ;  h : ∀ (i : Fin 3), (hk ↑i) u = ↑(15 * NN) * q i
  rw [show u = ∑ i, q i • hv (i + 3) from funext fun c => mul_left_cancel₀ (a := ((15 * NN : ℕ) : ℤ)) (by positivity [F.f7.1]) <|
    ((helix_ok F).span u c).trans (by simp [h, mul_sum, mul_assoc]), map_sum]
  --> ⊢ ∑ x, hel (q x • hv (↑x + 3)) = 0
  exact sum_eq_zero fun i _ => by rw [map_zsmul]; /-> i : Fin 3;  x✝ : i ∈ univ  ⊢ q i • hel (hv (↑i + 3)) = 0 -/ simp [hel, ← ndot_cast, (e i 0).1]

theorem gap_ok [NeZero NN] : GapHyp (lpot hel) zz (zs * hr 3 1) (hr 4 1) :=
  have ⟨z, a, b, c, d, e⟩ := F.f8
  SOS.gap (by simpa [z] using sos_ok F (c := 3) (by simp)) (hel_ker F ▸ (helix_ok F).inj) le_rfl a b c (mass_eq ▸ d) e

theorem value_near [NeZero NN] : value ∈ Set.Icc (6 / zs * Pr hel - (errT + errH + errF)) (6 / zs * Pr hel + (errT + errF)) :=
  (helix_ok F).value ⟨_, _, _, hel, fun x => ⟨x.val • hv 7, by rw [map_nsmul]; simp [hel, ← ndot_cast, F.f7.2.1]⟩, hel_ker F, rfl⟩ (alias_ok F) le_rfl

end
end GC

end
section

/-! Two tools for comparing the translated program with its tidy description. -/
open Lean Elab Tactic Meta

/-- `rfl`, left to the kernel. -/
elab "krfl" : tactic => liftMetaTactic fun g => do
  let g := (← g.intros).2
  g.withContext do
    let some (_, a, _) := (← instantiateMVars (← g.getType)).consumeMData.eq? | throwError "not an equation"
    g.assign (← mkExpectedTypeHint (← mkEqRefl a) (← g.getType)); pure []

def findLet (n : Name) : Nat → Expr → Array Expr → MetaM Expr
  | 0, _, _ => throwError "too deep"
  | k + 1, .letE m _ v b _, s => if m == n then pure (v.instantiateRev s) else findLet n k b (s.push (v.instantiateRev s))
  | k + 1, .mdata _ e, s => findLet n k e s
  | k + 1, e, s => do
    let e := e.instantiateRev s
    if e.isHeadBetaTarget then return ← findLet n k e.headBeta #[]
    let .const c _ := e.getAppFn | throwError "not found"
    findLet n k ((← getConstInfo c).value!.beta e.getAppArgs) #[]

/-- The value of the local definition `n` in the body of `e`, or of the function that it ends by calling. -/
elab "local% " n:ident e:term:max : term => do
  findLet n.getId 1000000 (← Term.elabTermAndSynthesize e none) #[]

/-- A definition that the kernel unfolds before any other. -/
macro d:(docComment)? "tidy " n:ident s:optDeclSig v:declVal : command =>
  `($[$d]? abbrev $n $s $v:declVal
    set_option allowUnsafeReducibility true in attribute [semireducible] $n)

-- Left out here: 13 repetitive declarations (pos_def, unpos_def, hp_def, …, Fcells).
end
section
namespace GC
noncomputable section
open Chance MeasureTheory ProbabilityTheory ENNReal Finset

@[reducible] def alg (a b : ℕ) : MeasurableSpace Draw := ⨆ k ∈ {k : List ℕ × ℕ | k.1.headD k.2 ∈ Set.Ico a b}, .comap (fun d => d k) inferInstance
def OE (a b : ℕ) (A : Draw → Prop) (F : Draw → ℝ≥0∞) : ℝ≥0∞ :=
  ⨅ H : {H // Measurable[alg a b] H ∧ ∀ d, A d → F d ≤ H d}, ∫⁻ d, H.1 d ∂law

variable {a b c a' b' j n m n₁ n₂ : ℕ} {A B : Draw → Prop} {α : Type*} {p q : ℕ → ℕ}
theorem alg_le : alg a b ≤ MeasurableSpace.pi := iSup₂_le fun k _ => (measurable_pi_apply k).comap_le

section
variable {F G H : Draw → ℝ≥0∞}
theorem OE_le (m : Measurable[alg a b] H) (h : ∀ d, A d → F d ≤ H d) : OE a b A F ≤ ∫⁻ d, H d ∂law := iInf_le_of_le ⟨H, m, h⟩ le_rfl
theorem OE_ex (a b A F) : ∃ H, Measurable[alg a b] H ∧ (∀ d, A d → F d ≤ H d) ∧ ∫⁻ d, H d ∂law ≤ OE a b A F := by
  obtain ⟨u, -, t, h⟩ := exists_seq_tendsto_sInf (S := .range fun H : {H // Measurable[alg a b] H ∧ ∀ d, A d → F d ≤ H d} => ∫⁻ d, H.1 d ∂law)
    ⟨_, ⟨⊤, measurable_const, by simp⟩, rfl⟩ (OrderBot.bddBelow _)
  --> u : ℕ → ℝ≥0∞
  --> t : Filter.Tendsto u Filter.atTop (nhds (sInf (Set.range fun H => ∫⁻ (d : Draw), ↑H d ∂law)))
  --> h : ∀ (n : ℕ), u n ∈ Set.range fun H => ∫⁻ (d : Draw), ↑H d ∂law
  choose H e using h
  --> H : ℕ → { H // Measurable H ∧ ∀ (d : Draw), A d → F d ≤ H d }
  --> e : ∀ (n : ℕ), (fun H => ∫⁻ (d : Draw), ↑H d ∂law) (H n) = u n
  exact ⟨fun d => ⨅ n, (H n).1 d, .iInf fun n => (H n).2.1, fun d h => le_iInf fun n => (H n).2.2 d h,
    ge_of_tendsto' t fun n => e n ▸ lintegral_mono fun _ => iInf_le _ n⟩
theorem OE_mono (i : a ≤ a' ∧ b' ≤ b) (h : ∀ d, A d → F d = 0 ∨ B d ∧ F d ≤ G d) : OE a b A F ≤ OE a' b' B G := by
  obtain ⟨H, m, k, e⟩ := OE_ex a' b' B G
  --> H : Draw → ℝ≥0∞;  m : Measurable H;  k : ∀ (d : Draw), B d → G d ≤ H d
  --> e : ∫⁻ (d : Draw), H d ∂law ≤ OE a' b' B G
  refine (OE_le (m.mono (biSup_mono fun _ h => Set.Ico_subset_Ico i.1 i.2 h) le_rfl) fun d x => ?_).trans e
  --> d : Draw;  x : A d  ⊢ F d ≤ H d
  obtain h | h := h d x; /-> h : F d = 0 -/ exacts [by simp [h], h.2.trans (k d h.1)]
theorem OE_const (x) : OE a b A (fun _ => x) ≤ x := (OE_le measurable_const fun _ _ => le_rfl).trans (by simp)
theorem OE_tsum [Countable α] (B : α → Draw → Prop) (h : ∀ d, A d → ∃ w, B w d) : OE a b A F ≤ ∑' w, OE a b (B w) F := by
  choose H m k e using fun w => OE_ex a b (B w) F
  --> H : α → Draw → ℝ≥0∞;  m : ∀ (w : α), Measurable (H w);  k : ∀ (w : α) (d : Draw), B w d → F d ≤ H w d
  --> e : ∀ (w : α), ∫⁻ (d : Draw), H w d ∂law ≤ OE a b (B w) F
  refine (OE_le (letI := alg a b; Measurable.tsum m) fun d x => (h d x).elim fun w h => (k w d h).trans (ENNReal.le_tsum w)).trans ?_
  --> ⊢ ∫⁻ (d : Draw), ∑' (i : α), H i d ∂law ≤ ∑' (w : α), OE a b (B w) F
  rw [lintegral_tsum fun w => ((m w).mono alg_le le_rfl).aemeasurable]; /-> ⊢ ∑' (i : α), ∫⁻ (a : Draw), H i a ∂law ≤ ∑' (w : α), OE a b (B w) F -/ exact ENNReal.tsum_le_tsum e
theorem OE_add : OE a b A (fun d => F d + G d) ≤ OE a b A F + OE a b A G := by
  choose H m k e using OE_ex
  --> H : ℕ → ℕ → (Draw → Prop) → (Draw → ℝ≥0∞) → Draw → ℝ≥0∞
  --> m : ∀ (a b : ℕ) (A : Draw → Prop) (F : Draw → ℝ≥0∞), Measurable (H a b A F)
  --> k : ∀ (a b : ℕ) (A : Draw → Prop) (F : Draw → ℝ≥0∞) (d : Draw), A d → F d ≤ H a b A F d
  --> e : ∀ (a b : ℕ) (A : Draw → Prop) (F : Draw → ℝ≥0∞), ∫⁻ (d : Draw), H a b A F d ∂law ≤ OE a b A F
  grw [← e a b A F, ← e a b A G, ← lintegral_add_left ((m ..).mono alg_le le_rfl)]
  --> ⊢ (OE a b A fun d => F d + G d) ≤ ∫⁻ (a_1 : Draw), H a b A F a_1 + H a b A G a_1 ∂law
  exact OE_le ((measurable_add (M := ℝ≥0∞)).comp ((m a b A F).prodMk (m a b A G))) fun d x => add_le_add (k _ _ _ _ d x) (k _ _ _ _ d x)
theorem alg_mono (i : a ≤ a' ∧ b' ≤ b := by omega) : alg a' b' ≤ alg a b := biSup_mono fun _ h => Set.Ico_subset_Ico i.1 i.2 h
theorem alg_mul (h : Measurable[alg a b] F) (k : Measurable[alg b c] G) : ∫⁻ d, F d * G d ∂law = (∫⁻ d, F d ∂law) * ∫⁻ d, G d ∂law :=
  lintegral_mul_eq_lintegral_mul_lintegral_of_independent_measurableSpace alg_le alg_le
    (indep_iSup_of_disjoint (fun k => (measurable_pi_apply k).comap_le) (iIndepFun_infinitePi (X := fun _ u => u) fun _ => measurable_id) (Set.Ico_disjoint_Ico_same.preimage _)) h k
theorem OE_mul (i : a ≤ b ∧ b ≤ c) : OE a c (fun d => A d ∧ B d) (fun d => F d * G d) ≤ OE a b A F * OE b c B G := by
  choose H m k e using OE_ex
  --> H : ℕ → ℕ → (Draw → Prop) → (Draw → ℝ≥0∞) → Draw → ℝ≥0∞
  --> m : ∀ (a b : ℕ) (A : Draw → Prop) (F : Draw → ℝ≥0∞), Measurable (H a b A F)
  --> k : ∀ (a b : ℕ) (A : Draw → Prop) (F : Draw → ℝ≥0∞) (d : Draw), A d → F d ≤ H a b A F d
  --> e : ∀ (a b : ℕ) (A : Draw → Prop) (F : Draw → ℝ≥0∞), ∫⁻ (d : Draw), H a b A F d ∂law ≤ OE a b A F
  grw [← e a b, ← e b c, ← alg_mul (m ..) (m ..)]
  --> ⊢ (OE a c (fun d => A d ∧ B d) fun d => F d * G d) ≤ ∫⁻ (d : Draw), H a b A F d * H b c B G d ∂law
  exact OE_le (((m ..).mono alg_mono le_rfl).mul ((m ..).mono alg_mono le_rfl)) fun d x => mul_le_mul' (k _ _ _ _ d x.1) (k _ _ _ _ d x.2)
theorem OE_and (i : a ≤ b ∧ b ≤ c) : OE a c (fun d => A d ∧ B d) G ≤ OE a b A 1 * OE b c B G := by simpa using OE_mul (F := 1) i
theorem alg_eval (k : List ℕ × ℕ) (h : k.1.headD k.2 = j) : Measurable[alg j (j + 1)] fun d => d k :=
  .of_comap_le (le_iSup₂_of_le k (by simp [← h]) le_rfl)
theorem OE_part' (m : Measurable H) (h : ∀ d, A d → F d ≤ H d) : OE j (j + 1) (fun d => A (part d j)) (fun d => F (part d j)) ≤ ∫⁻ d, H d ∂law :=
  (OE_le (m.comp (@measurable_pi_lambda _ _ _ (alg ..) _ (part · j) fun _ => alg_eval _ rfl)) fun _ => h _).trans ((law_part j).lintegral_comp m).le
theorem OE_part : OE j (j + 1) (fun d => A (part d j)) (fun d => F (part d j)) ≤ OE a b A F :=
  have ⟨_, m, k, e⟩ := OE_ex a b A F; (OE_part' (m.mono alg_le le_rfl) k).trans e
theorem OE_rand (h : m < n) : OE j (j + 1) (randint · j n = m) 1 ≤ (n : ℝ≥0∞)⁻¹ := by
  have s : MeasurableSet[alg j (j + 1)] {d | randint d j n = m} :=
    (measurable_subtype_coe.const_mul (n : ℝ)).nat_floor.comp (alg_eval ([], j) rfl) (MeasurableSet.of_discrete (s := {k | k % n = m}))
  grw [OE_le (@Measurable.indicator _ _ _ 1 (alg ..) _ _ measurable_const s) (by simp +contextual), lintegral_indicator_one (alg_le _ s), ← ofReal_measureReal, law_randint j h]
  --> ⊢ ENNReal.ofReal (1 / ↑n) ≤ (↑n)⁻¹
  simp [ofReal_inv_of_pos, m.zero_le.trans_lt h]
end

def av (n : ℕ) (F : ℕ → ℝ≥0∞) : ℝ≥0∞ := ∑ r ∈ range n, (n : ℝ≥0∞)⁻¹ * F r
@[to_additive sum_range_add'] theorem prod_range_mul' {M} [CommMonoid M] (n m) (f : ℕ → M) : ∏ r ∈ range (n * m), f r = ∏ a ∈ range n, ∏ b ∈ range m, f (a * m + b) := by
  induction n <;> simp [add_mul, prod_range_add, *]
theorem av_mul (n m F) : av (n * m) F = av n fun a => av m fun b => F (a * m + b) := by
  simp [av, sum_range_add', mul_sum, ENNReal.mul_inv, mul_assoc]
theorem av_mono {F G} (h : ∀ r < n, F r ≤ G r) : av n F ≤ av n G := by unfold av; gcongr; /-> r : ℕ;  a✝ : r ∈ range n  ⊢ F r ≤ G r -/ simp_all
theorem av_const (x) : av n (fun _ => x) ≤ x := by simp [av, ← mul_assoc]; /-> ⊢ ↑n * (↑n)⁻¹ * x ≤ x -/ grw [ENNReal.mul_inv_le_one, one_mul]
@[simp] theorem av_one (F) : av 1 F = F 0 := by simp [av]
theorem av_smul (x F) : av n (fun r => x * F r) = x * av n F := by simp only [av, mul_sum, mul_left_comm]
theorem av_tsum (F : α → ℕ → ℝ≥0∞) : av n (fun r => ∑' w, F w r) = ∑' w, av n (F w) := by
  simp only [av, ← ENNReal.tsum_mul_left]; /-> ⊢ ∑ x ∈ range n, ∑' (i : α), (↑n)⁻¹ * F i x = ∑' (w : α), ∑ r ∈ range n, (↑n)⁻¹ * F w r -/ rw [Summable.tsum_finsetSum (by simp)]

def Split (n n₁ n₂ : ℕ) (p q : ℕ → ℕ) : Prop := ∀ F G, av n (fun r => F (p r) * G (q r)) ≤ av n₁ F * av n₂ G
theorem Split.symm (h : Split n n₁ n₂ p q) : Split n n₂ n₁ q p := fun F G => by simpa only [mul_comm] using h G F
theorem Split.right : Split n 1 n (fun _ => 0) fun r => r := fun F G => by simp [av_smul]
theorem Split.div (n₁ n₂) (h : n = n₁ * n₂ := by norm_num) : Split n n₁ n₂ (· / n₂) (· % n₂) := fun F G => by
  --> ⊢ (av n fun r => F ((fun x => x / n₂) r) * G ((fun x => x % n₂) r)) ≤ av n₁ F * av n₂ G
  rw [h, av_mul, mul_comm, ← av_smul]; refine av_mono fun a _ => ?_
  --> a : ℕ;  x✝ : a < n₁
  --> ⊢ (av n₂ fun b => F ((fun x => x / n₂) (a * n₂ + b)) * G ((fun x => x % n₂) (a * n₂ + b))) ≤ av n₂ G * F a
  rw [mul_comm (av ..), ← av_smul]; refine av_mono fun b h => ?_
  --> b : ℕ;  h : b < n₂
  --> ⊢ F ((fun x => x / n₂) (a * n₂ + b)) * G ((fun x => x % n₂) (a * n₂ + b)) ≤ F a * G b
  simp [mul_comm a, Nat.mul_add_div (b.zero_le.trans_lt h), Nat.mod_eq_of_lt h, Nat.div_eq_of_lt h]

/-- The mean of `F` on the event `A` is at most `x`. -/
def Mean (a b : ℕ) (A : Draw → Prop) (F : Draw → ℝ) (x : ℝ) : Prop := 0 ≤ x ∧ OE a b A (fun d => .ofReal (F d)) ≤ .ofReal x
/-- The mean of `G (f r d)` is at most `x`, where `r` is uniform below `n`. -/
def Ex (n a b : ℕ) (f : ℕ → Draw → ℕ) (G : ℕ → ℝ) (x : ℝ) : Prop := 0 ≤ x ∧ ∑' w, av n (fun r => OE a b (f r · = w) 1) * .ofReal (G w) ≤ .ofReal x
abbrev Ex1 (a b : ℕ) (f : Draw → ℕ) := Ex 1 a b fun _ => f
tidy bnd {α β : Type} (w : α) (k : α → β) : β := k w

section
variable {f f' : ℕ → Draw → ℕ} {G H : ℕ → ℝ} {x y : ℝ}
theorem Ex.le (h : Ex n a b f G x) (k : x ≤ y) : Ex n a b f G y := ⟨h.1.trans k, h.2.trans (by gcongr)⟩
theorem Ex.wide (h : Ex n a' b' f G x) (i : a ≤ a' ∧ b' ≤ b := by omega) : Ex n a b f G x :=
  ⟨h.1, le_trans (by gcongr; exact av_mono fun _ _ => OE_mono i (by simp)) h.2⟩
theorem Ex.congr (h : Ex n a b f G x) (k : ∀ r < n, ∀ d, f' r d = f r d) : Ex n a b f' G x :=
  ⟨h.1, le_trans (by gcongr; exact av_mono fun r h => by simp [k r h]) h.2⟩
theorem Ex.mono (h : Ex n a b f H x) (k : ∀ w, G w ≤ H w) : Ex n a b f G x := ⟨h.1, le_trans (by gcongr; apply k) h.2⟩
theorem Ex.mono' (h : Ex n a b f H x) (k : ∀ r d, G (f r d) ≤ H (f r d)) : Ex n a b f G x := by
  refine ⟨h.1, le_trans (ENNReal.tsum_le_tsum fun w => ?_) h.2⟩
  --> w : ℕ
  --> ⊢ (av n fun r => OE a b (fun x => f r x = w) 1) * ENNReal.ofReal (G w) ≤ (av n fun r => OE a b (fun x => f r x = w) 1) * ENNReal.ofReal (H w)
  by_cases! e : ∃ r d, f r d = w; obtain ⟨r, d, rfl⟩ := e; /-> r : ℕ;  d : Draw  ⊢ (av n fun r_1 => OE a b (fun x => f r_1 x = f r d) 1) * ENNReal.ofReal (G (f r d)) ≤ (av n fun r_1 => OE a b (fun x => f r_1 x = f r d) 1) * ENNReal.ofReal (H (f r d)) -/ grw [k]
  --> e : ∀ (r : ℕ) (d : Draw), f r d ≠ w
  grw [av_mono (G := fun _ => 0) fun r _ => (OE_le (H := 0) measurable_const (by simp [e])).trans (by simp), av_const]; /-> ⊢ 0 * ENNReal.ofReal (G w) ≤ (av n fun r => OE a b (fun x => f r x = w) 1) * ENNReal.ofReal (H w) -/ simp
theorem Ex.self (p : ℕ → ℕ) (h : ∀ r < n, G (p r) ≤ H r ∧ 0 ≤ H r) : Ex n a b (fun r _ => p r) G ((∑ r ∈ range n, H r) / n) := by
  have k (r) (m : r ∈ range n) : 0 ≤ H r / n := by positivity [(h r (mem_range.1 m)).2]
  rw [sum_div]; refine ⟨sum_nonneg k, ?_⟩
  --> ⊢ ∑' (w : ℕ), (av n fun r => OE a b (fun x => (fun r x => p r) r x = w) 1) * ENNReal.ofReal (G w) ≤ ENNReal.ofReal (∑ i ∈ range n, H i / ↑n)
  simp only [mul_comm (av ..), ← av_smul, ← av_tsum, ofReal_sum_of_nonneg k]
  --> ⊢ (av n fun r => ∑' (w : ℕ), ENNReal.ofReal (G w) * OE a b (fun x => p r = w) 1) ≤ ∑ i ∈ range n, ENNReal.ofReal (H i / ↑n)
  refine sum_le_sum fun r m => ?_
  --> r : ℕ;  m : r ∈ range n  ⊢ (↑n)⁻¹ * (fun r => …) r ≤ ENNReal.ofReal (H r / ↑n)
  beta_reduce; rw [tsum_eq_single (p r) fun w e => mul_eq_zero_of_right _ (le_bot_iff.1 ((OE_le (H := 0) measurable_const (by simp [e.symm])).trans (by simp)))]
  --> ⊢ (↑n)⁻¹ * (ENNReal.ofReal (G (p r)) * OE a b (fun x => p r = p r) 1) ≤ ENNReal.ofReal (H r / ↑n)
  grw [show OE _ _ _ 1 ≤ 1 from OE_const 1, (h r (mem_range.1 m)).1, ofReal_div_of_pos (by simp; grind)]; /-> ⊢ (↑n)⁻¹ * (ENNReal.ofReal (H r) * 1) ≤ ENNReal.ofReal (H r) / ENNReal.ofReal ↑n -/ simp [ENNReal.div_eq_inv_mul]
theorem Ex.pure {w} (h : G w ≤ x) (k : 0 ≤ x) : Ex n a b (fun _ _ => w) G x :=
  (Ex.self (H := fun _ => x) _ fun _ _ => ⟨h, k⟩).le (by by_cases e : n = 0 <;> simp [*])

theorem Ex.split (s : Split n n₁ n₂ p q) (h : Ex n₁ a' b f H x) (g : ℕ → ℕ → Draw → ℕ) (k : ∀ w, Ex n₂ b c (g w) G (H w)) (i : a ≤ a' ∧ a ≤ b ∧ b ≤ c := by omega) :
    Ex n a c (fun r d => g (f (p r) d) (q r) d) G x := by
  refine ⟨h.1, le_trans ?_ (h.wide (a := a) (b := b)).2⟩
  --> ⊢ ∑' (w : ℕ), (av n fun r => OE a c (fun x => (fun r d => g (f (p r) d) (q r) d) r x = w) 1) * ENNReal.ofReal (G w) ≤ ∑' (w : ℕ), (av n₁ fun r => OE a b (fun x => f r x = w) 1) * ENNReal.ofReal (H w)
  grw [← ENNReal.tsum_le_tsum fun w => mul_le_mul' le_rfl (k w).2]
  --> ⊢ … ≤ ∑' (a_1 : ℕ), (av n₁ fun r => OE a b (fun x => f r x = a_1) 1) * ∑' (w : ℕ), (av n₂ fun r => OE b c (fun x => g a_1 r x = w) 1) * ENNReal.ofReal (G w)
  simp only [← ENNReal.tsum_mul_left, ← mul_assoc]; rw [ENNReal.tsum_comm]; simp only [ENNReal.tsum_mul_right]; gcongr with v
  --> v : ℕ
  --> ⊢ (av n fun r => OE a c (fun x => g (f (p r) x) (q r) x = v) 1) ≤ ∑' (i : ℕ), (av n₁ fun r => OE a b (fun x => f r x = i) 1) * av n₂ fun r => OE b c (fun x => g i r x = v) 1
  grw [← ENNReal.tsum_le_tsum fun w => s _ _, ← av_tsum]
  --> ⊢ … ≤ av n fun r => ∑' (w : ℕ), OE a b (fun x => f (p r) x = w) 1 * OE b c (fun x => g w (q r) x = v) 1
  exact av_mono fun r _ => le_trans (OE_tsum _ fun d h => by exact ⟨_, rfl, h⟩) (ENNReal.tsum_le_tsum fun w => OE_and i.2)
theorem Ex.bind (h : Ex n a' b f H x) {g : ℕ → Draw → ℕ} (k : ∀ w, Ex1 b c (g w) G (H w)) (i : a ≤ a' ∧ a ≤ b ∧ b ≤ c := by omega) :
    Ex n a c (fun r d => bnd (f r d) (g · d)) G x := h.split Split.right.symm (fun w _ => g w) k i
theorem Ex.bindR {f} (h : Ex1 a' b f H x) {g : ℕ → ℕ → Draw → ℕ} (k : ∀ w, Ex n b c (g w) G (H w)) (i : a ≤ a' ∧ a ≤ b ∧ b ≤ c := by omega) :
    Ex n a c (fun r d => bnd (f d) (g · r d)) G x := h.split .right g k i
theorem Ex.map (h : Ex n a b f H x) (p : ℕ → ℕ) (k : ∀ w, G (p w) ≤ H w ∧ 0 ≤ H w) (i : a ≤ b := by omega) : Ex n a b (fun r d => bnd (f r d) p) G x :=
  h.bind fun w => .pure (k w).1 (k w).2
theorem Ex.avg (k : ∀ r < n, Ex1 a b (f r) G (H r)) (i : a ≤ b := by omega) : Ex n a b f G ((∑ r ∈ range n, H r) / n) := by
  obtain rfl | n0 := n.eq_zero_or_pos; /-> k : ∀ r < 0, Ex1 a b (f r) G (H r)  ⊢ Ex 0 a b f G ((∑ r ∈ range 0, H r) / ↑0) -/ simp [Ex, av]
  --> n0 : n > 0
  exact ((Ex.self (a := a) (b := a) id (G := fun r => H (r % n)) fun r h => by simp [Nat.mod_eq_of_lt h, (k r h).1]).bind fun w => k _ (w.mod_lt n0)).congr
    fun r h d => by simp [bnd, Nat.mod_eq_of_lt h]
theorem Ex.refine (m) (h : Ex n₁ (j + 1) c f G x) (i : a ≤ j ∧ j < c ∧ 0 < m ∧ n₁ = n * m := by omega) : Ex n a c (fun r d => f (r * m + randint d j m) d) G x := by
  refine .wide (a' := j) (b' := c) ⟨h.1, le_trans ?_ h.2⟩; gcongr with w; rw [i.2.2.2, av_mul]; refine av_mono fun r _ => ?_
  --> w r : ℕ;  x✝ : r < n
  --> ⊢ OE j c (fun x => … r x = w) 1 ≤ av m fun b => OE (j + 1) c (fun x => f (r * m + b) x = w) 1
  grw [OE_tsum (fun (k : Fin m) d => randint d j m = k ∧ f (r * m + k) d = w) fun d h => ⟨⟨_, randint_lt d j i.2.2.1⟩, rfl, h⟩, tsum_fintype, av, sum_range]
  --> ⊢ ∑ b, OE j c (fun d => randint d j m = ↑b ∧ f (r * m + ↑b) d = w) 1 ≤ ∑ i, (↑m)⁻¹ * OE (j + 1) c (fun x => f (r * m + ↑i) x = w) 1
  gcongr with k; /-> k : Fin m;  a✝ : k ∈ univ  ⊢ OE j c (fun d => randint d j m = ↑k ∧ f (r * m + ↑k) d = w) 1 ≤ (↑m)⁻¹ * OE (j + 1) c (fun x => f (r * m + ↑k) x = w) 1 -/ grw [OE_and (b := j + 1) (by omega), OE_rand k.2]
theorem Ex.draw (h : Ex m (j + 1) c f G x) (i : a ≤ j ∧ j < c ∧ 0 < m := by omega) : Ex1 a c (fun d => bnd (randint d j m) (f · d)) G x :=
  (h.refine m).congr (by simp [bnd])
theorem Ex.nonneg (h : Ex n a b f G x) : 0 ≤ x := h.1
theorem Ex.swap (h : Ex n a b f G x) (n₁ n₂) (e : n = n₁ * n₂ := by norm_num) : Ex n a b (fun r => f (r % n₁ * n₂ + r / n₁)) G x := by
  refine ⟨h.1, le_trans ?_ h.2⟩; gcongr; rw [e, av_mul n₁ n₂ fun r => OE a b (f r · = _) 1, mul_comm n₁, av_mul]
  --> w : ℕ
  --> ⊢ (av n₂ fun a_1 => av n₁ fun b_1 => OE a b (fun x => (fun r => f (r % n₁ * n₂ + r / n₁)) (a_1 * n₁ + b_1) x = w) 1) ≤ av n₁ fun a_1 => av n₂ fun b_1 => OE a b (fun x => f (a_1 * n₂ + b_1) x = w) 1
  simp only [av, mul_sum]; rw [sum_comm]; gcongr 2 with a m b; rw [mem_range] at m
  --> h : Ex n a✝¹ b✝ f G x;  m : a < n₁;  a✝ : b ∈ range n₂
  --> ⊢ (↑n₂)⁻¹ * ((↑n₁)⁻¹ * OE a✝¹ b✝ (fun x => f ((b * n₁ + a) % n₁ * n₂ + (b * n₁ + a) / n₁) x = w) 1) ≤ (↑n₁)⁻¹ * ((↑n₂)⁻¹ * OE a✝¹ b✝ (fun x => f (a * n₂ + b) x = w) 1)
  simp [mul_comm b, Nat.mul_add_div (a.zero_le.trans_lt m), Nat.mod_eq_of_lt m, Nat.div_eq_of_lt m, mul_left_comm]
theorem Ex.part (h : Ex n a' b' f G x) (i : a ≤ j ∧ j < b := by omega) : Ex n a b (fun r d => f r (part d j)) G x :=
  .wide (a' := j) (b' := j + 1) ⟨h.1, le_trans (by gcongr with w; exact av_mono fun r _ => OE_part (F := 1) (A := (f r · = w))) h.2⟩
end

def two (u v : ℝ) (w : ℕ) : ℝ := if w = 1 then u else if w = 0 then v else 0
theorem two_nonneg {u v w} (h : 0 ≤ u) (k : 0 ≤ v) : 0 ≤ two u v w := by unfold two; /-> ⊢ 0 ≤ if w = 1 then u else if w = 0 then v else 0 -/ positivity
@[simp] theorem two_zero (u v) : two u v 0 = v := rfl
@[simp] theorem two_one (u v) : two u v 1 = u := rfl
theorem two_big {u v w} (h : 1 < w) : two u v w = 0 := by grind [two]
theorem bit_cases (w : ℕ) : w = 0 ∨ w = 1 ∨ 1 < w := by omega
/-- `f` is 1 with probability at most `p`, and 0 with probability at most `1 - p`. -/
def Coin (n a b : ℕ) (f : ℕ → Draw → ℕ) (p : ℝ) : Prop := ∀ ⦃u v⦄, 0 ≤ u → 0 ≤ v → Ex n a b f (two u v) (p * u + (1 - p) * v)
abbrev Coin1 (a b : ℕ) (f : Draw → ℕ) := Coin 1 a b fun _ => f

section
variable {f : ℕ → Draw → ℕ} {p q : ℝ}
theorem Coin.p0 (h : Coin n a b f p) : 0 ≤ p := by simpa using (h zero_le_one le_rfl).1
theorem Coin.p1 (h : Coin n a b f p) : p ≤ 1 := by simpa using (h le_rfl zero_le_one).1
theorem Coin.eq (h : Coin n a b f p) (e : p = q) : Coin n a b f q := e ▸ h
theorem Coin.zero : Coin n a b (fun _ _ => 0) 0 := fun u v _ _ => .pure (by simp) (by simpa)
theorem Coin.one : Coin n a b (fun _ _ => 1) 1 := fun u v _ _ => .pure (by simp) (by simpa)
theorem Coin.fail (p0 : 0 ≤ p) (p1 : p ≤ 1) : Coin n a b (fun _ _ => 256) p := fun u v _ _ => (Ex.pure (x := 0) le_rfl le_rfl).le (by bound)
theorem Coin.congr {g} (h : Coin n a b f p) (k : ∀ r < n, ∀ d, g r d = f r d) : Coin n a b g p := fun _ _ u v => (h u v).congr k
theorem Coin.wide (h : Coin n a' b' f p) (i : a ≤ a' ∧ b' ≤ b := by omega) : Coin n a b f p := fun _ _ u v => (h u v).wide i
theorem Coin.bind (h : Coin n a' b f p) {g : ℕ → Draw → ℕ} {G u v} (k1 : Ex1 b c (g 1) G u) (k0 : Ex1 b c (g 0) G v) (k : ∀ w, ∃ e, (∀ d, g (w + 2) d = e) ∧ G e ≤ 0 := by simp [two])
    (i : a ≤ a' ∧ a ≤ b ∧ b ≤ c := by omega) : Ex n a c (fun r d => bnd (f r d) (g · d)) G (p * u + (1 - p) * v) :=
  (h k1.1 k0.1).bind fun | 0 => k0 | 1 => k1 | w + 2 => (k w).elim fun _ e => (Ex.pure e.2 le_rfl).congr fun _ _ => e.1
theorem Coin.and (h : Coin n a' b f p) {g : ℕ → Draw → ℕ} (k : Coin1 b c (g 1) q) (e : ∀ w ≠ 1, ∀ d, g w d = w := by simp +contextual) (i : a ≤ a' ∧ a ≤ b ∧ b ≤ c := by omega) :
    Coin n a c (fun r d => bnd (f r d) (g · d)) (p * q) := fun _ _ u v =>
  (h.bind (k u v) ((Coin.zero u v).congr (by simp [e])) (by simp [e, two])).le (by linarith)
theorem Coin.avg {p : ℕ → ℝ} (k : ∀ r < n, Coin1 a b (f r) (p r)) (i : a ≤ b ∧ n ≠ 0 := by omega) : Coin n a b f ((∑ r ∈ range n, p r) / n) := fun _ _ u v =>
  (Ex.avg fun r h => k r h u v).le (by simp [sum_add_distrib, ← sum_mul]; field_simp [i.2]; /-> ⊢ ((∑ i ∈ range n, p i) * x✝¹ + (↑n - ∑ i ∈ range n, p i) * x✝) / ↑n ≤ ((∑ i ∈ range n, p i) * x✝¹ + (↑n - ∑ i ∈ range n, p i) * x✝) / ↑n -/ rfl)
theorem Coin.cmp {f : ℕ → ℕ} (p0 : 0 ≤ p) (p1 : p ≤ 1) (h : ∀ r < n, (f r = 1 → r + 1 ≤ n * p) ∧ (f r = 0 → n * p ≤ r)) (n0 : n ≠ 0 := by omega) :
    Coin n a b (fun r _ => f r) p := fun u v u0 v0 => by
  --> ⊢ Ex n a b (fun r x => f r) (two u v) (p * u + (1 - p) * v)
  let c (r : ℕ) : ℝ := min (r : ℝ) (n * p)
  refine (Ex.self f (H := fun r => (c (r + 1) - c r) * u + (1 - (c (r + 1) - c r)) * v) fun r k => ?_).le ?_
  --> r : ℕ;  k : r < n
  --> ⊢ two u v (f r) ≤ (c (r + 1) - c r) * u + (1 - (c (r + 1) - c r)) * v ∧ 0 ≤ (c (r + 1) - c r) * u + (1 - (c (r + 1) - c r)) * v
  · have : 0 ≤ (c (r + 1) - c r) * u + (1 - (c (r + 1) - c r)) * v := by
      apply add_nonneg <;> apply mul_nonneg <;> first | assumption | (simp only [c]; push_cast; grind only [min_def])
    refine ⟨?_, this⟩; unfold two; split_ifs with e e
    --> e : f r = 1  ⊢ u ≤ (c (r + 1) - c r) * u + (1 - (c (r + 1) - c r)) * v
    · have e := (h r k).1 e; /-> e : ↑r + 1 ≤ ↑n * p -/ simp [c, e, le_trans (a := (r : ℝ)) (by simp) e]
    --> e✝ : ¬f r = 1;  e : f r = 0  ⊢ v ≤ (c (r + 1) - c r) * u + (1 - (c (r + 1) - c r)) * v
    · have e := (h r k).2 e; /-> e : ↑n * p ≤ ↑r -/ simp [c, e, e.trans (c := (r + 1 : ℝ)) (by simp)]
    --> e✝ : ¬f r = 1;  e : ¬f r = 0  ⊢ 0 ≤ (c (r + 1) - c r) * u + (1 - (c (r + 1) - c r)) * v
    · exact this
  --> ⊢ (∑ r ∈ range n, ((c (r + 1) - c r) * u + (1 - (c (r + 1) - c r)) * v)) / ↑n ≤ p * u + (1 - p) * v
  · rw [sum_add_distrib, ← sum_mul, ← sum_mul, sum_range_sub, sum_sub_distrib, sum_range_sub]
    --> ⊢ ((c n - c 0) * u + (∑ x ∈ range n, 1 - (c n - c 0)) * v) / ↑n ≤ p * u + (1 - p) * v
    simp [c, mul_le_of_le_one_right, p1, mul_nonneg, p0]; field_simp; /-> ⊢ p * u + (1 - p) * v ≤ p * u + (1 - p) * v -/ rfl
theorem Coin.lt (h : m ≤ n) (n0 : n ≠ 0 := by omega) : Coin n a b (fun r _ => if r < m then 1 else 0) (m / n) :=
  .cmp (by positivity) (div_le_one_of_le₀ (mod_cast h) (by simp)) fun r _ => by rw [mul_div_cancel₀ _ (by simpa)]; norm_cast; /-> ⊢ ((if r < m then 1 else 0) = 1 → r + 1 ≤ m) ∧ ((if r < m then 1 else 0) = 0 → m ≤ r) -/ grind
theorem Coin.draw (h : Coin m (j + 1) c f p) (i : a ≤ j ∧ j < c ∧ 0 < m := by omega) : Coin1 a c (fun d => bnd (randint d j m) (f · d)) p := fun _ _ u v => (h u v).draw i
theorem Coin.rand (h : m ≤ n) (i : a ≤ j ∧ j < c ∧ 0 < n := by omega) : Coin1 a c (fun d => if randint d j n < m then 1 else 0) (m / n) := (Coin.lt h).draw
theorem Ex.ite {g G} (h : m ≤ n) (k1 : Ex n₁ (j + 1) c f G p) (k0 : Ex n₁ (j + 1) c g G q) (i : a ≤ j ∧ j < c ∧ 0 < n := by omega) :
    Ex n₁ a c (fun r d => if randint d j n < m then f r d else g r d) G (m / n * p + (1 - m / n) * q) := by
  refine (Ex.bindR (a' := j) (b := j + 1) (H := fun w => if w < m then p else q) (g := fun w => if w < m then f else g)
    ((Ex.self (n := n) (fun r => r) fun _ _ => ⟨le_rfl, by positivity [k1.1, k0.1]⟩).draw (j := j)) fun w => by split_ifs <;> assumption).congr
      (fun _ _ _ => by rw [bnd, bnd]; simp [ite_apply]) |>.le ?_
  --> ⊢ (∑ r ∈ range n, if r < m then p else q) / ↑n ≤ ↑m / ↑n * p + (1 - ↑m / ↑n) * q
  have : (n : ℝ) ≠ 0 := by positivity [i.2.2]
  obtain ⟨k, rfl⟩ := exists_add_of_le h; rw [sum_range_add]; field_simp; /-> k : ℕ;  h : m ≤ m + k;  i : a ≤ j ∧ j < c ∧ 0 < m + k;  this : ↑(m + k) ≠ 0  ⊢ ((∑ x ∈ range m, if x < m then p else q) + ∑ x ∈ range k, if m + x < m then p else q) ≤ ↑m * p + (↑(m + k) - ↑m) * q -/ simp +contextual [mem_range.1]
end

variable {F G : Draw → ℝ} {x y : ℝ}
theorem Mean.le (h : Mean a b A F x) (k : x ≤ y) : Mean a b A F y := ⟨h.1.trans k, h.2.trans (by gcongr)⟩
theorem Mean.nonneg (h : Mean a b A F x) : 0 ≤ x := h.1
theorem Mean.mono' (h : Mean a' b' B G x) (k : ∀ d, A d → 0 < F d → B d ∧ F d ≤ G d) (i : a ≤ a' ∧ b' ≤ b := by omega) : Mean a b A F x :=
  ⟨h.1, (OE_mono i fun d e => (le_or_gt (F d) 0).imp ofReal_eq_zero.2 fun p => (k d e p).imp id ofReal_le_ofReal).trans h.2⟩
theorem Mean.mono (h : Mean a' b' B G x) (k : ∀ d, A d → B d ∧ F d ≤ G d) (i : a ≤ a' ∧ b' ≤ b := by omega) : Mean a b A F x := h.mono' fun d e _ => k d e
theorem Mean.sub (h : Mean a' b' B F x) (k : ∀ d, A d → B d) (i : a ≤ a' ∧ b' ≤ b := by omega) : Mean a b A F x := h.mono fun d e => ⟨k d e, le_rfl⟩
theorem Mean.const (h : 0 ≤ x) (k : ∀ d, A d → F d ≤ x) : Mean a b A F x := Mean.mono (a' := a) (b' := b) (B := A) ⟨h, OE_const _⟩ fun d e => ⟨e, k d e⟩
theorem Mean.add (h : Mean a b A F x) (k : Mean a b A G y) : Mean a b A (fun d => F d + G d) (x + y) :=
  ⟨add_nonneg h.1 k.1, by grw [ofReal_add h.1 k.1, ← h.2, ← k.2, ← OE_add]; /-> ⊢ (OE a b A fun d => ENNReal.ofReal ((fun d => F d + G d) d)) ≤ OE a b A fun d => ENNReal.ofReal (F d) + ENNReal.ofReal (G d) -/ exact OE_mono (by simp) fun d e => .inr ⟨e, ofReal_add_le⟩⟩
theorem Mean.mul (h : Mean a b A F x) (k : Mean b c A G y) (p : ∀ d, A d → 0 ≤ F d ∨ 0 ≤ G d) (i : a ≤ b ∧ b ≤ c := by omega) : Mean a c A (fun d => F d * G d) (x * y) :=
  ⟨mul_nonneg h.1 k.1, by grw [ofReal_mul h.1, ← h.2, ← k.2, ← OE_mul i]; /-> ⊢ (OE a c A fun d => ENNReal.ofReal ((fun d => F d * G d) d)) ≤ OE a c (fun d => A d ∧ A d) fun d => ENNReal.ofReal (F d) * ENNReal.ofReal (G d) -/ exact OE_mono (by simp) fun d e => .inr ⟨⟨e, e⟩, ((p d e).elim ofReal_mul ofReal_mul').le⟩⟩
theorem Mean.smul (k : Mean a b A G y) (h : 0 ≤ x) (i : a ≤ b := by omega) : Mean a b A (fun d => x * G d) (x * y) :=
  (Mean.const h fun _ _ => le_rfl).mul k fun _ _ => .inl h
theorem Mean.part (h : Mean a' b' B F x) (k : ∀ d, A d → B (part d j) := by simp) (i : a ≤ j ∧ j < b := by omega) : Mean a b A (fun d => F (part d j)) x :=
  .sub (a' := j) (b' := j + 1) ⟨h.1, (OE_part (A := B) (F := fun d => .ofReal (F d))).trans h.2⟩ k
theorem Mean.sum {x : α → ℝ} (s : Finset α) (f : Draw → α) (h : ∀ d, A d → f d ∈ s) (k : ∀ w, Mean a b (fun d => A d ∧ f d = w) F (x w)) : Mean a b A F (∑ w ∈ s, x w) := by
  refine ⟨sum_nonneg fun w _ => (k w).1, (OE_tsum (fun (w : s) d => A d ∧ f d = w) fun d e => ⟨⟨_, h d e⟩, e, rfl⟩).trans ?_⟩
  --> ⊢ (∑' (w : ↥s), OE a b (fun d => A d ∧ f d = ↑w) fun d => ENNReal.ofReal (F d)) ≤ ENNReal.ofReal (∑ w ∈ s, x w)
  rw [ofReal_sum_of_nonneg fun w _ => (k w).1, ← s.tsum_subtype]; /-> ⊢ … ≤ ∑' (x_1 : ↥s), ENNReal.ofReal (x ↑x_1) -/ exact ENNReal.tsum_le_tsum fun w => (k w).2
theorem Ex.mean {f H} (h : Ex1 a' b f H x) (k : ∀ w, Mean b c (fun d => A d ∧ f d = w) F (H w)) (i : a ≤ a' ∧ a ≤ b ∧ b ≤ c := by omega) : Mean a c A F x := by
  refine ⟨h.1, le_trans ((OE_tsum (fun w d => f d = w ∧ A d ∧ f d = w) (by simp)).trans ?_) (h.wide (a := a) (b := b)).2⟩
  --> ⊢ (∑' (w : ℕ), OE a c (fun d => f d = w ∧ A d ∧ f d = w) fun d => ENNReal.ofReal (F d)) ≤ ∑' (w : ℕ), (av 1 fun r => OE a b (fun x => (fun x => f) r x = w) 1) * ENNReal.ofReal (H w)
  gcongr with w; /-> w : ℕ  ⊢ (OE a c (fun d => f d = w ∧ A d ∧ f d = w) fun d => ENNReal.ofReal (F d)) ≤ … -/ grw [OE_and i.2, (k w).2, av_one]
theorem Mean.rand {H : ℕ → ℝ} (h : ∀ r, 0 ≤ H r) (k : ∀ r, Mean (j + 1) c (fun d => A d ∧ randint d j n = r) F (H r)) (i : a ≤ j ∧ j < c ∧ 0 < n := by omega) :
    Mean a c A F ((∑ r ∈ range n, H r) / n) := Ex.mean (a' := j) (Ex.self id fun r _ => ⟨le_rfl, h r⟩).draw k
theorem Mean.prod {F : ℕ → Draw → ℝ} {x : ℕ → ℝ} (h : ∀ i < n, Mean i (i + 1) A (F i) (x i)) (p : ∀ i < n, ∀ d, 0 ≤ F i d) :
    Mean 0 n A (fun d => ∏ i ∈ range n, F i d) (∏ i ∈ range n, x i) := by
  induction n with
  --> h : ∀ i < 0, Mean i (i + 1) A (F i) (x i);  p : ∀ i < 0, ∀ (d : Draw), 0 ≤ F i d
  --> ⊢ Mean 0 0 A (fun d => ∏ i ∈ range 0, F i d) (∏ i ∈ range 0, x i)
  | zero => exact .const (by simp) (by simp)
  --> ih : (∀ i < n, Mean i (i + 1) A (F i) (x i)) → (∀ i < n, ∀ (d : Draw), 0 ≤ F i d) → Mean 0 n A (fun d => ∏ i ∈ range n, F i d) (∏ i ∈ range n, x i)
  --> h : ∀ i < n + 1, Mean i (i + 1) A (F i) (x i);  p : ∀ i < n + 1, ∀ (d : Draw), 0 ≤ F i d
  --> ⊢ Mean 0 (n + 1) A (fun d => ∏ i ∈ range (n + 1), F i d) (∏ i ∈ range (n + 1), x i)
  | succ n ih => simp only [prod_range_succ, Nat.forall_lt_succ_right] at *; /-> h : (∀ m < n, Mean m (m + 1) A (F m) (x m)) ∧ Mean n (n + 1) A (F n) (x n);  p : (∀ m < n, ∀ (d : Draw), 0 ≤ F m d) ∧ ∀ (d : Draw), 0 ≤ F n d  ⊢ Mean 0 (n + 1) A (fun d => (∏ i ∈ range n, F i d) * F n d) ((∏ i ∈ range n, x i) * x n) -/ exact (ih h.1 p.1).mul h.2 fun d _ => .inr (p.2 d)
theorem Mean.cond [Countable α] {f : Draw → α} {H : α → ℝ} (m : ∀ w, MeasurableSet {d | f d = w}) (h : Mean a b ⊤ (fun d => G d * H (f d)) x) (p : ∀ d, 0 ≤ G d)
    (k : ∀ w, Mean 1 c (fun d => A d ∧ f (Chance.part d 0) = w) F (H w)) (i : 1 ≤ c := by omega) : Mean 0 c A (fun d => G (Chance.part d 0) * F d) x := by
  obtain ⟨K, l, o, e⟩ := OE_ex a b ⊤ fun d => .ofReal (G d * H (f d))
  --> K : Draw → ℝ≥0∞;  l : Measurable K;  o : ∀ (d : Draw), ⊤ d → ENNReal.ofReal (G d * H (f d)) ≤ K d
  --> e : ∫⁻ (d : Draw), K d ∂law ≤ OE a b ⊤ fun d => ENNReal.ofReal (G d * H (f d))
  have l w := (l.mono alg_le le_rfl).indicator (m w)
  --> l : ∀ (w : α), Measurable ({d | f d = w}.indicator K)
  refine ⟨h.1, (OE_tsum (fun w d => f (Chance.part d 0) = w ∧ A d ∧ f (Chance.part d 0) = w) (by simp)).trans ?_⟩
  --> ⊢ (∑' (w : α), OE 0 c (fun d => f (Chance.part d 0) = w ∧ A d ∧ f (Chance.part d 0) = w) fun d => ENNReal.ofReal (… d)) ≤ ENNReal.ofReal x
  grw [← h.2, ← e, show K = fun d => ∑' w, {d | f d = w}.indicator K d by ext d; rw [tsum_eq_single (f d)] <;> simp +contextual [eq_comm], lintegral_tsum fun w => (l w).aemeasurable]
  --> ⊢ … ≤ ∑' (i : α), ∫⁻ (a : Draw), {d | f d = i}.indicator K a ∂law
  gcongr with w; simp only [ofReal_mul (p _)] at *
  --> w : α;  o : ∀ (d : Draw), ⊤ d → ENNReal.ofReal (G d) * ENNReal.ofReal (H (f d)) ≤ K d
  --> e : ∫⁻ (d : Draw), K d ∂law ≤ OE a b ⊤ fun d => ENNReal.ofReal (G d) * ENNReal.ofReal (H (f d))
  --> ⊢ (OE 0 c … fun d => ENNReal.ofReal (G (Chance.part d 0)) * ENNReal.ofReal (F d)) ≤ ∫⁻ (a : Draw), {d | f d = w}.indicator K a ∂law
  grw [OE_mul (b := 1) (by omega), (k w).2]
  --> ⊢ (OE 0 1 (fun d => f (Chance.part d 0) = w) fun d => …) * ENNReal.ofReal (H w) ≤ …
  by_cases z : ENNReal.ofReal (H w) = 0; /-> z : ENNReal.ofReal (H w) = 0 -/ simp [z]
  --> z : ¬ENNReal.ofReal (H w) = 0
  grw [OE_part' (A := (f · = w)) (F := fun d => .ofReal (G d)) ((l w).div_const (.ofReal (H w))), ← lintegral_mul_const' _ _ (by simp)]
  --> ⊢ ∫⁻ (a : Draw), {d | f d = w}.indicator K a / ENNReal.ofReal (H w) * ENNReal.ofReal (H w) ∂law ≤ …
  · simp [ENNReal.div_mul_cancel z]
  --> ⊢ ∀ (d : Draw), f d = w → ENNReal.ofReal (G d) ≤ {d | f d = w}.indicator K d / ENNReal.ofReal (H w)
  · rintro d rfl; /-> d : Draw;  z : ¬ENNReal.ofReal (H (f d)) = 0  ⊢ ENNReal.ofReal (G d) ≤ {d_1 | f d_1 = f d}.indicator K d / ENNReal.ofReal (H (f d)) -/ simpa [ENNReal.le_div_iff_mul_le (.inl z)] using o d
theorem Mean.markov (h : Mean a b A (fun _ => 1010000000) 1.01) : law.real {d | A d} ≤ 1 / 10 ^ 9 := by
  obtain ⟨H, m, o, e⟩ := OE_ex a b A fun d => .ofReal 1010000000
  --> H : Draw → ℝ≥0∞;  m : Measurable H;  o : ∀ (d : Draw), A d → ENNReal.ofReal 1010000000 ≤ H d
  --> e : ∫⁻ (d : Draw), H d ∂law ≤ OE a b A fun d => ENNReal.ofReal 1010000000
  refine toReal_le_of_le_ofReal (by positivity) ((measure_mono (t := {d | .ofReal 1010000000 ≤ H d}) o).trans ?_)
  --> ⊢ law {d | ENNReal.ofReal 1010000000 ≤ H d} ≤ ENNReal.ofReal (1 / 10 ^ 9)
  grw [meas_ge_le_lintegral_div (m.mono alg_le le_rfl).aemeasurable (by simp) (by simp), e, h.2, ← ofReal_div_of_pos] <;> norm_num
theorem ville {F : ℕ → Draw → ℝ} (h : ∀ i, Mean i (i + 1) ⊤ (F i) 1) (p : ∀ i d, 0 ≤ F i d) (n x) : Mean 0 n (fun d => ∃ m ≤ n, x ≤ ∏ i ∈ range m, F i d) (fun _ => x) 1 := by
  suffices ∃ V, Measurable[alg 0 n] V ∧ ∫⁻ d, V d ∂law ≤ 1 ∧ ∀ d, .ofReal x ≤ V d ∨ .ofReal (∏ i ∈ range n, F i d) ≤ V d ∧ ∀ m < n, ∏ i ∈ range m, F i d < x by
    --> this : ∃ V, Measurable V ∧ ∫⁻ (d : Draw), V d ∂law ≤ 1 ∧ ∀ (d : Draw), ENNReal.ofReal x ≤ V d ∨ ENNReal.ofReal (∏ i ∈ range n, F i d) ≤ V d ∧ ∀ m < n, ∏ i ∈ range m, F i d < x
    obtain ⟨V, m, e, k⟩ := this
    --> V : Draw → ℝ≥0∞;  m : Measurable V;  e : ∫⁻ (d : Draw), V d ∂law ≤ 1
    --> k : ∀ (d : Draw), ENNReal.ofReal x ≤ V d ∨ ENNReal.ofReal (∏ i ∈ range n, F i d) ≤ V d ∧ ∀ m < n, ∏ i ∈ range m, F i d < x
    exact ⟨by simp, (OE_le m fun d ⟨m, l, a⟩ => (k d).elim id fun k => (ofReal_le_ofReal (by rwa [← l.eq_of_not_lt fun l => (k.2 m l).not_ge a])).trans k.1).trans (by simpa)⟩
  induction n with
  --> ⊢ ∃ V, Measurable V ∧ ∫⁻ (d : Draw), V d ∂law ≤ 1 ∧ ∀ (d : Draw), ENNReal.ofReal x ≤ V d ∨ ENNReal.ofReal (∏ i ∈ range 0, F i d) ≤ V d ∧ ∀ m < 0, ∏ i ∈ range m, F i d < x
  | zero => exact ⟨1, measurable_const, by simp⟩
  | succ n ih => ?_
  --> ih : ∃ V, Measurable V ∧ ∫⁻ (d : Draw), V d ∂law ≤ 1 ∧ ∀ (d : Draw), ENNReal.ofReal x ≤ V d ∨ ENNReal.ofReal (∏ i ∈ range n, F i d) ≤ V d ∧ ∀ m < n, ∏ i ∈ range m, F i d < x
  --> ⊢ ∃ V, Measurable V ∧ ∫⁻ (d : Draw), V d ∂law ≤ 1 ∧ ∀ (d : Draw), ENNReal.ofReal x ≤ V d ∨ ENNReal.ofReal (∏ i ∈ range (n + 1), F i d) ≤ V d ∧ ∀ m < n + 1, ∏ i ∈ range m, F i d < x
  obtain ⟨V, m, e, k⟩ := ih; obtain ⟨H, l, o, f⟩ := OE_ex n (n + 1) ⊤ fun d => .ofReal (F n d)
  --> V : Draw → ℝ≥0∞;  m : Measurable V;  e : ∫⁻ (d : Draw), V d ∂law ≤ 1
  --> k : ∀ (d : Draw), ENNReal.ofReal x ≤ V d ∨ ENNReal.ofReal (∏ i ∈ range n, F i d) ≤ V d ∧ ∀ m < n, ∏ i ∈ range m, F i d < x
  --> H : Draw → ℝ≥0∞;  l : Measurable H;  o : ∀ (d : Draw), ⊤ d → ENNReal.ofReal (F n d) ≤ H d
  --> f : ∫⁻ (d : Draw), H d ∂law ≤ OE n (n + 1) ⊤ fun d => ENNReal.ofReal (F n d)
  let S := {d | .ofReal x ≤ V d}
  have s : MeasurableSet[alg 0 n] S := m measurableSet_Ici
  refine ⟨fun d => S.indicator V d + Sᶜ.indicator V d * H d, (measurable_add (M := ℝ≥0∞)).comp
    (((m.indicator s).mono alg_mono le_rfl).prodMk (((m.indicator s.compl).mono alg_mono le_rfl).mul (l.mono alg_mono le_rfl))), ?_, fun d => ?_⟩
  --> ⊢ ∫⁻ (d : Draw), (fun d => S.indicator V d + Sᶜ.indicator V d * H d) d ∂law ≤ 1
  · have a := lintegral_add_left (μ := law) ((m.indicator s).mono alg_le le_rfl)
    --> a : ∀ (g : Draw → ℝ≥0∞), ∫⁻ (a : Draw), S.indicator V a + g a ∂law = ∫⁻ (a : Draw), S.indicator V a ∂law + ∫⁻ (a : Draw), g a ∂law
    grw [a, alg_mul (m.indicator s.compl) l, f, (h n).2]; /-> ⊢ ∫⁻ (a : Draw), S.indicator V a ∂law + (∫⁻ (d : Draw), Sᶜ.indicator V d ∂law) * ENNReal.ofReal 1 ≤ 1 -/ simpa [← a, Set.indicator_self_add_compl_apply]
  --> d : Draw
  --> ⊢ ENNReal.ofReal x ≤ (fun d => S.indicator V d + Sᶜ.indicator V d * H d) d ∨ … ≤ (fun d => S.indicator V d + Sᶜ.indicator V d * H d) d ∧ …
  by_cases a : .ofReal x ≤ V d <;> simp [S, a, Nat.forall_lt_succ_right, -Order.lt_add_one_iff]
  --> a : ¬ENNReal.ofReal x ≤ V d
  --> ⊢ ENNReal.ofReal x ≤ V d * H d ∨ … ≤ V d * H d ∧ (∀ m < n, ∏ i ∈ range m, F i d < x) ∧ ∏ i ∈ range n, F i d < x
  obtain ⟨b, c⟩ := (k d).resolve_left a
  --> b : ENNReal.ofReal (∏ i ∈ range n, F i d) ≤ V d;  c : ∀ m < n, ∏ i ∈ range m, F i d < x
  exact .inr ⟨by grw [prod_range_succ, ofReal_mul' (p ..), b, o d trivial], c, not_le.1 fun l => a ((ofReal_le_ofReal l).trans b)⟩
attribute [irreducible] Ex Mean

end
end GC

end
section

/-! What prog/cells.py computes. -/
namespace GC
noncomputable section
open Finset Real Numerics

class Ok : Prop where
  cert : Fcert
  cells : Fcells
theorem NN_eq : NN = 2097152 := rfl
instance : NeZero NN := ⟨by simp [NN_eq]⟩
theorem NN_pos : 0 < NN := NeZero.pos _
set_option allowUnsafeReducibility true in attribute [irreducible] NN
macro "nomega" : tactic => `(tactic| (have := NN_eq; (try simp only [NN_eq]); omega))

def site (t s : ℕ) : Site := 15 * t + sg s
@[irreducible] def VV : Pot Site := lpot hel
variable {t t' s s' c a b k x : ℕ}
@[simp] theorem period : (15 * NN : Site) = 0 := mod_cast ZMod.natCast_self _
@[simp] theorem site_mod (t) : site (t % NN) = site t := by
  ext s; /-> s : ℕ  ⊢ site (t % NN) s = site t s -/ simpa only [site, add_left_inj, Nat.mul_mod_mul_left, Nat.cast_mul, Nat.cast_ofNat] using ZMod.natCast_mod (15 * t) (15 * NN)
theorem pos_cast (x) : (pos x : Site) = site (x / 15) (x % 15) := by simp [pos_def, site]
theorem pos_site (t) (h : s < 15) : (pos (15 * t + s) : Site) = site t s := by rw [pos_cast]; /-> ⊢ site ((15 * t + s) / 15) ((15 * t + s) % 15) = site t s -/ congr 1 <;> omega
theorem VV_sub (x y) : VV x y = VV 0 (y - x) := by unfold VV; /-> ⊢ (lpot hel).v x y = (lpot hel).v 0 (y - x) -/ simp [lpot, rpot, eq_sub_iff_add_eq']
theorem VV_site (t a o b) : VV (site t a) (site (t + o) b) = VV (site 0 a) (site o b) := by
  rw [VV_sub, VV_sub (site ..)]; congr 1; simp [site]; /-> ⊢ 15 * (↑t + ↑o) + ↑(sg b) - (15 * ↑t + ↑(sg a)) = 15 * ↑o + ↑(sg b) - ↑(sg a) -/ ring
theorem VV_sum (x) : ∑ y, VV x y = mass := by rw [VV, lpot_sum, mass_eq]
theorem hp_cast (i j k) : (hp i j k : Site) = hel (pt 24 i j k) := by
  have e (k : ℕ) : ((k + 30 * NN - 24 : ℕ) : Site) = k - 24 := by rw [Nat.cast_sub (by nomega)]; push_cast; /-> ⊢ ↑k + 30 * ↑NN - 24 = ↑k - 24 -/ linear_combination 2 * period
  simp [hp_def, hel, hk_cast, e, Fin.sum_univ_three, pt]
theorem wd_lt (k) : wd k < 15 * NN := by rw [wd_def, hp_def]; /-> ⊢ (hz 6 0 * (wu k 0 + 30 * NN - 24) + hz 6 1 * (wu k 1 + 30 * NN - 24) + hz 6 2 * (wu k 2 + 30 * NN - 24)) % (15 * NN) < 15 * NN -/ exact Nat.mod_lt _ (by nomega)
theorem slot_lt (p) : slot p < 16384 := by rw [slot_def]; extract_lets; /-> ⊢ (if wd k✝ = p then k✝ else 16383) < 16384 -/ split_ifs <;> omega
theorem pv_lt (x y) : pv x y < 16384 := pv_def .. ▸ slot_lt _
@[simp] theorem v1_zero (x t) : v1 x t 0 = 0 := v1_def ..
theorem sum_shift {M} [AddCommMonoid M] (o) (f : ℕ → M) (h : ∀ t, f (t % NN) = f t := by simp) : ∑ t ∈ range NN, f (t + o) = ∑ t ∈ range NN, f t := by
  apply sum_nbij' (fun t => (t + o) % NN) (fun t => (t + NN - o % NN) % NN) <;> simp only [h, mem_range, implies_true] <;> nomega

tidy upTo (z : ℕ) (f : ℕ → ℕ → ℕ) : ℕ → ℕ
  | 0 => z
  | n + 1 => f (upTo z f n) n
theorem upTo_add (z n) (f : ℕ → ℕ) : upTo z (fun a k => a + f k) n = z + ∑ k ∈ range n, f k := by
  induction n <;> simp [upTo, sum_range_succ, add_assoc, *]
tidy plus (a b : ℕ) : ℕ := (a % 9223372036854775808 + b % 9223372036854775808) % 9223372036854775808
tidy addUp (n : ℕ) (f : ℕ → ℕ) : ℕ := upTo (f 0) (fun a k => plus a (f (k + 1))) (n - 1)
theorem addUp_eq {n f} (g : ℕ → ℕ) (h : ∀ k < n, f k = g k) (l : ∀ k, g k ≤ 288230376151711744) (i : 0 < n ∧ n < 32 := by omega) : addUp n f = ∑ k ∈ range n, g k := by
  suffices ∀ m < n, upTo (f 0) (fun a k => plus a (f (k + 1))) m = ∑ k ∈ range (m + 1), g k by rw [addUp, this _ (by omega), Nat.sub_add_cancel i.1]
  intro m a; induction m; /-> a : 0 < n  ⊢ upTo (f 0) (fun a k => plus a (f (k + 1))) 0 = ∑ k ∈ range (0 + 1), g k -/ simp [upTo, h 0 a]
  --> a✝ : n✝ < n → upTo (f 0) (fun a k => plus a (f (k + 1))) n✝ = ∑ k ∈ range (n✝ + 1), g k
  --> a : n✝ + 1 < n  ⊢ upTo (f 0) (fun a k => plus a (f (k + 1))) (n✝ + 1) = ∑ k ∈ range (n✝ + 1 + 1), g k
  rename_i m ih; have := sum_le_card_nsmul (range (m + 1)) g _ fun k _ => l k; rw [card_range, smul_eq_mul, mul_comm] at this
  --> m : ℕ;  ih : m < n → upTo (f 0) (fun a k => plus a (f (k + 1))) m = ∑ k ∈ range (m + 1), g k
  --> a : m + 1 < n;  this : (range (m + 1)).sum g ≤ 288230376151711744 * (m + 1)
  --> ⊢ upTo (f 0) (fun a k => plus a (f (k + 1))) (m + 1) = ∑ k ∈ range (m + 1 + 1), g k
  rw [upTo, ih (by omega), plus, h _ a, sum_range_succ _ (m + 1)]; have := l (m + 1); generalize Finset.sum _ g = S at *; /-> this✝ : g (m + 1) ≤ 288230376151711744;  S : ℕ;  ih : m < n → upTo (f 0) (fun a k => plus a (f (k + 1))) m = S;  this : S ≤ 288230376151711744 * (m + 1)  ⊢ (S % 9223372036854775808 + g (m + 1) % 9223372036854775808) % 9223372036854775808 = S + g (m + 1) -/ omega
theorem hex_ind {P : ℕ → Prop} (zero : P 0) (step : ∀ c, c ≠ 0 → P (c / 16) → P c) (c) : P c := by
  induction c using Nat.strong_induction_on with | _ c ih => ?_
  obtain rfl | h := eq_or_ne c 0; exacts [zero, step c h (ih _ (by omega))]
def d1 (a : ℕ) : Multiset ℕ := if a = 0 then 0 else {a - 1}
def dg (c : ℕ) : Multiset ℕ := if c = 0 then 0 else d1 (c % 16) + dg (c / 16)
@[simp] theorem d1_zero : d1 0 = 0 := rfl
@[simp] theorem d1_succ (s) : d1 (s + 1) = {s} := rfl
@[simp] theorem dg_zero : dg 0 = 0 := by rw [dg]; /-> ⊢ (if 0 = 0 then 0 else d1 (0 % 16) + dg (0 / 16)) = 0 -/ rfl
theorem dg_eq (c) : dg c = d1 (c % 16) + dg (c / 16) := by rw [dg]; /-> ⊢ (if c = 0 then 0 else d1 (c % 16) + dg (c / 16)) = d1 (c % 16) + dg (c / 16) -/ simp +contextual
theorem dg_push (c) (h : a < 16) : dg (16 * c + a) = d1 a + dg c := by rw [dg_eq]; /-> ⊢ d1 ((16 * c + a) % 16) + dg ((16 * c + a) / 16) = d1 a + dg c -/ congr 2 <;> omega
theorem dg_small (h : a < 16) : dg a = d1 a := by simpa using dg_push 0 h
theorem dg_lt (h : s ∈ dg c) : s < 15 := by
  induction c using hex_ind; simp at h; rw [dg_eq, d1] at h; /-> a✝¹ : c✝ ≠ 0;  a✝ : s ∈ dg (c✝ / 16) → s < 15;  h : s ∈ (if c✝ % 16 = 0 then 0 else {c✝ % 16 - 1}) + dg (c✝ / 16) -/ split_ifs at h <;> simp at h <;> grind
theorem dg_card' (h : c < 16 ^ k) : (dg c).card ≤ k := by
  induction k generalizing c with
  --> h : c < 16 ^ 0  ⊢ (dg c).card ≤ 0
  | zero => simp_all
  --> ih : ∀ {c : ℕ}, c < 16 ^ k → (dg c).card ≤ k;  h : c < 16 ^ (k + 1)  ⊢ (dg c).card ≤ k + 1
  | succ k ih => rw [dg_eq, d1]; have := @ih (c / 16) (by omega); /-> this : (dg (c / 16)).card ≤ k  ⊢ ((if c % 16 = 0 then 0 else {c % 16 - 1}) + dg (c / 16)).card ≤ k + 1 -/ split_ifs <;> simp <;> omega
theorem dg_card (h : c < 4294967296) : (dg c).card ≤ 8 := dg_card' h
theorem cnt_eq (c s) : cnt c s = (dg c).count s := by
  induction c using hex_ind <;> rw [cnt_def, dg] <;> simp [*, d1]; /-> a✝¹ : c✝ ≠ 0;  a✝ : cnt (c✝ / 16) s = Multiset.count s (dg (c✝ / 16))  ⊢ (Multiset.count s (dg (c✝ / 16)) + if c✝ % 16 = s + 1 then 1 else 0) = Multiset.count s (if c✝ % 16 = 0 then 0 else {c✝ % 16 - 1}) + Multiset.count s (dg (c✝ / 16)) -/ split_ifs <;> simp [Multiset.count_singleton] <;> grind
theorem lin_d1 {g : ℕ → ℕ} (z : g 0 = 0) (a) : g a = lin (fun s => g (s + 1)) (d1 a) := by cases a <;> simp [z]
theorem rec_lin {f : ℕ → ℕ} (g : ℕ → ℕ) (h : ∀ c, f c = if c = 0 then 0 else g (c % 16) + f (c / 16)) (z : g 0 = 0) (c) : f c = lin (fun s => g (s + 1)) (dg c) := by
  induction c using hex_ind with
  --> ⊢ ↑(f 0) = lin (fun s => ↑(g (s + 1))) (dg 0)
  | zero => rw [h]; /-> ⊢ ↑(if 0 = 0 then 0 else g (0 % 16) + f (0 / 16)) = lin (fun s => ↑(g (s + 1))) (dg 0) -/ simp
  --> e : c ≠ 0;  ih : ↑(f (c / 16)) = lin (fun s => ↑(g (s + 1))) (dg (c / 16))
  | step c e ih => rw [h, dg_eq, if_neg e, lin_add, ← ih, ← lin_d1 z, Nat.cast_add]

def cm (t c : ℕ) : Multiset Site := (dg c).map (site t)
@[irreducible] def cfg (x : ℕ → ℕ) : Multiset Site := ∑ t ∈ range NN, cm t (x t)
@[simp] theorem cm_mod (t) : cm (t % NN) = cm t := by unfold cm; /-> ⊢ (fun c => Multiset.map (site (t % NN)) (dg c)) = fun c => Multiset.map (site t) (dg c) -/ simp
@[simp] theorem cm_zero (t) : cm t 0 = 0 := by simp [cm]
theorem cfg_congr {x y} (h : ∀ t < NN, x t = y t) : cfg x = cfg y := by unfold cfg; /-> ⊢ ∑ t ∈ range NN, cm t (x t) = ∑ t ∈ range NN, cm t (y t) -/ exact sum_congr rfl (by simp +contextual [h])

structure Codes (x : ℕ → ℕ) : Prop where
  mod : ∀ t, x (t % NN) = x t
  lt : ∀ t, x t < 4294967296
theorem Codes.eq {x} (h : Codes x) (e : t % NN = t' % NN) : x t = x t' := by rw [← h.mod, e, h.mod]

def Apx (n : ℕ) (a r : ℝ) : Prop := a ≤ 288230376151711744 * r ∧ 288230376151711744 * r ≤ a + n
section
variable {n m : ℕ} {a b r q : ℝ} {α : Type*} {f g : α → ℝ} {η : Multiset α}
theorem lin_le_eight (h : η.card ≤ 8) (k : ∀ x ∈ η, f x ≤ a) (p : 0 ≤ a) : lin f η ≤ 8 * a := by grw [lin_mono k, lin_const, h]; /-> ⊢ ↑8 * a ≤ 8 * a -/ rfl
theorem lin_mul (a) (f : α → ℝ) (η) : lin (fun x => a * f x) η = a * lin f η := Multiset.sum_map_mul_left
theorem lin_fsum {β} (s : Finset β) (f : β → α → ℝ) (η) : lin (fun x => ∑ j ∈ s, f j x) η = ∑ j ∈ s, lin (f j) η := Multiset.sum_map_sum
theorem lin_comm {β} (f : α → β → ℝ) (η ξ) : lin (fun x => lin (f x) ξ) η = lin (fun y => lin (f · y) η) ξ := Multiset.sum_map_sum_map ..
theorem Apx.zero : Apx n 0 0 := by simp [Apx]
theorem Apx.add (h : Apx n a r) (k : Apx m b q) : Apx (n + m) (a + b) (r + q) := by unfold Apx at *; push_cast; /-> h : a ≤ 288230376151711744 * r ∧ 288230376151711744 * r ≤ a + ↑n;  k : b ≤ 288230376151711744 * q ∧ 288230376151711744 * q ≤ b + ↑m  ⊢ a + b ≤ 288230376151711744 * (r + q) ∧ 288230376151711744 * (r + q) ≤ a + b + (↑n + ↑m) -/ grind only
theorem Apx.le (h : Apx n a r) (k : n ≤ m := by omega) : Apx m a r := ⟨h.1, h.2.trans (by simpa)⟩
theorem Apx.lin' (h : ∀ x ∈ η, Apx n (f x) (g x)) : Apx (η.card * n) (lin f η) (lin g η) := by
  simp only [Apx, Nat.cast_mul, ← lin_const, ← lin_mul, ← lin_fadd]; /-> ⊢ lin f η ≤ lin (fun x => 288230376151711744 * g x) η ∧ lin (fun x => 288230376151711744 * g x) η ≤ lin (fun x => f x + ↑n) η -/ exact ⟨lin_mono (h · · |>.1), lin_mono (h · · |>.2)⟩
theorem Apx.lin {f g} (k : c < 4294967296) (h : ∀ s < 15, Apx n (f s) (g s)) : Apx (8 * n) (lin f (dg c)) (lin g (dg c)) :=
  (Apx.lin' fun _ m => h _ (dg_lt m)).le (by grw [dg_card k])
theorem Apx.sum {f g : ℕ → ℝ} (h : ∀ j < m, Apx n (f j) (g j)) : Apx (m * n) (∑ j ∈ range m, f j) (∑ j ∈ range m, g j) :=
  (Apx.lin' fun _ m => h _ (mem_range.1 m)).le (by simp)
end

theorem slope_le (p : 0 < a) (h : a ≤ b) : (65536 * (4294967296 * (b - a) / ((a + b) / 2048 + 1)) : ℕ) ≤ 288230376151711744 * (log b - log a) := by
  have q : (a : ℝ) ≤ b := mod_cast h
  have l := le_log_one_add_of_nonneg (x := (b - a) / a) (by bound)
  --> l : 2 * ((↑b - ↑a) / ↑a) / ((↑b - ↑a) / ↑a + 2) ≤ log (1 + (↑b - ↑a) / ↑a)
  rw [one_add_div (by positivity), add_sub_cancel, log_div (by simp; omega) (by positivity)] at l
  --> l : 2 * ((↑b - ↑a) / ↑a) / ((↑b - ↑a) / ↑a + 2) ≤ log ↑b - log ↑a
  have e : ((a + b : ℕ) : ℝ) / 2048 ≤ ((a + b) / 2048 + 1 : ℕ) := by rw [div_le_iff₀ (by simp)]; norm_cast; /-> ⊢ a + b ≤ ((a + b) / 2048 + 1) * 2048 -/ omega
  grw [← l, Nat.cast_mul, Nat.cast_div_le, ← e]; push_cast [h]
  --> ⊢ 65536 * (4294967296 * (↑b - ↑a) / ((↑a + ↑b) / 2048)) ≤ 288230376151711744 * (2 * ((↑b - ↑a) / ↑a) / ((↑b - ↑a) / ↑a + 2))
  rw [show ((b : ℝ) - a) / a + 2 = (a + b) / a by field_simp; ring]; field_simp; ring_nf; /-> ⊢ ↑b * 576460752303423488 - ↑a * 576460752303423488 ≤ ↑b * 576460752303423488 - ↑a * 576460752303423488 -/ rfl

variable [F : Ok]
theorem site_eq (h : s < 15) (k : s' < 15) : site t s = site t' s' ↔ t % NN = t' % NN ∧ s = s' := by
  have : sg s % 15 = sg s' % 15 ↔ s = s' := by grind only [F.cells.f0 s h, F.cells.f0 s' k]
  have : s = s' → sg s = sg s' := congrArg _
  unfold site; norm_cast; rw [ZMod.natCast_eq_natCast_iff']; /-> ⊢ (15 * t + sg s) % (15 * NN) = (15 * t' + sg s') % (15 * NN) ↔ t % NN = t' % NN ∧ s = s' -/ nomega
theorem unpos_ok (p) : unpos p < 15 * NN ∧ (pos (unpos p) : Site) = p := by
  obtain ⟨-, a, -, b⟩ := F.cells.f0 (p % 15) (by omega)
  --> a : si (p % 15) < 15;  b : sg (si (p % 15)) % 15 = p % 15
  have := (F.cells.f0 _ a).1
  --> this : sg (si (p % 15)) < 15 * NN
  simp only [unpos_def, pos_site _ a, site]; norm_cast; rw [ZMod.natCast_eq_natCast_iff']; /-> ⊢ 15 * ((p / 15 + NN - sg (si (p % 15)) / 15) % NN) + si (p % 15) < 15 * NN ∧ (15 * ((p / 15 + NN - sg (si (p % 15)) / 15) % NN) + sg (si (p % 15))) % (15 * NN) = p % (15 * NN) -/ nomega
def num (y : Site) : ℕ := unpos y.val
theorem num_lt (y) : num y < 15 * NN := (unpos_ok _).1
@[simp] theorem pos_num (y) : (pos (num y) : Site) = y := by simp [num, unpos_ok]
theorem num_site (t) (h : s < 15) : num (site t s) = 15 * (t % NN) + s := by
  have e := (site_eq (by omega) h).1 ((pos_cast _).symm.trans (pos_num (site t s)))
  --> e : num (site t s) / 15 % NN = t % NN ∧ num (site t s) % 15 = s
  have := num_lt (site t s); revert e; /-> this : num (site t s) < 15 * NN  ⊢ num (site t s) / 15 % NN = t % NN ∧ num (site t s) % 15 = s → num (site t s) = 15 * (t % NN) + s -/ nomega
theorem num_pos (h : x < 15 * NN) : num (pos x) = x := by rw [pos_cast, num_site] <;> nomega
theorem site_ind {P : Site → Prop} (h : ∀ t < NN, ∀ s < 15, P (site t s)) (y) : P y := by
  rw [← pos_num y, pos_cast]; have := num_lt y; /-> this : num y < 15 * NN  ⊢ P (site (num y / 15) (num y % 15)) -/ apply h <;> omega
theorem sum_site (o) (f : Site → ℝ) : ∑ y, f y = ∑ t ∈ range NN, ∑ s ∈ range 15, f (site (o + t) s) := by
  simp only [add_comm o]; rw [sum_shift o fun t => ∑ s ∈ range 15, f (site t s), ← sum_product']
  --> ⊢ ∑ y, f y = ∑ x ∈ range NN ×ˢ range 15, f (site x.1 x.2)
  refine (sum_nbij (fun p => site p.1 p.2) (by simp) ?_ (site_ind fun t a s b _ => ⟨(t, s), by simp [a, b]⟩) (by simp)).symm
  --> ⊢ Set.InjOn (fun p => site p.1 p.2) ↑(range NN ×ˢ range 15)
  simp +contextual [Set.InjOn, site_eq, Nat.mod_eq_of_lt]
theorem count_cm (h : s < 15) : (cm t' c).count (site t s) = if t % NN = t' % NN then cnt c s else 0 := by
  rw [cm, Multiset.count_map, Multiset.filter_congr fun _ m => site_eq h (dg_lt m), cnt_eq, Multiset.count_eq_card_filter_eq]; /-> ⊢ (Multiset.filter (fun x => t % NN = t' % NN ∧ s = x) (dg c)).card = if t % NN = t' % NN then (Multiset.filter (fun x => s = x) (dg c)).card else 0 -/ split_ifs <;> simp [*]
theorem count_cfg (x t) (h : s < 15) : (cfg x).count (site t s) = cnt (x (t % NN)) s := by
  rw [cfg, Multiset.count_sum', sum_eq_single_of_mem (t % NN)] <;> simp +contextual [count_cm h, Nat.mod_lt, NN_pos, Nat.mod_eq_of_lt]; /-> ⊢ ∀ b < NN, ¬b = t % NN → t % NN = b → cnt (x b) s = 0 -/ omega

theorem VV_hel {u} (h : gv u ≠ 0) : VV 0 (hel u) = gv u := by
  have i : Inj (hel · = 0) := hel_ker F.cert ▸ (helix_ok F.cert).inj
  rw [VV, lpot, rpot_apply, sum_eq_single_of_mem u (gv_supp h), if_pos (zero_add _)]
  --> ⊢ ∀ b ∈ cube 24, b ≠ u → (if 0 + hel b = hel u then gv b else 0) = 0
  intro w _ e; refine ite_eq_right_iff.2 fun k => by_contra fun n => e (i w u n h ?_); /-> w : Z3;  a✝ : w ∈ cube 24;  e : w ≠ u;  k : 0 + hel w = hel u;  n : ¬gv w = 0  ⊢ (fun x => hel x = 0) (w - u) -/ simp [← k]
theorem slot_ok {p} (h : p < 15 * NN) : vr (slot p) = VV 0 p ∧ (vr (slot p) ≠ 0 → wd (slot p) = p) := by
  have w : vr (slot p) ≠ 0 → wd (slot p) = p := by rw [slot_def]; extract_lets; /-> ⊢ vr (if wd k✝ = p then k✝ else 16383) ≠ 0 → wd (if wd k✝ = p then k✝ else 16383) = p -/ split_ifs <;> simp [*, F.cells.f1.1]
  refine ⟨by_contra fun n => ?_, w⟩
  --> n : ¬vr (slot p) = VV.v 0 ↑p  ⊢ False
  by_cases z : vr (slot p) = 0
  --> z : vr (slot p) = 0
  · obtain ⟨u, e, g⟩ := rpot_ne (r := (0 + hel · = p)) (by rw [z, VV] at n; /-> n : ¬0 = (lpot hel).v 0 ↑p  ⊢ (rsum fun x => 0 + hel x = ↑p) ≠ 0 -/ exact Ne.symm n)
    --> u : Z3;  e : 0 + hel u = ↑p;  g : gv u ≠ 0
    refine all_cube (P := fun u => gv u ≠ 0 → hel u ≠ p) (fun i a j b k c g e => ?_) u (gv_supp g) g (by simpa using e)
    --> i : ℕ;  a : i < 2 * 24 + 1;  j : ℕ;  b : j < 2 * 24 + 1;  k : ℕ;  c : k < 2 * 24 + 1
    --> g : gv (pt 24 i j k) ≠ 0;  e : hel (pt 24 i j k) = ↑p
    rw [← hp_cast, ZMod.natCast_eq_natCast_iff', Nat.mod_eq_of_lt h, hp_def, Nat.mod_mod, ← hp_def] at e
    --> e : hp i j k = p
    have := F.cells.f2 i a j b k c; rw [gv_pt] at g; rw [vr_def] at z; /-> z : gt (wu (slot p) 2) (wu (slot p) 1) (wu (slot p) 0) = 0;  g : gt i j k ≠ 0;  this : gt i j k = 0 ∨ wu (slot (hp i j k)) 2 = i ∧ wu (slot (hp i j k)) 1 = j ∧ wu (slot (hp i j k)) 0 = k -/ grind only
  --> z : ¬vr (slot p) = 0
  · have e := w z; rw [vr_def, ← gv_pt] at z n; /-> n : ¬gv (pt 24 (wu (slot p) 2) (wu (slot p) 1) (wu (slot p) 0)) = VV.v 0 ↑p;  z : ¬gv (pt 24 (wu (slot p) 2) (wu (slot p) 1) (wu (slot p) 0)) = 0;  e : wd (slot p) = p -/ exact n (by rw [← VV_hel z, ← hp_cast, ← wd_def, e])
theorem pv_ok (x y) : vr (pv x y) = VV (pos x) (pos y) := by
  have : pos x < 15 * NN := by rw [pos_def]; /-> ⊢ (15 * (x / 15) + sg (x % 15)) % (15 * NN) < 15 * NN -/ nomega
  rw [pv_def, (slot_ok (by nomega)).1, VV_sub (pos x), ZMod.natCast_mod, Nat.cast_sub (by omega)]; /-> ⊢ VV.v 0 (↑(pos y + 15 * NN) - ↑(pos x)) = VV.v 0 (↑(pos y) - ↑(pos x)) -/ simp
theorem v1_ok (x t) (h : b < 15) : Apx 1 (v1 x t (b + 1)) (VV (pos x) (site t b)) := by
  simpa [Apx, v1_def, pv_ok, pos_site t h] using (F.cells.f1.2 (pv x (15 * t + b)) (pv_lt ..)).2
@[simp] theorem v1_le (x t a) : v1 x t a ≤ 288230376151711744 := by
  rw [v1_def]; split; /-> h✝ : a = 0  ⊢ 0 ≤ 288230376151711744 -/ simp
  --> h✝ : ¬a = 0  ⊢ vi (pv x (15 * t + (a - 1))) ≤ 288230376151711744
  rify; grw [(F.cells.f1.2 _ (pv_lt ..)).2.1, vr_def, gt, gw]; split <;> simp [qs]; positivity
theorem v1_rel (t o) (k : a < 15) (h : b < 15) : Apx 1 (v1 a o (b + 1)) (VV (site t a) (site (t + o) b)) := by
  rw [VV_site, ← pos_site 0 k]; /-> ⊢ Apx 1 (↑(v1 a o (b + 1))) (VV.v (↑(pos (15 * 0 + a))) (site o b)) -/ simpa using v1_ok a o h
theorem cv_ok (x t) (h : c < 4294967296) : Apx 8 (cv x t c) (lin (VV (pos x)) (cm t c)) := by
  rw [rec_lin (v1 x t) (cv_def x t) (by simp), cm, lin_map]; /-> ⊢ Apx 8 (lin (fun s => ↑(v1 x t (s + 1))) (dg c)) (lin (fun y => VV.v (↑(pos x)) (site t y)) (dg c)) -/ exact .lin (n := 1) h fun _ => v1_ok x t

theorem nl_ok (a : ℕ) (h : 0 < a ∧ a ≤ 4096 := by omega) : Apx 1 (nl a) (12 * log 2 - log a) := by
  have := (F.cells.f3 a (by omega)).resolve_left h.1.ne'
  --> this : ↑(nl a) ≤ 288230376151711744 * -log (↑a / 4096) ∧ 288230376151711744 * -log (↑a / 4096) ≤ ↑(nl a + 1)
  rw [log_div (by simp; omega) (by simp), show (4096 : ℝ) = 2 ^ 12 by norm_num] at this; /-> this : ↑(nl a) ≤ 288230376151711744 * -(log ↑a - log (2 ^ 12)) ∧ 288230376151711744 * -(log ↑a - log (2 ^ 12)) ≤ ↑(nl a + 1) -/ simpa [Apx] using this
theorem lg_ok {p : ℕ} (p0 : 0 < p) (h : p < 8796093022208) : 288230376151711744 * (43 * log 2 - log p) ∈ Set.Icc (lglo p : ℝ) (lghi p) := by
  have l (a k : ℕ) (h : 0 < a) : log (a * 2 ^ k : ℕ) = log a + k * log 2 := by simp [log_mul, h.ne']
  rw [lglo_def, lghi_def]; dsimp only; split_ifs; /-> h✝ : p = 0 ∨ 8796093022208 ≤ p  ⊢ 288230376151711744 * (43 * log 2 - log ↑p) ∈ Set.Icc ↑0 ↑0 -/ omega
  --> h✝¹ : ¬(p = 0 ∨ 8796093022208 ≤ p);  h✝ : p < 549755813888
  --> ⊢ 288230376151711744 * (43 * log 2 - log ↑p) ∈ Set.Icc ↑(nl 256 + lglo (16 * p)) ↑(nl 256 + 1 + lghi (16 * p))
  · obtain ⟨a, b⟩ := lg_ok (p := 16 * p) (by omega) (by omega)
    --> a : ↑(lglo (16 * p)) ≤ 288230376151711744 * (43 * log 2 - log ↑(16 * p))
    --> b : 288230376151711744 * (43 * log 2 - log ↑(16 * p)) ≤ ↑(lghi (16 * p))
    obtain ⟨c, d⟩ := nl_ok 256
    --> c : ↑(nl 256) ≤ 288230376151711744 * (12 * log 2 - log ↑256)
    --> d : 288230376151711744 * (12 * log 2 - log ↑256) ≤ ↑(nl 256) + ↑1
    have e := l p 4 p0; have f := l 1 8 one_pos; rw [mul_comm] at e; push_cast [log_one] at *; constructor <;> linarith
  --> h✝¹ : ¬(p = 0 ∨ 8796093022208 ≤ p);  h✝ : ¬p < 549755813888
  --> ⊢ … ∈ Set.Icc ↑(nl (p / 2147483648 + 1) + 65536 * (4294967296 * (2147483648 - p % 2147483648) / ((p + 2147483648 * (p / 2147483648 + 1)) / 2048 + 1))) ↑(nl (p / 2147483648) + 1 - 65536 * (4294967296 * (p % 2147483648) / ((2147483648 * (p / 2147483648) + p) / 2048 + 1)))
  · obtain ⟨-, a⟩ := nl_ok (p / 2147483648)
    --> a : 288230376151711744 * (12 * log 2 - log ↑(p / 2147483648)) ≤ ↑(nl (p / 2147483648)) + ↑1
    obtain ⟨b, -⟩ := nl_ok (p / 2147483648 + 1)
    --> b : ↑(nl (p / 2147483648 + 1)) ≤ 288230376151711744 * (12 * log 2 - log ↑(p / 2147483648 + 1))
    have c := @slope_le p (2147483648 * (p / 2147483648 + 1)) p0 (by omega)
    --> c : ↑(65536 * (4294967296 * (2147483648 * (p / 2147483648 + 1) - p) / ((p + 2147483648 * (p / 2147483648 + 1)) / 2048 + 1))) ≤ 288230376151711744 * (log ↑(2147483648 * (p / 2147483648 + 1)) - log ↑p)
    have d := @slope_le (2147483648 * (p / 2147483648)) p (by omega) (by omega)
    --> d : ↑(65536 * (4294967296 * (p - 2147483648 * (p / 2147483648)) / ((2147483648 * (p / 2147483648) + p) / 2048 + 1))) ≤ 288230376151711744 * (log ↑p - log ↑(2147483648 * (p / 2147483648)))
    have l (a h) := l a 31 h; simp only [Nat.reducePow, Nat.mul_comm _ 2147483648] at l
    --> l : ∀ (a : ℕ), 0 < a → log ↑(2147483648 * a) = log ↑a + ↑31 * log 2
    rw [show _ - p = 2147483648 - p % 2147483648 by omega] at c; rw [← Nat.mod_def] at d
    --> c : ↑(65536 * (4294967296 * (2147483648 - p % 2147483648) / …)) ≤ …
    --> d : ↑(65536 * (4294967296 * (p % 2147483648) / …)) ≤ …
    rw [l _ (by omega)] at c d; generalize 65536 * (4294967296 * (p % _) / _) = u at d ⊢
    --> c : … ≤ 288230376151711744 * (log ↑(p / 2147483648 + 1) + ↑31 * log 2 - log ↑p);  u : ℕ
    --> d : ↑u ≤ 288230376151711744 * (log ↑p - (log ↑(p / 2147483648) + ↑31 * log 2))
    --> ⊢ … ∈ Set.Icc … ↑(nl (p / 2147483648) + 1 - u)
    rw [Nat.cast_sub] <;> rify at * <;> push_cast at *; constructor; all_goals linarith
termination_by 8796093022208 - p
theorem lglo_ok {p : ℕ} {x : ℝ} (h : x ≤ 1) (k : 8796093022208 * x ≤ p) : x ≤ exp (-(lglo p / 288230376151711744)) := by
  by_cases e : p = 0 ∨ 8796093022208 ≤ p; rw [lglo_def]; /-> e : p = 0 ∨ 8796093022208 ≤ p  ⊢ x ≤ rexp (-(↑(have q := p; have a := q / 2147483648 + 1; if p = 0 ∨ 8796093022208 ≤ p then 0 else if p < 549755813888 then nl 256 + lglo (16 * p) else nl a + 65536 * (4294967296 * (2147483648 - q % 2147483648) / ((q + 2147483648 * a) / 2048 + 1))) / 288230376151711744)) -/ simpa [e]
  --> e : ¬(p = 0 ∨ 8796093022208 ≤ p)
  grw [(@lg_ok F p (by omega) (by omega)).1, mul_div_cancel_left₀, neg_sub, exp_sub, exp_log, mul_comm, exp_mul, exp_log] <;> norm_num; linarith; /-> ⊢ 0 < p -/ omega
theorem lghi_ok {p : ℕ} (h : p ≠ 0) : exp (-(lghi p / 288230376151711744)) ≤ p / 8796093022208 := by
  by_cases e : 8796093022208 ≤ p; rw [lghi_def]; /-> e : 8796093022208 ≤ p  ⊢ rexp (-(↑(have q := p; have a := q / 2147483648; if p = 0 ∨ 8796093022208 ≤ p then 0 else if p < 549755813888 then nl 256 + 1 + lghi (16 * p) else nl a + 1 - 65536 * (4294967296 * (q % 2147483648) / ((2147483648 * a + q) / 2048 + 1))) / 288230376151711744)) ≤ ↑p / 8796093022208 -/ simp [e, one_le_div]
  --> e : ¬8796093022208 ≤ p
  grw [← (@lg_ok F p (by omega) (by omega)).2, mul_div_cancel_left₀, neg_sub, exp_sub, exp_log, mul_comm, exp_mul, exp_log] <;> norm_num; omega

-- Left out here: 19 repetitive declarations (EB_def, lit_def, vtop_def, …, Fweigh).
end
noncomputable section
open Finset Real Numerics Chance

macro "cong " n:num : tactic => `(tactic| with_reducible congr $n:num)

tidy key (c : ℕ) : ℕ := 65536 * min c 255 + EB (c % 256)
tidy front (x : ℕ → ℕ) (t a m : ℕ) : ℕ := addUp 16 fun k => ET (a % 4096 + (key (x (t % NN + lit (m * 16 + k) % 65536)) / 281474976710656 + lit (m * 16 + k) / 65536))
tidy ahead (x : ℕ → ℕ) (t c : ℕ) : ℕ := if c = 0 then 0 else letI f := front x t (ea c); f 0 + f 1 + f 2 + f 3 + f 4 + f 5 + (f 6 + f 7 + f 8 + f 9 + f 10 + f 11)
tidy rear (x p : ℕ → ℕ) (t a m : ℕ) : ℕ := addUp 16 fun k => ET (a % 4096 + ir (m % 256 + k) / 281474976710656 + p (key (x (t % NN + ir (m % 256 + k) % 65536))))
tidy behind (x : ℕ → ℕ) (t c : ℕ) : ℕ := if c = 0 then 0 else ∑ m ∈ range 12, (rear x (· / 281474976710656) t (ea c) (m * 16) + rear x (· % 65536) t (ea c) (m * 16))
def eclose (x : ℕ → ℕ) (t : ℕ) : ℕ := if x t = 0 then 0 else (if x t < 4096 then IN (x t) else inside (x t)) + ahead x t (x t % 16) +
  (if x t / 16 = 0 then 0 else ∑ k ∈ range (width (x t / 16)), (ahead x t (nib (x t / 16) k) + behind x (t + 2064384) (nib (x t / 16) k))) +
  if x t / 256 = 0 then 0 else ∑ j ∈ range 192, if x (t + eo j) / 16 = 0 then 0 else ew (ix j) (x t / 256) (x (t + eo j) / 16)
def efar (x : ℕ → ℕ) (t : ℕ) : ℕ := if x t = 0 then 0 else ∑ j ∈ range JF, if x (t + eo (192 + j)) = 0 then 0 else ew (ix (192 + j)) (x t) (x (t + eo (192 + j)))
def weigh (x : ℕ → ℕ) (σ : ℝ) (e : Draw) : ℝ := exp ((σ * (∑ t ∈ range NN, eclose x t / 1048576 : ℕ) - (2 * NN : ℕ)) / 274877906944) *
  ∏ i ∈ range (NN / 256), (1 + σ * (efar x (256 * i + randint e i 256) / 1125899906842624))

variable {x : ℕ → ℕ} {j s c b : ℕ} {σ : ℝ}
def between (o c b : ℕ) : ℝ := lin (fun s => lin (fun u => VV (site 0 s) (site o u)) (dg b)) (dg c)
def lfac (n : ℕ) : ℝ := ∑ k ∈ range n, log ((k + 1) / zz)
theorem lfac_cons {α} [DecidableEq α] {S : Finset α} {a} (h : a ∈ S) (η) :
    ∑ y ∈ S, lfac ((a ::ₘ η).count y) = ∑ y ∈ S, lfac (η.count y) + log ((η.count a + 1) / zz) := by
  rw [← sub_eq_iff_eq_add', ← sum_sub_distrib, sum_eq_single_of_mem a h] <;> simp +contextual [lfac, sum_range_succ]
theorem coef_eq {α} [Fintype α] [d : DecidableEq α] (η : Multiset α) : coef (fun _ => zz) η = exp (-∑ y, lfac (η.count y)) := by
  induction η using Multiset.induction with
  --> ⊢ coef (fun x => zz) 0 = rexp (-∑ y, lfac (Multiset.count y 0))
  | empty => rw [coef, LP, tsum_eq_single 0]; simp [iter, lfac]; /-> ⊢ ∀ (b' : ℕ), b' ≠ 0 → (iter (fun x => zz) b' fun ξ => if ξ = 0 then 1 else 0) / ↑b'.factorial = 0 -/ rintro (_ | n) <;> simp [iter, iter_const]
  | cons a η ih =>
    --> a : α;  ih : coef (fun x => zz) η = rexp (-∑ y, lfac (Multiset.count y η))
    --> ⊢ coef (fun x => zz) (a ::ₘ η) = rexp (-∑ y, lfac (Multiset.count y (a ::ₘ η)))
    have := zz_pos
    --> this : 0 < zz
    rw [lfac_cons (mem_univ a), neg_add, exp_add, ← ih, exp_neg, exp_log (by positivity)]; field_simp; rw [mul_comm, mul_comm _ zz]; /-> ⊢ (↑(Multiset.count a η) + 1) * coef (fun x => zz) (a ::ₘ η) = zz * coef (fun x => zz) η -/ convert coef_cons (l := fun _ => zz) a η
def wt (v : Pot Site) (η : Multiset Site) : ℝ := coef (fun _ => zz) η * W v η
theorem wt_eq (v η) : wt v η = exp (-(En v η + ∑ y, lfac (η.count y))) := by rw [wt, coef_eq, W, ← exp_add, neg_add_rev]
theorem wt_pos (v η) : 0 < wt v η := wt_eq .. ▸ exp_pos _
theorem dg_16 (c) : dg c = dg (c % 16) + dg (c / 16) := by rw [dg_eq c, @dg_small (c % 16) (by omega)]
theorem dg_256 (c) : dg c = dg (c % 256) + dg (c / 256) := by
  rw [dg_eq c, dg_eq (c / 16), dg_eq (c % 256), @dg_small (c % 256 / 16) (by omega), add_assoc, Nat.div_div_eq_div_mul, show c % 256 / 16 = c / 16 % 16 by omega]; /-> ⊢ d1 (c % 16) + (d1 (c / 16 % 16) + dg (c / (16 * 16))) = d1 (c % 256 % 16) + (d1 (c / 16 % 16) + dg (c / 256)) -/ simp
theorem nib_lin {g : ℕ → ℕ} (z : g 0 = 0) (c) : (∑ k ∈ range (width c), g (nib c k) : ℕ) = lin (fun s => g (s + 1)) (dg c) := by
  refine rec_lin (f := fun c => ∑ k ∈ range (width c), g (nib c k)) g (fun c => ?_) z c
  --> ⊢ ∑ k ∈ range (width c), g (nib c k) = if c = 0 then 0 else g (c % 16) + ∑ k ∈ range (width (c / 16)), g (nib (c / 16) k)
  rw [width_def]; /-> ⊢ ∑ k ∈ range (if c = 0 then 0 else width (c / 16) + 1), g (nib c k) = … -/ split_ifs <;> simp [sum_range_succ', nib_def c, add_comm (g _)]

theorem once {N n : ℕ} (a b) {o : ℕ → ℕ} {v : ℝ} (p : 0 ≤ v) (N0 : 0 < N) (f : ∀ j < n, 0 < o j ∧ 2 * o j < N ∧ ∀ i < j, o i ≠ o j) :
    letI g (o) := (if (a + o) % N = b % N then v else 0) + if (b + o) % N = a % N then v else 0
    g 0 / 2 + ∑ j ∈ range n, g (o j) ≤ v := by
  have w (a b o) (l : 2 * o < N) : (a + o) % N = b % N ↔ a % N + o = b % N ∨ a % N + o = b % N + N := by
    have := b.mod_lt N0
    --> this : b % N < N
    rw [Nat.add_mod_eq_ite, @Nat.mod_eq_of_lt o _ (by omega)]; generalize a % N = a, b % N = b at *; /-> this : b < N  ⊢ (if N ≤ a + o then a + o - N else a + o) = b ↔ a + o = b ∨ a + o = b + N -/ split_ifs <;> omega
  simp +contextual only [add_zero, fun a b j m => w a b _ (f j (mem_range.1 m)).2.1]; clear w; generalize a % N = a, b % N = b
  --> ⊢ ((if a = b then v else 0) + if b = a then v else 0) / 2 + ∑ x ∈ range n, ((if a + o x = b ∨ a + o x = b + N then v else 0) + if b + o x = a ∨ b + o x = a + N then v else 0) ≤ v
  by_cases! h : ∃ j < n, (a + o j = b ∨ a + o j = b + N) ∨ b + o j = a ∨ b + o j = a + N
  --> h : ∃ j < n, (a + o j = b ∨ a + o j = b + N) ∨ b + o j = a ∨ b + o j = a + N
  · obtain ⟨j, l, h⟩ := h; obtain ⟨c, d, e⟩ := f j l
    --> j : ℕ;  l : j < n;  h : (a + o j = b ∨ a + o j = b + N) ∨ b + o j = a ∨ b + o j = a + N;  c : 0 < o j
    --> d : 2 * o j < N;  e : ∀ i < j, o i ≠ o j
    rw [sum_eq_single_of_mem j (mem_range.2 l), if_neg (by omega), if_neg (by omega)]; /-> ⊢ (0 + 0) / 2 + ((if a + o j = b ∨ a + o j = b + N then v else 0) + if b + o j = a ∨ b + o j = a + N then v else 0) ≤ v -/ (split_ifs <;> first | omega | simp [p])
    --> ⊢ ∀ b_1 ∈ range n, b_1 ≠ j → ((if a + o b_1 = b ∨ a + o b_1 = b + N then v else 0) + if b + o b_1 = a ∨ b + o b_1 = a + N then v else 0) = 0
    intro i m n; obtain ⟨c', d', e'⟩ := f i (mem_range.1 m)
    --> f : ∀ j < n✝, 0 < o j ∧ 2 * o j < N ∧ ∀ i < j, o i ≠ o j;  l : j < n✝;  i : ℕ;  m : i ∈ range n✝
    --> n : i ≠ j;  c' : 0 < o i;  d' : 2 * o i < N;  e' : ∀ i_1 < i, o i_1 ≠ o i
    --> ⊢ ((if a + o i = b ∨ a + o i = b + N then v else 0) + if b + o i = a ∨ b + o i = a + N then v else 0) = 0
    have := e i; have := e' j; /-> this✝ : i < j → o i ≠ o j;  this : j < i → o j ≠ o i -/ rw [if_neg (by omega), if_neg (by omega), add_zero]
  --> h : ∀ j < n, (a + o j ≠ b ∧ a + o j ≠ b + N) ∧ b + o j ≠ a ∧ b + o j ≠ a + N
  · rw [sum_eq_zero (by simp +contextual [h])]; /-> ⊢ ((if a = b then v else 0) + if b = a then v else 0) / 2 + 0 ≤ v -/ split_ifs <;> linarith

variable [Ok]
def dl (o : ℕ) (x y : Site) : ℝ := if (num x / 15 + o) % NN = num y / 15 % NN then VV x y else 0
theorem dl_site (t o t') (h : s < 15) (k : b < 15) (l : t' < NN) : dl o (site t s) (site t' b) = if (t + o) % NN = t' then VV (site 0 s) (site o b) else 0 := by
  rw [dl, num_site _ h, num_site _ k]; /-> ⊢ (if ((15 * (t % NN) + s) / 15 + o) % NN = (15 * (t' % NN) + b) / 15 % NN then VV.v (site t s) (site t' b) else 0) = … -/ exact if_ctx_congr (by revert l; nomega) (by rintro rfl; simp [VV_site]) (by simp)
theorem lin_dl (X : Codes x) (o) : lin (fun y => lin (dl o y) (cfg x)) (cfg x) = ∑ t ∈ range NN, between o (x t) (x (t + o)) := by
  simp only [cfg, lin_sum, cm, lin_map]; refine sum_congr rfl fun t _ => lin_congr fun s m => ?_
  --> t : ℕ;  x✝ : t ∈ range NN;  s : ℕ;  m : s ∈ dg (x t)
  --> ⊢ ∑ x_1 ∈ range NN, lin (fun y => dl o (site t s) (site x_1 y)) (dg (x x_1)) = lin (fun u => VV.v (site 0 s) (site o u)) (dg (x (t + o)))
  rw [sum_congr rfl fun _ l => lin_congr fun _ n => dl_site t o _ (dg_lt m) (dg_lt n) (mem_range.1 l), sum_eq_single_of_mem ((t + o) % NN)]
  --> ⊢ lin (fun x => if (t + o) % NN = (t + o) % NN then VV.v (site 0 s) (site o x) else 0) (dg (x ((t + o) % NN))) = …
  exacts [by simp [X.mod], by simp; nomega, fun _ _ e => by simp [e.symm]]
theorem sum_dl (o) : ∑ x, ∑ y, dl o x y = NN * ∑ a ∈ range 15, ∑ b ∈ range 15, VV (site 0 a) (site o b) := by
  rw [sum_site 0, sum_eq_card_nsmul, card_range, nsmul_eq_mul]; refine fun t _ => sum_congr rfl fun a m => ?_
  --> t : ℕ;  x✝ : t ∈ range NN;  a : ℕ;  m : a ∈ range 15
  --> ⊢ ∑ y, dl o (site (0 + t) a) y = ∑ b ∈ range 15, VV.v (site 0 a) (site o b)
  simp +contextual only [sum_site 0, zero_add, dl_site, mem_range.1 m, mem_range.1]; simp; /-> ⊢ NN ≤ (t + o) % NN → 0 = ∑ x ∈ range 15, VV.v (site 0 a) (site o x) -/ nomega
def VT : Pot Site := ⟨fun x y => (dl 0 x y + dl 0 y x) / 2 + ∑ j ∈ range (192 + JF), (dl (eo j) x y + dl (eo j) y x), fun x y => by sring, fun x y => by
  --> ⊢ 0 ≤ (dl 0 x y + dl 0 y x) / 2 + ∑ j ∈ range (192 + JF), (dl (eo j) x y + dl (eo j) y x)
  unfold dl; have := VV.nonneg x y; have := VV.nonneg y x; /-> this✝ : 0 ≤ VV.v x y;  this : 0 ≤ VV.v y x  ⊢ 0 ≤ ((if (num x / 15 + 0) % NN = num y / 15 % NN then VV.v x y else 0) + if (num y / 15 + 0) % NN = num x / 15 % NN then VV.v y x else 0) / 2 + ∑ j ∈ range (192 + JF), ((if (num x / 15 + eo j) % NN = num y / 15 % NN then VV.v x y else 0) + if (num y / 15 + eo j) % NN = num x / 15 % NN then VV.v y x else 0) -/ positivity⟩
theorem En_VT (X : Codes x) : En VT (cfg x) = ∑ t ∈ range NN, (En VV (cm 0 (x t)) + ∑ j ∈ range (192 + JF), between (eo j) (x t) (x (t + eo j))) ∨ ¬Fweigh := by
  refine or_not_of_imp fun F => ?_
  --> F : Fweigh
  --> ⊢ En VT (cfg x) = ∑ t ∈ range NN, (En VV (cm 0 (x t)) + ∑ j ∈ range (192 + JF), between (eo j) (x t) (x (t + eo j)))
  have d (y) : VT y y = VV 0 0 := by
    rw [VT]; dsimp only; rw [sum_eq_zero]; /-> ⊢ (dl 0 y y + dl 0 y y) / 2 + 0 = VV.v 0 0 -/ simp [dl, VV_sub y]
    --> ⊢ ∀ x ∈ range (192 + JF), dl (eo x) y y + dl (eo x) y y = 0
    intro j m; obtain ⟨a, b, -⟩ := F.f1 j (mem_range.1 m); /-> j : ℕ;  m : j ∈ range (192 + JF);  a : 0 < eo j;  b : 2 * eo j < NN  ⊢ dl (eo j) y y + dl (eo j) y y = 0 -/ rw [dl, if_neg (by nomega), add_zero]
  have e (c) : En VV (cm 0 c) = (between 0 c c - (dg c).card * VV 0 0) / 2 := by
    rw [eq_div_iff two_ne_zero, mul_comm, En_eq]; /-> ⊢ lin (fun x => lin (VV.v x) (cm 0 c)) (cm 0 c) - lin (fun x => VV.v x x) (cm 0 c) = between 0 c c - ↑(dg c).card * VV.v 0 0 -/ simp [cm, between, fun y => VV_sub y y]
  apply mul_left_cancel₀ two_ne_zero; simp only [En_eq, d, e]
  --> ⊢ lin (fun x_1 => lin (VT.v x_1) (cfg x)) (cfg x) - lin (fun x => VV.v 0 0) (cfg x) = 2 * ∑ x_1 ∈ range NN, ((between 0 (x x_1) (x x_1) - ↑(dg (x x_1)).card * VV.v 0 0) / 2 + ∑ j ∈ range (192 + JF), between (eo j) (x x_1) (x (x_1 + eo j)))
  simp only [VT, div_eq_inv_mul, lin_fadd, lin_mul, lin_fsum, lin_dl X, fun o => (lin_comm ..).symm.trans (lin_dl X o), sum_add_distrib, ← mul_sum, sum_sub_distrib]
  rw [sum_comm]; simp [cfg, cm, sum_mul]; ring

variable (F : Fweigh)
include F
theorem VT_le (x y) : VT x y ≤ VV x y := by
  rw [VT]; dsimp only; simp only [dl, VV.symm y x]; /-> ⊢ ((if (num x / 15 + 0) % NN = num y / 15 % NN then VV.v x y else 0) + if (num y / 15 + 0) % NN = num x / 15 % NN then VV.v x y else 0) / 2 + ∑ j ∈ range (192 + JF), ((if (num x / 15 + eo j) % NN = num y / 15 % NN then VV.v x y else 0) + if (num y / 15 + eo j) % NN = num x / 15 % NN then VV.v x y else 0) ≤ VV.v x y -/ exact once _ _ (VV.nonneg x y) NN_pos F.f1
theorem sum_VT : zz * zz * (∑ x, ∑ y, VV x y - ∑ x, ∑ y, VT x y) / 2 ≤ NN * errE := by
  suffices NN * ((∑ a ∈ range 15, ∑ b ∈ range 15, (v1 a 0 (b + 1) + 2 * ∑ j ∈ range (192 + JF), (v1 a (eo j) (b + 1) : ℝ))) / 288230376151711744) ≤ ∑ x, ∑ y, VT x y by
    --> this : ↑NN * ((∑ a ∈ range 15, ∑ b ∈ range 15, (↑(v1 a 0 (b + 1)) + 2 * ∑ j ∈ range (192 + JF), ↑(v1 a (eo j) (b + 1)))) / 288230376151711744) ≤ ∑ x, ∑ y, VT.v x y
    have z := zz_pos
    --> z : 0 < zz
    grw [← this]; rw [errE, show zs = zz from rfl]; simp only [VV_sum, sum_const, card_univ, ZMod.card, nsmul_eq_mul, Nat.cast_mul, Nat.cast_ofNat]; /-> ⊢ zz * zz * (15 * ↑NN * mass - ↑NN * ((∑ a ∈ range 15, ∑ b ∈ range 15, (↑(v1 a 0 (b + 1)) + 2 * ∑ j ∈ range (192 + JF), ↑(v1 a (eo j) (b + 1)))) / 288230376151711744)) / 2 ≤ ↑NN * (zz * zz * (15 * mass - (∑ a ∈ range 15, ∑ b ∈ range 15, (↑(v1 a 0 (b + 1)) + 2 * ∑ j ∈ range (192 + JF), ↑(v1 a (eo j) (b + 1)))) / 288230376151711744) / 2) -/ linarith
  grw [sum_le_sum fun a m => sum_le_sum fun b n => add_le_add (v1_rel 0 0 (mem_range.1 m) (mem_range.1 n)).1
    (mul_le_mul_of_nonneg_left (sum_le_sum fun j _ => (v1_rel 0 (eo j) (mem_range.1 m) (mem_range.1 n)).1) zero_le_two)]
  --> ⊢ ↑NN * ((∑ i ∈ range 15, ∑ i_1 ∈ range 15, (288230376151711744 * VV.v (site 0 i) (site (0 + 0) i_1) + 2 * ∑ i_2 ∈ range (192 + JF), 288230376151711744 * VV.v (site 0 i) (site (0 + eo i_2) i_1))) / 288230376151711744) ≤ ∑ x, ∑ y, VT.v x y
  simp only [VT, sum_add_distrib, ← sum_div, sum_comm (t := range (192 + JF)), sum_dl, fun o => sum_comm.trans (sum_dl o), ← mul_sum, zero_add]; linarith
theorem Zp_VT : log (Zp VT fun _ => zz) ≤ log (Zp VV fun _ => zz) + NN * errE := by linarith [(abs_le.1 (Zp_near zz_pos.le (VT_le F))).1, sum_VT F]
theorem En_VT_ge {η} (h : ∀ y, Multiset.count y η ≤ 8) : En VV η ≤ En VT η + 64 * (NN * errE) / zz ^ 2 := by
  have l {f g : Site → ℝ} (p : ∀ y, g y ≤ f y) : lin f η - lin g η ≤ 8 * ∑ y, (f y - g y) := by
    simp only [lin, sum_multiset_map_count, ← sum_sub_distrib, nsmul_eq_mul, ← mul_sub, mul_sum]
    --> ⊢ ∑ x ∈ η.toFinset, ↑(Multiset.count x η) * (f x - g x) ≤ ∑ i, 8 * (f i - g i)
    grw [sum_le_univ_sum_of_nonneg (by simp [mul_nonneg, p])]; /-> ⊢ ∑ x, ↑(Multiset.count x η) * (f x - g x) ≤ ∑ i, 8 * (f i - g i) -/ gcongr with y <;> simp [p, h]
  have a := l fun x => lin_mono (η := η) fun y _ => VT_le F x y
  --> a : lin (fun x => lin (VV.v x) η) η - lin (fun x => lin (VT.v x) η) η ≤ 8 * ∑ y, (lin (VV.v y) η - lin (VT.v y) η)
  grw [sum_le_sum fun x _ => l (VT_le F x), ← mul_sum] at a; simp only [sum_sub_distrib] at a
  --> a : … ≤ 8 * (8 * (∑ x, ∑ x_1, VV.v x x_1 - ∑ x, ∑ x_1, VT.v x x_1))
  have := zz_pos; grw [← sum_VT F]; field_simp; /-> this : 0 < zz  ⊢ En VV η * 2 ≤ En VT η * 2 + 64 * (∑ x, ∑ y, VV.v x y - ∑ x, ∑ y, VT.v x y) -/ linarith [En_eq VV η, En_eq VT η, lin_mono (η := η) fun y _ => VT_le F y y]

theorem ev_eq (l : j < 192 + JF) (h : s < 15) (b) : ev (ix j + ea (s + 1)) b = lin (fun u => v1 s (eo j) (u + 1)) (dg b) :=
  rec_lin (v1 s (eo j)) (fun b => by rw [ev_def, F.f2 j l s h _ (by omega)]) (by simp) b
theorem ew_eq (l : j < 192 + JF) (c b) : ew (ix j) c b = lin (fun s => lin (fun u => v1 s (eo j) (u + 1)) (dg b)) (dg c) :=
  (rec_lin (fun a => if a = 0 then 0 else ev (ix j + ea a) b) (ew_def _ · b) rfl c).trans (lin_congr fun _ m => ev_eq F l (dg_lt m) b)
theorem key_eq (c) : key c / 281474976710656 = eb (c % 16) ∧ key c % 65536 = eb (c % 256 / 16) ∧ key c / 65536 % 256 = min c 255 := by
  have := F.f0.2.1 (c % 16) (by omega); have := F.f0.2.1 (c % 256 / 16) (by omega)
  --> this✝ : ea (c % 16) < 4096 ∧ eb (c % 16) < 65536
  --> this : ea (c % 256 / 16) < 4096 ∧ eb (c % 256 / 16) < 65536
  unfold key; rw [EB_def, Nat.mod_mod_of_dvd c (by decide)]; have l := min_le_right c 255; clear F; generalize min c 255 = m, eb (c % 16) = a, eb (c % 256 / 16) = b at *; /-> m a b : ℕ;  this✝ : ea (c % 16) < 4096 ∧ a < 65536;  this : ea (c % 256 / 16) < 4096 ∧ b < 65536;  l : m ≤ 255  ⊢ (65536 * m + (b + 281474976710656 * a)) / 281474976710656 = a ∧ (65536 * m + (b + 281474976710656 * a)) % 65536 = b ∧ (65536 * m + (b + 281474976710656 * a)) / 65536 % 256 = m -/ omega
theorem ea_mod (h : s < 15) : ea (s + 1) % 4096 = ea (s + 1) := Nat.mod_eq_of_lt (F.f0.2.1 _ (by omega)).1
theorem ahead_eq (X : Codes x) (h : s < 15) (t) : ahead x t (s + 1) = ∑ j ∈ range 192, lin (fun u => v1 s (eo j) (u + 1)) (dg (x (t + eo j) % 16)) := by
  suffices ∀ m < 12, front x t (ea (s + 1)) m = ∑ k ∈ range 16, v1 s (eo (m * 16 + k)) (x (t + eo (m * 16 + k)) % 16) by
    --> this : ∀ m < 12, front x t (ea (s + 1)) m = ∑ k ∈ range 16, v1 s (eo (m * 16 + k)) (x (t + eo (m * 16 + k)) % 16)
    simp only [dg_small (Nat.mod_lt _ (by simp)), ← lin_d1 (v1_zero ..), ← Nat.cast_sum, Nat.cast_inj]
    --> ⊢ ahead x t (s + 1) = ∑ x_1 ∈ range 192, v1 s (eo x_1) (x (t + eo x_1) % 16)
    rw [sum_range_add' 12 16, ← sum_congr rfl fun m l => this m (mem_range.1 l)]; /-> ⊢ ahead x t (s + 1) = (range 12).sum (front x t (ea (s + 1))) -/ simp [ahead, sum_range_succ, add_assoc]
  refine fun m l => addUp_eq _ (fun k n => ?_) (by simp)
  --> m : ℕ;  l : m < 12;  k : ℕ;  n : k < 16
  --> ⊢ ET (ea (s + 1) % 4096 + (key (x (t % NN + lit (m * 16 + k) % 65536)) / 281474976710656 + lit (m * 16 + k) / 65536)) = …
  simp only [F.f0.2.2 (m * 16 + k) (by omega), X.eq (Nat.mod_add_mod ..), key_eq F, ea_mod F h]; rw [← F.f2 _ _ s h]; cong 1; /-> ⊢ ea (s + 1) + (eb (x (t + eo (m * 16 + k)) % 16) + ix (m * 16 + k)) = ix (m * 16 + k) + ea (s + 1) + eb (x (t + eo (m * 16 + k)) % 16) -/ all_goals omega
theorem behind_eq (X : Codes x) (h : s < 15) (t) : behind x (t + 2064384) (s + 1) = ∑ j ∈ range 192, lin (fun u => v1 u (eo j) (s + 1)) (dg (x (t + (NN - eo j)) % 256)) := by
  let v (j a) := if a = 0 then 0 else v1 (a - 1) (eo j) (s + 1)
  have e (j a) : v j a = lin (fun u => v1 u (eo j) (s + 1)) (d1 a) := lin_d1 (g := v j) rfl a
  rw [behind, if_neg (by simp), sum_range_add' 12 16, Nat.cast_sum]; congr! 1 with m l; rw [mem_range] at l
  --> m : ℕ;  l : m < 12
  --> ⊢ ↑(rear x (fun x => x / 281474976710656) (t + 2064384) (ea (s + 1)) (m * 16) + rear x (fun x => x % 65536) (t + 2064384) (ea (s + 1)) (m * 16)) = ∑ b ∈ range 16, lin (fun u => ↑(v1 u (eo (m * 16 + b)) (s + 1))) (dg (x (t + (NN - eo (m * 16 + b))) % 256))
  have r (p q : ℕ → ℕ) (e : ∀ c, p (key c) = eb (q c) ∧ q c < 16) : rear x p (t + 2064384) (ea (s + 1)) (m * 16) = ∑ k ∈ range 16, v (m * 16 + k) (q (x (t + (NN - eo (m * 16 + k))))) := by
    refine addUp_eq _ (fun k n => ?_) fun _ => by unfold v; /-> ⊢ (if q (x (t + (NN - eo (m * 16 + x✝)))) = 0 then 0 else v1 (q (x (t + (NN - eo (m * 16 + x✝)))) - 1) (eo (m * 16 + x✝)) (s + 1)) ≤ 288230376151711744 -/ split <;> simp
    --> k : ℕ;  n : k < 16
    --> ⊢ ET (ea (s + 1) % 4096 + ir (m * 16 % 256 + k) / 281474976710656 + p (key (x ((t + 2064384) % NN + ir (m * 16 % 256 + k) % 65536)))) = …
    have f := F.f3 (m * 16 + k) (by omega) s h; have := (f 0 (by simp)).1
    --> f : ∀ a < 16, ir (m * 16 + k) % 65536 + eo (m * 16 + k) = 32768 ∧ ET (ea (s + 1) + ir (m * 16 + k) / 281474976710656 + eb a) = if a = 0 then 0 else v1 (a - 1) (eo (m * 16 + k)) (s + 1)
    --> this : ir (m * 16 + k) % 65536 + eo (m * 16 + k) = 32768
    rw [@Nat.mod_eq_of_lt (m * 16) _ (by omega), ea_mod F h, (e _).1, (f _ (e _).2).2, X.eq]; clear * - this; /-> ⊢ ((t + 2064384) % NN + ir (m * 16 + k) % 65536) % NN = (t + (NN - eo (m * 16 + k))) % NN -/ nomega
  rw [r (· / 281474976710656) (· % 16) fun c => ⟨(key_eq F c).1, by omega⟩, r (· % 65536) (· % 256 / 16) fun c => ⟨(key_eq F c).2.1, by omega⟩, ← sum_add_distrib, Nat.cast_sum]
  --> ⊢ ∑ x_1 ∈ range 16, ↑(v (m * 16 + x_1) (x (t + (NN - eo (m * 16 + x_1))) % 16) + v (m * 16 + x_1) (x (t + (NN - eo (m * 16 + x_1))) % 256 / 16)) = …
  congr! 1; rw [dg_eq, dg_small (by omega)]; /-> a✝ : x✝ ∈ range 16  ⊢ ↑(v (m * 16 + x✝) (x (t + (NN - eo (m * 16 + x✝))) % 16) + v (m * 16 + x✝) (x (t + (NN - eo (m * 16 + x✝))) % 256 / 16)) = lin (fun u => ↑(v1 u (eo (m * 16 + x✝)) (s + 1))) (d1 (x (t + (NN - eo (m * 16 + x✝))) % 256 % 16) + d1 (x (t + (NN - eo (m * 16 + x✝))) % 256 / 16)) -/ simp [e]
theorem eclose_eq (X : Codes x) : ∑ t ∈ range NN, (eclose x t + efar x t : ℝ) = ∑ t ∈ range NN, (inside (x t) + ∑ j ∈ range (192 + JF), (ew (ix j) (x t) (x (t + eo j)) : ℝ)) := by
  have z {c a : ℕ} (h : c = 0 → a = 0) : (if c = 0 then 0 else a) = a := by grind only
  have z1 (i b) : ew i 0 b = 0 := ew_def ..
  have z2 (j c) (l : j < 192 + JF) : ew (ix j) c 0 = 0 := by simpa using ew_eq F l c 0
  have a (t) : efar x t = ∑ j ∈ range JF, ew (ix (192 + j)) (x t) (x (t + eo (192 + j))) := by
    rw [efar, z (by simp +contextual [z1])]; /-> ⊢ (∑ j ∈ range JF, if x (t + eo (192 + j)) = 0 then 0 else …) = ∑ j ∈ range JF, ew (ix (192 + j)) (x t) (x (t + eo (192 + j))) -/ exact sum_congr rfl fun j m => z (by simp_all only [mem_range, add_lt_add_iff_left, implies_true])
  have l {j} (m : j ∈ range 192) : j < 192 + JF := by simp at m; /-> m : j < 192 -/ omega
  have b (t) : eclose x t = inside (x t) + ∑ j ∈ range 192, (ew (ix j) (x t) (x (t + eo j) % 16) + ew (ix j) (x (t + (NN - eo j)) % 256) (x t / 16) + ew (ix j) (x t / 256) (x (t + eo j) / 16) : ℝ) := by
    rw [eclose, IN_def, ite_self, z (by simp +contextual [inside_def 0 |>.trans (if_pos rfl), ahead]), z (by rw [width_def]; simp +contextual), z (by simp +contextual [z1, -Nat.div_eq_zero_iff])]
    --> ⊢ ↑(inside (x t) + ahead x t (x t % 16) + ∑ k ∈ range (width (x t / 16)), (ahead x t (nib (x t / 16) k) + behind x (t + 2064384) (nib (x t / 16) k)) + ∑ j ∈ range 192, if x (t + eo j) / 16 = 0 then 0 else ew (ix j) (x t / 256) (x (t + eo j) / 16)) = …
    simp only [sum_add_distrib, Nat.cast_add, ← add_assoc, nib_lin (g := ahead x t) (if_pos rfl), nib_lin (g := behind x _) (if_pos rfl)]; cong 2
    --> ⊢ ↑(inside (x t)) + ↑(ahead x t (x t % 16)) + lin (fun s => ↑(ahead x t (s + 1))) (dg (x t / 16)) = ↑(inside (x t)) + ∑ x_1 ∈ range 192, ↑(ew (ix x_1) (x t) (x (t + eo x_1) % 16))
    · rw [add_assoc, lin_d1 (g := ahead x t) (if_pos rfl), ← lin_add, ← dg_eq, lin_congr fun _ m => ahead_eq F X (dg_lt m) t, lin_fsum, sum_congr rfl fun j m => ew_eq F (l m) ..]
    --> ⊢ lin (fun s => ↑(behind x (t + 2064384) (s + 1))) (dg (x t / 16)) = ∑ x_1 ∈ range 192, ↑(ew (ix x_1) (x (t + (NN - eo x_1)) % 256) (x t / 16))
    · rw [lin_congr fun _ m => behind_eq F X (dg_lt m) t, lin_fsum]; congr! 1 with j m; /-> j : ℕ;  m : j ∈ range 192  ⊢ lin (fun x_1 => lin (fun u => ↑(v1 u (eo j) (x_1 + 1))) (dg (x (t + (NN - eo j)) % 256))) (dg (x t / 16)) = ↑(ew (ix j) (x (t + (NN - eo j)) % 256) (x t / 16)) -/ rw [ew_eq F (l m), lin_comm]
    --> ⊢ ↑(∑ j ∈ range 192, …) = ∑ x_1 ∈ range 192, ↑(ew (ix x_1) (x t / 256) (x (t + eo x_1) / 16))
    · rw [← Nat.cast_sum, Nat.cast_inj]; /-> ⊢ … = ∑ x_1 ∈ range 192, ew (ix x_1) (x t / 256) (x (t + eo x_1) / 16) -/ exact sum_congr rfl fun j m => z fun e => e ▸ z2 _ _ (l m) |>.trans e
  simp only [a, b, sum_range_add, sum_add_distrib (s := range NN), Nat.cast_sum, add_assoc]; cong 2
  --> ⊢ ∑ x_1 ∈ range NN, ∑ x_2 ∈ range 192, (↑(ew (ix x_2) (x x_1) (x (x_1 + eo x_2) % 16)) + (↑(ew (ix x_2) (x (x_1 + (NN - eo x_2)) % 256) (x x_1 / 16)) + ↑(ew (ix x_2) (x x_1 / 256) (x (x_1 + eo x_2) / 16)))) = ∑ x_1 ∈ range NN, ∑ j ∈ range 192, ↑(ew (ix j) (x x_1) (x (x_1 + eo j)))
  simp only [sum_comm (s := range NN)]; congr! 1 with j m
  --> j : ℕ;  m : j ∈ range 192
  --> ⊢ ∑ x_1 ∈ range NN, (↑(ew (ix j) (x x_1) (x (x_1 + eo j) % 16)) + (↑(ew (ix j) (x (x_1 + (NN - eo j)) % 256) (x x_1 / 16)) + ↑(ew (ix j) (x x_1 / 256) (x (x_1 + eo j) / 16)))) = ∑ x_1 ∈ range NN, …
  simp only [sum_add_distrib]; rw [add_left_comm, ← sum_shift (eo j) _ (by simp [X.mod, X.eq (Nat.mod_add_mod ..)])]; simp only [← sum_add_distrib]; congr! 1 with t
  --> t : ℕ;  a✝ : t ∈ range NN
  --> ⊢ ↑(ew (ix j) (x (t + eo j + (NN - eo j)) % 256) (x (t + eo j) / 16)) + (↑(ew (ix j) (x t) (x (t + eo j) % 16)) + ↑(ew (ix j) (x t / 256) (x (t + eo j) / 16))) = ↑(ew (ix j) (x t) (x (t + eo j)))
  rw [X.eq (t' := t) (by have := (F.f1 j (l m)).2.1; nomega)]; simp only [ew_eq F (l m), dg_256 (x t), dg_16 (x (t + eo j)), lin_fadd, lin_add]; ring
theorem inside_ok (h : (dg c).card ≤ 8) (k : c < 4294967296) : Apx (9 * (dg c).card) (inside c) (En VV (cm 0 c) + ∑ s ∈ range 15, lfac ((dg c).count s)) := by
  induction c using hex_ind with
  --> h : (dg 0).card ≤ 8;  k : 0 < 4294967296
  --> ⊢ Apx (9 * (dg 0).card) (↑(inside 0)) (En VV (cm 0 0) + ∑ s ∈ range 15, lfac (Multiset.count s (dg 0)))
  | zero => rw [inside_def]; /-> ⊢ Apx (9 * (dg 0).card) (↑(if 0 = 0 then 0 else inside (0 / 16) + if 0 % 16 = 0 then 0 else cv (0 % 16 - 1) 0 (0 / 16) + lz (cnt (0 / 16) (0 % 16 - 1)))) … -/ simp [lfac, Apx]
  | step c n ih =>
    --> n : c ≠ 0
    --> ih : (dg (c / 16)).card ≤ 8 → c / 16 < 4294967296 → Apx (9 * (dg (c / 16)).card) (↑(inside (c / 16))) (En VV (cm 0 (c / 16)) + ∑ s ∈ range 15, lfac (Multiset.count s (dg (c / 16))))
    rw [inside_def, if_neg n, cm]; rw [dg_eq c] at h ⊢
    --> h : (d1 (c % 16) + dg (c / 16)).card ≤ 8
    --> ⊢ Apx (9 * (d1 (c % 16) + dg (c / 16)).card) (↑(inside (c / 16) + if c % 16 = 0 then 0 else cv (c % 16 - 1) 0 (c / 16) + lz (cnt (c / 16) (c % 16 - 1)))) (En VV (Multiset.map (site 0) (d1 (c % 16) + dg (c / 16))) + ∑ s ∈ range 15, lfac (Multiset.count s (d1 (c % 16) + dg (c / 16))))
    rcases e : c % 16 with _ | s <;> simp [e] at h ⊢ <;> specialize ih (by omega) (by omega); /-> ih : Apx (9 * (dg (c / 16)).card) (↑(inside (c / 16))) (En VV (cm 0 (c / 16)) + ∑ s ∈ range 15, lfac (Multiset.count s (dg (c / 16))));  e : c % 16 = 0;  h : (dg (c / 16)).card ≤ 8  ⊢ Apx (9 * (dg (c / 16)).card) (↑(inside (c / 16))) (En VV (Multiset.map (site 0) (dg (c / 16))) + ∑ x ∈ range 15, lfac (Multiset.count x (dg (c / 16)))) -/ exact ih
    --> ih : Apx (9 * (dg (c / 16)).card) (↑(inside (c / 16))) (En VV (cm 0 (c / 16)) + ∑ s ∈ range 15, lfac (Multiset.count s (dg (c / 16))))
    --> s : ℕ;  e : c % 16 = s + 1;  h : (dg (c / 16)).card < 8
    --> ⊢ Apx (9 * ((dg (c / 16)).card + 1)) (↑(inside (c / 16)) + (↑(cv s 0 (c / 16)) + ↑(lz (cnt (c / 16) s)))) (lin (fun y => VV.v (site 0 s) (site 0 y)) (dg (c / 16)) + En VV (Multiset.map (site 0) (dg (c / 16))) + ∑ s_1 ∈ range 15, lfac (Multiset.count s_1 (s ::ₘ dg (c / 16))))
    have l : Apx 1 (lz ((dg (c / 16)).count s)) (log (((dg (c / 16)).count s + 1) / zs)) := by
      simpa [Apx] using F.f5 ((dg (c / 16)).count s) (by grw [Multiset.count_le_card]; /-> ⊢ (dg (c / 16)).card < 9 -/ omega)
    convert ih.add ((@cv_ok (c / 16) _ s 0 (by omega)).add l) using 1; ring; /-> ⊢ ↑(inside (c / 16)) + … = ↑(inside (c / 16)) + (↑(cv s 0 (c / 16)) + ↑(lz (Multiset.count s (dg (c / 16))))) -/ rw [cnt_eq]
    --> ⊢ … + … = En VV (cm 0 (c / 16)) + ∑ s ∈ range 15, lfac (Multiset.count s (dg (c / 16))) + (lin (VV.v ↑(pos s)) (cm 0 (c / 16)) + log ((↑(Multiset.count s (dg (c / 16))) + 1) / zs))
    rw [lfac_cons (by simp; omega), ← pos_site 0 (by omega)]; simp [cm, show zs = zz from rfl]; /-> ⊢ lin (fun y => VV.v (↑(pos s)) (site 0 y)) (dg (c / 16)) + … + (∑ y ∈ range 15, lfac (Multiset.count y (dg (c / 16))) + log (… / zz)) = En VV (Multiset.map (site 0) (dg (c / 16))) + ∑ y ∈ range 15, lfac (Multiset.count y (dg (c / 16))) + (lin (fun y => VV.v (↑(pos s)) (site 0 y)) (dg (c / 16)) + log ((↑(Multiset.count s (dg (c / 16))) + 1) / zz)) -/ ring
omit F in
theorem le_vtop {a o b n} (h : b < n) : v1 a o (b + 1) ≤ vtop a o n := by induction h <;> rw [vtop_def] <;> simp [*]
theorem efar_le (X : Codes x) (h : σ = 1 ∨ σ = -1) (t) : 0 ≤ 1 + σ * (efar x t / 1125899906842624) := by
  obtain rfl | rfl := h; /-> ⊢ 0 ≤ 1 + 1 * (↑(efar x t) / 1125899906842624) -/ positivity
  --> ⊢ 0 ≤ 1 + -1 * (↑(efar x t) / 1125899906842624)
  have : efar x t ≤ ∑ j ∈ range JF, ew (ix (192 + j)) (x t) (x (t + eo (192 + j))) := by unfold efar; split_ifs; simp; gcongr; /-> h✝ : ¬x t = 0;  j : ℕ;  a✝ : j ∈ range JF  ⊢ (if x (t + eo (192 + j)) = 0 then 0 else …) ≤ ew (ix (192 + j)) (x t) (x (t + eo (192 + j))) -/ split_ifs <;> simp
  suffices (efar x t : ℝ) ≤ 8 * (8 * (17592186044416 : ℕ)) by push_cast at this; /-> this : ↑(efar x t) ≤ 8 * (8 * 17592186044416) -/ linarith
  grw [this, Nat.cast_sum, sum_congr rfl fun j m => ew_eq F (by simpa using m) .., ← lin_fsum]; clear this
  --> ⊢ lin (fun x_1 => ∑ j ∈ range JF, lin (fun u => ↑(v1 x_1 (eo (192 + j)) (u + 1))) (dg (x (t + eo (192 + j))))) (dg (x t)) ≤ 8 * (8 * ↑17592186044416)
  refine lin_le_eight (dg_card (X.lt t)) (fun s m => ?_) (by simp)
  --> s : ℕ;  m : s ∈ dg (x t)
  --> ⊢ ∑ j ∈ range JF, lin (fun u => ↑(v1 s (eo (192 + j)) (u + 1))) (dg (x (t + eo (192 + j)))) ≤ 8 * ↑17592186044416
  grw [← F.f4 s (dg_lt m), Nat.cast_sum, mul_sum]; refine sum_le_sum fun j _ => ?_
  --> j : ℕ;  x✝ : j ∈ range JF
  --> ⊢ lin (fun u => ↑(v1 s (eo (192 + j)) (u + 1))) (dg (x (t + eo (192 + j)))) ≤ 8 * ↑(vtop s (eo (192 + j)) 15)
  exact lin_le_eight (dg_card (X.lt _)) (fun b m => Nat.cast_le.2 (le_vtop (dg_lt m))) (by positivity)
theorem weigh_nonneg (X : Codes x) (h : σ = 1 ∨ σ = -1) (e) : 0 ≤ weigh x σ e := mul_nonneg (exp_nonneg _) (prod_nonneg fun _ _ => efar_le F X h _)
theorem weigh_ok (X : Codes x) (h : σ = 1 ∨ σ = -1) : Mean 0 (NN / 256) ⊤ (weigh x σ) (exp (σ * (En VT (cfg x) + ∑ y, lfac ((cfg x).count y)))) := by
  have p := efar_le F X h
  --> p : ∀ (t : ℕ), 0 ≤ 1 + σ * (↑(efar x t) / 1125899906842624)
  have m (i) : Mean i (i + 1) ⊤ (fun e => 1 + σ * (efar x (256 * i + randint e i 256) / 1125899906842624)) (exp (σ * (∑ r ∈ range 256, (efar x (i * 256 + r) : ℝ)) / 288230376151711744)) := by
    refine (Mean.rand (j := i) (n := 256) (fun r => p (i * 256 + r)) fun r => .const (p _) (by simp +contextual [mul_comm i])).le ?_
    --> ⊢ (∑ r ∈ range 256, (1 + σ * (↑(efar x (i * 256 + r)) / 1125899906842624))) / ↑256 ≤ rexp …
    grw [← add_one_le_exp]; simp [sum_add_distrib, ← mul_sum, ← sum_div]; /-> ⊢ (256 + σ * ((∑ i_1 ∈ range 256, ↑(efar x (i * 256 + i_1))) / 1125899906842624)) / 256 ≤ (σ * ∑ i_1 ∈ range 256, ↑(efar x (i * 256 + i_1))) / 288230376151711744 + 1 -/ linarith
  refine ((Mean.prod (fun i _ => m i) fun _ _ _ => p _).smul (exp_nonneg _)).le ?_
  --> ⊢ rexp ((σ * ↑(∑ t ∈ range NN, eclose x t / 1048576) - ↑(2 * NN)) / 274877906944) * ∏ i ∈ range (NN / 256), rexp ((σ * ∑ r ∈ range 256, ↑(efar x (i * 256 + r))) / 288230376151711744) ≤ rexp …
  rw [← exp_sum, ← exp_add, exp_le_exp, ← sum_div, ← mul_sum, ← sum_range_add' _ _ fun t => (efar x t : ℝ), show NN / 256 * 256 = NN by rw [NN_eq]]
  --> ⊢ … / 274877906944 + (σ * ∑ r ∈ range NN, ↑(efar x r)) / 288230376151711744 ≤ σ * …
  obtain ⟨a, b⟩ : Apx (NN * 1048576) (∑ t ∈ range NN, (eclose x t + efar x t)) (En VT (cfg x) + ∑ y, lfac ((cfg x).count y)) := by
    rw [eclose_eq F X, (En_VT X).resolve_right (· F), sum_site 0, ← sum_add_distrib]; refine .sum fun t _ => ?_
    --> t : ℕ;  x✝ : t < NN
    --> ⊢ Apx 1048576 (↑(inside (x t)) + ∑ j ∈ range (192 + JF), ↑(ew (ix j) (x t) (x (t + eo j)))) (En VV (cm 0 (x t)) + ∑ j ∈ range (192 + JF), between (eo j) (x t) (x (t + eo j)) + ∑ s ∈ range 15, lfac (Multiset.count (site (0 + t) s) (cfg x)))
    simp +contextual only [count_cfg, mem_range.1, zero_add, X.mod, cnt_eq]; rw [add_right_comm]
    --> ⊢ Apx 1048576 … (En VV (cm 0 (x t)) + ∑ x_1 ∈ range 15, lfac (Multiset.count x_1 (dg (x t))) + …)
    have := dg_card (X.lt t); have := F.f0.1
    --> this✝ : (dg (x t)).card ≤ 8;  this : JF ≤ 400
    refine ((inside_ok F ‹_› (X.lt t)).add (.sum (n := 8 * (8 * 1)) fun j l => ?_)).le
    --> j : ℕ;  l : j < 192 + JF
    --> ⊢ Apx (8 * (8 * 1)) (↑(ew (ix j) (x t) (x (t + eo j)))) (between (eo j) (x t) (x (t + eo j)))
    rw [ew_eq F l]; /-> ⊢ Apx (8 * (8 * 1)) (lin (fun s => lin (fun u => ↑(v1 s (eo j) (u + 1))) (dg (x (t + eo j)))) (dg (x t))) … -/ exact .lin (X.lt _) fun s a => .lin (X.lt _) fun u b => by simpa using v1_rel 0 (eo j) a b
  have c : ∑ t ∈ range NN, eclose x t ∈ Set.Icc (∑ t ∈ range NN, 1048576 * (eclose x t / 1048576)) (∑ t ∈ range NN, 1048576 * (eclose x t / 1048576 + 1)) := by
    constructor <;> gcongr 1 <;> omega
  simp only [← mul_sum, sum_add_distrib, sum_const, card_range, smul_eq_mul] at a b c
  --> a : ∑ x_1 ∈ range NN, ↑(eclose x x_1) + ∑ x_1 ∈ range NN, ↑(efar x x_1) ≤ …
  --> b : … ≤ ∑ x_1 ∈ range NN, ↑(eclose x x_1) + ∑ x_1 ∈ range NN, ↑(efar x x_1) + ↑(NN * 1048576)
  --> c : ∑ t ∈ range NN, eclose x t ∈ Set.Icc (1048576 * ∑ i ∈ range NN, eclose x i / 1048576) (1048576 * (∑ i ∈ range NN, eclose x i / 1048576 + NN * 1))
  generalize ∑ t ∈ range NN, eclose x t / 1048576 = E at *
  --> E : ℕ;  c : ∑ t ∈ range NN, eclose x t ∈ Set.Icc (1048576 * E) (1048576 * (E + NN * 1))
  --> ⊢ (σ * ↑E - ↑(2 * NN)) / 274877906944 + … ≤ …
  obtain ⟨c, d⟩ := c; rify at c d; push_cast at *; /-> c : 1048576 * ↑E ≤ ∑ x_1 ∈ range NN, ↑(eclose x x_1);  d : ∑ x_1 ∈ range NN, ↑(eclose x x_1) ≤ 1048576 * (↑E + ↑NN * 1);  b : … ≤ … + ↑NN * 1048576  ⊢ (σ * ↑E - 2 * ↑NN) / 274877906944 + … ≤ … -/ obtain rfl | rfl := h <;> linarith

end
end GC

end
section

/-! Sampling from any model: prog/tail.py, prog/loop.py and prog/sample.py. -/
namespace GC
noncomputable section
open Finset Real Numerics Chance

tidy branch (f : ℕ → ℕ) (j : ℕ) : ℕ → ℕ → ℕ
  | 0, i => f i
  | n + 1, i => if j < i + 2 ^ n then branch f j n i else branch f j n (i + 2 ^ n)
tidy thr (θ : ℕ → ℕ) (c s : ℕ) : ℕ := min (θ s) (MOST (c % 16 * 16 + s))
tidy surv (t : ℕ → ℕ) : ℕ → ℕ := upTo 8796093022207 fun S s => S * (2097152 - t s) / 2097152
tidy packed (t : ℕ → ℕ) : ℕ → ℕ
  | 0 => 0
  | s + 1 => 8796093022208 * t s + surv t s
def tail (t : ℕ → ℕ) (j u : ℕ) : ℕ := bnd (branch (packed t) j 4 0) fun p => bnd (p % 8796093022208 - p % 8796093022208 * (2097152 - p / 8796093022208) / 2097152) fun W =>
  if u ≤ W then 8796093022208 * (p / 8796093022208 + 1) + W else surv t 15
def tryLane (g : ℕ → ℕ → ℕ) (d : Draw) (v n : ℕ) : ℕ := bnd (g (v % 16) (8589934592 * (v / 16) + 1)) fun r =>
  bnd (if r < 8796093022208 ∨ 8589934592 * (v / 16) + 8589934592 ≤ r % 8796093022208 then r else g (v % 16) (8589934592 * (v / 16) + randint d n 8589934592 + 1)) fun r =>
  16 * (lglo (r % 8796093022208 + 1) / 16) + if r < 8796093022208 then 0 else v % 16
tidy genFrom (g : ℕ → ℕ → ℕ → ℕ) (x : ℕ) (d : Draw) : ℕ → ℕ → ℕ → ℕ → ℕ
  | 0, c, k, u => coded c k u
  | n + 1, c, k, u => bnd (tryLane (g c) d (LANE (u % 1024)) (x + (6 - n))) fun r => if r % 16 = 0 then coded c (k + r / 16) 0 else genFrom g x d n (16 * c + r % 16) (k + r / 16) (u / 1024)
tidy cost (p : ℕ) : ℕ := if p ≤ 1 then 9223372036854775808 else lghi (p - 1) / 1048576 + 1
tidy evalFrom (g : ℕ → ℕ → ℕ → ℕ) : ℕ → ℕ → ℕ
  | 0, _ => 9223372036854775808
  | n + 1, c => cost (g (c / 16) (c % 16) (1 - c % 16) % 8796093022208) + if c / 16 = 0 then 0 else evalFrom g n (c / 16)
def loop (g : ℕ → ℕ → ℕ → ℕ) (mode x : ℕ) (d : Draw) : ℕ :=
  if mode = 16 then genFrom g x d 6 0 0 (randint d x 1152921504606846976) else if mode = 0 then evalFrom g 9 (16 * x) else g x mode 0 / 8796093022208 - 1

variable {a b c j s m n k u : ℕ} {t : ℕ → ℕ}
theorem thr_le (θ c) (l : s < 15) : thr θ c s ≤ 2048 * quota s ∧ (s + 1 < c % 16 → thr θ c s = 0) := by
  rw [thr, MOST_def, Nat.mul_add_mod_of_lt (by omega)]; /-> ⊢ min (θ s) (if (c % 16 * 16 + s) / 16 ≤ s + 1 then 2048 * quota s else 0) ≤ 2048 * quota s ∧ (s + 1 < c % 16 → min (θ s) (if (c % 16 * 16 + s) / 16 ≤ s + 1 then 2048 * quota s else 0) = 0) -/ split <;> omega
theorem thr_lt (θ c s) : thr θ c s < 262144 := by
  have : ∀ j < 16, quota j < 128 := by simp only [quota_def]; /-> ⊢ ∀ j < 16, (if j < 7 then if j < 3 then if j < 1 then 93 else if j < 2 then 77 else 76 else if j < 5 then if j < 4 then 98 else 79 else if j < 6 then 79 else 69 else if j < 11 then if j < 9 then if j < 8 then 67 else 55 else if j < 10 then 66 else 56 else if j < 13 then if j < 12 then 54 else 56 else if j < 14 then 49 else 50) < 128 -/ decide
  have := this ((c % 16 * 16 + s) % 16); rw [thr, MOST_def]; /-> this : (c % 16 * 16 + s) % 16 < 16 → quota ((c % 16 * 16 + s) % 16) < 128  ⊢ min (θ s) (if (c % 16 * 16 + s) / 16 ≤ (c % 16 * 16 + s) % 16 + 1 then 2048 * quota ((c % 16 * 16 + s) % 16) else 0) < 262144 -/ split <;> omega
theorem thr_lt' (θ c s) : (thr θ c s : ℝ) / 2097152 < 1 := by grw [thr_lt]; /-> ⊢ ↑262144 / 2097152 ≤ 1 -/ norm_num
def sv (t : ℕ → ℕ) (s : ℕ) : ℝ := ∏ i ∈ range s, (1 - t i / 2097152)
theorem sv_pos (θ c s) : 0 < sv (thr θ c) s := prod_pos (by simp [thr_lt'])
theorem sv_le (θ c s) : sv (thr θ c) s ≤ 1 := prod_le_one (by simp [(thr_lt' ..).le]) (by simp [div_nonneg])
theorem div_near (a) : (a / 2097152 : ℕ) ≤ (a / 2097152 : ℝ) ∧ (a / 2097152 : ℝ) ≤ (a / 2097152 : ℕ) + 1 := by field_simp; norm_cast; /-> ⊢ a / 2097152 * 2097152 ≤ a ∧ a ≤ 2097152 * (a / 2097152 + 1) -/ omega
theorem surv_ok (θ c s) : surv (thr θ c) s ≤ 8796093022208 * sv (thr θ c) s ∧ 8796093022208 * sv (thr θ c) s ≤ surv (thr θ c) s + (s + 1) := by
  induction s with
  --> ⊢ ↑(surv (thr θ c) 0) ≤ 8796093022208 * sv (thr θ c) 0 ∧ 8796093022208 * sv (thr θ c) 0 ≤ ↑(surv (thr θ c) 0) + (↑0 + 1)
  | zero => norm_num [surv, upTo, sv]
  | succ s ih =>
    --> ih : ↑(surv (thr θ c) s) ≤ 8796093022208 * sv (thr θ c) s ∧ 8796093022208 * sv (thr θ c) s ≤ ↑(surv (thr θ c) s) + (↑s + 1)
    --> ⊢ ↑(surv (thr θ c) (s + 1)) ≤ 8796093022208 * sv (thr θ c) (s + 1) ∧ 8796093022208 * sv (thr θ c) (s + 1) ≤ ↑(surv (thr θ c) (s + 1)) + (↑(s + 1) + 1)
    have h := div_near (surv (thr θ c) s * (2097152 - thr θ c s))
    --> h : ↑(surv (thr θ c) s * (2097152 - thr θ c s) / 2097152) ≤ ↑(surv (thr θ c) s * (2097152 - thr θ c s)) / 2097152 ∧ ↑(surv (thr θ c) s * (2097152 - thr θ c s)) / 2097152 ≤ ↑(surv (thr θ c) s * (2097152 - thr θ c s) / 2097152) + 1
    push_cast [(thr_lt θ c s).le.trans (c := 2097152) (by simp)] at h
    --> h : … ≤ ↑(surv (thr θ c) s) * (2097152 - ↑(thr θ c s)) / 2097152 ∧ ↑(surv (thr θ c) s) * (2097152 - ↑(thr θ c s)) / 2097152 ≤ …
    rw [surv, upTo, sv, prod_range_succ, ← surv, ← sv]; push_cast
    --> ⊢ ↑(surv (thr θ c) s * (2097152 - thr θ c s) / 2097152) ≤ 8796093022208 * (sv (thr θ c) s * (1 - ↑(thr θ c s) / 2097152)) ∧ 8796093022208 * (sv (thr θ c) s * (1 - ↑(thr θ c s) / 2097152)) ≤ ↑(surv (thr θ c) s * (2097152 - thr θ c s) / 2097152) + (↑s + 1 + 1)
    constructor <;> nlinarith [thr_lt' θ c s, (thr θ c s).cast_nonneg (α := ℝ)]
def wgt (t : ℕ → ℕ) : ℕ → ℕ
  | 0 => surv t 15
  | s + 1 => surv t s - surv t s * (2097152 - t s) / 2097152
theorem surv_lt (t s) : surv t s < 8796093022208 := by
  induction s; /-> ⊢ surv t 0 < 8796093022208 -/ simp [surv, upTo]
  --> a✝ : surv t n✝ < 8796093022208  ⊢ surv t (n✝ + 1) < 8796093022208
  rw [surv, upTo, ← surv]; grw [Nat.sub_le, Nat.mul_div_cancel _ (by simp)]; /-> ⊢ surv t n✝ < 8796093022208 -/ assumption
theorem wgt_lt (t j) : wgt t j < 8796093022208 := by cases j <;> rw [wgt]; /-> ⊢ surv t 15 < 8796093022208 -/ exacts [surv_lt .., Nat.sub_lt_of_lt (surv_lt ..)]
theorem wgt_le (t s) : 2097152 * wgt t (s + 1) < 2097152 + surv t s * t s := by rw [wgt, Nat.mul_sub (surv ..)]; /-> ⊢ 2097152 * (surv t s - (surv t s * 2097152 - surv t s * t s) / 2097152) < 2097152 + surv t s * t s -/ omega
theorem tail_eq (t) (l : j < 16) (h : j = 0 → 0 < u) : tail t j u = if j ≠ 0 ∧ u ≤ wgt t j then 8796093022208 * (t (j - 1) + 1) + wgt t j else wgt t 0 := by
  have e (f n i) (h : i ≤ j ∧ j < i + 2 ^ n) : branch f j n i = f j := by induction n generalizing i <;> rw [branch]; (cong 1; omega); /-> a✝ : ∀ (i : ℕ), i ≤ j ∧ j < i + 2 ^ n✝ → branch f j n✝ i = f j;  h : i ≤ j ∧ j < i + 2 ^ (n✝ + 1)  ⊢ (if j < i + 2 ^ n✝ then branch f j n✝ i else branch f j n✝ (i + 2 ^ n✝)) = f j -/ split <;> apply_assumption <;> omega
  rw [tail, e _ _ _ (by omega), bnd, bnd, wgt]; rcases j with _ | s; simp [packed, (h rfl).ne']
  --> s : ℕ;  l : s + 1 < 16;  h : s + 1 = 0 → 0 < u
  --> e : ∀ (f : ℕ → ℕ) (n i : ℕ), i ≤ s + 1 ∧ s + 1 < i + 2 ^ n → branch f (s + 1) n i = f (s + 1)
  --> ⊢ (long)
  rw [packed, Nat.mul_add_mod, Nat.mul_add_div (by simp), Nat.mod_eq_of_lt (surv_lt ..), Nat.div_eq_of_lt (surv_lt ..), wgt]; /-> ⊢ (if u ≤ surv t s - surv t s * (2097152 - (t s + 0)) / 2097152 then 8796093022208 * (t s + 0 + 1) + (surv t s - surv t s * (2097152 - (t s + 0)) / 2097152) else surv t 15) = if s + 1 ≠ 0 ∧ u ≤ surv t s - surv t s * (2097152 - t s) / 2097152 then 8796093022208 * (t (s + 1 - 1) + 1) + (surv t s - surv t s * (2097152 - t s) / 2097152) else surv t 15 -/ simp
theorem tryLane_eq (t d v n) : tryLane (tail t) d v n =
    bnd (if 8589934592 * (v / 16) + randint d n 8589934592 < wgt t (v % 16) then v % 16 else 0) fun j => 16 * (lglo (wgt t j + 1) / 16) + j := by
  have r := @randint_lt d n 8589934592; have a := wgt_lt t 0; have b := wgt_lt t (v % 16)
  --> r : 0 < 8589934592 → randint d n 8589934592 < 8589934592;  a : wgt t 0 < 8796093022208
  --> b : wgt t (v % 16) < 8796093022208
  simp only [tryLane, bnd, tail_eq t (v.mod_lt (by simp)) fun _ => Nat.succ_pos _, Nat.succ_le_iff]
  generalize randint d n _ = r, v % 16 = j, 8589934592 * (v / 16) = lo at *
  --> j lo : ℕ;  r : 0 < 8589934592 → r✝ < 8589934592;  b : wgt t j < 8796093022208  ⊢ (long)
  obtain rfl | z := eq_or_ne j 0; /-> b : wgt t 0 < 8796093022208  ⊢ (long) -/ simp [Nat.mod_eq_of_lt a]
  --> z : j ≠ 0  ⊢ (long)
  split_ifs <;> first | omega | simp only [Nat.mul_add_mod, Nat.mod_eq_of_lt, a, b]
theorem lane_sum (F : ℕ → ℝ) (n) : ∑ a ∈ range (∑ s ∈ range n, quota s), F (lane n a) = ∑ s ∈ range n, ∑ i ∈ range (quota s), F (16 * i + (s + 1)) := by
  induction n with
  --> ⊢ ∑ a ∈ range (∑ s ∈ range 0, quota s), F (lane 0 a) = ∑ s ∈ range 0, …
  | zero => rfl
  --> ih : ∑ a ∈ range (∑ s ∈ range n, quota s), F (lane n a) = ∑ s ∈ range n, ∑ i ∈ range (quota s), F (16 * i + (s + 1))
  --> ⊢ ∑ a ∈ range (∑ s ∈ range (n + 1), quota s), F (lane (n + 1) a) = ∑ s ∈ range (n + 1), …
  | succ n ih => rw [sum_range_succ_comm, sum_range_add, sum_range_succ_comm, ← ih]; /-> ⊢ ∑ x ∈ range (quota n), F (lane (n + 1) x) + ∑ x ∈ range (∑ x ∈ range n, quota x), F (lane (n + 1) (quota n + x)) = ∑ i ∈ range (quota n), F (16 * i + (n + 1)) + ∑ a ∈ range (∑ s ∈ range n, quota s), F (lane n a) -/ simp +contextual [lane_def (n + 1), mem_range.1]
theorem lane_ok (θ c) {H : ℕ → ℝ} (p : ∀ j, 0 ≤ H j) : Ex 1024 n (n + 1) (fun a d => if 8589934592 * (LANE a / 16) + randint d n 8589934592 < wgt (thr θ c) (LANE a % 16) then LANE a % 16 else 0) H
    (∑ j ∈ range 16, (wgt (thr θ c) j + if j = 0 then 1 else 0) * H j / 8796093022208) := by
  have w (s) (l : s < 15) : wgt (thr θ c) (s + 1) ≤ 8589934592 * quota s := by have := wgt_le (thr θ c) s; grw [surv_lt, (thr_le θ c l).1] at this; /-> this : 2097152 * wgt (thr θ c) (s + 1) < 2097152 + 8796093022208 * (2048 * quota s) -/ omega
  have e : 0 < 8589934592 ∧ (1024 * 8589934592 : ℕ) = (8796093022208 : ℝ) := by simp
  have S : ∑ s ∈ range 15, (wgt (thr θ c) (s + 1) : ℝ) = 8796093022208 - (wgt (thr θ c) 0 + 1) := by
    rw [sum_congr (g := fun s => (surv (thr θ c) s - surv (thr θ c) (s + 1) : ℝ)) rfl fun s _ => by rw [wgt, Nat.cast_sub (Nat.div_le_of_le_mul (by grw [Nat.sub_le, mul_comm])), surv, upTo],
      sum_range_sub' fun s => (surv _ s : ℝ), wgt, surv, upTo]; push_cast; /-> ⊢ 8796093022207 - ↑(upTo 8796093022207 (fun S s => S * (2097152 - thr θ c s) / 2097152) 15) = 8796093022208 - (↑(upTo 8796093022207 (fun S s => S * (2097152 - thr θ c s) / 2097152) 15) + 1) -/ ring
  have C : ∑ s ∈ range 15, quota s = 1024 := by simp only [quota_def]; /-> ⊢ (∑ x ∈ range 15, if x < 7 then if x < 3 then if x < 1 then 93 else if x < 2 then 77 else 76 else if x < 5 then if x < 4 then 98 else 79 else if x < 6 then 79 else 69 else if x < 11 then if x < 9 then if x < 8 then 67 else 55 else if x < 10 then 66 else 56 else if x < 13 then if x < 12 then 54 else 56 else if x < 14 then 49 else 50) = 1024 -/ rfl
  generalize 8589934592 = M, wgt _ = W at *
  --> M : ℕ;  W : ℕ → ℕ;  w : ∀ s < 15, W (s + 1) ≤ M * quota s;  e : 0 < M ∧ ↑(1024 * M) = 8796093022208
  --> S : ∑ s ∈ range 15, ↑(W (s + 1)) = 8796093022208 - (↑(W 0) + 1)
  --> ⊢ Ex 1024 n (n + 1) (fun a d => if M * (LANE a / 16) + randint d n M < W (LANE a % 16) then LANE a % 16 else 0) H (∑ j ∈ range 16, (↑(W j) + if j = 0 then 1 else 0) * H j / 8796093022208)
  let g (v r) := if M * (v / 16) + r < W (v % 16) then v % 16 else 0
  have k (a r) (l : r < M) : (a * M + r) / M = a ∧ (a * M + r) % M = r := (Nat.div_mod_unique e.1).2 ⟨by ring, l⟩
  refine (((Ex.self (n := 1024 * M) (fun r => g (LANE (r / M)) (r % M)) fun _ _ => ⟨le_rfl, p _⟩).refine (j := n) M).congr fun a _ d => ?_).le (le_of_eq ?_)
  --> a : ℕ;  x✝ : a < 1024;  d : Draw
  --> ⊢ (if … then LANE a % 16 else 0) = g (LANE ((a * M + randint d n M) / M)) ((a * M + randint d n M) % M)
  · simp only [k _ _ (randint_lt d n e.1), g]
  --> ⊢ (∑ r ∈ range (1024 * M), H (g (LANE (r / M)) (r % M))) / ↑(1024 * M) = ∑ j ∈ range 16, …
  rw [← sum_div, e.2, sum_range_add', sum_congr rfl fun a _ => sum_congr rfl fun r m => by rw [(k a r (mem_range.1 m)).1, (k a r (mem_range.1 m)).2, LANE_def], ← C,
    lane_sum fun v => ∑ r ∈ range M, H (g v r), sum_range_succ' _ 15]; cong 1
  --> ⊢ ∑ s ∈ range 15, ∑ i ∈ range (quota s), ∑ r ∈ range M, H (g (16 * i + (s + 1)) r) = ∑ k ∈ range 15, (↑(W (k + 1)) + if k + 1 = 0 then 1 else 0) * H (k + 1) + (↑(W 0) + if 0 = 0 then 1 else 0) * H 0
  rw [sum_congr (g := fun s => W (s + 1) * H (s + 1) + (M * quota s - W (s + 1)) * H 0) rfl fun s m => ?_]
  --> ⊢ ∑ s ∈ range 15, (↑(W (s + 1)) * H (s + 1) + (↑M * ↑(quota s) - ↑(W (s + 1))) * H 0) = …
  · rw [sum_add_distrib, ← sum_mul, sum_sub_distrib, ← mul_sum, ← Nat.cast_sum, C, S, ← e.2]; simp; left; /-> ⊢ ↑M * 1024 - (1024 * ↑M - (↑(W 0) + 1)) = ↑(W 0) + 1 -/ ring
  --> s : ℕ;  m : s ∈ range 15  ⊢ … = ↑(W (s + 1)) * H (s + 1) + (↑M * ↑(quota s) - ↑(W (s + 1))) * H 0
  rw [mem_range] at m; obtain ⟨k, e⟩ := exists_add_of_le (w s m)
  --> m : s < 15;  k : ℕ;  e : M * quota s = W (s + 1) + k
  simp only [g, show ∀ i, (16 * i + (s + 1)) / 16 = i ∧ (16 * i + (s + 1)) % 16 = s + 1 by omega, mul_comm M]
  --> ⊢ ∑ x ∈ range (quota s), ∑ x_1 ∈ range M, H (if x * M + x_1 < W (s + 1) then s + 1 else 0) = …
  rw [← sum_range_add' _ _ fun r => H (if r < _ then _ else _), ← Nat.cast_mul, mul_comm, e, sum_range_add]; /-> ⊢ ∑ x ∈ range (W (s + 1)), H (if x < W (s + 1) then s + 1 else 0) + ∑ x ∈ range k, H (if W (s + 1) + x < W (s + 1) then s + 1 else 0) = ↑(W (s + 1)) * H (s + 1) + (↑(W (s + 1) + k) - ↑(W (s + 1))) * H 0 -/ simp +contextual [mem_range.1]
theorem cnt_push (c i) (h : s < 15) : cnt (16 * c + (s + 1)) i = cnt c i + if i = s then 1 else 0 := by
  simp [cnt_eq, dg_push c (Nat.succ_lt_succ h), Multiset.count_cons]
theorem Ex.low {f G} {H : ℕ → ℝ} (k : ∀ r < m, Ex n a b (fun q => f (q * m + r)) G (H r)) (i : a ≤ b ∧ 0 < m := by omega) : Ex (n * m) a b f G ((∑ r ∈ range m, H r) / m) :=
  ((Ex.self (a := a) (b := a) id (G := fun r => H (r % m)) fun r h => by simp [Nat.mod_eq_of_lt h, (k r h).nonneg]).split (Split.div n m rfl).symm
    (fun r q => f (q * m + r % m)) fun w => k _ (w.mod_lt i.2)).congr (by simp [Nat.div_add_mod'])

def target (κ : ℕ → ℕ) (w : ℕ) : ℝ := if ∀ s < 15, cnt (w % 16777216) s = κ s then exp ((w / 16777216 : ℕ) / 17179869184) else 0
theorem target_coded (κ) (l : c < 16777216) : target κ (coded c k u) ≤ if ∀ s < 15, cnt c s = κ s then exp (k / 18014398509481984) else 0 := by
  rw [target, coded_def, Nat.add_mul_mod_self_left, Nat.mod_eq_of_lt l]; split; swap; /-> h✝ : ¬∀ s < 15, cnt c s = κ s  ⊢ 0 ≤ 0 -/ rfl
  --> h✝ : ∀ s < 15, cnt c s = κ s
  --> ⊢ rexp (↑((c + 16777216 * (k / 1048576)) / 16777216) / 17179869184) ≤ rexp (↑k / 18014398509481984)
  grw [exp_le_exp, div_le_div_iff₀ (by simp) (by simp), Nat.add_mul_div_left _ _ (by simp), Nat.div_eq_of_lt l, zero_add, Nat.cast_div_le]; push_cast; /-> ⊢ ↑k / 1048576 * 18014398509481984 ≤ ↑k * 17179869184 -/ linarith

section
variable (θ : ℕ → ℕ → ℕ) (κ : ℕ → ℕ) (n)
abbrev Begins (c : ℕ) : Prop := ∀ s < 15, cnt c s ≤ κ s ∧ (s + 1 < c % 16 → cnt c s = κ s)
theorem genFrom_ok [Ok] (l : m ≤ 6) (h : c < 16 ^ (6 - m)) :
    Ex (1024 ^ m) (n + (7 - m)) (n + 7) (fun u d => genFrom (fun c => tail (thr (θ c) c)) n d m c k u) (target κ) (if Begins κ c then exp (k / 18014398509481984) else 0) := by
  induction m generalizing c k with
  | zero =>
    --> l : 0 ≤ 6;  h : c < 16 ^ (6 - 0)
    --> ⊢ Ex (1024 ^ 0) (n + (7 - 0)) (n + 7) (fun u d => genFrom (fun c => tail (thr (θ c) c)) n d 0 c k u) (target κ) …
    refine (Ex.pure ((target_coded (k := k) (u := 0) κ h).trans ?_) (by positivity)).congr (by simp [genFrom, coded_def])
    --> ⊢ (if ∀ s < 15, cnt c s = κ s then rexp (↑k / 18014398509481984) else 0) ≤ if Begins κ c then rexp (↑k / 18014398509481984) else 0
    split; simp +contextual [Begins, *]; /-> h✝ : ¬∀ s < 15, cnt c s = κ s  ⊢ 0 ≤ if Begins κ c then rexp (↑k / 18014398509481984) else 0 -/ positivity
  | succ m ih => ?_
  --> ih : ∀ {c k : ℕ}, m ≤ 6 → c < 16 ^ (6 - m) → Ex (1024 ^ m) (n + (7 - m)) (n + 7) (fun u d => genFrom (fun c => tail (thr (θ c) c)) n d m c k u) (target κ) (if Begins κ c then rexp (↑k / 18014398509481984) else 0)
  --> l : m + 1 ≤ 6;  h : c < 16 ^ (6 - (m + 1))
  --> ⊢ Ex (1024 ^ (m + 1)) (n + (7 - (m + 1))) (n + 7) (fun u d => genFrom (fun c => tail (thr (θ c) c)) n d (m + 1) c k u) (target κ) …
  let G (j) := if j = 0 then ∀ s < 15, cnt c s = κ s else Begins κ (16 * c + j)
  let K (j) := k + lglo (wgt (thr (θ c) c) j + 1) / 16
  have c6 : 16 * c + 15 < 16 ^ (6 - m) ∧ c < 16777216 := by have : m < 6 := l; interval_cases m <;> omega
  refine (((lane_ok (n := n + (6 - m)) (θ c) c (H := fun j => if G (j % 16) then exp (K (j % 16) / 18014398509481984) else 0) fun _ => by positivity).split (Split.div _ 1024 (pow_succ ..)).symm
    (fun j u d => if j % 16 = 0 then coded c (K (j % 16)) 0 else genFrom (fun c => tail (thr (θ c) c)) n d m (16 * c + j % 16) (K (j % 16)) u) fun j => ?_).congr fun u _ d => ?_).le ?_
  --> j : ℕ
  --> ⊢ Ex (1024 ^ m) (n + (6 - m) + 1) (n + 7) (fun u d => if j % 16 = 0 then coded c (K (j % 16)) 0 else genFrom (fun c => tail (thr (θ c) c)) n d m (16 * c + j % 16) (K (j % 16)) u) (target κ) (if G (j % 16) then rexp (↑(K (j % 16)) / 18014398509481984) else 0)
  · by_cases z : j % 16 = 0 <;> simp only [z, G, if_true, if_false]
    --> z : j % 16 = 0
    --> ⊢ Ex (1024 ^ m) (n + (6 - m) + 1) (n + 7) (fun u d => coded c (K 0) 0) (target κ) (if ∀ s < 15, cnt c s = κ s then rexp (↑(K 0) / 18014398509481984) else 0)
    exacts [.pure (target_coded κ c6.2) (by positivity), (ih (by omega) (by omega)).wide]
  --> u : ℕ;  x✝ : u < 1024 ^ (m + 1);  d : Draw  ⊢ (long)
  · rw [genFrom, tryLane_eq]; beta_reduce; generalize e : ite (_ < wgt ..) _ 0 = j
    --> j : ℕ
    --> e : (if 8589934592 * (LANE (u % 1024) / 16) + randint d (n + (6 - m)) 8589934592 < wgt (thr (θ c) c) (LANE (u % 1024) % 16) then LANE (u % 1024) % 16 else 0) = j
    --> ⊢ (bnd (bnd j fun j => 16 * (lglo (wgt (thr (θ c) c) j + 1) / 16) + j) fun r => if r % 16 = 0 then coded c (k + r / 16) 0 else genFrom (fun c => tail (thr (θ c) c)) n d m (16 * c + r % 16) (k + r / 16) (u / 1024)) = if j % 16 = 0 then coded c (K (j % 16)) 0 else genFrom (fun c => tail (thr (θ c) c)) n d m (16 * c + j % 16) (K (j % 16)) (u / 1024)
    have l : j < 16 := by split at e <;> omega
    simp only [bnd, K, Nat.mul_add_mod, Nat.mod_eq_of_lt l, show ∀ a, (16 * a + j) / 16 = a by omega]
  --> ⊢ ∑ j ∈ range 16, ((↑(wgt (thr (θ c) c) j) + if j = 0 then 1 else 0) * if G (j % 16) then rexp (↑(K (j % 16)) / 18014398509481984) else 0) / 8796093022208 ≤ if Begins κ c then rexp (↑k / 18014398509481984) else 0
  have g (j) (l : j < 16) (h : G j) (s) (i : s < 15) : cnt c s ≤ κ s ∧ (j = 0 ∨ s + 1 < j → cnt c s = κ s) ∧ (j = s + 1 → cnt c s < κ s) := by
    rcases j with _ | j; /-> l : 0 < 16;  h : G 0  ⊢ cnt c s ≤ κ s ∧ (0 = 0 ∨ s + 1 < 0 → cnt c s = κ s) ∧ (0 = s + 1 → cnt c s < κ s) -/ simp [h s i]
    --> l : j + 1 < 16;  h : G (j + 1)
    --> ⊢ cnt c s ≤ κ s ∧ (j + 1 = 0 ∨ s + 1 < j + 1 → cnt c s = κ s) ∧ (j + 1 = s + 1 → cnt c s < κ s)
    have := h s i; rw [cnt_push _ _ (by omega)] at this; /-> this : (cnt c s + if s = j then 1 else 0) ≤ κ s ∧ (s + 1 < (16 * c + (j + 1)) % 16 → (cnt c s + if s = j then 1 else 0) = κ s) -/ split at this <;> omega
  simp +contextual only [Nat.mod_eq_of_lt, mem_range.1]
  --> ⊢ ∑ x ∈ range 16, ((↑(wgt (thr (θ c) c) x) + if x = 0 then 1 else 0) * if G x then rexp (↑(K x) / 18014398509481984) else 0) / 8796093022208 ≤ …
  by_cases! e : ∀ j < 16, ¬G j; rw [sum_eq_zero (by simp +contextual [e])]; /-> e : ∀ j < 16, ¬G j  ⊢ 0 ≤ if Begins κ c then rexp (↑k / 18014398509481984) else 0 -/ positivity
  --> e : ∃ j < 16, G j
  obtain ⟨j, l, e⟩ := e
  --> j : ℕ;  l : j < 16;  e : G j
  rw [sum_eq_single_of_mem j (mem_range.2 l) fun i m n => by rw [if_neg (c := G i) fun a => by have m := mem_range.1 m; have := g i m a (i - 1); have := g i m a (j - 1); have := g j l e (i - 1); have := g j l e (j - 1); omega]; simp, if_pos e]
  --> ⊢ (↑(wgt (thr (θ c) c) j) + if j = 0 then 1 else 0) * rexp (↑(K j) / 18014398509481984) / 8796093022208 ≤ …
  by_cases b : Begins κ c
  --> b : Begins κ c
  · have w := wgt_lt (thr (θ c) c) j; unfold K; generalize wgt _ j = W at w
    --> W : ℕ;  w : W < 8796093022208
    --> ⊢ (↑W + if j = 0 then 1 else 0) * rexp (↑(k + lglo (W + 1) / 16) / 18014398509481984) / 8796093022208 ≤ …
    grw [if_pos b, ite_le_one le_rfl zero_le_one, mul_div_right_comm, lglo_ok (p := W + 1) (x := (W + 1) / _) (div_le_one_of_le₀ (mod_cast w) (by simp)) (by push_cast; linarith), ← exp_add, exp_le_exp, Nat.cast_add, Nat.cast_div_le]
    --> ⊢ -(↑(lglo (W + 1)) / 288230376151711744) + (↑k + ↑(lglo (W + 1)) / ↑16) / 18014398509481984 ≤ ↑k / 18014398509481984
    push_cast; /-> ⊢ … + (↑k + ↑(lglo (W + 1)) / 16) / 18014398509481984 ≤ ↑k / 18014398509481984 -/ linarith
  --> b : ¬Begins κ c
  obtain ⟨s, rfl, z⟩ : ∃ s, j = s + 1 ∧ s + 1 < c % 16 := ⟨j - 1, by_contra fun z => b fun s i => by have := g j l e s i; /-> z : ¬(j = j - 1 + 1 ∧ j - 1 + 1 < c % 16);  s : ℕ;  i : s < 15;  this : cnt c s ≤ κ s ∧ (j = 0 ∨ s + 1 < j → cnt c s = κ s) ∧ (j = s + 1 → cnt c s < κ s)  ⊢ cnt c s ≤ κ s ∧ (s + 1 < c % 16 → cnt c s = κ s) -/ omega⟩
  --> ⊢ (↑(wgt (thr (θ c) c) (s + 1)) + if s + 1 = 0 then 1 else 0) * rexp (↑(K (s + 1)) / 18014398509481984) / 8796093022208 ≤ …
  have := wgt_le (thr (θ c) c) s; rw [(thr_le _ _ (by omega)).2 z] at this; /-> this : 2097152 * wgt (thr (θ c) c) (s + 1) < 2097152 + surv (thr (θ c) c) s * 0 -/ simp [b, show wgt (thr (θ c) c) (s + 1) = 0 by omega]

abbrev netOf := loop fun c => tail (thr (θ c) c)
theorem gen_ok [Ok] : Ex1 n (n + 128) (netOf θ 16 n) (target κ) 1 :=
  (((genFrom_ok n θ κ (c := 0) (k := 0) le_rfl one_pos).draw (a := n) (j := n)).wide.le (by split <;> simp)).congr fun _ _ _ => if_pos rfl

theorem ms_bind {f : Draw → ℕ} (h : Measurable f) (g : ℕ → Draw → ℕ) (k : ∀ w, Measurable (g w)) : Measurable fun d => g (f d) d :=
  (measurable_from_prod_countable_right (f := fun p : ℕ × Draw => g p.1 p.2) k).comp (h.prodMk measurable_id)
theorem gen_ms : Measurable (netOf θ 16 n) := by
  suffices ∀ g f c k u, Measurable (genFrom g n · f c k u) by
    --> this : ∀ (g : ℕ → ℕ → ℕ → ℕ) (f c k u : ℕ), Measurable fun x => genFrom g n x f c k u
    unfold netOf loop; simp only [if_true]; /-> ⊢ Measurable fun d => genFrom (fun c => tail (thr (θ c) c)) n d 6 0 0 (randint d n 1152921504606846976) -/ exact ms_bind (measurable_randint n _) _ (this _ 6 0 0)
  intro g f; induction f <;> intro c k u; /-> g : ℕ → ℕ → ℕ → ℕ;  c k u : ℕ  ⊢ Measurable fun x => genFrom g n x 0 c k u -/ exact measurable_const
  --> g : ℕ → ℕ → ℕ → ℕ;  a✝ : ∀ (c k u : ℕ), Measurable fun x => genFrom g n x n✝ c k u;  c k u : ℕ
  --> ⊢ Measurable fun x => genFrom g n x (n✝ + 1) c k u
  rename_i f ih; simp only [genFrom]
  --> f : ℕ;  ih : ∀ (c k u : ℕ), Measurable fun x => genFrom g n x f c k u
  --> ⊢ Measurable fun x => bnd (tryLane (g c) x (LANE (u % 1024)) (n + (6 - f))) fun r => if r % 16 = 0 then coded c (k + r / 16) 0 else genFrom g n x f (16 * c + r % 16) (k + r / 16) (u / 1024)
  apply ms_bind (f := fun d => tryLane (g c) d _ _) (g := fun r d => bnd r fun r => if r % 16 = 0 then coded c (k + r / 16) 0 else genFrom g n d f (16 * c + r % 16) (k + r / 16) (u / 1024))
  swap; /-> ⊢ ∀ (w : ℕ), Measurable fun d => bnd w fun r => if r % 16 = 0 then coded c (k + r / 16) 0 else genFrom g n d f (16 * c + r % 16) (k + r / 16) (u / 1024) -/ exact fun r => .ite (.const _) measurable_const (ih _ _ _)
  --> ⊢ Measurable fun d => tryLane (g c) d (LANE (u % 1024)) (n + (6 - f))
  unfold tryLane bnd
  exact .comp (g := fun r => 16 * (lglo (r % _ + 1) / 16) + if r < _ then 0 else _) .of_discrete (.ite (.const _) measurable_const (.comp (g := g c _) .of_discrete (by fun_prop)))
end

structure Model where
  (E R B : ℕ)
  aux : (ℕ → ℕ) → ℕ → ℕ
  net : (ℕ → ℕ) → ℕ → ℕ → Draw → ℕ
  same : (ℕ → ℕ) → (ℕ → ℕ) → ℕ
  size : 0 < E ∧ 0 < R ∧ R + B ≤ 2097152
  net_eq : ∀ v, ∃ θ, net v = netOf θ
  same_eq : ∀ v w, same v w = 1 → net v = net w
theorem net_of {f} (g) (e : ∀ m x d, f m x d = loop g m x d) (h : ∀ c, ∃ θ, ∀ j u, g c j u = tail (thr θ c) j u) : ∃ θ, f = netOf θ := by
  choose θ h using h; /-> θ : ℕ → ℕ → ℕ;  h : ∀ (c j u : ℕ), g c j u = tail (thr (θ c) c) j u -/ exact ⟨θ, (funext₃ e).trans (congrArg loop (by ext; /-> x✝² x✝¹ x✝ : ℕ  ⊢ g x✝² x✝¹ x✝ = tail (thr (θ x✝²) x✝²) x✝¹ x✝ -/ apply h))⟩
tidy nth : List ℕ → ℕ → ℕ
  | [], _ => 0
  | a :: _, 0 => a
  | _ :: l, n + 1 => nth l n
open Lean in
elab "thresholds% " e:term:max : term => do
  let e ← Elab.Term.elabTermAndSynthesize e none
  Meta.mkListLit (.const ``Nat []) (← (List.range 15).mapM fun s => return (← findLet (.mkSimple s!"t{s}") 1000000 e #[]).getArg! 2)
tidy past (f : ℕ → ℕ) (T i : ℕ) : ℕ := if i < T then f i else 0
theorem canon_congr (h : ∀ i < s, cnt c i = cnt b i) : canon c s = canon b s := by
  induction s <;> rw [canon_def, canon_def b] <;> simp_all [Nat.forall_lt_succ_right, -Order.lt_add_one_iff]
theorem mem_capS {η : Multiset Site} : η ∈ capS Site 8 ↔ ∀ y, η.count y ≤ 8 := by simp [capS, Multiset.le_iff_count]
theorem sum_wt (v S) {H} (b : Bdd H) (p : ∀ η, 0 ≤ H η) : ∑ η ∈ S, wt v η * H η ≤ LP (fun _ => zz) fun η => W v η * H η := by
  refine le_trans ?_ (LP_mono (F := fun η => if η ∈ S then W v η * H η else 0) (fun _ => zz_pos.le) fun η => by split_ifs <;> simp [W_pos, p])
  --> ⊢ ∑ η ∈ S, wt v η * H η ≤ LP (fun x => zz) fun η => if η ∈ S then W v η * H η else 0
  rw [LP_finite (S := S)] <;> simp +contextual [wt, mul_assoc]
theorem wealth_le {W F : ℕ → ℝ} {x} (h : ∀ j, W j = if j = 0 then 1 else if x ≤ W (j - 1) then W (j - 1) else W (j - 1) * ∏ i ∈ range (t (j - 1)), F (∑ k ∈ range (j - 1), t k + i))
    (n) (l : x ≤ W n) : ∃ m ≤ ∑ k ∈ range n, t k, x ≤ ∏ i ∈ range m, F i := by
  contrapose! l; refine lt_of_eq_of_lt ?_ (l _ le_rfl)
  --> l : ∀ m ≤ ∑ k ∈ range n, t k, ∏ i ∈ range m, F i < x  ⊢ W n = ∏ i ∈ range (∑ k ∈ range n, t k), F i
  induction n <;> rw [h]; /-> l : ∀ m ≤ ∑ k ∈ range 0, t k, ∏ i ∈ range m, F i < x  ⊢ (if 0 = 0 then 1 else if x ≤ W (0 - 1) then W (0 - 1) else W (0 - 1) * ∏ i ∈ range (t (0 - 1)), F (∑ k ∈ range (0 - 1), t k + i)) = ∏ i ∈ range (∑ k ∈ range 0, t k), F i -/ simp
  --> a✝ : (∀ m ≤ ∑ k ∈ range n✝, t k, ∏ i ∈ range m, F i < x) → W n✝ = ∏ i ∈ range (∑ k ∈ range n✝, t k), F i
  --> l : ∀ m ≤ ∑ k ∈ range (n✝ + 1), t k, ∏ i ∈ range m, F i < x
  --> ⊢ (if n✝ + 1 = 0 then 1 else if x ≤ W (n✝ + 1 - 1) then W (n✝ + 1 - 1) else W (n✝ + 1 - 1) * ∏ i ∈ range (t (n✝ + 1 - 1)), F (∑ k ∈ range (n✝ + 1 - 1), t k + i)) = ∏ i ∈ range (∑ k ∈ range (n✝ + 1), t k), F i
  rename_i n ih; rw [sum_range_succ] at l ⊢
  --> ih : (∀ m ≤ ∑ k ∈ range n, t k, ∏ i ∈ range m, F i < x) → W n = ∏ i ∈ range (∑ k ∈ range n, t k), F i
  --> l : ∀ m ≤ ∑ x ∈ range n, t x + t n, ∏ i ∈ range m, F i < x
  --> ⊢ (if n + 1 = 0 then 1 else if x ≤ W (n + 1 - 1) then W (n + 1 - 1) else W (n + 1 - 1) * ∏ i ∈ range (t (n + 1 - 1)), F (∑ k ∈ range (n + 1 - 1), t k + i)) = ∏ i ∈ range (∑ x ∈ range n, t x + t n), F i
  rw [if_neg n.succ_ne_zero, Nat.add_sub_cancel, ih fun m _ => l m (by omega), if_neg (l _ (by simp)).not_ge, prod_range_add]

namespace Model
variable (M : Model) {f w w' first : ℕ → ℕ} {main : ℕ → ℕ → ℕ} {T t : ℕ}
tidy view (f : ℕ → ℕ) (T c : ℕ) : ℕ := past f T (max (T - 1) (M.E * M.R - 1) - c % (M.E * M.R))
tidy out (f : ℕ → ℕ) (t : ℕ) : ℕ := f (M.E * (M.R + t))
def Tab (f first : ℕ → ℕ) (main : ℕ → ℕ → ℕ) : Prop := ∀ T, f T = if T < M.E * M.R then 0 else if T % M.E ≠ 0 then M.aux (M.view f T) (T % M.E) else
  if T / M.E - M.R < M.R then first (T / M.E - M.R) else main (T / M.E - M.R - M.R) T
def shf (v : ℕ → ℕ) (w c : ℕ) : ℕ := if c % (M.E * M.R) = 0 then w else v (c % (M.E * M.R) - 1)
def push (v : ℕ → ℕ) (w : ℕ) (n := M.E - 1) : ℕ → ℕ := n.rec (M.shf v w) fun j v => M.shf v (M.aux v (j + 1))
def run (w : ℕ → ℕ) : ℕ → ℕ → ℕ
  | 0 => 0
  | t + 1 => M.push (run w t) (w t)
theorem run_congr (h : ∀ i < t, w i = w' i) : M.run w t = M.run w' t := by
  induction t <;> simp_all [run, Nat.forall_lt_succ_right, -Order.lt_add_one_iff]
theorem view_succ (h : M.E * M.R ≤ T) : M.view f (T + 1) = M.shf (M.view f T) (f T) := by
  ext c; have l := c.mod_lt (mul_pos M.size.1 M.size.2.1)
  --> c : ℕ;  l : c % (M.E * M.R) < M.E * M.R  ⊢ M.view f (T + 1) c = M.shf (M.view f T) (f T) c
  simp only [shf, view, past, Nat.mod_eq_of_lt (Nat.sub_lt_of_lt l)]; /-> ⊢ (if max (T + 1 - 1) (M.E * M.R - 1) - c % (M.E * M.R) < T + 1 then f (max (T + 1 - 1) (M.E * M.R - 1) - c % (M.E * M.R)) else 0) = if c % (M.E * M.R) = 0 then f T else if max (T - 1) (M.E * M.R - 1) - (c % (M.E * M.R) - 1) < T then f (max (T - 1) (M.E * M.R - 1) - (c % (M.E * M.R) - 1)) else 0 -/ split_ifs <;> first | omega | exact congrArg f (by omega)
variable {M}
theorem Tab.run (h : M.Tab f first main) (t) : M.view f (M.E * (M.R + t)) = M.run (M.out f) t := by
  have := M.size.1
  --> this : 0 < M.E
  induction t with
  --> ⊢ M.view f (M.E * (M.R + 0)) = M.run (M.out f) 0
  | zero => exact funext fun _ => ite_eq_right_iff.2 fun l => (h _).trans (if_pos l)
  | succ t ih =>
    --> ih : M.view f (M.E * (M.R + t)) = M.run (M.out f) t
    --> ⊢ M.view f (M.E * (M.R + (t + 1))) = M.run (M.out f) (t + 1)
    suffices ∀ j < M.E, M.view f (M.E * (M.R + t) + j + 1) = M.push (M.view f (M.E * (M.R + t))) (M.out f t) j by
      --> this : ∀ j < M.E, M.view f (M.E * (M.R + t) + j + 1) = M.push (M.view f (M.E * (M.R + t))) (M.out f t) j
      rw [Model.run, ← ih, ← this _ (by omega)]; cong 1; simp only [mul_add]; /-> ⊢ M.E * M.R + (M.E * t + M.E * 1) = M.E * M.R + M.E * t + (M.E - 1) + 1 -/ omega
    intro j l; induction j <;> rw [view_succ _ (by rw [mul_add]; omega)]; /-> l : 0 < M.E  ⊢ M.shf (M.view f (M.E * (M.R + t))) (f (M.E * (M.R + t))) = M.push (M.view f (M.E * (M.R + t))) (M.out f t) 0 -/ rfl
    --> a✝ : n✝ < M.E → M.view f (M.E * (M.R + t) + n✝ + 1) = M.push (M.view f (M.E * (M.R + t))) (M.out f t) n✝
    --> l : n✝ + 1 < M.E
    --> ⊢ M.shf (M.view f (M.E * (M.R + t) + (n✝ + 1))) (f (M.E * (M.R + t) + (n✝ + 1))) = M.push (M.view f (M.E * (M.R + t))) (M.out f t) (n✝ + 1)
    rename_i j ih; rw [h, if_neg (by rw [mul_add]; omega), Nat.mul_add_mod, Nat.mod_eq_of_lt l, ← add_assoc, ih (by omega)]; rfl
theorem Tab.out (h : M.Tab f first main) (t) : M.out f t = if t < M.R then first t else main (t - M.R) (M.E * (M.R + t)) := by
  rw [Model.out, h]; /-> ⊢ (if M.E * (M.R + t) < M.E * M.R then 0 else if M.E * (M.R + t) % M.E ≠ 0 then M.aux (M.view f (M.E * (M.R + t))) (M.E * (M.R + t) % M.E) else if M.E * (M.R + t) / M.E - M.R < M.R then first (M.E * (M.R + t) / M.E - M.R) else main (M.E * (M.R + t) / M.E - M.R - M.R) (M.E * (M.R + t))) = … -/ simp [M.size.1]

variable {f first : Draw → ℕ → ℕ}
abbrev Gen (M : Model) (f first : Draw → ℕ → ℕ) (n : ℕ) : Prop := ∀ d, M.Tab (f d) (first d) fun t T => M.net (M.view (f d) T) 16 (128 * (n + t)) d
theorem Gen.ms (h : M.Gen f first n) (k : ∀ t, Measurable (first · t)) (t) : Measurable fun d => M.out (f d) t := by
  let P (t) := ∀ g : _ → Draw → ℕ, (∀ v, Measurable (g v)) → Measurable fun d => g (M.run (M.out (f d)) t) d
  have a (t) (p : P t) : Measurable fun d => M.out (f d) t := by
    simp only [(h _).out t, (h _).run]; /-> ⊢ Measurable fun d => if t < M.R then first d t else M.net (M.run (M.out (f d)) t) 16 (128 * (n + (t - M.R))) d -/ exact .ite (.const _) (k t) (p (M.net · 16 _) fun v => (M.net_eq v).elim fun θ e => e ▸ gen_ms _ θ)
  refine a t ?_; induction t with
  --> ⊢ P 0
  | zero => exact fun g m => m 0
  --> ih : P t  ⊢ P (t + 1)
  | succ t ih => exact fun g m => ms_bind (a t ih) (fun w d => g (M.push _ w) d) fun w => ih (fun v => g (M.push v w)) fun _ => m _

variable (M)
tidy codes (w : ℕ → ℕ) (t : ℕ) : ℕ := w (M.R + t % NN) % 16777216
def weight (w : ℕ → ℕ) : ℝ := if ∀ t < M.R, w t = canon (w (M.R + (NN - M.R + t)) % 16777216) 15 then exp ((∑ t ∈ range NN, w (M.R + t) / 16777216 : ℕ) / 17179869184) else 0
theorem weight_nonneg (w) : 0 ≤ M.weight w := by unfold weight; /-> ⊢ 0 ≤ if ∀ t < M.R, w t = canon (w (M.R + (NN - M.R + t)) % 16777216) 15 then rexp (↑(∑ t ∈ range NN, w (M.R + t) / 16777216) / 17179869184) else 0 -/ positivity
theorem codes_ok (w) : Codes (M.codes w) := ⟨by simp [codes], fun _ => by unfold codes; /-> ⊢ w (M.R + x✝ % NN) % 16777216 < 4294967296 -/ omega⟩
variable {M} [Ok]
theorem _root_.GC.Codes.count (X : Codes w) : ∀ y, (cfg w).count y ≤ 8 := site_ind fun t _ s l => by grw [count_cfg _ _ l, cnt_eq, Multiset.count_le_card, dg_card (X.lt _)]
theorem Gen.mean (h : M.Gen f first 0) (η) : Mean 0 (128 * NN) (fun d => cfg (M.codes (M.out (f d))) = η) (fun d => M.weight (M.out (f d))) 1 := by
  have a (t) (l : t ≤ NN) (v) : Mean (128 * t) (128 * NN) (fun d => M.run (M.out (f d)) (M.R + t) = v)
      (fun d => ∏ i ∈ Ico t NN, target (fun s => η.count (site i s)) (M.out (f d) (M.R + i))) 1 := by
    induction l using Nat.decreasingInduction generalizing v with
    --> ⊢ Mean (128 * NN) (128 * NN) (fun d => M.run (M.out (f d)) (M.R + NN) = v) (fun d => ∏ i ∈ Ico NN NN, …) 1
    | self => exact .const (by simp) (by simp)
    | of_succ t l ih =>
      --> l : t < NN
      --> ih : ∀ (v : ℕ → ℕ), Mean (128 * (t + 1)) (128 * NN) (fun d => M.run (M.out (f d)) (M.R + (t + 1)) = v) (fun d => ∏ i ∈ Ico (t + 1) NN, target (fun s => Multiset.count (site i s) η) (M.out (f d) (M.R + i))) 1
      obtain ⟨θ, e⟩ := M.net_eq v
      --> θ : ℕ → ℕ → ℕ;  e : M.net v = netOf θ
      refine (gen_ok (128 * t) θ fun s => η.count (site t s)).mean fun w => (((ih (M.push v w)).smul (by unfold target; positivity)).le (mul_one _).le).mono fun d ⟨a, b⟩ => ?_
      --> w : ℕ;  d : Draw;  x✝ : M.run (M.out (f d)) (M.R + t) = v ∧ netOf θ 16 (128 * t) d = w
      --> a : M.run (M.out (f d)) (M.R + t) = v;  b : netOf θ 16 (128 * t) d = w
      --> ⊢ M.run (M.out (f d)) (M.R + (t + 1)) = M.push v w ∧ … ≤ target (fun s => Multiset.count (site t s) η) w * ∏ i ∈ Ico (t + 1) NN, target (fun s => Multiset.count (site i s) η) (M.out (f d) (M.R + i))
      have : M.out (f d) (M.R + t) = w := by simp [(h d).out, (h d).run, a, e, b]
      rw [prod_eq_prod_Ico_succ_bot l, ← add_assoc, run, a, this]; /-> ⊢ M.push v w = M.push v w ∧ … * ∏ k ∈ Ico (t + 1) NN, target (fun s => Multiset.count (site k s) η) (M.out (f d) (M.R + k)) ≤ target (fun s => Multiset.count (site t s) η) w * … -/ simp
  have c {x} (e : cfg (M.codes x) = η) {t} (l : t < NN) (s) (k : s < 15) : cnt (x (M.R + t) % 16777216) s = η.count (site t s) := by
    simp [← e, count_cfg _ _ k, codes, Nat.mod_eq_of_lt l]
  by_cases! e : ∃ x, cfg (M.codes x) = η; swap; /-> e : ∀ (x : ℕ → ℕ), cfg (M.codes x) ≠ η -/ exact .const (by simp) (by simp [e])
  --> e : ∃ x, cfg (M.codes x) = η
  obtain ⟨x, e⟩ := e
  --> x : ℕ → ℕ;  e : cfg (M.codes x) = η
  refine (a 0 (by simp) (M.run (fun t => canon (x (M.R + (NN - M.R + t)) % 16777216) 15) M.R)).mono' fun d k p => ?_
  --> d : Draw;  k : cfg (M.codes (M.out (f d))) = η;  p : 0 < M.weight (M.out (f d))
  --> ⊢ M.run (M.out (f d)) (M.R + 0) = M.run (fun t => canon (x (M.R + (NN - M.R + t)) % 16777216) 15) M.R ∧ M.weight (M.out (f d)) ≤ ∏ i ∈ Ico 0 NN, target (fun s => Multiset.count (site i s) η) (M.out (f d) (M.R + i))
  unfold weight at *; split_ifs at p ⊢ with q; swap; /-> q : ¬∀ t < M.R, M.out (f d) t = canon (M.out (f d) (M.R + (NN - M.R + t)) % 16777216) 15;  p : 0 < 0  ⊢ M.run (M.out (f d)) (M.R + 0) = M.run (fun t => canon (x (M.R + (NN - M.R + t)) % 16777216) 15) M.R ∧ 0 ≤ ∏ i ∈ Ico 0 NN, target (fun s => Multiset.count (site i s) η) (M.out (f d) (M.R + i)) -/ simp at p
  --> q : ∀ t < M.R, M.out (f d) t = canon (M.out (f d) (M.R + (NN - M.R + t)) % 16777216) 15
  --> p : 0 < rexp (↑(∑ t ∈ range NN, M.out (f d) (M.R + t) / 16777216) / 17179869184)
  --> ⊢ … ∧ rexp (↑(∑ t ∈ range NN, M.out (f d) (M.R + t) / 16777216) / 17179869184) ≤ …
  refine ⟨M.run_congr fun t l => (q t l).trans (canon_congr fun s i => ?_), ?_⟩
  --> t : ℕ;  l : t < M.R + 0;  s : ℕ;  i : s < 15
  --> ⊢ cnt (M.out (f d) (M.R + (NN - M.R + t)) % 16777216) s = cnt (x (M.R + (NN - M.R + t)) % 16777216) s
  · have := M.size; /-> this : 0 < M.E ∧ 0 < M.R ∧ M.R + M.B ≤ 2097152 -/ rw [c e _ s i, c k _ s i] <;> nomega
  --> ⊢ rexp (↑(∑ t ∈ range NN, M.out (f d) (M.R + t) / 16777216) / 17179869184) ≤ ∏ i ∈ Ico 0 NN, target (fun s => Multiset.count (site i s) η) (M.out (f d) (M.R + i))
  · rw [Nat.cast_sum, sum_div, exp_sum, range_eq_Ico]; /-> ⊢ ∏ x ∈ Ico 0 NN, rexp (↑(M.out (f d) (M.R + x) / 16777216) / 17179869184) ≤ … -/ exact (prod_congr rfl fun t m => if_pos (c k (mem_Ico.1 m).2)).ge
theorem Gen.sum (h : M.Gen f first 0) (v) {H} (b : Bdd H) (p : ∀ η, 0 ≤ H η) :
    Mean 0 (128 * NN) ⊤ (fun d => M.weight (M.out (f d)) * (wt v * H) (cfg (M.codes (M.out (f d))))) (LP (fun _ => zz) fun η => W v η * H η) :=
  (Mean.sum (capS Site 8) (fun d => cfg (M.codes (M.out (f d)))) (fun _ _ => mem_capS.2 (M.codes_ok _).count) fun η =>
    ((h.mean η).smul (mul_nonneg (wt_pos v η).le (p η))).mono (by simp +contextual [mul_comm])).le (by simpa using sum_wt v _ b p)

omit [Ok] in
theorem cond {w : Draw → ℕ → ℕ} (m : ∀ t, Measurable (w · t)) {F : Draw → ℝ} (H : ℝ → (ℕ → ℕ) → ℝ) {X} (h : Mean a b ⊤ (fun d => H (M.weight (w d)) (M.codes (w d))) X)
    (k : ∀ r ≥ 0, ∀ x, Codes x → Mean 1 c (fun d => M.weight (w (part d 0)) = r ∧ M.codes (w (part d 0)) = x) F (H r x)) (i : 1 ≤ c := by omega) : Mean 0 c ⊤ F X := by
  let E (y : Fin (M.R + NN) → ℕ) (t) := if h : t < M.R + NN then y ⟨t, h⟩ else 0
  have e (y : ℕ → ℕ) : M.weight (E (y ·)) = M.weight y ∧ M.codes (E (y ·)) = M.codes y := by
    have e (t) (h : t < M.R + NN) : E (y ·) t = y t := dif_pos h
    have := M.size; have := NN_eq
    --> this✝ : 0 < M.E ∧ 0 < M.R ∧ M.R + M.B ≤ 2097152;  this : NN = 2097152
    exact ⟨if_congr (forall₂_congr fun t l => by rw [e, e] <;> omega) (by simp +contextual [e, mem_range.1]) rfl, funext fun t => by rw [codes, codes, e]; /-> t : ℕ  ⊢ M.R + t % NN < M.R + NN -/ nomega⟩
  simpa using Mean.cond (A := ⊤) (F := F) (G := fun _ => 1) (f := fun d (t : Fin (M.R + NN)) => w d t) (H := fun y => H (M.weight (E y)) (M.codes (E y)))
    (fun _ => measurableSet_eq_fun (measurable_pi_lambda _ fun _ => m _) measurable_const) (by simpa [e] using h) (by simp)
    (fun y => (k _ (M.weight_nonneg _) _ (M.codes_ok _)).sub (by rintro d ⟨-, rfl⟩; simp [e])) i

end Model
end
end GC

end
section
noncomputable section
namespace GC
structure Fmodel : Prop where
end GC
end

end
section
namespace GC
noncomputable section
def theNet (v : ℕ → ℕ) (m x : ℕ) (d : Chance.Draw) := Numerics.net d m x (v 0) (v 126) (v 134) (v 262) (v 270) (v 398) (v 406) (v 536) (v 5056) (v 5064) (v 5188) (v 5196) (v 5322) (v 5330) (v 5458) (v 5466) (v 5592) (v 5600) (v 5728) (v 5736) (v 5864) (v 5872) (v 6002) (v 10658) (v 10792) (v 10800) (v 10924) (v 10932) (v 11060) (v 11068) (v 11194) (v 11202) (v 11330) (v 11338) (v 11468) (v 16394) (v 16528) (v 16662) (v 16670) (v 16798) (v 16934) (v 22132) (v 22266)
tidy theStage (v : ℕ → ℕ) := local% stage (theNet v 0 0 0)
theorem theNet_eq (v) : ∃ θ, theNet v = netOf θ := net_of (theStage v) (by krfl) fun c => ⟨nth (thresholds% (theStage v c 0 0)), by krfl⟩
tidy sameOn (v w : ℕ → ℕ) : ℕ := if v 0 = w 0 ∧ v 126 = w 126 ∧ v 134 = w 134 ∧ v 262 = w 262 ∧ v 270 = w 270 ∧ v 398 = w 398 ∧ v 406 = w 406 ∧ v 536 = w 536 ∧ v 5056 = w 5056 ∧ v 5064 = w 5064 ∧ v 5188 = w 5188 ∧ v 5196 = w 5196 ∧ v 5322 = w 5322 ∧ v 5330 = w 5330 ∧ v 5458 = w 5458 ∧ v 5466 = w 5466 ∧ v 5592 = w 5592 ∧ v 5600 = w 5600 ∧ v 5728 = w 5728 ∧ v 5736 = w 5736 ∧ v 5864 = w 5864 ∧ v 5872 = w 5872 ∧ v 6002 = w 6002 ∧ v 10658 = w 10658 ∧ v 10792 = w 10792 ∧ v 10800 = w 10800 ∧ v 10924 = w 10924 ∧ v 10932 = w 10932 ∧ v 11060 = w 11060 ∧ v 11068 = w 11068 ∧ v 11194 = w 11194 ∧ v 11202 = w 11202 ∧ v 11330 = w 11330 ∧ v 11338 = w 11338 ∧ v 11468 = w 11468 ∧ v 16394 = w 16394 ∧ v 16528 = w 16528 ∧ v 16662 = w 16662 ∧ v 16670 = w 16670 ∧ v 16798 = w 16798 ∧ v 16934 = w 16934 ∧ v 22132 = w 22132 ∧ v 22266 = w 22266 then 1 else 0
theorem sameOn_eq (v w) (h : sameOn v w = 1) : theNet v = theNet w := by
  replace h := (ite_ne_right_iff.1 (h.trans_ne one_ne_zero)).1
  unfold theNet; simp only [h]
tidy MM : Model := ⟨Numerics.EE, Numerics.RR, Numerics.BB, fun v level =>  ((Numerics.«rowed» (v (0 : ℕ)) (v (1 : ℕ)))), theNet, sameOn, by decide, theNet_eq, sameOn_eq⟩
set_option allowUnsafeReducibility true in attribute [irreducible] MM
end
end GC

end
section
noncomputable section
namespace GC
structure Flower : Prop where
end GC
end
theorem Facts.parts (h : Facts) : GC.Fcert ∧ GC.Fcells ∧ GC.Fweigh ∧ GC.Fmodel ∧ GC.Flower ∧ (1 : ℝ) / 10 ^ 9 < Chance.law.real {d | Passes d} := ⟨(⟨h.1, h.2.1, h.2.2.1, h.2.2.2.1, h.2.2.2.2.1, h.2.2.2.2.2.1, h.2.2.2.2.2.2.1, h.2.2.2.2.2.2.2.1, h.2.2.2.2.2.2.2.2.1⟩ : GC.Fcert), (⟨h.2.2.2.2.2.2.2.2.2.1, h.2.2.2.2.2.2.2.2.2.2.1, h.2.2.2.2.2.2.2.2.2.2.2.1, h.2.2.2.2.2.2.2.2.2.2.2.2.1⟩ : GC.Fcells), (⟨h.2.2.2.2.2.2.2.2.2.2.2.2.2.1, h.2.2.2.2.2.2.2.2.2.2.2.2.2.2.1, h.2.2.2.2.2.2.2.2.2.2.2.2.2.2.2.1, h.2.2.2.2.2.2.2.2.2.2.2.2.2.2.2.2.1, h.2.2.2.2.2.2.2.2.2.2.2.2.2.2.2.2.2.1, h.2.2.2.2.2.2.2.2.2.2.2.2.2.2.2.2.2.2.1⟩ : GC.Fweigh), (⟨⟩ : GC.Fmodel), (⟨⟩ : GC.Flower), h.2.2.2.2.2.2.2.2.2.2.2.2.2.2.2.2.2.2.2.1⟩

end
section

namespace GC
open Finset Real Numerics Chance

theorem burn_gen : MM.Gen trial.burn (fun _ => seed) (NN - MM.B) := fun _ _ => (trial.burn.eq_def ..).trans (by krfl)
theorem tb_gen : MM.Gen trial.tb (fun d t => MM.out (trial.burn d) (MM.B + t) % 16777216) 0 := fun _ _ => (trial.tb.eq_def ..).trans (by krfl)
theorem trial_eq (d) : trial d = MM.weight (MM.out (trial.tb (part d 0))) * (exp (-claim) * weigh (MM.codes (MM.out (trial.tb (part d 0)))) (-1) (part d 1)) := by krfl
theorem evidence_eq (d) : evidence d = evidence.wealth (fun i => 0.0005 + 0.9995 * trial (part d i)) rounds := by krfl
set_option allowUnsafeReducibility true in attribute [irreducible] trial

theorem claim_lt [Ok] (F : Fweigh) (h : 1 / 10 ^ 9 < law.real {d | Passes d}) : claim < log (Zp VT fun _ => zz) := by
  contrapose! h
  --> h : log (Zp VT fun x => zz) ≤ claim  ⊢ law.real {d | Passes d} ≤ 1 / 10 ^ 9
  have p (d) : 0 ≤ trial d := trial_eq d ▸ mul_nonneg (MM.weight_nonneg _) (mul_nonneg (exp_nonneg _) (weigh_nonneg F (MM.codes_ok _) (by simp) _))
  suffices m : Mean 0 2 ⊤ trial 1 by
    --> m : Mean 0 2 ⊤ trial 1
    refine (((ville (F := fun i d => 0.0005 + 0.9995 * trial (part d i)) (fun i => ?_) (fun i d => by positivity [p (part d i)]) (∑ k ∈ range rounds, runs k) _).le (by norm_num)).sub (a := 0)
      (fun d (h : Passes d) => wealth_le (evidence.wealth.eq_def _) rounds (h.1.trans_eq (evidence_eq d))) ⟨le_rfl, le_rfl⟩).markov
    --> i : ℕ  ⊢ Mean i (i + 1) ⊤ (fun d => 5e-4 + 0.9995 * trial (part d i)) 1
    exact ((Mean.const (by positivity) fun _ _ => le_rfl).add ((m.part (j := i)).smul (by positivity))).le (by norm_num)
  refine MM.cond (tb_gen.ms fun _ => .comp (g := (· % _)) .of_discrete (burn_gen.ms (by simp) _)) (fun r x => exp (-claim) * (r * (wt VT (cfg x) * 1)))
    (((tb_gen.sum VT (.const 1) (by simp)).smul (exp_nonneg _)).le ?_) fun r p x X => ?_
  --> ⊢ (rexp (-claim) * LP (fun x => zz) fun η => W VT η * 1) ≤ 1
  · simp only [mul_one, exp_neg]; /-> ⊢ ((rexp claim)⁻¹ * LP (fun x => zz) fun η => W VT η) ≤ 1 -/ exact inv_mul_le_one_of_le₀ (le_exp_of_log_le h) (exp_nonneg _)
  --> r : ℝ;  p : r ≥ 0;  x : ℕ → ℕ;  X : Codes x
  --> ⊢ Mean 1 2 (fun d => MM.weight (MM.out (trial.tb (part d 0))) = r ∧ MM.codes (MM.out (trial.tb (part d 0))) = x) trial (rexp (-claim) * (r * (wt VT (cfg x) * 1)))
  refine (((((weigh_ok F X (.inr rfl)).part (A := ⊤) (a := 1) (j := 1) (b := 2)).smul p).smul (exp_nonneg (-claim))).mono ?_).le (by simp [wt_eq])
  --> ⊢ ∀ (d : Draw), … → ⊤ d ∧ trial d ≤ rexp (-claim) * (r * weigh x (-1) (part d 1))
  simp +contextual [trial_eq, mul_left_comm]

end GC

open GC in
theorem main : Facts → Lower (1.1109362647) := fun h => by
  --> ⊢ Lower 1.1109362647
  obtain ⟨a, b, F, -, -, h⟩ := h.parts
  --> a : Fcert;  b : Fcells;  F : Fweigh;  h : 1 / 10 ^ 9 < Chance.law.real {d | Passes d}
  have : Ok := ⟨a, b⟩
  have h := (claim_lt F h).trans_le (Zp_VT F)
  --> h : Numerics.claim < Real.log (Zp VV fun x => zz) + ↑Numerics.NN * Numerics.errE
  rw [Numerics.claim, mul_add, add_lt_add_iff_right, VV] at h
  --> h : ↑Numerics.NN * (15 * Numerics.zs / 6 * (1.1109362647 + (Numerics.errT + Numerics.errH + Numerics.errF))) < Real.log (Zp (lpot hel) fun x => zz)
  have : 0 < Numerics.zs := zz_pos
  have := NN_pos
  --> this : 0 < Numerics.NN
  grw [Lower, ← (value_near a).1, Pr, ← h]; simp; field_simp; /-> ⊢ 1.1109362647 ≤ 1.1109362647 + (Numerics.errT + Numerics.errH + Numerics.errF) - (Numerics.errT + Numerics.errH + Numerics.errF) -/ linarith

end
```

## Numerical facts for the upper bound

The proof assumes some finite numerical facts, as the proposition `Facts`, with their definitions in the namespace `Numerics`. They were checked in ball arithmetic by a generated program, which isn't shown.

Some assertions are random. `Passes d` says that those hold for a draw `d` of independent uniform numbers, whose law is `Chance.law`. Of them, `Facts` says only that they hold with probability above 10⁻⁹.

## Proof for the upper bound

What is the same as in the lower bound's proof, or nearly so, is left out.

```lean
-- Left out here: 861 repetitive declarations (Fcert, Bdd, const, …, NL_def).
section
noncomputable section
namespace GC
theorem EPS_def : Numerics.«EPS»  = ((2 : ℕ)) := by krfl
set_option allowUnsafeReducibility true in attribute [irreducible] Numerics.«EPS»
theorem rate_def : Numerics.«rate»  = ((Numerics.«hr» (4 : ℕ) (1 : ℕ)) * Numerics.«zs») := by krfl
set_option allowUnsafeReducibility true in attribute [irreducible] Numerics.«rate»
theorem total_def : Numerics.«total»  = (Numerics.«rate» * (∑ «k» ∈ Finset.range (16384 : ℕ), ((1 : ℝ) - (Real.exp (-(Numerics.«vr» «k»)))))) := by krfl
set_option allowUnsafeReducibility true in attribute [irreducible] Numerics.«total»
theorem search_def («n» : ℕ) («i» : ℕ) («u» : ℕ) : Numerics.«search» «n» «i» «u» = ((if («n» ≤ (1 : ℕ)) then «i» else (Numerics.«search» («n» - («n» / (2 : ℕ))) (if ((Numerics.«cum» («i» + («n» / (2 : ℕ)))) < «u») then («i» + («n» / (2 : ℕ))) else «i») «u»))) := (Numerics.«search».eq_1 ..).trans (by krfl)
set_option allowUnsafeReducibility true in attribute [irreducible] Numerics.«search»
theorem invert_def («base» : ℕ) («g» : ℕ) («u» : ℕ) («w» : ℕ) : Numerics.«invert» «base» «g» «u» «w» = (let «a0» : ℕ := ((Numerics.«guide» («g» + («u» / (36028797018963968 : ℕ)))) % (32768 : ℕ)); let «g0» : ℕ := (Numerics.«cum» (32771 : ℕ)); let «a» : ℕ := ((((«a0» + (if ((Numerics.«cum» («a0» + (1 … (the rest restates the numerics in Lean)
set_option allowUnsafeReducibility true in attribute [irreducible] Numerics.«invert»
theorem GAP_def («a» : ℕ) : Numerics.«GAP» «a» = ((Numerics.«invert» (16500 : ℕ) (600 : ℕ) («a» * (9007199254740992 : ℕ)) (9007199254740992 : ℕ))) := by krfl
set_option allowUnsafeReducibility true in attribute [irreducible] Numerics.«GAP»
theorem IDLE_def : Numerics.«IDLE»  = ((292 : ℕ)) := by krfl

-- Left out here: 11 repetitive declarations (cmp_def, spare_def, verdict_def, …, Fcoins).
end GC
end
namespace GC
noncomputable section
open Finset Real Numerics Chance
tidy inv2 (base g w j r : ℕ) (d : Draw) : ℕ := bnd (invert base g (r * w) w) fun k => if k < 16384 then k else invert base g (r * w + randint d j w) 1
def attempt (fld : ℕ → ℕ → Draw → ℕ → ℕ) (e : Draw) (i y : ℕ) : ℕ := bnd (randint e i M63) fun u => bnd (inv2 0 0 128 (i + 1) (u % M56) e) fun k =>
  bnd (unpos (pos y + wd (k % 16384))) fun z => bnd (if 16384 ≤ k then 256 else fld z (u / M56) e (i + 2)) fun r => if r = 1 then z + 257 else r
abbrev Att := Draw → ℕ → ℕ → ℕ
def child (att nd : Att) (y i : ℕ) (e : Draw) : ℕ := bnd (att e i y) fun z => if z < 257 then z else nd (part e (i + 3)) (randint (part e (i + 3)) 0 M63) (z - 257)
def brood (ch : ℕ → Draw → ℕ) (n : ℕ) (e : Draw) : ℕ :=
  bnd (invert 16400 300 (randint e n M63) 1) fun m => if m < 40 then verdict (∑ i ∈ range m, ch (n + 1 + 4 * i) e) else 256
tidy spared (f : Draw) (n x y t : ℕ) : ℕ := bnd (Numerics.cmp (randint f n M63) (fi (pv x y))) fun r => if r = 0 then Numerics.cmp (randint f (n + 1) M63) t else r
def node (att : Att) : ℕ → (Draw → ℕ → ℕ) → ℕ → Att
  | 0, _, _ => fun _ _ _ => 256
  | n + 1, env, x => fun e t y => bnd (env e y) fun r => if r ≠ 1 then r else
    brood (child att (node att n (fun f z => bnd (env f z) fun r => if r = 1 then spared f (31 - 2 * n) x z t else r) y) y) 100 e

variable {a b c i j k m n s t u w x y base : ℕ} {p q : ℝ} {P G : ℕ → ℝ}
theorem bnd_eq {α β} (w : α) (k : α → β) : bnd w k = k w := (rfl)
def Tri (n : ℕ) : Prop := n = 0 ∨ n = 1 ∨ n = 256
def Sel (base u k : ℕ) : Prop := k = 16384 ∨ u ∈ Ioo (cum (base + k)) (cum (base + k + 1))
def Law (base n : ℕ) (P : ℕ → ℝ) : Prop := n ≤ 16384 ∧ ∀ k < n, (cum (base + k + 1) - cum (base + k) - 1 : ℕ) ≤ M63 * P k
theorem invert_sel (g) (h : u ≤ x ∧ x < u + w) : Sel base x (invert base g u w) := by
  rw [invert_def]; extract_lets _ _ _ k; clear_value k; rw [Sel, mem_Ioo]; /-> k : ℕ  ⊢ (if cum (base + k) < u ∧ u + w ≤ cum (base + k + 1) then k else 16384) = 16384 ∨ cum (base + if cum (base + k) < u ∧ u + w ≤ cum (base + k + 1) then k else 16384) < x ∧ x < cum ((base + if cum (base + k) < u ∧ u + w ≤ cum (base + k + 1) then k else 16384) + 1) -/ split_ifs <;> omega
theorem Law.ex (h : Law base m P) (f : ℕ → ℕ) (k : ∀ u, Sel base u (f u)) (p : ∀ k < m, 0 ≤ G k) :
    Ex M63 a b (fun u _ => f u) (fun k => if k < m then G k else 0) (∑ k ∈ range m, P k * G k) := by
  have q (u k) (l : k ∈ range m) : 0 ≤ if u ∈ Ioo (cum (base + k)) (cum (base + k + 1)) then G k else 0 := ite_nonneg (p k (mem_range.1 l)) le_rfl
  obtain ⟨l, h⟩ := h; rw [← Nat.cast_ofNat (R := ℝ)] at h; have M0 : 0 < M63 := by simp
  --> l : m ≤ 16384;  h : ∀ k < m, ↑(cum (base + k + 1) - cum (base + k) - 1) ≤ ↑9223372036854775808 * P k
  generalize M63 = M at *
  --> M : ℕ;  h : ∀ k < m, ↑(cum (base + k + 1) - cum (base + k) - 1) ≤ ↑M * P k;  M0 : 0 < M
  --> ⊢ Ex M a b (fun u x => f u) (fun k => if k < m then G k else 0) (∑ k ∈ range m, P k * G k)
  refine (Ex.self f fun u _ => ⟨?_, sum_nonneg (q u)⟩).le ?_
  --> u : ℕ;  x✝ : u < M
  --> ⊢ (if f u < m then G (f u) else 0) ≤ ∑ i ∈ range m, if u ∈ Ioo (cum (base + i)) (cum (base + i + 1)) then G i else 0
  · split_ifs with e; swap; /-> e : ¬f u < m  ⊢ 0 ≤ ∑ i ∈ range m, if u ∈ Ioo (cum (base + i)) (cum (base + i + 1)) then G i else 0 -/ exact sum_nonneg (q u)
    --> e : f u < m
    --> ⊢ G (f u) ≤ ∑ i ∈ range m, if u ∈ Ioo (cum (base + i)) (cum (base + i + 1)) then G i else 0
    exact (if_pos ((k u).resolve_left (by omega))).ge.trans (single_le_sum (q u) (mem_range.2 e))
  --> ⊢ (∑ r ∈ range M, ∑ i ∈ range m, if r ∈ Ioo (cum (base + i)) (cum (base + i + 1)) then G i else 0) / ↑M ≤ ∑ k ∈ range m, P k * G k
  rw [sum_comm, sum_div]; gcongr 1 with k l; rw [mem_range] at l; have := p k l
  --> k : ℕ;  l : k < m;  this : 0 ≤ G k
  --> ⊢ (∑ x ∈ range M, if x ∈ Ioo (cum (base + k)) (cum (base + k + 1)) then G k else 0) / ↑M ≤ P k * G k
  grw [sum_ite_mem, sum_const, nsmul_eq_mul, inter_subset_right, Nat.card_Ioo, h k l]; field_simp; /-> ⊢ P k * G k ≤ P k * G k -/ rfl
theorem Law.inv2 (h : Law base m P) (g w) (p : ∀ k < m, 0 ≤ G k) (e : 0 < w ∧ M63 = n * w := by simp) :
    Ex n j (j + 1) (inv2 base g w j) (fun k => if k < m then G k else 0) (∑ k ∈ range m, P k * G k) := by
  refine ((h.ex (fun u => if invert base g (u / w * w) w < 16384 then invert base g (u / w * w) w else invert base g u 1) (fun u => ?_) p).refine (j := j) w).congr fun r _ d => ?_
  --> u : ℕ
  --> ⊢ Sel base u (if invert base g (u / w * w) w < 16384 then invert base g (u / w * w) w else invert base g u 1)
  · split_ifs <;> apply invert_sel <;> simp [Nat.div_mul_le_self, Nat.lt_div_mul_add e.1]
  --> r : ℕ;  x✝ : r < n;  d : Draw
  --> ⊢ GC.inv2 base g w j r d = if invert base g ((r * w + randint d j w) / w * w) w < 16384 then invert base g ((r * w + randint d j w) / w * w) w else invert base g (r * w + randint d j w) 1
  · simp only [add_comm (r * w), Nat.add_mul_div_right _ _ e.1, Nat.div_eq_of_lt (randint_lt _ _ e.1), zero_add, GC.inv2, bnd]
theorem cmp_tri (u t) : Tri (Numerics.cmp u t) := by rw [cmp_def, Tri]; /-> ⊢ (if u < t then 0 else if u = t then 256 else 1) = 0 ∨ (if u < t then 0 else if u = t then 256 else 1) = 1 ∨ (if u < t then 0 else if u = t then 256 else 1) = 256 -/ split_ifs <;> simp
theorem cmp_coin (h : t ≤ M63 * p ∧ M63 * p ≤ (t + 1 : ℕ)) (p1 : p ≤ 1) : Coin1 j (j + 1) (fun d => Numerics.cmp (randint d j M63) t) (1 - p) := fun u v u0 v0 => by
  --> ⊢ Ex 1 j (j + 1) (fun x d => Numerics.cmp (randint d j 9223372036854775808) t) (two u v) ((1 - p) * u + (1 - (1 - p)) * v)
  have c : Coin M63 (j + 1) (j + 1) (fun r _ => if r < t then 1 else if r = t then 2 else 0) p := .cmp (by linarith [t.cast_nonneg (α := ℝ)]) p1 fun r _ =>
    ⟨fun _ => le_trans (by norm_cast; grind only) h.1, fun _ => h.2.trans (by norm_cast; /-> r : ℕ;  x✝¹ : r < 9223372036854775808;  x✝ : (if r < t then 1 else if r = t then 2 else 0) = 0  ⊢ t + 1 ≤ r -/ grind only)⟩
  --> c : Coin 9223372036854775808 (j + 1) (j + 1) (fun r x => if r < t then 1 else if r = t then 2 else 0) p
  refine (((c v0 u0).map (fun | 0 => 1 | 1 => 0 | _ => 256) (by rintro (_ | _ | _) <;> simp [two, *])).draw.le (by linarith)).congr fun _ _ d => ?_
  --> x✝ : x✝¹ < 1;  d : Draw
  --> ⊢ … = bnd (randint d j 9223372036854775808) fun x => bnd (if x < t then 1 else if x = t then 2 else 0) fun x => match x with | 0 => 1 | 1 => 0 | x => 256
  simp only [cmp_def, bnd]; /-> ⊢ (if randint d j 9223372036854775808 < t then 0 else if randint d j 9223372036854775808 = t then 256 else 1) = match if randint d j 9223372036854775808 < t then 1 else if randint d j 9223372036854775808 = t then 2 else 0 with | 0 => 1 | 1 => 0 | x => 256 -/ split_ifs <;> rfl
theorem verdict_coin {f : ℕ → Draw → ℕ} (h : ∀ i, Coin1 i (i + 4) (f i) p) (k : ∀ i d, Tri (f i d)) (n m) :
    Coin1 n (n + 4 * m) (fun d => verdict (∑ i ∈ range m, f (n + 4 * i) d)) ((1 - p) ^ m) := fun u v u0 v0 => by
  --> ⊢ Ex 1 n (n + 4 * m) (fun x d => verdict (∑ i ∈ range m, f (n + 4 * i) d)) (two u v) ((1 - p) ^ m * u + (1 - (1 - p) ^ m) * v)
  refine Ex.map (f := fun _ d => ∑ i ∈ range m, f (n + 4 * i) d) ?_ verdict fun _ => ⟨le_rfl, two_nonneg u0 v0⟩
  --> ⊢ Ex 1 n (n + 4 * m) (fun x d => ∑ i ∈ range m, f (n + 4 * i) d) (fun x => two u v (verdict x)) …
  induction m generalizing u with
  --> ⊢ Ex 1 n (n + 4 * 0) (fun x d => ∑ i ∈ range 0, f (n + 4 * i) d) (fun x => two u v (verdict x)) ((1 - p) ^ 0 * u + (1 - (1 - p) ^ 0) * v)
  | zero => exact .pure (w := 0) (by simp [verdict_def]) (by simpa)
  | succ m ih => ?_
  --> ih : ∀ (u : ℝ), 0 ≤ u → Ex 1 n (n + 4 * m) (fun x d => ∑ i ∈ range m, f (n + 4 * i) d) (fun x => two u v (verdict x)) ((1 - p) ^ m * u + (1 - (1 - p) ^ m) * v)
  --> ⊢ Ex 1 n (n + 4 * (m + 1)) (fun x d => ∑ i ∈ range (m + 1), f (n + 4 * i) d) (fun x => two u v (verdict x)) ((1 - p) ^ (m + 1) * u + (1 - (1 - p) ^ (m + 1)) * v)
  have := (h 0).p0; have := (h 0).p1
  --> this✝ : 0 ≤ p;  this : p ≤ 1
  refine (((ih (p * v + (1 - p) * u) (by bound)).bind (g := fun w d => w + f (n + 4 * m) d) fun w => ?_).le (by ring_nf; rfl)).congr fun _ _ _ => sum_range_succ ..
  --> w : ℕ
  --> ⊢ Ex1 (n + 4 * m) (n + 4 * (m + 1)) (fun d => w + f (n + 4 * m) d) (fun x => two u v (verdict x)) (two (p * v + (1 - p) * u) v (verdict w))
  by_cases l : w < 256
  --> l : w < 256
  · refine (((h (n + 4 * m) v0 (v := if w = 0 then u else v) (by positivity)).mono' fun _ d => ?_).map (G := fun w => two u v (verdict w)) (w + ·) (fun _ => ⟨le_rfl, two_nonneg u0 v0⟩) (by simp)).wide (by simp [mul_add, add_assoc]) |>.le ?_
    --> d : Draw
    --> ⊢ two u v (verdict (w + f (n + 4 * m) d)) ≤ two v (if w = 0 then u else v) (f (n + 4 * m) d)
    · rcases k (n + 4 * m) d with e | e | e <;> simp [e, verdict_def, l] <;> split_ifs <;> simp [two, v0]
    --> ⊢ (p * v + (1 - p) * if w = 0 then u else v) ≤ two (p * v + (1 - p) * u) v (verdict w)
    · rw [verdict_def]; /-> ⊢ … ≤ two (p * v + (1 - p) * u) v (if w = 0 then 1 else if w < 256 then 0 else 256) -/ split_ifs <;> simp [sub_mul]
  --> l : ¬w < 256
  · have e (i) : verdict (w + i) = 256 := by rw [verdict_def]; /-> ⊢ (if w + i = 0 then 1 else if w + i < 256 then 0 else 256) = 256 -/ split_ifs <;> omega
    refine ((h (n + 4 * m) le_rfl le_rfl).map (w + ·) ?_).wide.le ?_ <;> simp [e, two, show verdict w = _ from e 0]

def mayer (x y : Site) : ℝ := 1 - exp (-VV x y)
theorem mayer_nonneg (x y) : 0 ≤ mayer x y := by simp [mayer, VV.nonneg]
theorem mayer_le (x y) : mayer x y ≤ 1 := by simp [mayer, exp_nonneg]
theorem Q1_steps {l : Site → ℝ} (l0 : ∀ y, 0 ≤ l y) (x) (n0 : 0 < n) : ∃ τ : ℕ → ℝ, (∀ t < n, t ≤ n * τ t ∧ n * τ t ≤ (t + 1 : ℕ)) ∧
    Q1 VV l x = exp (-∑ z, l z * mayer x z * ((∑ t ∈ range n, Q1 VV (fun y => l y * (1 - τ t * mayer x y)) z) / n)) := by
  have d (t : ℕ) (h : t < n) := mvt (a := t / n) (b := (t + 1 : ℕ) / n) (fun s _ k => log_Zp_deriv VV (fun y => ((hasDerivAt_mul_const (x := s) (mayer x y)).const_sub 1).const_mul (l y))
    fun y => mul_nonneg (l0 y) (sub_nonneg.2 (mul_le_one₀ (k.trans (div_le_one_of_le₀ (mod_cast h) (by simp))) (mayer_nonneg ..) (mayer_le ..)))) (by gcongr; /-> t : ℕ;  h : t < n  ⊢ t < t + 1 -/ simp)
  --> d : ∀ t < n, ∃ t_1, ↑t / ↑n < t_1 ∧ t_1 < ↑(t + 1) / ↑n ∧ log (Zp VV fun y => l y * (1 - ↑(t + 1) / ↑n * mayer x y)) - log (Zp VV fun y => l y * (1 - ↑t / ↑n * mayer x y)) = (∑ x_1, l x_1 * -mayer x x_1 * Q1 VV (fun y => l y * (1 - t_1 * mayer x y)) x_1) * (↑(t + 1) / ↑n - ↑t / ↑n)
  choose! τ a b e using d
  --> τ : ℕ → ℝ;  a : ∀ t < n, ↑t / ↑n < τ t;  b : ∀ t < n, τ t < ↑(t + 1) / ↑n
  --> e : ∀ t < n, log (Zp VV fun y => l y * (1 - ↑(t + 1) / ↑n * mayer x y)) - log (Zp VV fun y => l y * (1 - ↑t / ↑n * mayer x y)) = (∑ x_1, l x_1 * -mayer x x_1 * Q1 VV (fun y => l y * (1 - τ t * mayer x y)) x_1) * (↑(t + 1) / ↑n - ↑t / ↑n)
  refine ⟨τ, fun t h => ⟨by grw [← a t h]; field_simp; rfl, by grw [b t h]; field_simp; rfl⟩, ?_⟩
  --> ⊢ Q1 VV l x = rexp (-∑ z, l z * mayer x z * ((∑ t ∈ range n, Q1 VV (fun y => l y * (1 - τ t * mayer x y)) z) / ↑n))
  have := (sum_range_sub (fun t => log (Zp VV fun y => l y * (1 - t / n * mayer x y))) n).symm.trans (sum_congr rfl fun t m => e t (mem_range.1 m))
  --> this : log (Zp VV fun y => l y * (1 - ↑n / ↑n * mayer x y)) - log (Zp VV fun y => l y * (1 - ↑0 / ↑n * mayer x y)) = ∑ t ∈ range n, (∑ x_1, l x_1 * -mayer x x_1 * Q1 VV (fun y => l y * (1 - τ t * mayer x y)) x_1) * (↑(t + 1) / ↑n - ↑t / ↑n)
  rw [← exp_log (Q1_pos VV l0 x), Q1_eq, log_div (Zp_pos _ fun y => mul_nonneg (l0 y) (exp_nonneg _)).ne' (Zp_pos _ l0).ne', exp_eq_exp]
  --> ⊢ log (Zp VV fun y => l y * rexp (-VV.v x y)) - log (Zp VV l) = -…
  refine .trans (by simp [n0.ne', mayer]) (this.trans ?_)
  --> ⊢ ∑ t ∈ range n, (∑ x_1, l x_1 * -mayer x x_1 * Q1 VV … x_1) * (↑(t + 1) / ↑n - ↑t / ↑n) = -∑ z, l z * mayer x z * ((∑ t ∈ range n, Q1 VV (fun y => l y * (1 - τ t * mayer x y)) z) / ↑n)
  simp only [sum_mul, sum_div, mul_sum, ← sum_neg_distrib, Nat.cast_succ]; rw [sum_comm]; /-> ⊢ ∑ y, ∑ x_1 ∈ range n, l y * -mayer x y * Q1 VV (fun y => l y * (1 - τ x_1 * mayer x y)) y * ((↑x_1 + 1) / ↑n - ↑x_1 / ↑n) = ∑ x_1, ∑ x_2 ∈ range n, -(l x_1 * mayer x x_1 * (Q1 VV (fun y => l y * (1 - τ x_2 * mayer x y)) x_1 / ↑n)) -/ sring

variable [O : Ok]
theorem sum_wd (y) (g : Site → ℝ) : ∑ k ∈ range 16384, (1 - exp (-vr k)) * g (y + wd k) = ∑ z, mayer y z * g z := by
  have e {k} (m : k ∈ range 16384) := (O.cells.f1.2 k (mem_range.1 m)).1
  --> e : ∀ {k : ℕ}, k ∈ range 16384 → slot (wd k) = k
  refine sum_of_injOn (y + wd ·) (fun i a j b h => ?_) (by simp) (fun z _ h => ?_) fun k m => ?_
  --> i : ℕ;  a : i ∈ ↑(range 16384);  j : ℕ;  b : j ∈ ↑(range 16384)
  --> h : (fun x => y + ↑(wd x)) i = (fun x => y + ↑(wd x)) j  ⊢ i = j
  · simp only [add_right_inj, ZMod.natCast_eq_natCast_iff', Nat.mod_eq_of_lt (wd_lt _)] at h; /-> h : wd i = wd j -/ rw [← e a, h, e b]
  --> z : Site;  x✝ : z ∈ univ;  h : z ∉ (fun x => y + ↑(wd x)) '' ↑(range 16384)  ⊢ mayer y z * g z = 0
  · obtain ⟨a, b⟩ := slot_ok (z - y).val_lt; rw [a, ZMod.natCast_zmod_val, ← VV_sub] at b
    --> a : vr (slot (ZMod.val (z - y))) = VV.v 0 ↑(ZMod.val (z - y))
    --> b : VV.v y z ≠ 0 → wd (slot (ZMod.val (z - y))) = ZMod.val (z - y)
    rw [mayer, of_not_not (a := VV y z = 0) fun n => h ⟨slot (z - y).val, mem_range.2 (slot_lt _), by simp [b n]⟩]; /-> ⊢ (1 - rexp (-0)) * g z = 0 -/ simp
  --> k : ℕ;  m : k ∈ range 16384
  --> ⊢ (1 - rexp (-vr k)) * g (y + ↑(wd k)) = mayer y (y + ↑(wd k)) * g (y + ↑(wd k))
  · rw [mayer, VV_sub, add_sub_cancel_left, ← (slot_ok (wd_lt k)).1, e m]
theorem gapHyp : GapHyp VV zz (zs * hr 3 1) (hr 4 1) := by rw [VV]; /-> ⊢ GapHyp (lpot hel) zz (zs * hr 3 1) (hr 4 1) -/ exact gap_ok O.cert
theorem rate_pos : 0 < rate := rate_def ▸ mul_pos gapHyp.e0 zz_pos
theorem total_eq (y) : total = rate * ∑ z, mayer y z := by have := sum_wd y fun _ => 1; simp only [mul_one] at this; /-> this : ∑ x ∈ range 16384, (1 - rexp (-vr x)) = ∑ x, mayer y x -/ rw [total_def, this]
theorem total_pos : 0 < total := by
  have : gv 0 = 1 := by simp [gv_eq, gw, qs]
  rw [total_eq 0]; /-> ⊢ 0 < rate * ∑ z, mayer 0 z -/ exact mul_pos rate_pos (sum_pos' (fun _ _ => mayer_nonneg ..) ⟨hel 0, by rw [mayer, VV_hel] <;> simp [this]⟩)

variable (F : Fcoins)
include F
theorem brood_coin {f : ℕ → Draw → ℕ} (h : ∀ i, Coin1 i (i + 4) (f i) p) (k : ∀ i d, Tri (f i d)) (n) : Coin1 n (n + 161) (brood f n) (exp (-(total * p))) := fun u v u0 v0 => by
  --> ⊢ Ex 1 n (n + 161) (fun x => brood f n) (two u v) (rexp (-(total * p)) * u + (1 - rexp (-(total * p))) * v)
  have c (m) := verdict_coin h k (n + 1) m u0 v0
  --> c : ∀ (m : ℕ), Ex 1 (n + 1) (n + 1 + 4 * m) (fun x d => verdict (∑ i ∈ range m, f (n + 1 + 4 * i) d)) (two u v) ((1 - p) ^ m * u + (1 - (1 - p) ^ m) * v)
  refine ((Law.ex (a := n + 1) (b := n + 1) ⟨by simp, F.f5⟩ (invert 16400 300 · 1) (fun _ => invert_sel _ (by simp)) fun m _ => (c m).nonneg).bind (a := n + 1)
    (g := fun m e => if m < 40 then verdict (∑ i ∈ range m, f (n + 1 + 4 * i) e) else 256) fun m => ?_).draw.le ?_
  --> m : ℕ
  --> ⊢ Ex1 (n + 1) (n + 161) (fun e => if m < 40 then verdict (∑ i ∈ range m, f (n + 1 + 4 * i) e) else 256) (two u v) (if m < 40 then (1 - p) ^ m * u + (1 - (1 - p) ^ m) * v else 0)
  · split_ifs; /-> h✝ : m < 40  ⊢ Ex1 (n + 1) (n + 161) (fun e => …) (two u v) ((1 - p) ^ m * u + (1 - (1 - p) ^ m) * v) -/ exacts [(c m).wide, .pure le_rfl le_rfl]
  --> ⊢ ∑ k ∈ range 40, rexp (-total) * (total ^ k / ↑k.factorial) * ((1 - p) ^ k * u + (1 - (1 - p) ^ k) * v) ≤ rexp (-(total * p)) * u + (1 - rexp (-(total * p))) * v
  have := total_pos; generalize total = T at *
  --> T : ℝ;  this : 0 < T
  --> ⊢ ∑ k ∈ range 40, rexp (-T) * (T ^ k / ↑k.factorial) * … ≤ rexp (-(T * p)) * u + (1 - rexp (-(T * p))) * v
  refine sum_le_hasSum (L := .unconditional _) _ (fun m _ => by positivity [(c m).nonneg]) ?_
  --> ⊢ HasSum (fun k => …) (rexp (-(T * p)) * u + (1 - rexp (-(T * p))) * v)
  convert! (((exp_hasSum (T * (1 - p))).mul_right (u - v)).add ((exp_hasSum T).mul_right v)).mul_left (exp (-T)) using 1
  --> ⊢ … = fun i => rexp (-T) * ((T * (1 - p)) ^ i / ↑i.factorial * (u - v) + T ^ i / ↑i.factorial * v)
  · simp only [mul_pow]; /-> ⊢ … = fun i => rexp (-T) * (T ^ i * (1 - p) ^ i / ↑i.factorial * (u - v) + T ^ i / ↑i.factorial * v) -/ sring
  --> ⊢ rexp (-(T * p)) * u + (1 - rexp (-(T * p))) * v = rexp (-T) * (rexp (T * (1 - p)) * (u - v) + rexp T * v)
  · simp only [mul_sub T, exp_sub, exp_neg]; field_simp; /-> ⊢ u + (rexp (T * p) - 1) * v = u - v + rexp (T * p) * v -/ ring
theorem spared_coin (h : t ≤ M63 * p ∧ M63 * p ≤ (t + 1 : ℕ)) (p1 : p ≤ 1) : Coin1 j (j + 2) (spared · j x y t) (1 - p * mayer (pos x) (pos y)) := fun u v u0 v0 =>
  ((cmp_coin (j := j) (F.f2 _ (pv_lt x y)) (by simp [exp_nonneg])).bind (g := fun r f => if r = 0 then Numerics.cmp (randint f (j + 1) M63) t else r)
    (Coin.one u0 v0) (cmp_coin h p1 u0 v0)).le (by rw [pv_ok, mayer]; /-> ⊢ (1 - (1 - rexp (-VV.v ↑(pos x) ↑(pos y)))) * (1 * u + (1 - 1) * v) + (1 - (1 - (1 - rexp (-VV.v ↑(pos x) ↑(pos y))))) * ((1 - p) * u + (1 - (1 - p)) * v) ≤ (1 - p * (1 - rexp (-VV.v ↑(pos x) ↑(pos y)))) * u + (1 - (1 - p * (1 - rexp (-VV.v ↑(pos x) ↑(pos y))))) * v -/ linarith)

variable {fld : ℕ → ℕ → Draw → ℕ → ℕ} {β ρ : Site → ℝ} (h : ∀ z < 15 * NN, ∀ i, Coin 128 i (i + 1) (fld z · · i) (β (pos z)) ∧ ∀ a < 128, ∀ e, Tri (fld z a e i))
include h
theorem child_coin {nd : Att} (k : ∀ z, Coin1 0 261 (fun e => nd e (randint e 0 M63) z) (ρ (pos z))) (T : ∀ e t z, Tri (nd e t z)) (y n) :
    Coin1 n (n + 161) (brood (child (attempt fld) nd y) n) (exp (-∑ z, rate * mayer (pos y) z * (β z * ρ z))) := by
  let f (i z r e) := if r = 1 then nd (part e (i + 3)) (randint (part e (i + 3)) 0 M63) z else r
  let g (i k a e) := if k < 16384 then f i (unpos (pos y + wd k)) (fld (unpos (pos y + wd k)) a e (i + 2)) e else 256
  have tr (z i e) := (h _ (unpos_ok z).1 (i + 2)).2 (randint e i M63 / M56) (by have := @randint_lt e i M63; omega) e
  --> tr : ∀ (z i : ℕ) (e : Draw), Tri (fld (unpos z) (randint e i 9223372036854775808 / 72057594037927936) e (i + 2))
  have e (i e) : child (attempt fld) nd y i e = g i (inv2 0 0 128 (i + 1) (randint e i M63 % M56) e) (randint e i M63 / M56) e := by
    unfold child attempt; simp only [bnd_eq, g, f]; generalize inv2 _ _ _ _ _ e = k
    --> k : ℕ  ⊢ (long)
    rcases lt_or_ge k 16384 with l | l; swap; /-> l : 16384 ≤ k  ⊢ (long) -/ simp [l, l.not_gt]
    --> l : k < 16384  ⊢ (long)
    rcases tr (pos y + wd k) i e with e | e | e <;> simp [l, l.not_ge, Nat.mod_eq_of_lt l, e]
  have t0 := total_pos
  --> t0 : 0 < total
  refine (brood_coin F (p := rate / total * ∑ z, mayer (pos y) z * (β z * ρ z)) (fun i u v u0 v0 => ?_) (fun i d => ?_) n).eq ?_
  --> i : ℕ;  u v : ℝ;  u0 : 0 ≤ u;  v0 : 0 ≤ v
  --> ⊢ Ex 1 i (i + 4) (fun x => child (attempt fld) nd y i) (two u v) ((rate / total * ∑ z, mayer (↑(pos y)) z * (β z * ρ z)) * u + (1 - rate / total * ∑ z, mayer (↑(pos y)) z * (β z * ρ z)) * v)
  · have c (z) := (h _ (unpos_ok z).1 (i + 2)).1.and (a := i + 2) (c := i + 4) (g := f i (unpos z)) (fun _ _ u v => (k (unpos z) u v).part (j := i + 3)) (by simp +contextual [f]) (by omega) u0 v0
    --> c : ∀ (z : ℕ), Ex 128 (i + 2) (i + 4) (fun r d => bnd (fld (unpos z) r d (i + 2)) fun x => f i (unpos z) x d) (two u v) (β ↑(pos (unpos z)) * ρ ↑(pos (unpos z)) * u + (1 - β ↑(pos (unpos z)) * ρ ↑(pos (unpos z))) * v)
    refine (((Law.inv2 (base := 0) (j := i + 1) ⟨le_rfl, by simpa only [zero_add] using F.f4⟩ 0 128 fun k _ => (c (pos y + wd k)).nonneg).split (a := i + 1)
      (Split.div (n := M63) 128 M56).symm (g i) fun k => ?_).draw.congr fun _ _ => e i).le ?_
    --> k : ℕ
    --> ⊢ Ex 128 (i + 1 + 1) (i + 4) (g i k) (two u v) (if k < 16384 then β ↑(pos (unpos (pos y + wd k))) * ρ ↑(pos (unpos (pos y + wd k))) * u + (1 - β ↑(pos (unpos (pos y + wd k))) * ρ ↑(pos (unpos (pos y + wd k)))) * v else 0)
    · unfold g; split_ifs; /-> h✝ : k < 16384  ⊢ Ex 128 (i + 1 + 1) (i + 4) (fun a e => f i (unpos (pos y + wd k)) (fld (unpos (pos y + wd k)) a e (i + 2)) e) (two u v) (… + …) -/ exacts [c _, .pure le_rfl le_rfl]
    --> ⊢ ∑ k ∈ range 16384, rate * (1 - rexp (-vr k)) / total * (β ↑(pos (unpos (pos y + wd k))) * ρ ↑(pos (unpos (pos y + wd k))) * u + (1 - β ↑(pos (unpos (pos y + wd k))) * ρ ↑(pos (unpos (pos y + wd k)))) * v) ≤ … + …
    simp only [unpos_ok, Nat.cast_add, mul_div_right_comm rate, mul_assoc (rate / total), ← mul_sum]
    --> ⊢ rate / total * ∑ i ∈ range 16384, (1 - rexp (-vr i)) * (β (↑(pos y) + ↑(wd i)) * ρ (↑(pos y) + ↑(wd i)) * u + (1 - β (↑(pos y) + ↑(wd i)) * ρ (↑(pos y) + ↑(wd i))) * v) ≤ rate / total * ((∑ z, mayer (↑(pos y)) z * (β z * ρ z)) * u) + …
    rw [sum_wd _ fun z => β z * ρ z * u + (1 - β z * ρ z) * v]
    --> ⊢ rate / total * ∑ z, mayer (↑(pos y)) z * (β z * ρ z * u + (1 - β z * ρ z) * v) ≤ …
    simp only [mul_add, mul_sub, ← mul_assoc, sum_add_distrib, sum_sub_distrib, ← sum_mul, mul_one]; field_simp; rw [total_eq (pos y)]; /-> ⊢ rate * ((∑ x, mayer (↑(pos y)) x * β x * ρ x) * u + (∑ x, mayer (↑(pos y)) x - ∑ x, mayer (↑(pos y)) x * β x * ρ x) * v) ≤ (rate * ∑ x, mayer (↑(pos y)) x * β x * ρ x) * u + v * (rate * ∑ z, mayer (↑(pos y)) z - rate * ∑ x, mayer (↑(pos y)) x * β x * ρ x) -/ linarith
  --> i : ℕ;  d : Draw  ⊢ Tri (child (attempt fld) nd y i d)
  · simp only [e, g, f]; split_ifs; apply T; apply tr; /-> h✝ : ¬inv2 0 0 128 (i + 1) (randint d i 9223372036854775808 % 72057594037927936) d < 16384  ⊢ Tri 256 -/ simp [Tri]
  --> ⊢ rexp (-(total * (rate / total * ∑ z, mayer (↑(pos y)) z * (β z * ρ z)))) = rexp …
  · rw [← mul_assoc, mul_div_cancel₀ _ t0.ne', mul_sum]; /-> ⊢ rexp (-∑ i, rate * (mayer (↑(pos y)) i * (β i * ρ i))) = rexp (-∑ z, rate * mayer (↑(pos y)) z * (β z * ρ z)) -/ simp only [mul_assoc]
theorem node_coin (l : n ≤ 16) {env} (k : ∀ z, Coin1 1 (33 - 2 * n) (env · z) (ρ (pos z))) (T : ∀ e z, Tri (env e z)) (x i) :
    Coin1 i (i + 161) (brood (child (attempt fld) (node (attempt fld) n env x) x) i) (Q1 VV (fun z => rate * β z * ρ z) (pos x)) := by
  induction n using Nat.strong_induction_on generalizing env ρ x i with | _ n ih => ?_
  --> ih : ∀ m < n, ∀ {ρ : Site → ℝ}, m ≤ 16 → ∀ {env : Draw → ℕ → ℕ}, (∀ (z : ℕ), Coin1 1 (33 - 2 * m) (fun x => env x z) (ρ ↑(pos z))) → (∀ (e : Draw) (z : ℕ), Tri (env e z)) → ∀ (x i : ℕ), Coin1 i (i + 161) (brood (child (attempt fld) (node (attempt fld) m env x) x) i) (Q1 VV (fun z => rate * β z * ρ z) ↑(pos x))
  have l0 (z) : 0 ≤ rate * β z * ρ z := pos_num z ▸ mul_nonneg (mul_nonneg rate_pos.le (h _ (num_lt z) 0).1.p0) (k _).p0
  obtain ⟨τ, a, e⟩ := Q1_steps (n := M63) l0 (pos x) (by simp)
  --> τ : ℕ → ℝ
  --> a : ∀ t < 9223372036854775808, ↑t ≤ ↑9223372036854775808 * τ t ∧ ↑9223372036854775808 * τ t ≤ ↑(t + 1)
  --> e : Q1 VV (fun y => rate * β y * ρ y) ↑(pos x) = rexp (-∑ z, rate * β z * ρ z * mayer (↑(pos x)) z * ((∑ t ∈ range 9223372036854775808, Q1 VV (fun y => rate * β y * ρ y * (1 - τ t * mayer (↑(pos x)) y)) z) / ↑9223372036854775808))
  have t1 (t) (l : t < M63) : τ t ≤ 1 := by simpa using (a t l).2.trans (Nat.cast_le.2 l)
  refine (child_coin F h (ρ := fun z => (∑ t ∈ range M63, ρ z * Q1 VV (fun y => rate * β y * ρ y * (1 - τ t * mayer (pos x) y)) z) / (M63 : ℕ))
    (fun z => (Coin.avg (f := fun t e => node _ n env x e t z) fun t m => ?_).draw (j := 0)) (fun e t z => ?_) x i).eq ?_
  --> z t : ℕ;  m : t < 9223372036854775808
  --> ⊢ Coin1 (0 + 1) 261 (fun e => node (attempt fld) n env x e t z) (ρ ↑(pos z) * Q1 VV (fun y => rate * β y * ρ y * (1 - τ t * mayer (↑(pos x)) y)) ↑(pos z))
  · rcases n with _ | n
    --> ih : ∀ m < 0, ∀ {ρ : Site → ℝ}, m ≤ 16 → ∀ {env : Draw → ℕ → ℕ}, (∀ (z : ℕ), Coin1 1 (33 - 2 * m) (fun x => env x z) (ρ ↑(pos z))) → (∀ (e : Draw) (z : ℕ), Tri (env e z)) → ∀ (x i : ℕ), Coin1 i (i + 161) (brood (child (attempt fld) (node (attempt fld) m env x) x) i) (Q1 VV (fun z => rate * β z * ρ z) ↑(pos x))
    --> l : 0 ≤ 16;  k : ∀ (z : ℕ), Coin1 1 (33 - 2 * 0) (fun x => env x z) (ρ ↑(pos z))
    --> ⊢ Coin1 (0 + 1) 261 (fun e => node (attempt fld) 0 env x e t z) …
    · have l0 (y) := mul_nonneg (l0 y) (sub_nonneg.2 (mul_le_one₀ (t1 t m) (mayer_nonneg (pos x) y) (mayer_le ..)))
      --> l0 : ∀ (y : Site), 0 ≤ rate * β y * ρ y * (1 - τ t * mayer (↑(pos x)) y)
      exact .fail (mul_nonneg (k z).p0 (Q1_pos _ l0 _).le) (mul_le_one₀ (k z).p1 (Q1_pos _ l0 _).le (Q1_le _ l0 _))
    --> ih : ∀ m < n + 1, …;  l : n + 1 ≤ 16
    --> k : ∀ (z : ℕ), Coin1 1 (33 - 2 * (n + 1)) (fun x => env x z) (ρ ↑(pos z))
    --> ⊢ Coin1 (0 + 1) 261 (fun e => node (attempt fld) (n + 1) env x e t z) …
    simp only [node, mul_assoc _ (ρ _)]
    --> ⊢ Coin1 (0 + 1) 261 (fun e => bnd (env e z) fun r => if r ≠ 1 then r else brood (child (attempt fld) (node (attempt fld) n (fun f z => bnd (env f z) fun r => if r = 1 then spared f (31 - 2 * n) x z t else r) z) z) 100 e) (ρ ↑(pos z) * Q1 VV (fun y => rate * β y * (ρ y * (1 - τ t * mayer (↑(pos x)) y))) ↑(pos z))
    refine (k z).and (g := fun r e => if r ≠ 1 then r else brood _ 100 e) (ih n (by simp) (ρ := fun y => ρ y * (1 - τ t * mayer (pos x) y)) (by omega) (fun y => ?_) (fun e y => ?_) z 100).wide
    --> y : ℕ
    --> ⊢ Coin1 1 (33 - 2 * n) (fun x_1 => bnd (env x_1 y) fun r => if r = 1 then spared x_1 (31 - 2 * n) x y t else r) (ρ ↑(pos y) * (1 - τ t * mayer ↑(pos x) ↑(pos y)))
    · exact (k y).and (g := fun r f => if r = 1 then spared f _ x y t else r) (spared_coin F (j := 31 - 2 * n) (a t m) (t1 t m)).wide
    --> e : Draw;  y : ℕ  ⊢ Tri (bnd (env e y) fun r => if r = 1 then spared e (31 - 2 * n) x y t else r)
    · simp only [bnd_eq, spared]; /-> ⊢ Tri (if env e y = 1 then if Numerics.cmp (randint e (31 - 2 * n) 9223372036854775808) (fi (pv x y)) = 0 then Numerics.cmp (randint e (31 - 2 * n + 1) 9223372036854775808) t else Numerics.cmp (randint e (31 - 2 * n) 9223372036854775808) (fi (pv x y)) else env e y) -/ split_ifs <;> simp only [T, cmp_tri]
  --> e : Draw;  t z : ℕ  ⊢ Tri (node (attempt fld) n env x e t z)
  · cases n <;> simp only [node, bnd_eq, brood, verdict_def]; swap; split_ifs; apply T; all_goals simp [Tri]
  --> ⊢ rexp (-∑ z, rate * mayer (↑(pos x)) z * (β z * ((∑ t ∈ range 9223372036854775808, ρ z * Q1 VV (fun y => rate * β y * ρ y * (1 - τ t * mayer (↑(pos x)) y)) z) / ↑9223372036854775808))) = Q1 VV (fun z => rate * β z * ρ z) ↑(pos x)
  · rw [e]; simp only [← mul_sum]; /-> ⊢ rexp (-∑ x_1, rate * mayer (↑(pos x)) x_1 * (β x_1 * ((ρ x_1 * ∑ i ∈ range 9223372036854775808, Q1 VV (fun y => rate * β y * ρ y * (1 - τ i * mayer (↑(pos x)) y)) x_1) / ↑9223372036854775808))) = rexp (-∑ z, rate * β z * ρ z * mayer (↑(pos x)) z * ((∑ t ∈ range 9223372036854775808, …) / ↑9223372036854775808)) -/ sring
omit h

tidy allTo (p : ℕ → Prop) : ℕ → Prop
  | 0 => p 11
  | n + 1 => p (10 - n) ∧ allTo p n
instance decAllTo (p : ℕ → Prop) [d : DecidablePred p] : ∀ n, Decidable (allTo p n)
  | 0 => d 11
  | n + 1 => @instDecidableAnd _ _ (d _) (decAllTo p n)
def block1 (i : ℕ) (c : ℕ → ℕ) : ℕ := (if allTo (c · < 256) 11 then 0 else upTo 0 (fun f k => f + if c k + 0 < 256 then 0 else fv (i * 12 + k) ((c k + 0) / 256)) 12) +
  (addUp 12 (fun k => Numerics.FT (i % 2048 * 192 + (c k % 16 + 16 * k))) + addUp 12 fun k => Numerics.FT (i % 2048 * 192 + (c k / 16 % 16 + 16 * k)))
def cells (rd : ℕ → ℕ) (o s k : ℕ) : ℕ := block1 (s * 128 + k) fun j => rd ((o % NN + off (k % 128 * 12 + j) % M32) % NN)
tidy farther (B : ℕ → ℕ) (s u k m : ℕ) (g : ℕ → ℕ) (f : ℕ) : ℕ := if lghi (u / 1048576) < f ∧ lghi (u / 1048576) ≠ 0 then 0 else
  if REM (k * 15 + s) ≤ (lglo (u / 1048576 + 1) - f) / 8 then 1 else g (f + ∑ j ∈ range m, B (k + j))
tidy nearer (s a k f : ℕ) : ℕ := if NL a < f ∧ NL a ≠ 0 then 0 else if 6 ≤ k ∧ REM ((k + 1) * 15 + s) ≤ (NL (a + 1) - f) / 8 then 1 else f + 2
tidy stages (B : ℕ → ℕ) (s f a : ℕ) : ℕ → ℕ := upTo (f + 2) fun r k => if r < 2 then r else nearer s a k (r - 2 + if r < 2 then 0 else B k)
tidy fine (B : ℕ → ℕ) (s u r : ℕ) : ℕ := if r < 2 then r else farther B s u 16 3 (farther B s u 19 7 (farther B s u 26 20 (farther B s u 46 82 (exact · u)))) (r - 2)
def decide1 (B : ℕ → ℕ) (s f a u : ℕ) : ℕ := fine B s u (GC.stages B s f a 16)
def fieldCoin (B : ℕ → ℕ → ℕ → ℕ) (T t s f a : ℕ) (e : Draw) (i : ℕ) : ℕ := decide1 (fun k => B (T + NN - t) s k) s f a (a * M56 + randint e i M56)
def Dec (u : ℕ) (p : ℝ) (r : ℕ) : Prop := r = 0 ∧ p ≤ u / M63 ∨ r = 1 ∧ (u + 1 : ℕ) / M63 ≤ p ∨ r = 256

theorem NL_ok (h : 0 < a ∧ a ≤ 128) : Apx 1 (NL a) (-log (a / 128)) := by
  rw [NL_def, show (a / 128 : ℝ) = (32 * a : ℕ) / 2 ^ 12 by push_cast; ring, log_div (by simp; omega) (by simp), log_pow, neg_sub]; /-> ⊢ Apx 1 (↑(nl (32 * a))) (↑12 * log 2 - log ↑(32 * a)) -/ exact nl_ok _
theorem dec_zero (l : u < M63) (h : NL (u / M56) < m ∧ u / M56 ≠ 0) (k : m ≤ M58 * p) : Dec u (exp (-p)) 0 := by
  have e := (NL_ok F (a := u / M56) (by omega)).2
  --> e : 288230376151711744 * -log (↑(u / 72057594037927936) / 128) ≤ ↑(NL (u / 72057594037927936)) + ↑1
  have := Nat.cast_le (α := ℝ).2 h.1
  --> this : ↑(NL (u / 72057594037927936)).succ ≤ ↑m
  refine .inl ⟨rfl, ((le_log_iff_exp_le (y := (u / M56 : ℕ) / 128) (by positivity [h.2])).1 (by push_cast at *; linarith)).trans ?_⟩
  --> ⊢ ↑(u / 72057594037927936) / 128 ≤ ↑u / 9223372036854775808
  field_simp; norm_cast; /-> ⊢ u / 72057594037927936 * 9223372036854775808 ≤ 128 * u -/ omega
theorem decide_ok {B f} (l : u < M63) (h : ∀ k ≤ 128, 0 < REM (k * 15 + s) ∧ Apx (8 * REM (k * 15 + s)) (f + ∑ j ∈ range k, B j : ℕ) p) (s15 : s < 15) :
    Dec u (exp (-p)) (decide1 B s f (u / M56) u) := by
  have one {k lo} (l : k ≤ 128) (e : REM (k * 15 + s) ≤ (lo - (f + ∑ j ∈ range k, B j)) / 8) : p ≤ lo / M58 := by
    obtain ⟨a, -, b⟩ := h k l; grw [le_div_iff₀' (by simp), b, ← Nat.cast_add, Nat.cast_le]; /-> a : 0 < REM (k * 15 + s);  b : 288230376151711744 * p ≤ ↑(f + ∑ j ∈ range k, B j) + ↑(8 * REM (k * 15 + s))  ⊢ f + ∑ j ∈ range k, B j + 8 * REM (k * 15 + s) ≤ lo -/ omega
  have far (k m g) (n) (i : k ≤ 128 ∧ k + m = n) (d : Dec u (exp (-p)) (g (f + ∑ j ∈ range n, B j))) : Dec u (exp (-p)) (farther B s u k m g (f + ∑ j ∈ range k, B j)) := by
    rw [farther]; split_ifs with e e
    --> e : lghi (u / 1048576) < f + ∑ j ∈ range k, B j ∧ lghi (u / 1048576) ≠ 0  ⊢ Dec u (rexp (-p)) 0
    · have := (Nat.cast_le.2 e.1.le).trans (h k i.1).2.1
      --> this : ↑(lghi (u / 1048576)) ≤ 288230376151711744 * p
      refine .inl ⟨rfl, le_trans (by gcongr; linarith) ((@lghi_ok _ (u / 1048576) fun z => e.2 (by rw [z, lghi_def]; rfl)).trans ?_)⟩
      --> ⊢ ↑(u / 1048576) / 8796093022208 ≤ ↑u / 9223372036854775808
      field_simp; norm_cast; /-> ⊢ u / 1048576 * 9223372036854775808 ≤ 8796093022208 * u -/ omega
    --> e✝ : ¬(lghi (u / 1048576) < f + ∑ j ∈ range k, B j ∧ lghi (u / 1048576) ≠ 0)
    --> e : REM (k * 15 + s) ≤ (lglo (u / 1048576 + 1) - (f + ∑ j ∈ range k, B j)) / 8  ⊢ Dec u (rexp (-p)) 1
    · refine .inr (.inl ⟨rfl, ?_⟩); grw [one i.1 e]; apply lglo_ok <;> field_simp <;> norm_cast; /-> ⊢ 8796093022208 * (u + 1) ≤ 9223372036854775808 * (u / 1048576 + 1) -/ omega
    --> e✝ : ¬(lghi (u / 1048576) < f + ∑ j ∈ range k, B j ∧ lghi (u / 1048576) ≠ 0)
    --> e : ¬REM (k * 15 + s) ≤ (lglo (u / 1048576 + 1) - (f + ∑ j ∈ range k, B j)) / 8
    --> ⊢ Dec u (rexp (-p)) (g (f + ∑ j ∈ range k, B j + ∑ j ∈ range m, B (k + j)))
    · rwa [add_assoc, ← sum_range_add, i.2]
  let I (k r) := r < 2 ∧ Dec u (exp (-p)) r ∨ r = f + ∑ j ∈ range k, B j + 2
  have near (k) (i : k < 16) : I (k + 1) (nearer s (u / M56) k (f + ∑ j ∈ range k, B j + B k)) := by
    rw [add_assoc, ← sum_range_succ, nearer]; split_ifs with e e
    --> e : NL (u / 72057594037927936) < f + ∑ x ∈ range (k + 1), B x ∧ NL (u / 72057594037927936) ≠ 0
    --> ⊢ I (k + 1) 0
    · exact .inl ⟨by simp, dec_zero F l (e.imp id (mt fun z => by rw [z, NL_def, F.f3.2.2])) (h _ (by omega)).2.1⟩
    --> e✝ : ¬(NL (u / 72057594037927936) < f + ∑ x ∈ range (k + 1), B x ∧ NL (u / 72057594037927936) ≠ 0)
    --> e : 6 ≤ k ∧ REM ((k + 1) * 15 + s) ≤ (NL (u / 72057594037927936 + 1) - (f + ∑ x ∈ range (k + 1), B x)) / 8
    --> ⊢ I (k + 1) 1
    · refine .inl ⟨by simp, .inr (.inl ⟨rfl, ?_⟩)⟩
      --> ⊢ ↑(u + 1) / 9223372036854775808 ≤ rexp (-p)
      grw [one (by omega) e.2, (NL_ok F (by omega)).1, mul_div_cancel_left₀ _ (by simp), neg_neg, exp_log (by positivity)]; field_simp; norm_cast; /-> ⊢ (u + 1) * 128 ≤ 9223372036854775808 * (u / 72057594037927936 + 1) -/ omega
    --> e✝ : ¬(NL (u / 72057594037927936) < f + ∑ x ∈ range (k + 1), B x ∧ NL (u / 72057594037927936) ≠ 0)
    --> e : ¬(6 ≤ k ∧ REM ((k + 1) * 15 + s) ≤ (NL (u / 72057594037927936 + 1) - (f + ∑ x ∈ range (k + 1), B x)) / 8)
    --> ⊢ I (k + 1) (f + ∑ x ∈ range (k + 1), B x + 2)
    · exact .inr rfl
  have st (k) (i : k ≤ 16) : I k (GC.stages B s f (u / M56) k) := by
    induction k with
    --> i : 0 ≤ 16  ⊢ I 0 (stages B s f (u / 72057594037927936) 0)
    | zero => exact .inr rfl
    | succ k ih =>
      --> ih : k ≤ 16 → I k (stages B s f (u / 72057594037927936) k);  i : k + 1 ≤ 16
      --> ⊢ I (k + 1) (stages B s f (u / 72057594037927936) (k + 1))
      rw [GC.stages, upTo, ← GC.stages]; obtain e | e := ih (by omega); rw [if_pos e.1]; /-> e : stages B s f (u / 72057594037927936) k < 2 ∧ Dec u (rexp (-p)) (stages B s f (u / 72057594037927936) k)  ⊢ I (k + 1) (stages B s f (u / 72057594037927936) k) -/ exact .inl e
      --> e : stages B s f (u / 72057594037927936) k = f + ∑ j ∈ range k, B j + 2
      --> ⊢ I (k + 1) (if stages B s f (u / 72057594037927936) k < 2 then stages B s f (u / 72057594037927936) k else nearer s (u / 72057594037927936) k (stages B s f (u / 72057594037927936) k - 2 + if stages B s f (u / 72057594037927936) k < 2 then 0 else B k))
      rw [e, if_neg (by omega), if_neg (by omega), Nat.add_sub_cancel]; /-> ⊢ I (k + 1) (nearer s (u / 72057594037927936) k (f + ∑ j ∈ range k, B j + B k)) -/ exact near _ i
  have e := st 16 le_rfl; unfold decide1; generalize GC.stages _ _ _ _ _ = r at e ⊢; unfold fine; obtain e | e := e; rw [if_pos e.1]; /-> r : ℕ;  e : r < 2 ∧ Dec u (rexp (-p)) r  ⊢ Dec u (rexp (-p)) r -/ exact e.2
  --> r : ℕ;  e : r = f + ∑ j ∈ range 16, B j + 2
  --> ⊢ Dec u (rexp (-p)) (if r < 2 then r else farther B s u 16 3 (farther B s u 19 7 (farther B s u 26 20 (farther B s u 46 82 fun x => exact x u))) (r - 2))
  rw [e, if_neg (by omega), Nat.add_sub_cancel]; refine far _ _ _ 19 (by simp) (far _ _ _ 26 (by simp) (far _ _ _ 46 (by simp) (far _ _ _ 128 (by simp) ?_)))
  --> ⊢ Dec u (rexp (-p)) (exact (f + ∑ j ∈ range 128, B j) u)
  obtain ⟨-, a, b⟩ := h 128 le_rfl; rw [REM_def, rem_def, if_pos (by omega)] at b
  --> a : ↑(f + ∑ j ∈ range 128, B j) ≤ 288230376151711744 * p
  --> b : 288230376151711744 * p ≤ ↑(f + ∑ j ∈ range 128, B j) + ↑(8 * 10001)
  generalize f + _ = f at a b ⊢; rw [exact_def]; split_ifs with e e
  --> h : ∀ k ≤ 128, 0 < REM (k * 15 + s) ∧ Apx (8 * REM (k * 15 + s)) (↑(f✝ + ∑ j ∈ range k, B j)) p
  --> one : ∀ {k lo : ℕ}, k ≤ 128 → REM (k * 15 + s) ≤ (lo - (f✝ + ∑ j ∈ range k, B j)) / 8 → p ≤ ↑lo / 288230376151711744
  --> far : ∀ (k m : ℕ) (g : ℕ → ℕ) (n : ℕ), k ≤ 128 ∧ k + m = n → Dec u (rexp (-p)) (g (f✝ + ∑ j ∈ range n, B j)) → Dec u (rexp (-p)) (farther B s u k m g (f✝ + ∑ j ∈ range k, B j))
  --> near : ∀ k < 16, I (k + 1) (nearer s (u / 72057594037927936) k (f✝ + ∑ j ∈ range k, B j + B k))
  --> st : ∀ k ≤ 16, I k (stages B s f✝ (u / 72057594037927936) k);  e✝ : r = f✝ + ∑ j ∈ range 16, B j + 2
  --> a : ↑f ≤ 288230376151711744 * p;  b : 288230376151711744 * p ≤ ↑f + ↑(8 * 10001)
  --> e : rexp (-(↑f / 288230376151711744)) ≤ ↑u / 9223372036854775808  ⊢ Dec u (rexp (-p)) 0
  exacts [.inl ⟨rfl, le_trans (by gcongr; linarith) e⟩, .inr (.inl ⟨rfl, e.trans (by gcongr; push_cast at b ⊢; linarith)⟩), .inr (.inr rfl)]
omit O F in
theorem dec_coin (f : ℕ → ℕ → ℕ) (p0 : 0 ≤ p) (h : ∀ u < M63, Dec u (exp (-p)) (f (u / M56) u)) (i) :
    Coin 128 i (i + 1) (fun a e => f a (a * M56 + randint e i M56)) (exp (-p)) ∧ ∀ a < 128, ∀ e, Tri (f a (a * M56 + randint e i M56)) := by
  have k (a e) : (a * M56 + randint e i M56) / M56 = a := by have := @randint_lt e i M56; /-> this : 0 < 72057594037927936 → randint e i 72057594037927936 < 72057594037927936 -/ omega
  refine ⟨fun _ _ u v => ((Coin.cmp (n := M63) (f := fun u => f (u / M56) u) (exp_nonneg _) (by simpa) (fun u l => ?_) (by simp) u v).refine (j := i) M56).congr (by simp [k]), fun a l e => ?_⟩
  --> u✝ : 0 ≤ x✝¹;  v : 0 ≤ x✝;  u : ℕ;  l : u < 9223372036854775808
  --> ⊢ (f (u / 72057594037927936) u = 1 → ↑u + 1 ≤ ↑9223372036854775808 * rexp (-p)) ∧ (f (u / 72057594037927936) u = 0 → ↑9223372036854775808 * rexp (-p) ≤ ↑u)
  · rcases h u l with ⟨a, b⟩ | ⟨a, b⟩ | a <;> simp [a] <;> push_cast at b <;> linarith
  --> a : ℕ;  l : a < 128;  e : Draw
  · have := h (a * M56 + randint e i M56) (by have := k a e; omega); rw [k] at this; /-> this : Dec (a * 72057594037927936 + randint e i 72057594037927936) (rexp (-p)) (f a (a * 72057594037927936 + randint e i 72057594037927936)) -/ exact this.imp (·.1) (.imp_left (·.1))

omit F
variable {x rd : ℕ → ℕ} {T : ℕ}
theorem lin_dg (f c) : lin f (dg c) = ∑ a ∈ range 15, cnt c a * f a := by
  rw [lin, sum_multiset_map_count, sum_subset (s₂ := range 15)] <;> simp +contextual [cnt_eq, subset_iff, @dg_lt _ c]
theorem lin_count (f : Site → ℝ) (η) : lin f η = ∑ y, η.count y * f y := by
  rw [lin, sum_multiset_map_count, sum_subset (subset_univ _)] <;> simp +contextual
theorem cells_le {o : ℕ → ℕ} (h : ∀ j < n, ∀ i < j, o i % NN ≠ o j % NN) (t) (l : s < 15) (g : Site → ℝ) (p : ∀ y, 0 ≤ g y) :
    ∑ j ∈ range n, ∑ a ∈ range 15, g (site (t + o j) a) * v1 s (o j) (a + 1) ≤ M58 * ∑ y, g y * VV (site t s) y := by
  rw [← sum_product', mul_sum]
  --> ⊢ ∑ x ∈ range n ×ˢ range 15, g (site (t + o x.1) x.2) * ↑(v1 s (o x.1) (x.2 + 1)) ≤ ∑ i, 288230376151711744 * (g i * VV.v (site t s) i)
  grw [← sum_le_univ_sum_of_nonneg (s := (range n ×ˢ range 15).image fun p => site (t + o p.1) p.2) (by simp [mul_nonneg, p, VV.nonneg]), sum_image]
  --> ⊢ … ≤ ∑ x ∈ range n ×ˢ range 15, 288230376151711744 * (g (site (t + o x.1) x.2) * VV.v (site t s) (site (t + o x.1) x.2))
  refine sum_le_sum fun ⟨j, a⟩ m => ?_; swap
  --> ⊢ Set.InjOn (fun p => site (t + o p.1) p.2) ↑(range n ×ˢ range 15)
  · rintro ⟨i, a⟩ m ⟨j, b⟩ k e; simp at m k; obtain ⟨e, rfl⟩ := (site_eq m.2 k.2).1 e
    --> i a j : ℕ;  m : i < n ∧ a < 15
    --> e✝ : (fun p => site (t + o p.1) p.2) (i, a) = (fun p => site (t + o p.1) p.2) (j, a)
    --> k : j < n ∧ a < 15;  e : (t + o (i, a).1) % NN = (t + o (j, a).1) % NN  ⊢ (i, a) = (j, a)
    have : o i % NN = o j % NN := Nat.ModEq.add_left_cancel' t e
    grind only [h i m.1 j, h j k.1 i]
  --> x✝ : ℕ × ℕ;  j a : ℕ;  m : (j, a) ∈ range n ×ˢ range 15
  --> ⊢ g (site (t + o (j, a).1) (j, a).2) * ↑(v1 s (o (j, a).1) ((j, a).2 + 1)) ≤ 288230376151711744 * (g (site (t + o (j, a).1) (j, a).2) * VV.v (site t s) (site (t + o (j, a).1) (j, a).2))
  · simp at m; rw [mul_left_comm]; /-> m : j < n ∧ a < 15  ⊢ … ≤ g (site (t + o (j, a).1) (j, a).2) * (288230376151711744 * …) -/ exact mul_le_mul_of_nonneg_left (v1_rel t _ l m.2).1 (p _)
theorem cells_lin (X : Codes x) {o : ℕ → ℕ} (h : ∀ j < n, ∀ i < j, o i % NN ≠ o j % NN) (t) (l : s < 15) :
    M58 * lin (VV (site t s)) (cfg x) - ∑ j ∈ range n, lin (fun a => v1 s (o j) (a + 1)) (dg (x (t + o j))) ∈
      Set.Icc 0 (8 * (M58 * mass - ∑ j ∈ range n, ∑ a ∈ range 15, (v1 s (o j) (a + 1) : ℝ))) := by
  have a := cells_le h t l (fun y => (cfg x).count y) (by simp)
  --> a : ∑ j ∈ range n, ∑ a ∈ range 15, ↑(Multiset.count (site (t + o j) a) (cfg x)) * ↑(v1 s (o j) (a + 1)) ≤ 288230376151711744 * ∑ y, ↑(Multiset.count y (cfg x)) * VV.v (site t s) y
  have b := cells_le h t l (fun y => 8 - (cfg x).count y) (by simp [X.count])
  --> b : ∑ j ∈ range n, ∑ a ∈ range 15, (8 - ↑(Multiset.count (site (t + o j) a) (cfg x))) * ↑(v1 s (o j) (a + 1)) ≤ 288230376151711744 * ∑ y, (8 - ↑(Multiset.count y (cfg x))) * VV.v (site t s) y
  simp +contextual only [count_cfg, mem_range.1, X.mod, sub_mul, sum_sub_distrib, ← mul_sum, ← lin_dg, ← lin_count, VV_sum] at a b
  --> a : ∑ x_1 ∈ range n, lin (fun a => ↑(v1 s (o x_1) (a + 1))) (dg (x (t + o x_1))) ≤ 288230376151711744 * lin (VV.v (site t s)) (cfg x)
  --> b : 8 * ∑ i ∈ range n, ∑ i_1 ∈ range 15, ↑(v1 s (o i) (i_1 + 1)) - ∑ x_1 ∈ range n, lin (fun i => ↑(v1 s (o x_1) (i + 1))) (dg (x (t + o x_1))) ≤ 288230376151711744 * (8 * mass - lin (VV.v (site t s)) (cfg x))
  constructor <;> linarith
theorem FT_eq (i) (h : a < 16) : Numerics.FT (i * 16 + a) = v1 (i / 1536) (ncell (i % 1536)) a := by rw [FT_def]; /-> ⊢ v1 ((i * 16 + a) / 16 / 1536) (ncell ((i * 16 + a) / 16 % 1536)) ((i * 16 + a) % 16) = v1 (i / 1536) (ncell (i % 1536)) a -/ cong 3 <;> omega
theorem FT_at (l : j < 1536) (h : i = (s * 1536 + j) * 16 + c % 16) : Numerics.FT i = v1 s (ncell j) (c % 16) := by rw [h, FT_eq _ (by omega)]; /-> ⊢ v1 ((s * 1536 + j) / 1536) (ncell ((s * 1536 + j) % 1536)) (c % 16) = v1 s (ncell j) (c % 16) -/ cong 2 <;> omega
theorem fv_eq (i c) : fv i c = lin (fun a => v1 (i / 1536) (ncell (i % 1536)) (a + 1)) (dg c) := rec_lin _ (fun c => by rw [fv_def, FT_eq _ (by omega)]) (by simp) c
theorem block1_eq (l : i < 2048) (c) : block1 i c = ∑ j ∈ range 12, fv (i * 12 + j) (c j) := by
  have a {p} (n) (h : allTo p n) (s) (l : s < 12) (k : 11 ≤ s + n) : p s := by induction n <;> grind only [allTo]
  have e (c : ℕ → ℕ) : addUp 12 (fun j => Numerics.FT (i * 192 + (c j % 16 + 16 * j))) = _ :=
    addUp_eq _ (fun j _ => (congrArg _ (by omega)).trans (FT_eq (i * 12 + j) ((c j).mod_lt (by simp)))) (by simp)
  --> e : ∀ (c : ℕ → ℕ), (addUp 12 fun j => Numerics.FT (i * 192 + (c j % 16 + 16 * j))) = ∑ k ∈ range 12, v1 ((i * 12 + k) / 1536) (ncell ((i * 12 + k) % 1536)) (c k % 16)
  rw [block1, Nat.mod_eq_of_lt l, e, e, upTo_add]; simp only [zero_add, add_zero]; rw [ite_eq_right_iff.2 fun h => (sum_eq_zero fun j m => if_pos (@a (c · < 256) _ h j (mem_range.1 m) (by simp))).symm]
  --> ⊢ (∑ x ∈ range 12, if c x < 256 then 0 else fv (i * 12 + x) (c x / 256)) + (∑ k ∈ range 12, v1 ((i * 12 + k) / 1536) (ncell ((i * 12 + k) % 1536)) (c k % 16) + ∑ k ∈ range 12, v1 ((i * 12 + k) / 1536) (ncell ((i * 12 + k) % 1536)) (c k / 16 % 16)) = …
  simp only [← sum_add_distrib, add_zero]; congr! 1
  --> a✝ : x✝ ∈ range 12
  --> ⊢ (if c x✝ < 256 then 0 else fv (i * 12 + x✝) (c x✝ / 256)) + (v1 ((i * 12 + x✝) / 1536) (ncell ((i * 12 + x✝) % 1536)) (c x✝ % 16) + v1 ((i * 12 + x✝) / 1536) (ncell ((i * 12 + x✝) % 1536)) (c x✝ / 16 % 16)) = fv (i * 12 + x✝) (c x✝)
  rw [ite_eq_right_iff.2 fun l => by rw [fv_def, if_pos (by omega)], ← Nat.cast_inj (R := ℝ), fv_eq, dg_eq, dg_eq]
  --> ⊢ ↑(fv (i * 12 + x✝) (c x✝ / 256) + …) = lin (fun a => ↑(v1 ((i * 12 + x✝) / 1536) (ncell ((i * 12 + x✝) % 1536)) (a + 1))) (d1 (c x✝ % 16) + (d1 (c x✝ / 16 % 16) + dg (c x✝ / 16 / 16)))
  simp only [lin_add, Nat.cast_add, fv_eq, ← lin_d1 (v1_zero ..), Nat.div_div_eq_div_mul]; ring
include F
theorem ncell_ne (j) (l : j < 1536) (i) (k : i < j) : ncell i % NN ≠ ncell j % NN := by
  obtain ⟨a, b⟩ := F.f0.2.2 j l; have := b i k; have := (F.f0.2.2 i (by omega)).1; simp only [ncell_def]; /-> a : off j < NN;  b : ∀ i < j, off i ≠ off j;  this✝ : off i ≠ off j;  this : off i < NN  ⊢ (NN - 1 - off i) % NN ≠ (NN - 1 - off j) % NN -/ nomega
theorem block_eq (X : Codes x) (h : ∀ j < NN, rd j = x (T + NN - 1 - j)) (l : t < NN) (i : s < 15 ∧ k < 128) :
    cells rd (T + NN - t) s k = ∑ j ∈ range 12, fv (s * 1536 + (k * 12 + j)) (x (t + ncell (k * 12 + j))) := by
  rw [cells, block1_eq (by omega), Nat.mod_eq_of_lt i.2]; congr! 2 with j m; /-> j : ℕ;  m : j ∈ range 12  ⊢ (s * 128 + k) * 12 + j = s * 1536 + (k * 12 + j) -/ omega
  --> j : ℕ;  m : j ∈ range 12
  --> ⊢ rd (((T + NN - t) % NN + off (k * 12 + j) % 4294967296) % NN) = x (t + ncell (k * 12 + j))
  have a := (F.f0.2.2 (k * 12 + j) (by simp at m; omega)).1
  --> a : off (k * 12 + j) < NN
  rw [h _ (by nomega), X.eq]; rw [ncell_def, @Nat.mod_eq_of_lt (off _) _ (by nomega)]; revert l a; /-> ⊢ t < NN → off (k * 12 + j) < NN → (T + NN - 1 - ((T + NN - t) % NN + off (k * 12 + j)) % NN) % NN = (t + (NN - 1 - off (k * 12 + j))) % NN -/ nomega
theorem rem_ok (X : Codes x) (t) (l : s < 15) (h : m + n = 1536) : 0 < rem s n ∧
    Apx (8 * (rem s n - 1)) (∑ j ∈ range m, fv (s * 1536 + j) (x (t + ncell j))) (lin (VV (site t s)) (cfg x)) := by
  induction n generalizing m <;> rw [rem_def]
  --> h : m + 0 = 1536
  --> ⊢ (0 < if 0 = 0 then 10001 else rem s (0 - 1) + vmax (s * 1536 + (1536 - 0)) 15) ∧ Apx (8 * ((if 0 = 0 then 10001 else rem s (0 - 1) + vmax (s * 1536 + (1536 - 0)) 15) - 1)) … (lin (VV.v (site t s)) (cfg x))
  · obtain ⟨a, b⟩ := cells_lin X (ncell_ne F) t l
    --> a : 0 ≤ 288230376151711744 * lin (VV.v (site t s)) (cfg x) - ∑ j ∈ range 1536, lin (fun a => ↑(v1 s (ncell j) (a + 1))) (dg (x (t + ncell j)))
    --> b : 288230376151711744 * lin (VV.v (site t s)) (cfg x) - ∑ j ∈ range 1536, lin (fun a => ↑(v1 s (ncell j) (a + 1))) (dg (x (t + ncell j))) ≤ 8 * (288230376151711744 * mass - ∑ j ∈ range 1536, ∑ a ∈ range 15, ↑(v1 s (ncell j) (a + 1)))
    have c := F.f1 s l
    --> c : 288230376151711744 * mass - ∑ j ∈ range 1536, ∑ a ∈ range 15, ↑(Numerics.FT ((s * 1536 + j) * 16 + (a + 1))) ≤ 10000
    have e (j) (m : j ∈ range 1536) : (s * 1536 + j) / 1536 = s ∧ (s * 1536 + j) % 1536 = j := by simp at m; /-> m : j < 1536 -/ omega
    simp +contextual only [fv_eq, e, show m = 1536 from h, fun i a m => FT_eq i (Nat.add_lt_add_right (@mem_range 15 a |>.1 m) 1)] at c ⊢
    --> c : 288230376151711744 * mass - ∑ x ∈ range 1536, ∑ x_1 ∈ range 15, ↑(v1 s (ncell x) (x_1 + 1)) ≤ 10000
    --> ⊢ (0 < if True then 10001 else …) ∧ Apx (8 * ((if True then 10001 else …) - 1)) (∑ x_1 ∈ range 1536, lin (fun a => ↑(v1 s (ncell x_1) (a + 1))) (dg (x (t + ncell x_1)))) (lin (VV.v (site t s)) (cfg x))
    refine ⟨by simp, ?_, ?_⟩ <;> push_cast <;> linarith
  --> a✝ : ∀ {m : ℕ}, m + n✝ = 1536 → 0 < rem s n✝ ∧ Apx (8 * (rem s n✝ - 1)) (∑ j ∈ range m, ↑(fv (s * 1536 + j) (x (t + ncell j)))) (lin (VV.v (site t s)) (cfg x))
  --> h : m + (n✝ + 1) = 1536
  --> ⊢ (0 < if n✝ + 1 = 0 then 10001 else rem s (n✝ + 1 - 1) + vmax (s * 1536 + (1536 - (n✝ + 1))) 15) ∧ Apx (8 * ((if n✝ + 1 = 0 then 10001 else rem s (n✝ + 1 - 1) + vmax (s * 1536 + (1536 - (n✝ + 1))) 15) - 1)) … (lin (VV.v (site t s)) (cfg x))
  rename_i n ih; obtain ⟨p, a, b⟩ := @ih (m + 1) (by omega)
  --> ih : ∀ {m : ℕ}, m + n = 1536 → 0 < rem s n ∧ Apx (8 * (rem s n - 1)) (∑ j ∈ range m, ↑(fv (s * 1536 + j) (x (t + ncell j)))) (lin (VV.v (site t s)) (cfg x))
  --> h : m + (n + 1) = 1536;  p : 0 < rem s n
  --> a : ∑ j ∈ range (m + 1), ↑(fv (s * 1536 + j) (x (t + ncell j))) ≤ 288230376151711744 * lin (VV.v (site t s)) (cfg x)
  --> b : 288230376151711744 * lin (VV.v (site t s)) (cfg x) ≤ ∑ j ∈ range (m + 1), ↑(fv (s * 1536 + j) (x (t + ncell j))) + ↑(8 * (rem s n - 1))
  --> ⊢ (0 < if n + 1 = 0 then 10001 else rem s (n + 1 - 1) + vmax (s * 1536 + (1536 - (n + 1))) 15) ∧ Apx (8 * ((if n + 1 = 0 then 10001 else rem s (n + 1 - 1) + vmax (s * 1536 + (1536 - (n + 1))) 15) - 1)) … (lin (VV.v (site t s)) (cfg x))
  rw [if_neg (by simp), Nat.add_sub_cancel, show 1536 - (n + 1) = m by omega, Nat.sub_add_comm p]; rw [sum_range_succ] at a b
  --> a : ∑ x_1 ∈ range m, ↑(fv (s * 1536 + x_1) (x (t + ncell x_1))) + ↑(fv (s * 1536 + m) (x (t + ncell m))) ≤ …
  --> b : … ≤ ∑ x_1 ∈ range m, ↑(fv (s * 1536 + x_1) (x (t + ncell x_1))) + ↑(fv (s * 1536 + m) (x (t + ncell m))) + ↑(8 * (rem s n - 1))
  --> ⊢ 0 < rem s n + vmax (s * 1536 + m) 15 ∧ Apx (8 * (rem s n - Nat.succ 0 + vmax (s * 1536 + m) 15)) … (lin (VV.v (site t s)) (cfg x))
  generalize s * 1536 + m = i at *
  --> i : ℕ;  a : … + ↑(fv i (x (t + ncell m))) ≤ …
  --> b : … ≤ … + ↑(fv i (x (t + ncell m))) + ↑(8 * (rem s n - 1))
  --> ⊢ 0 < rem s n + vmax i 15 ∧ Apx (8 * (rem s n - Nat.succ 0 + vmax i 15)) … (lin (VV.v (site t s)) (cfg x))
  have v (n a) (l : a < n) : Numerics.FT (i * 16 + (a + 1)) ≤ vmax i n := by induction l <;> rw [vmax_def] <;> simp [*]
  have : fv i (x (t + ncell m)) ≤ (8 * vmax i 15 : ℝ) := (fv_eq ..).trans_le <|
    lin_le_eight (dg_card (X.lt _)) (fun a m => by grw [← v 15 a (dg_lt m), FT_eq _ (Nat.succ_lt_succ (dg_lt m))]) (by simp)
  exact ⟨by omega, le_trans (by simp) a, by push_cast at *; /-> b : … ≤ … + 8 * ↑(rem s n - 1)  ⊢ 288230376151711744 * lin (VV.v (site t s)) (cfg x) ≤ ∑ j ∈ range m, … + 8 * (↑(rem s n - 1) + ↑(vmax i 15)) -/ linarith⟩
def Reads (B : ℕ → ℕ → ℕ → ℕ) (T : ℕ) (x : ℕ → ℕ) : Prop := ∃ rd, B = cells rd ∧ ∀ j < NN, rd j = x (T + NN - 1 - j)
theorem field_ok {B} {f : ℕ} (X : Codes x) (R : Reads B T x) (k : t < NN) (l : s < 15) (h : Apx 8 f (lin (VV (site t s)) (cm T b))) (i : u < M63) :
    Dec u (exp (-lin (VV (site t s)) (cfg x + cm T b))) (decide1 (fun k => B (T + NN - t) s k) s f (u / M56) u) := by
  obtain ⟨rd, rfl, R⟩ := R
  --> rd : ℕ → ℕ;  R : ∀ j < NN, rd j = x (T + NN - 1 - j)
  --> ⊢ Dec u … (decide1 (fun k => cells rd (T + NN - t) s k) s f (u / 72057594037927936) u)
  refine decide_ok F i (fun n i => ?_) l
  --> n : ℕ;  i : n ≤ 128
  --> ⊢ 0 < REM (n * 15 + s) ∧ Apx (8 * REM (n * 15 + s)) (↑(f + ∑ j ∈ range n, cells rd (T + NN - t) s j)) (lin (VV.v (site t s)) (cfg x + cm T b))
  obtain ⟨p, a⟩ := rem_ok F X t l (m := n * 12) (n := 1536 - (n * 15 + s) / 15 * 12) (by omega)
  --> p : 0 < rem s (1536 - (n * 15 + s) / 15 * 12)
  --> a : Apx (8 * (rem s (1536 - (n * 15 + s) / 15 * 12) - 1)) (∑ j ∈ range (n * 12), ↑(fv (s * 1536 + j) (x (t + ncell j)))) (lin (VV.v (site t s)) (cfg x))
  rw [REM_def, Nat.mul_add_mod_of_lt l, sum_congr rfl fun j m => block_eq F X R k (by simp at m; omega), add_comm (cfg x), lin_add]
  --> ⊢ 0 < rem s (1536 - (n * 15 + s) / 15 * 12) ∧ Apx (8 * rem s (1536 - (n * 15 + s) / 15 * 12)) (↑(f + ∑ j ∈ range n, ∑ j_1 ∈ range 12, fv (s * 1536 + (j * 12 + j_1)) (x (t + ncell (j * 12 + j_1))))) (lin (VV.v (site t s)) (cm T b) + lin (VV.v (site t s)) (cfg x))
  rw [sum_range_add'] at a; push_cast
  --> a : Apx … (∑ a ∈ range n, ∑ b ∈ range 12, ↑(fv (s * 1536 + (a * 12 + b)) (x (t + ncell (a * 12 + b))))) (lin (VV.v (site t s)) (cfg x))
  --> ⊢ … ∧ Apx … (↑f + ∑ x_1 ∈ range n, ∑ x_2 ∈ range 12, ↑(fv (s * 1536 + (x_1 * 12 + x_2)) (x (t + ncell (x_1 * 12 + x_2))))) …
  exact ⟨p, (h.add a).le⟩

tidy nearField (rd : ℕ → ℕ) (s : ℕ) : ℕ := addUp 15 fun j => Numerics.FT (s % 16 * 24576 + (rd (back j) % 16 + 16 * j))
theorem near_ok (X : Codes x) (h : ∀ j < NN, rd j = x (T + NN - 1 - j)) (l : s < 15) : nearField rd s ≤ M58 * lin (VV (site T s)) (cfg x) := by
  refine le_trans ?_ (sub_nonneg.1 (cells_lin X (n := 15) (fun j _ => ncell_ne F j (by omega)) T l).1)
  --> ⊢ ↑(nearField rd s) ≤ ∑ j ∈ range 15, lin (fun a => ↑(v1 s (ncell j) (a + 1))) (dg (x (T + ncell j)))
  rw [nearField, addUp_eq _ (fun j _ => FT_at (s := s) (j := j) (c := rd (back j)) (by omega) (by omega)) (by simp), Nat.cast_sum]; gcongr 1 with j m; rw [mem_range] at m
  --> j : ℕ;  m : j < 15
  --> ⊢ ↑(v1 s (ncell j) (rd (back j) % 16)) ≤ lin (fun a => ↑(v1 s (ncell j) (a + 1))) (dg (x (T + ncell j)))
  have := (F.f0.2.2 j (by omega)).1
  --> this : off j < NN
  grw [F.f0.2.1 j (by omega), h _ this, show T + NN - 1 - off j = T + ncell j by rw [ncell_def]; omega, dg_eq, lin_add, ← lin_d1 (v1_zero ..), ← lin_nonneg (by simp), add_zero]

end
end GC

end
section

/-! prog/dyn.py simulates the field dynamics exactly, or fails. -/
namespace GC
noncomputable section
open Finset Real Numerics Chance

notation "BAD" => 18446744073709551615
set_option allowUnsafeReducibility true in attribute [irreducible] stages
def slow (tr : Att → ℕ → Draw → ℕ → ℕ) (B : ℕ → ℕ → ℕ → ℕ) (T : ℕ) (d : Draw) (n b s a : ℕ) : ℕ :=
  letI att := attempt fun z a e i => if z ≤ 15 * (T % NN) + s then 0 else fieldCoin B T (z / 15) (z % 15) (if b = 0 then 0 else cv z T b) a e i
  bnd (fieldCoin B T (T % NN) s (if b = 0 then 0 else fv (s * 1536) b) a d n) fun r => if r ≠ 1 then r else
    if b = 0 ∨ randint d (n + 1) (cnt b s + 1) = 0 then brood (child att (fun e _ => tr att (15 * (T % NN) + s) e) (15 * (T % NN) + s)) (n + 2) d else 0
def tree (att : Att) (x : ℕ) (e : Draw) (y : ℕ) : ℕ := node att 16 (fun _ _ => 1) x e (randint e 0 M63) y
abbrev Move := ℕ → ℕ → ℕ → ℕ → ℕ
def quick (near : ℕ → ℕ) (sl : Move) : Move := fun n b s a => if NL a < near s ∧ a ≠ 0 then 0 else sl n b s a
def slower (B : ℕ → ℕ → ℕ → ℕ) (T : ℕ) (d : Draw) : Move := fun n b s a => if GC.stages (B (T + NN - T % NN) s) s 0 a 16 = 0 then 0 else slow tree B T d n b s a
def propose (mv : Move) (d : Draw) (stop : ℕ → ℕ) (k : ℕ → ℕ → ℕ → ℕ) (i b s r : ℕ) : ℕ := bnd (if GAP (r % 1024) < 16384 then GAP (r % 1024) else gap d i (r % 1024)) fun g =>
  if 15 ≤ s + g then stop (if g < 16 then b else M32) else k (advance b (s + g) (mv (i + 1) b (s + g) (r / 1024 % 128))) (s + g) (r / 1024 / 128)
def births (mv tl : Move) (d : Draw) (n r : ℕ) : ℕ :=
  propose mv d (·) (propose mv d (·) (propose mv d (·) (fun b s _ => propose mv d (·) (tl n) (n + 601) b s (randint d (n + 600) 131072)) (n + 401)) (n + 201)) (n + 1) 0 0 r
tidy lastly (q : ℕ) : ℕ := if q % 16 = 15 then q / 16 else M32
def later (mv : Move) (d : Draw) (n : ℕ) : Move
  | 0, _, _, _ => M32
  | m + 1, b, s, _ => propose mv d (·) (later mv d n m) (n + 800 + 200 * (12 - m) + 1) b s (randint d (n + 800 + 200 * (12 - m)) 131072)
def entry (x v : ℕ → ℕ) (bs : ℕ → ℕ → ℕ) (T r : ℕ) (fin : ℕ → ℕ → ℕ) : ℕ :=
  fin (if T < NN then x T else if v (T - 2083487) = BAD then BAD else v (T - NN)) (if T < NN ∨ IDLE ≤ r / 1024 % 1024 then 0 else bs (8192 * T + 2) (r / 1024))
def hf (k w : ℕ) : ℕ := if k % 2 = 0 then w % M32 else w / M32
def mover (v : ℕ → ℕ) (T : ℕ) (d : Draw) : Move :=
  quick (nearField fun j => hf (T / NN) (v (max (T - 1) (NN - 1) - j))) (slower (cells fun j => hf (T / NN) (v (T - 1 - j))) T d)
def entry' (x v : ℕ → ℕ) (T r : ℕ) (d : Draw) : ℕ := entry x v (births (mover v T d) (later (mover v T d) d · 13) d) T r (finish · · (r % 1024) T d)

notation "M61" => 2305843009213693952
/-- A single draw that supplies a trial's own numbers and its words, in the order in which they are used. -/
def newKey : List ℕ × ℕ → List ℕ × ℕ
  | (j :: p, i) => (j :: 0 :: p, i)
  | ([], i) => ([], i)
def relabel (d : Draw) : Draw := fun k => d (newKey k)
def word (d : Draw) (T : ℕ) : ℕ := randint (part d (8192 * T + 1)) 0 M61
theorem part_relabel (d j) : part (relabel d) j = part (part d j) 0 := (rfl)
theorem newKey_inj : newKey.Injective := by rintro ⟨_ | _, _⟩ ⟨_ | _, _⟩ <;> simp [newKey]
theorem law_inj {f : List ℕ × ℕ → _} (h : f.Injective) : MeasureTheory.MeasurePreserving (fun d k => d (f k)) law law := ⟨by fun_prop, MeasureTheory.Measure.map_infinitePi_infinitePi_of_inj h⟩

variable {a b c i j k m n s t T w : ℕ} {p : ℝ}
theorem OE_relabel (A) : OE a b (fun d => A (relabel d)) 1 ≤ OE a b A 1 := by
  obtain ⟨H, m, k, e⟩ := OE_ex a b A 1
  --> H : Draw → ENNReal;  m : Measurable H;  k : ∀ (d : Draw), A d → 1 d ≤ H d
  --> e : ∫⁻ (d : Draw), H d ∂law ≤ OE a b A 1
  refine (OE_le (m.comp (f := relabel) (.of_comap_le ?_)) fun _ => k _).trans (((law_inj newKey_inj).lintegral_comp (m.mono alg_le le_rfl)).trans_le e)
  --> ⊢ MeasurableSpace.comap relabel (alg a b) ≤ alg a b
  simp only [MeasurableSpace.comap_iSup, MeasurableSpace.comap_comp]
  --> ⊢ ⨆ i ∈ {k | k.1.headD k.2 ∈ Set.Ico a b}, MeasurableSpace.comap ((fun d => d i) ∘ relabel) inferInstance ≤ alg a b
  exact iSup₂_le fun k h => le_iSup₂_of_le (newKey k) (by rcases k with ⟨_ | _, _⟩ <;> exact h) le_rfl
unseal Ex in
theorem Ex.word {f G} (h : Ex m (j + 1) c f G p) (i : j < c ∧ 0 < m := by omega) : Ex1 j c (fun d => f (randint (Chance.part d j) 0 m) (relabel d)) G p := by
  refine ⟨h.1, le_trans ?_ h.2⟩; gcongr with w
  --> w : ℕ
  --> ⊢ (av 1 fun r => OE j c (fun x => (fun x d => …) r x = w) 1) ≤ av m fun r => OE (j + 1) c (fun x => f r x = w) 1
  grw [av_one, OE_tsum (fun (k : Fin m) d => randint (Chance.part d j) 0 m = k ∧ f k (relabel d) = w) fun d h => ⟨⟨_, randint_lt _ 0 i.2⟩, rfl, h⟩, tsum_fintype, av, sum_range]
  --> ⊢ ∑ b, OE j c (fun d => randint (Chance.part d j) 0 m = ↑b ∧ f (↑b) (relabel d) = w) 1 ≤ ∑ i, (↑m)⁻¹ * OE (j + 1) c (fun x => f (↑i) x = w) 1
  gcongr with k; grw [OE_and (b := j + 1) (by omega), OE_relabel (f k · = w), ← OE_rand (j := 0) k.2]; /-> k : Fin m;  a✝ : k ∈ univ  ⊢ OE j (j + 1) (fun d => randint (Chance.part d j) 0 m = ↑k) 1 * OE (j + 1) c (fun x => f (↑k) x = w) 1 ≤ OE 0 (0 + 1) (fun x => randint x 0 m = ↑k) 1 * OE (j + 1) c (fun x => f (↑k) x = w) 1 -/ exact mul_le_mul' (OE_part (A := (randint · 0 m = k)) (F := 1)) le_rfl
theorem later_eq {mv d} (q : ℕ → ℕ) (h : ∀ j, q j = if j = 0 then 16 * b + s else bnd (if j = 0 then 0 else q (j - 1)) fun q => if q % 16 = 15 then q else
    propose mv d (16 * · + 15) (fun b s _ => 16 * b + s) (n + 800 + 200 * (j - 1) + 1) (q / 16) (q % 16) (randint d (n + 800 + 200 * (j - 1)) 131072)) (l : s < 15) (r) :
    lastly (q 13) = later mv d n 13 b s r := by
  have e (b s) (l : s < 16) : (16 * b + s) / 16 = b ∧ (16 * b + s) % 16 = s := by omega
  suffices ∀ m ≤ 13, ∀ r, lastly (q 13) = if q (13 - m) % 16 = 15 then q (13 - m) / 16 else later mv d n m (q (13 - m) / 16) (q (13 - m) % 16) r by
    --> this : ∀ m ≤ 13, ∀ (r : ℕ), lastly (q 13) = if q (13 - m) % 16 = 15 then q (13 - m) / 16 else later mv d n m (q (13 - m) / 16) (q (13 - m) % 16) r
    rw [this 13 le_rfl r, h, if_pos rfl]; /-> ⊢ (if (16 * b + s) % 16 = 15 then (16 * b + s) / 16 else later mv d n 13 ((16 * b + s) / 16) ((16 * b + s) % 16) r) = later mv d n 13 b s r -/ simp only [e b s (by omega), l.ne, if_false]
  intro m; induction m with
  --> ⊢ 0 ≤ 13 → ∀ (r : ℕ), lastly (q 13) = if q (13 - 0) % 16 = 15 then q (13 - 0) / 16 else later mv d n 0 (q (13 - 0) / 16) (q (13 - 0) % 16) r
  | zero => intros; /-> a✝ : 0 ≤ 13  ⊢ lastly (q 13) = if q (13 - 0) % 16 = 15 then q (13 - 0) / 16 else later mv d n 0 (q (13 - 0) / 16) (q (13 - 0) % 16) r✝ -/ rfl
  | succ m ih =>
    --> m : ℕ
    --> ih : m ≤ 13 → ∀ (r : ℕ), lastly (q 13) = if q (13 - m) % 16 = 15 then q (13 - m) / 16 else later mv d n m (q (13 - m) / 16) (q (13 - m) % 16) r
    --> ⊢ m + 1 ≤ 13 → ∀ (r : ℕ), lastly (q 13) = if q (13 - (m + 1)) % 16 = 15 then q (13 - (m + 1)) / 16 else later mv d n (m + 1) (q (13 - (m + 1)) / 16) (q (13 - (m + 1)) % 16) r
    intro l r; rw [Nat.sub_add_eq]; obtain ⟨j, k⟩ : ∃ j, 12 - m = j := ⟨_, rfl⟩
    --> l : m + 1 ≤ 13
    --> ⊢ lastly (q 13) = if q (13 - m - 1) % 16 = 15 then q (13 - m - 1) / 16 else later mv d n (m + 1) (q (13 - m - 1) / 16) (q (13 - m - 1) % 16) r
    rw [ih (by omega) (randint d (n + 800 + 200 * j) 131072 / 1024 / 128), show 13 - m = j + 1 by omega, h, later]
    simp only [j.succ_ne_zero, if_false, bnd_eq, Nat.add_sub_cancel, k]
    by_cases a : q j % 16 = 15 <;> simp only [a, if_true, if_false]
    --> a : ¬q j % 16 = 15  ⊢ (long)
    unfold propose; generalize ite (GAP _ < _) (GAP _) _ = g; simp only [bnd_eq]
    --> g : ℕ  ⊢ (long)
    by_cases a : 15 ≤ q j % 16 + g <;> simp (disch := omega) only [a, if_true, e, if_neg, if_false]
theorem dg_drop (b s) : dg (drop b s) = (dg b).filter (· ≠ s) := by
  induction b using hex_ind with
  --> ⊢ dg (drop 0 s) = Multiset.filter (fun x => x ≠ s) (dg 0)
  | zero => rw [drop_def]; /-> ⊢ dg (if 0 = 0 then 0 else if 0 % 16 = s + 1 then drop (0 / 16) s else 16 * drop (0 / 16) s + 0 % 16) = … -/ simp
  | step b n ih =>
    --> n : b ≠ 0;  ih : dg (drop (b / 16) s) = Multiset.filter (fun x => x ≠ s) (dg (b / 16))
    rw [drop_def, if_neg n, dg_eq b, Multiset.filter_add, ← ih]; split_ifs with e; /-> e : b % 16 = s + 1  ⊢ dg (drop (b / 16) s) = Multiset.filter (fun x => x ≠ s) (d1 (b % 16)) + dg (drop (b / 16) s) -/ simp [e, Multiset.filter_singleton]
    --> e : ¬b % 16 = s + 1
    --> ⊢ dg (16 * drop (b / 16) s + b % 16) = Multiset.filter (fun x => x ≠ s) (d1 (b % 16)) + dg (drop (b / 16) s)
    rw [dg_push _ (by omega), Multiset.filter_eq_self.2]; unfold d1; split_ifs <;> simp; /-> h✝ : ¬b % 16 = 0  ⊢ ¬b % 16 - 1 = s -/ omega
theorem dg_merge (c b) : dg (merge c b) = dg b + dg c := by
  induction b using hex_ind <;> rw [merge_def]; /-> ⊢ dg (if 0 = 0 then c else 16 * merge c (0 / 16) + 0 % 16) = dg 0 + dg c -/ simp
  --> a✝¹ : c✝ ≠ 0;  a✝ : dg (merge c (c✝ / 16)) = dg (c✝ / 16) + dg c
  --> ⊢ dg (if c✝ = 0 then c else 16 * merge c (c✝ / 16) + c✝ % 16) = dg c✝ + dg c
  rename_i b n ih; /-> n : b ≠ 0;  ih : dg (merge c (b / 16)) = dg (b / 16) + dg c  ⊢ dg (if b = 0 then c else 16 * merge c (b / 16) + b % 16) = dg b + dg c -/ rw [if_neg n, dg_push _ (by omega), ih, dg_eq b, add_assoc]
def cut (b : ℕ) (x : ℝ) : ℝ := if b < M32 then x else 0
def Below (b s : ℕ) : Prop := ∀ i ∈ dg b, i ≤ s
structure Machine (α P : ℕ → ℕ → ℝ) : Prop where
  nonneg : ∀ b s, 0 ≤ P b s
  last : ∀ b s, 15 ≤ s → P b s = P b 15
  step : ∀ b, ∀ s < 15, Below b s → P b s = (1 - rate) * P b (s + 1) + rate * (α b s * P (16 * b + (s + 1)) s + (1 - α b s) * P (drop b s) s)
theorem restart {A w α : ℕ → ℝ} {S Z} (hA : HasSum A S) (hw : HasSum w Z) (A0 : ∀ k, 0 ≤ A k) (w0 : ∀ k, 0 < w k) (e : ∀ k, w (k + 1) = p * α k * w k)
    (a1 : ∀ k, α k ≤ 1) (p0 : 0 < p) (p1 : 0 < 1 - p) :
    ∃ V : ℕ → ℝ, V 0 = S / Z ∧ ∀ k, 0 ≤ V k ∧ V k = (1 - p) * (A k / w k) + p * (α k * V (k + 1) + (1 - α k) * V 0) := by
  have Z0 := (w0 0).trans_le (le_hasSum hw 0 fun _ _ => (w0 _).le)
  --> Z0 : 0 < Z
  have S0 := hA.nonneg A0
  --> S0 : 0 ≤ S
  refine ⟨fun k => S / Z + (1 - p) / w k * (S / Z * ∑ j ∈ range k, w j - ∑ j ∈ range k, A j), by simp, fun k => have := w0 k; ⟨?_, ?_⟩⟩
  --> k : ℕ;  this : 0 < w k
  --> ⊢ 0 ≤ (fun k => S / Z + (1 - p) / w k * (S / Z * ∑ j ∈ range k, w j - ∑ j ∈ range k, A j)) k
  · have t := hasSum_le (fun j => by have := w0 (j + k); grw [← add_assoc, e, a1, mul_one]) ((hasSum_nat_add_iff' (k + 1)).2 hw) (((hasSum_nat_add_iff' k).2 hw).mul_left p)
    --> t : Z - ∑ i ∈ range (k + 1), w i ≤ p * (Z - ∑ i ∈ range k, w i)
    beta_reduce; grw [sum_le_hasSum _ (fun _ _ => A0 _) hA]; rw [sum_range_succ] at t; field_simp; /-> t : Z - (∑ x ∈ range k, w x + w k) ≤ p * (Z - ∑ i ∈ range k, w i)  ⊢ 0 * Z * w k ≤ S * (w k + (1 - p) * (∑ j ∈ range k, w j - Z)) -/ nlinarith
  --> k : ℕ;  this : 0 < w k
  --> ⊢ (fun k => S / Z + (1 - p) / w k * (S / Z * ∑ j ∈ range k, w j - ∑ j ∈ range k, A j)) k = (1 - p) * (A k / w k) + p * (α k * (fun k => S / Z + (1 - p) / w k * (S / Z * ∑ j ∈ range k, w j - ∑ j ∈ range k, A j)) (k + 1) + (1 - α k) * (fun k => S / Z + (1 - p) / w k * (S / Z * ∑ j ∈ range k, w j - ∑ j ∈ range k, A j)) 0)
  · have : α k ≠ 0 := fun z => by simpa [e, z] using w0 (k + 1)
    simp only [sum_range_succ, e, sum_range_zero]; field_simp; /-> ⊢ S * w k + (1 - p) * (S * ∑ j ∈ range k, w j - Z * ∑ j ∈ range k, A j) = Z * (1 - p) * A k + (S * p * w k * α k + (1 - p) * (S * (∑ j ∈ range k, w j + w k) - Z * (∑ j ∈ range k, A j + A k)) + p * w k * (1 - α k) * (S + (1 - p) * 0 * (S - Z) / w 0)) -/ ring

theorem LP_site {X} [Fintype X] [DecidableEq X] (l : X → ℝ) (x : X) (r : ℝ) {U} (h : Bdd U) :
    HasSum (fun k => r ^ k / k.factorial * LP l fun η => U (.replicate k x + η)) (LP (fun y => (if y = x then r else 0) + l y) U) := by
  have i (k U) : iter (fun y => if y = x then r else 0) k U = r ^ k * U (.replicate k x) := by
    induction k generalizing U <;> simp [iter, *]; /-> a✝ : ∀ (U : Multiset X → ℝ), iter (fun y => if y = x then r else 0) n✝ U = r ^ n✝ * U (Multiset.replicate n✝ x)  ⊢ r * (r ^ n✝ * U (x ::ₘ Multiset.replicate n✝ x)) = r ^ (n✝ + 1) * U (x ::ₘ Multiset.replicate n✝ x) -/ ring
  rw [LP_split]; /-> ⊢ HasSum … (LP (fun y => if y = x then r else 0) fun ξ => LP l fun η => U (ξ + η)) -/ simpa only [div_mul_eq_mul_div, i, HasLP] using (Bdd.LP (l := l) (F := fun ξ η => U (ξ + η)) h.comp).hasLP fun y => if y = x then r else 0

theorem child_eta (att nd : Att) : child att (fun e _ y => nd e (randint e 0 M63) y) = child att nd := by unfold child; /-> ⊢ (fun y i e => bnd (att e i y) fun z => if z < 257 then z else (fun e x y => …) (part e (i + 3)) (randint (part e (i + 3)) 0 9223372036854775808) (z - 257)) = fun y i e => bnd (att e i y) fun z => if z < 257 then z else nd (part e (i + 3)) (randint (part e (i + 3)) 0 9223372036854775808) (z - 257) -/ rfl
theorem fieldCoin_eq (B f e) : fieldCoin B T t s f a e i = decide1 (fun k => B (T + NN - t) s k) s f a (a * M56 + randint e i M56) := (rfl)

abbrev Conf := Multiset Site
structure Pos {α : Type*} (U : α → ℝ) : Prop where
  bdd : Bdd U
  nonneg : ∀ η, 0 ≤ U η
variable {U V : Conf → ℝ} {ξ β : Conf}
theorem Pos.comp {α} (h : Pos U) (g : α → Conf) : Pos fun a => U (g a) := ⟨h.1.comp, fun _ => h.2 _⟩
theorem Pos.mul (h : Pos U) (k : Pos V) : Pos fun a => U a * V a := ⟨h.1.mul k.1, fun _ => mul_nonneg (h.2 _) (k.2 _)⟩
theorem Pos.one : Pos fun _ : Conf => 1 := ⟨.const 1, by simp⟩
def act (x : ℕ) (y : Site) : ℝ := if x ≤ num y then rate else 0
def rest (x : ℕ) (ξ : Conf) (U : Conf → ℝ) (β : Conf) : ℝ := LP (act x) (fun η => W VV (ξ + (β + η)) * U (β + η)) / LP (act x) fun η => W VV (ξ + (β + η))
def accept (x : ℕ) (ξ : Conf) (k : ℕ) : ℝ := exp (-lin (VV (pos x)) ξ) * ((k + 1 : ℝ)⁻¹ * Q1 VV (fun z => act (x + 1) z * exp (-lin (VV z) ξ)) (pos x))

variable [O : Ok]
theorem Pos.Th (h : Pos U) : Pos (Th (hr 4 1) U) := ⟨h.1.Th gapHyp.e0.le gapHyp.e1.le, fun η => (Th_const 0 η).ge.trans (Th_mono gapHyp.e0.le gapHyp.e1.le h.2)⟩
theorem act_nonneg (x y) : 0 ≤ act x y := ite_nonneg rate_pos.le le_rfl
theorem rest_nonneg (h : Pos U) : 0 ≤ rest n ξ U β := by apply div_nonneg <;> apply LP_nonneg (act_nonneg _) <;> simp [W_pos, le_of_lt, h.2]
theorem rest_last : rest (15 * NN) ξ U β = U β := by unfold rest act; /-> ⊢ ((LP (fun y => if 15 * NN ≤ num y then rate else 0) fun η => W VV (ξ + (β + η)) * U (β + η)) / LP (fun y => if 15 * NN ≤ num y then rate else 0) fun η => W VV (ξ + (β + η))) = U β -/ simp [(num_lt _).not_ge, (W_pos _ _).ne']
theorem act_sum (l : n < 15 * NN) (h : Bdd U) : HasSum (fun k => rate ^ k / k.factorial * LP (act (n + 1)) fun η => U (.replicate k (pos n : Site) + η)) (LP (act n) U) := by
  convert LP_site (act (n + 1)) (pos n) rate h using 2; ext y
  --> y : Site  ⊢ act n y = (if y = ↑(pos n) then rate else 0) + act (n + 1) y
  have : y = pos n ↔ num y = n := ⟨by rintro rfl; exact num_pos l, by rintro rfl; /-> l : num y < 15 * NN  ⊢ y = ↑(pos (num y)) -/ simp⟩
  simp only [act, this]; /-> ⊢ (if n ≤ num y then rate else 0) = (if num y = n then rate else 0) + if n + 1 ≤ num y then rate else 0 -/ split_ifs <;> first | omega | simp

variable (F : Fcoins)
include F
theorem rate_lt : 0 < 1 - rate := by simpa [rate_def] using F.f3.2.1
theorem site_machine (h : Pos U) (ξ n) (l : n < 15 * NN) (β) : ∃ V : ℕ → ℝ, V 0 = rest n ξ U β ∧ ∀ k, 0 ≤ V k ∧ letI γ := β + .replicate k (pos n : Site)
    V k = (1 - rate) * rest (n + 1) ξ U γ + rate * (accept n (ξ + γ) k * V (k + 1) + (1 - accept n (ξ + γ) k) * V 0) := by
  have := h.1; have r := rate_pos; have a := act_nonneg (n + 1)
  --> this : Bdd U;  r : 0 < rate;  a : ∀ (y : Site), 0 ≤ act (n + 1) y
  have e (k) : rate ^ k / k.factorial ≠ 0 := by positivity
  simpa only [mul_div_mul_left _ _ (e _), rest, add_assoc] using restart (α := fun k => accept n (ξ + (β + .replicate k (pos n : Site))) k)
    (act_sum (U := fun η => W VV (ξ + (β + η)) * U (β + η)) l (by fun_prop)) (act_sum (U := fun η => W VV (ξ + (β + η))) l (by fun_prop))
    (fun k => mul_nonneg (by positivity) (LP_nonneg a (by simp [W_pos, h.2]))) (fun k => mul_pos (by positivity) (LP_pos a fun _ => W_pos ..))
    (fun k => by
      --> k : ℕ
      --> ⊢ (rate ^ (k + 1) / ↑(k + 1).factorial * LP (act (n + 1)) fun η => W VV (ξ + (β + (Multiset.replicate (k + 1) ↑(pos n) + η)))) = rate * … * (rate ^ k / ↑k.factorial * LP (act (n + 1)) fun η => W VV (ξ + (β + (Multiset.replicate k ↑(pos n) + η))))
      simp only [← add_assoc, Multiset.replicate_succ, Multiset.add_cons]; generalize ξ + β + _ = γ
      --> γ : Conf
      --> ⊢ (rate ^ (k + 1) / ↑(k + 1).factorial * LP (act (n + 1)) fun η => W VV (↑(pos n) ::ₘ γ + η)) = rate * accept n γ k * (rate ^ k / ↑k.factorial * LP (act (n + 1)) fun η => W VV (γ + η))
      have := Zp_pos VV fun z => mul_nonneg (a z) (exp_nonneg (-lin (VV z) γ))
      --> this : 0 < Zp VV fun z => act (n + 1) z * rexp (-lin (VV.v z) γ)
      simp only [LP_W_add, accept, Q1_eq, W_cons, lin_cons, neg_add_rev, exp_add, VV.symm _ (pos n), Nat.factorial_succ, mul_assoc]; push_cast; field_simp; /-> ⊢ (rate ^ (k + 1) * W VV γ * Zp VV fun y => act (n + 1) y * rexp (-lin (VV.v y) γ) * rexp (-VV.v (↑(pos n)) y)) = (W VV γ * Zp VV fun y => act (n + 1) y * rexp (-lin (VV.v y) γ) * rexp (-VV.v (↑(pos n)) y)) * rate * rate ^ k -/ ring_nf)
    (fun k => by grw [accept, Q1_le _ fun z => mul_nonneg (a z) (exp_nonneg _), field_le]; simp [inv_le_one_iff₀]) r (rate_lt F)
theorem cell_machine (h : Pos U) (l : t < NN) (ξ) : ∃ P, Machine (fun b s => accept (15 * t + s) (ξ + cm t b) (cnt b s)) P ∧
    P 0 0 = rest (15 * t) ξ U 0 ∧ ∀ b, P b 15 = rest (15 * (t + 1)) ξ U (cm t b) := by
  choose! V V0 k using fun s (_ : s < 15) => site_machine F h ξ (15 * t + s) (by omega)
  --> V : ℕ → Conf → ℕ → ℝ;  V0 : ∀ s < 15, ∀ (β : Conf), V s β 0 = rest (15 * t + s) ξ U β
  --> k : ∀ s < 15, ∀ (β : Conf) (k : ℕ), 0 ≤ V s β k ∧ V s β k = (1 - rate) * rest (15 * t + s + 1) ξ U (β + Multiset.replicate k ↑(pos (15 * t + s))) + rate * (accept (15 * t + s) (ξ + (β + Multiset.replicate k ↑(pos (15 * t + s)))) k * V s β (k + 1) + (1 - accept (15 * t + s) (ξ + (β + Multiset.replicate k ↑(pos (15 * t + s)))) k) * V s β 0)
  refine ⟨fun b s => if s < 15 then V s (((dg b).filter (· ≠ s)).map (site t)) (cnt b s) else rest (15 * (t + 1)) ξ U (cm t b),
    ⟨fun b s => ?_, fun b s l => if_neg l.not_gt, fun b s l e => ?_⟩, by simp [cnt_eq, V0], by simp⟩
  --> b s : ℕ
  --> ⊢ 0 ≤ if s < 15 then V s (Multiset.map (site t) (Multiset.filter (fun x => x ≠ s) (dg b))) (cnt b s) else rest (15 * (t + 1)) ξ U (cm t b)
  · split_ifs; /-> h✝ : s < 15  ⊢ 0 ≤ V s (Multiset.map (site t) (Multiset.filter (fun x => x ≠ s) (dg b))) (cnt b s) -/ exacts [(k s ‹_› ..).1, rest_nonneg h]
  --> b s : ℕ;  l : s < 15;  e : Below b s  ⊢ (long)
  simp only [l, if_true]; rw [(k s l ..).2, pos_site t l, ← Multiset.map_replicate (site t), ← Multiset.map_add, cnt_eq, ← Multiset.filter_eq', add_comm (Multiset.filter ..), Multiset.filter_add_not, ← cm]
  cong 2; swap; simp [cnt_eq, dg_drop, dg_push _ (Nat.succ_lt_succ l)]
  --> ⊢ rest (15 * t + s + 1) ξ U (cm t b) = if s + 1 < 15 then V (s + 1) (Multiset.map (site t) (Multiset.filter (fun x => x ≠ s + 1) (dg b))) (cnt b (s + 1)) else rest (15 * (t + 1)) ξ U (cm t b)
  split_ifs with i; swap; cong 1; /-> i : ¬s + 1 < 15  ⊢ 15 * t + s + 1 = 15 * (t + 1) -/ omega
  --> i : s + 1 < 15  ⊢ rest (15 * t + s + 1) ξ U (cm t b) = …
  rw [cnt_eq, Multiset.count_eq_zero.2 fun m => by simpa using e _ m, V0 _ i, Multiset.filter_eq_self.2 fun i m => by have := e i m; omega, add_assoc, cm]

omit F in
def Goes (P : ℕ → ℕ → ℝ) (m i c : ℕ) (k : Draw → ℕ → ℕ → ℕ → ℕ) : Prop :=
  ∀ b, ∀ s < 15, (b < M32 → Below b s) → Ex m i c (fun r d => k d b s r) (fun b => cut b (P b 15)) (cut b (P b s))
section
variable {α P : ℕ → ℕ → ℝ} {mv : Draw → Move} (M : Machine α P) (C : ∀ i, ∀ b < M32, ∀ s < 15, Coin 128 i (i + 163) (fun a d => mv d i b s a) (α b s))
include M C
theorem Goes.propose {k} (h : Goes P m j c k) (i) (o : i + 164 ≤ j ∧ j ≤ c := by omega) : Goes P (m * 128 * 1024) i c fun d => propose (mv d) d (·) (k d) i := fun b s l B => by
  --> ⊢ Ex (m * 128 * 1024) i c (fun r d => (fun d => GC.propose (mv d) d (fun x => x) (k d) i) d b s r) (fun b => cut b (P b 15)) (cut b (P b s))
  have c0 (b s) : 0 ≤ cut b (P b s) := ite_nonneg (M.nonneg ..) le_rfl
  have c1 (b s) : cut b (P b s) ≤ P b s := by unfold cut; /-> ⊢ (if b < 4294967296 then P b s else 0) ≤ P b s -/ split_ifs <;> simp [M.nonneg]
  let R (s) := if s < 15 then cut b (α b s * P (16 * b + (s + 1)) s + (1 - α b s) * P (drop b s) s) else cut b (P b 15)
  have a (u) (su : s ≤ u) : rate * R u = cut b (P b u) - (1 - rate) * cut b (P b (u + 1)) ∧
      Ex (m * 128) (i + 1) c (fun r d => if 15 ≤ u then b else k d (advance b u (mv d (i + 1) b u (r % 128))) u (r / 128)) (fun b => cut b (P b 15)) (R u) := by
    rcases le_or_gt 15 u with l | l <;> simp only [R, l, if_true]
    --> l : 15 ≤ u
    --> ⊢ (rate * if u < 15 then cut b (α b u * P (16 * b + (u + 1)) u + (1 - α b u) * P (drop b u) u) else cut b (P b 15)) = … ∧ Ex (m * 128) (i + 1) c (fun r d => b) (fun b => cut b (P b 15)) (if u < 15 then cut b (α b u * P (16 * b + (u + 1)) u + (1 - α b u) * P (drop b u) u) else cut b (P b 15))
    · rw [if_neg l.not_gt, M.last _ u l, M.last _ (u + 1) (by omega)]; /-> ⊢ rate * cut b (P b 15) = cut b (P b 15) - (1 - rate) * cut b (P b 15) ∧ Ex (m * 128) (i + 1) c (fun r d => b) (fun b => cut b (P b 15)) (cut b (P b 15)) -/ exact ⟨by ring, .pure le_rfl (c0 ..)⟩
    --> l : u < 15
    --> ⊢ rate * cut b (α b u * P (16 * b + (u + 1)) u + (1 - α b u) * P (drop b u) u) = … ∧ Ex (m * 128) (i + 1) c … (fun b => cut b (P b 15)) (cut b (α b u * P (16 * b + (u + 1)) u + (1 - α b u) * P (drop b u) u))
    simp only [l.not_ge, if_false]; rcases le_or_gt M32 b with e | e
    --> e : 4294967296 ≤ b  ⊢ … ∧ Ex (m * 128) (i + 1) c (fun r d => …) (fun b => cut b (P b 15)) …
    · simpa [advance_def, e, cut, e.not_gt] using (Ex.pure (w := 0) (G := fun _ => 0) (a := i + 1) le_rfl le_rfl).split (a := i + 1) (Split.div m 128 rfl).symm _ fun _ => h M32 u l (by simp)
    --> e : b < 4294967296  ⊢ … ∧ Ex (m * 128) (i + 1) c (fun r d => …) (fun b => cut b (P b 15)) …
    have B : Below b u := fun i m => (B e i m).trans su
    simp only [show ∀ x, cut b x = x from fun _ => if_pos e]; have c := C (i + 1) b e u l
    --> h : Goes P m j c✝ k;  o : i + 164 ≤ j ∧ j ≤ c✝
    --> c : Coin 128 (i + 1) (i + 1 + 163) (fun a d => mv d (i + 1) b u a) (α b u)
    --> ⊢ rate * … = P b u - (1 - rate) * P b (u + 1) ∧ Ex (m * 128) (i + 1) c✝ … (fun b => cut b (P b 15)) …
    refine ⟨by linarith [M.step b u l B], ((c (M.nonneg ..) (M.nonneg ..)).wide (a := i + 1) (b := j)).split (Split.div m 128 rfl).symm (fun w r d => k d (advance b u w) u r) fun w => (h _ u l ?_).le ?_⟩
    --> w : ℕ  ⊢ advance b u w < 4294967296 → Below (advance b u w) u
    all_goals rw [advance_def]; rcases w with _ | _ | w <;> simp [e.not_ge, c1, two, show ∀ x, cut M32 x = 0 from fun _ => rfl]
    --> ⊢ drop b u < 4294967296 → Below (drop b u) u
    all_goals intro; simp +contextual [Below, dg_drop, dg_push _ (Nat.succ_lt_succ l), B _]
  refine (((Law.inv2 (n := 1024) (j := i) ⟨by simp, F.f6⟩ 600 9007199254740992 fun g _ => (a (s + g) (by simp)).2.nonneg).split (Split.div _ 1024 rfl).symm
    (fun g r d => if 15 ≤ s + g then if g < 16 then b else M32 else k d (advance b (s + g) (mv d (i + 1) b (s + g) (r % 128))) (s + g) (r / 128)) fun g => ?_).congr fun r _ d => ?_).le ?_
  --> g : ℕ
  --> ⊢ Ex (m * 128) (i + 1) c (fun r d => if 15 ≤ s + g then if g < 16 then b else 4294967296 else k d (advance b (s + g) (mv d (i + 1) b (s + g) (r % 128))) (s + g) (r / 128)) (fun b => cut b (P b 15)) (if g < 16 then R (s + g) else 0)
  · by_cases e : g < 16 <;> simp only [e, if_true, if_false]; /-> e : g < 16  ⊢ Ex (m * 128) (i + 1) c (fun r d => if 15 ≤ s + g then b else …) (fun b => cut b (P b 15)) (R (s + g)) -/ exact (a _ (by simp)).2
    --> e : ¬g < 16
    --> ⊢ Ex (m * 128) (i + 1) c (fun r d => if 15 ≤ s + g then 4294967296 else …) (fun b => cut b (P b 15)) 0
    simp only [show 15 ≤ s + g by omega, if_true]; /-> ⊢ Ex (m * 128) (i + 1) c (fun r d => 4294967296) (fun b => cut b (P b 15)) 0 -/ exact .pure le_rfl le_rfl
  --> r : ℕ;  x✝ : r < m * 128 * 1024;  d : Draw
  --> ⊢ … = if 15 ≤ s + inv2 16500 600 9007199254740992 i (r % 1024) d then if inv2 16500 600 9007199254740992 i (r % 1024) d < 16 then b else 4294967296 else k d (advance b (s + inv2 16500 600 9007199254740992 i (r % 1024) d) (mv d (i + 1) b (s + inv2 16500 600 9007199254740992 i (r % 1024) d) (r / 1024 % 128))) (s + inv2 16500 600 9007199254740992 i (r % 1024) d) (r / 1024 / 128)
  · dsimp only; rw [GC.propose, gap_def, GAP_def]; /-> ⊢ (bnd (if invert 16500 600 (r % 1024 * 9007199254740992) 9007199254740992 < 16384 then invert 16500 600 (r % 1024 * 9007199254740992) 9007199254740992 else invert 16500 600 (r % 1024 * 9007199254740992 + randint d i 9007199254740992) 1) fun g => if 15 ≤ s + g then if g < 16 then b else 4294967296 else k d (advance b (s + g) (mv d (i + 1) b (s + g) (r / 1024 % 128))) (s + g) (r / 1024 / 128)) = … -/ rfl
  --> ⊢ ∑ k ∈ range 16, ((1 - rate) ^ k * if k < 15 then rate else 1) * R (s + k) ≤ cut b (P b s)
  · rw [sum_range_succ, sum_congr rfl fun g m => by rw [if_pos (mem_range.1 m), mul_assoc, (a _ (by simp)).1, mul_sub, ← mul_assoc, ← pow_succ, add_assoc],
      sum_range_sub' fun g => (1 - rate) ^ g * cut b (P b (s + g)), M.last _ (s + 15)] <;> simp [R]
theorem births_ok (n) : Ex 2251799813685248 n (n + 3400) (fun r d => births (mv d) (later (mv d) d · 13) d n r) (fun b => cut b (P b 15)) (P 0 0) := by
  have h (m) (l : m ≤ 13) : Goes P 1 (n + 800 + 200 * (13 - m)) (n + 3400) fun d => later (mv d) d n m := by
    induction m <;> intro b s l B; /-> l✝ : 0 ≤ 13;  b s : ℕ;  l : s < 15;  B : b < 4294967296 → Below b s  ⊢ Ex 1 (n + 800 + 200 * (13 - 0)) (n + 3400) (fun r d => (fun d => later (mv d) d n 0) d b s r) (fun b => cut b (P b 15)) (cut b (P b s)) -/ exact .pure (w := M32) (ite_nonneg (M.nonneg ..) le_rfl) (ite_nonneg (M.nonneg ..) le_rfl)
    --> a✝ : n✝ ≤ 13 → Goes P 1 (n + 800 + 200 * (13 - n✝)) (n + 3400) fun d => later (mv d) d n n✝
    --> l✝ : n✝ + 1 ≤ 13;  b s : ℕ;  l : s < 15;  B : b < 4294967296 → Below b s
    --> ⊢ Ex 1 (n + 800 + 200 * (13 - (n✝ + 1))) (n + 3400) (fun r d => (fun d => later (mv d) d n (n✝ + 1)) d b s r) (fun b => cut b (P b 15)) (cut b (P b s))
    rename_i m ih _; /-> ih : m ≤ 13 → Goes P 1 (n + 800 + 200 * (13 - m)) (n + 3400) fun d => later (mv d) d n m;  l✝ : m + 1 ≤ 13  ⊢ Ex 1 (n + 800 + 200 * (13 - (m + 1))) (n + 3400) (fun r d => (fun d => later (mv d) d n (m + 1)) d b s r) (fun b => cut b (P b 15)) (cut b (P b s)) -/ exact ((ih (by omega)).propose F M C (n + 800 + 200 * (12 - m) + 1) (by omega) b s l B).draw
  have h : Goes P 1 (n + 600) (n + 3400) fun d b s _ => propose (mv d) d (·) (later (mv d) d n 13) (n + 601) b s (randint d (n + 600) 131072) :=
    fun b s l B => ((h 13 le_rfl).propose F M C (n + 600 + 1) (by omega) b s l B).draw
  --> h : Goes P 1 (n + 600) (n + 3400) fun d b s x => propose (mv d) d (fun x => x) (later (mv d) d n 13) (n + 601) b s (randint d (n + 600) 131072)
  exact (((h.propose F M C (n + 401)).propose F M C (n + 201)).propose F M C (n + 1) (by omega) 0 0 (by simp) (by simp [Below])).wide
end

variable {x v : ℕ → ℕ}
theorem slow_ok {B} (X : Codes x) (R : Reads B T x) (h : b < M32) (l : s < 15) (N : ℕ → ℕ) (e : N s ≤ M58 * lin (VV (site T s)) (cfg x)) :
    Coin 128 n (n + 163) (fun a d => quick N (slower B T d) n b s a) (accept (15 * (T % NN) + s) (cfg x + cm (T % NN) b) (cnt b s)) := by
  have p (y) := lin_nonneg (VV.nonneg y)
  --> p : ∀ (y : Site) (η : Multiset Site), 0 ≤ lin (VV.v y) η
  have f0 : Apx 8 (if b = 0 then 0 else fv (s * 1536) b : ℕ) (lin (VV (site (T % NN) s)) (cm T b)) := by
    split_ifs with z; /-> z : b = 0  ⊢ Apx 8 (↑0) (lin (VV.v (site (T % NN) s)) (cm T b)) -/ simp [z, Apx]
    --> z : ¬b = 0  ⊢ Apx 8 (↑(fv (s * 1536) b)) (lin (VV.v (site (T % NN) s)) (cm T b))
    rw [fv_eq, Nat.mul_mod_left, F.f0.1, cm, lin_map]; /-> ⊢ Apx 8 (lin (fun a => ↑(v1 (s * 1536 / 1536) 0 (a + 1))) (dg b)) (lin (fun y => VV.v (site (T % NN) s) (site T y)) (dg b)) -/ exact .lin (n := 1) h fun u k => by simpa using v1_rel T 0 l k
  have c1 := (dec_coin (fun a u => if NL a < N s ∧ a ≠ 0 ∨ GC.stages (B (T + NN - T % NN) s) s 0 a 16 = 0 then 0 else decide1 (fun k => B (T + NN - T % NN) s k) s (if b = 0 then 0 else fv (s * 1536) b) a u)
    (p (site (T % NN) s) (cfg x + cm T b)) (fun u i => by
      --> u : ℕ;  i : u < 9223372036854775808
      --> ⊢ Dec u (rexp (-lin (VV.v (site (T % NN) s)) (cfg x + cm T b))) (if NL (u / 72057594037927936) < N s ∧ u / 72057594037927936 ≠ 0 ∨ stages (B (T + NN - T % NN) s) s 0 (u / 72057594037927936) 16 = 0 then 0 else decide1 (fun k => B (T + NN - T % NN) s k) s (if b = 0 then 0 else fv (s * 1536) b) (u / 72057594037927936) u)
      split; swap; /-> h✝ : ¬(NL (u / 72057594037927936) < N s ∧ u / 72057594037927936 ≠ 0 ∨ stages (B (T + NN - T % NN) s) s 0 (u / 72057594037927936) 16 = 0)  ⊢ Dec u … (decide1 (fun k => B (T + NN - T % NN) s k) s … (u / 72057594037927936) u) -/ exact field_ok F X R (by nomega) l f0 i
      --> h✝ : NL (u / 72057594037927936) < N s ∧ u / 72057594037927936 ≠ 0 ∨ stages (B (T + NN - T % NN) s) s 0 (u / 72057594037927936) 16 = 0
      --> ⊢ Dec u (rexp (-lin (VV.v (site (T % NN) s)) (cfg x + cm T b))) 0
      refine Or.elim ‹_› (dec_zero F i · (e.trans (by simp [p]))) fun z => .inl ⟨rfl, ?_⟩
      --> z : stages (B (T + NN - T % NN) s) s 0 (u / 72057594037927936) 16 = 0
      --> ⊢ rexp (-lin (VV.v (site (T % NN) s)) (cfg x + cm T b)) ≤ ↑u / 9223372036854775808
      have := field_ok F (f := 0) (b := 0) X R (T.mod_lt NN_pos) l (by simp [Apx]) i
      --> this : Dec u (rexp (-lin (VV.v (site (T % NN) s)) (cfg x + cm T 0))) (decide1 (fun k => B (T + NN - T % NN) s k) s 0 (u / 72057594037927936) u)
      unfold decide1 at this; rw [z, show ∀ B, fine B s u 0 = 0 from fun _ => if_pos two_pos] at this; simp [Dec] at this; exact le_trans (by simp [p]) this) n).1
  --> c1 : Coin 128 n (n + 1) (fun a e => if NL a < N s ∧ a ≠ 0 ∨ stages (B (T + NN - T % NN) s) s 0 a 16 = 0 then 0 else decide1 (fun k => B (T + NN - T % NN) s k) s (if b = 0 then 0 else fv (s * 1536) b) a (a * 72057594037927936 + randint e n 72057594037927936)) (rexp (-lin (VV.v (site (T % NN) s)) (cfg x + cm T b)))
  have c2 := node_coin F (n := 16) (ρ := fun _ => 1) (β := fun z => if num z ≤ 15 * (T % NN) + s then 0 else exp (-lin (VV z) (cfg x + cm T b)))
    (fld := fun z a e i => if z ≤ 15 * (T % NN) + s then 0 else fieldCoin B T (z / 15) (z % 15) (if b = 0 then 0 else cv z T b) a e i) (fun z k i => by
      --> z : ℕ;  k : z < 15 * NN;  i : ℕ
      --> ⊢ Coin 128 i (i + 1) (fun x1 x2 => if z ≤ 15 * (T % NN) + s then 0 else fieldCoin B T (z / 15) (z % 15) (if b = 0 then 0 else cv z T b) x1 x2 i) (if num ↑(pos z) ≤ 15 * (T % NN) + s then 0 else rexp (-lin (VV.v ↑(pos z)) (cfg x + cm T b))) ∧ ∀ a < 128, ∀ (e : Draw), Tri (if z ≤ 15 * (T % NN) + s then 0 else fieldCoin B T (z / 15) (z % 15) (if b = 0 then 0 else cv z T b) a e i)
      by_cases e : z ≤ 15 * (T % NN) + s <;> simp only [num_pos k, e, if_true, if_false]; /-> e : z ≤ 15 * (T % NN) + s  ⊢ Coin 128 i (i + 1) (fun x1 x2 => 0) 0 ∧ ∀ a < 128, ∀ (e : Draw), Tri 0 -/ exact ⟨.zero, by simp [Tri]⟩
      --> e : ¬z ≤ 15 * (T % NN) + s
      --> ⊢ Coin 128 i (i + 1) (fun x1 x2 => …) (rexp …) ∧ ∀ a < 128, ∀ (e : Draw), Tri (fieldCoin B T (z / 15) (z % 15) (if b = 0 then 0 else cv z T b) a e i)
      rw [pos_cast]; refine dec_coin (decide1 _ _ _) (p ..) (fun u => field_ok F X R (by omega) (by omega) ?_) i
      --> u : ℕ  ⊢ Apx 8 (↑(if b = 0 then 0 else cv z T b)) (lin (VV.v (site (z / 15) (z % 15))) (cm T b))
      split_ifs with e; simp [e, Apx]; rw [← pos_cast]; exact cv_ok _ _ h) le_rfl (fun _ => .one) (by simp [Tri]) (15 * (T % NN) + s) (n + 2)
  unfold quick slower slow tree; generalize attempt _ = att at c2 ⊢; rw [child_eta]
  --> att : Draw → ℕ → ℕ → ℕ
  --> c2 : Coin1 (n + 2) (n + 2 + 161) (brood (child att (node att 16 (fun x x_1 => 1) (15 * (T % NN) + s)) (15 * (T % NN) + s)) (n + 2)) (Q1 VV (fun z => (rate * if num z ≤ 15 * (T % NN) + s then 0 else rexp (-lin (VV.v z) (cfg x + cm T b))) * 1) ↑(pos (15 * (T % NN) + s)))
  --> ⊢ Coin 128 n (n + 163) (fun a d => if NL a < N s ∧ a ≠ 0 then 0 else if stages (B (T + NN - T % NN) s) s 0 a 16 = 0 then 0 else bnd (fieldCoin B T (T % NN) s (if b = 0 then 0 else fv (s * 1536) b) a d n) fun r => if r ≠ 1 then r else if b = 0 ∨ randint d (n + 1) (cnt b s + 1) = 0 then brood (child att (node att 16 (fun x x_1 => 1) (15 * (T % NN) + s)) (15 * (T % NN) + s)) (n + 2) d else 0) …
  rw [accept, cm_mod]; rw [← pos_site _ l] at c1
  --> c1 : Coin 128 n (n + 1) … (rexp (-lin (VV.v ↑(pos (15 * (T % NN) + s))) (cfg x + cm T b)))
  --> ⊢ Coin 128 n (n + 163) … (rexp (-lin (VV.v ↑(pos (15 * (T % NN) + s))) (cfg x + cm T b)) * ((↑(cnt b s) + 1)⁻¹ * Q1 VV (fun z => act (15 * (T % NN) + s + 1) z * rexp (-lin (VV.v z) (cfg x + cm T b))) ↑(pos (15 * (T % NN) + s))))
  refine (c1.and (g := fun r d => if r ≠ 1 then r else if randint d (n + 1) (cnt b s + 1) < 1 then brood (child att (node att 16 (fun _ _ => 1) (15 * (T % NN) + s)) (15 * (T % NN) + s)) (n + 2) d else 0)
    fun _ _ u v => (Ex.ite (a := n + 1) (j := n + 1) (m := 1) (n := cnt b s + 1) (by simp) (c2 u v) (Coin.zero u v) (by simp [add_assoc])).le ?_).congr fun a _ d => ?_
  --> x✝¹ x✝ : ℝ;  u : 0 ≤ x✝¹;  v : 0 ≤ x✝  ⊢ (long)
  · simp only [act, ← not_lt (b := _ + 1), Nat.lt_succ_iff, ite_not, ite_mul, mul_ite, mul_one, mul_zero, zero_mul]; push_cast; ring_nf; rfl
  --> a : ℕ;  x✝ : a < 128;  d : Draw  ⊢ (long)
  · rw [← ite_or]; beta_reduce; generalize GC.stages _ _ _ _ _ = r; by_cases e : NL a < N s ∧ a ≠ 0 ∨ r = 0; simp [e, bnd_eq]
    --> r : ℕ;  e : ¬(NL a < N s ∧ a ≠ 0 ∨ r = 0)
    --> ⊢ (if NL a < N s ∧ a ≠ 0 ∨ r = 0 then 0 else …) = bnd (if NL a < N s ∧ a ≠ 0 ∨ r = 0 then 0 else decide1 (fun k => B (T + NN - T % NN) s k) s (if b = 0 then 0 else fv (s * 1536) b) a (a * 72057594037927936 + randint d n 72057594037927936)) fun x => if x ≠ 1 then x else if randint d (n + 1) (cnt b s + 1) < 1 then brood (child att (node att 16 (fun x x_1 => 1) (15 * (T % NN) + s)) (15 * (T % NN) + s)) (n + 2) d else 0
    simp only [e, if_false, bnd_eq, Nat.lt_one_iff, or_iff_right_of_imp (a := b = 0) fun z => Nat.lt_one_iff.1 ((randint_lt d (n + 1) (cnt b s).succ_pos).trans_le (by simp [z, cnt_eq])), fieldCoin_eq]

theorem thin_ok {K : Multiset ℕ → ℝ} (p : ∀ η, 0 ≤ K η) (h : c < 16 ^ k) : Ex (32 ^ k) a a (fun r _ => thin c r) (fun t => K (dg t)) (Th (hr 4 1) K (dg c)) := by
  have z {n K} (p : 0 ≤ K 0) : Ex n a a (fun r _ => thin 0 r) (fun t => K (dg t)) (Th (hr 4 1) K (dg 0)) := by simp only [fun r => (thin_def 0 r).trans (if_pos rfl)]; /-> ⊢ Ex n a a (fun r x => 0) (fun t => K (dg t)) (Th (hr 4 1) K (dg 0)) -/ apply Ex.pure <;> simp [p]
  --> z : ∀ {n : ℕ} {K : Multiset ℕ → ℝ}, 0 ≤ K 0 → Ex n a a (fun r x => thin 0 r) (fun t => K (dg t)) (Th (hr 4 1) K (dg 0))
  induction k generalizing c K <;> obtain rfl | n := eq_or_ne c 0; exact z (p 0); omega; /-> a✝ : ∀ {c : ℕ} {K : Multiset ℕ → ℝ}, (∀ (η : Multiset ℕ), 0 ≤ K η) → c < 16 ^ n✝ → Ex (32 ^ n✝) a a (fun r x => thin c r) (fun t => K (dg t)) (Th (hr 4 1) K (dg c));  h : 0 < 16 ^ (n✝ + 1)  ⊢ Ex (32 ^ (n✝ + 1)) a a (fun r x => thin 0 r) (fun t => K (dg t)) (Th (hr 4 1) K (dg 0)) -/ exact z (p 0)
  --> a✝ : ∀ {c : ℕ} {K : Multiset ℕ → ℝ}, (∀ (η : Multiset ℕ), 0 ≤ K η) → c < 16 ^ n✝ → Ex (32 ^ n✝) a a (fun r x => thin c r) (fun t => K (dg t)) (Th (hr 4 1) K (dg c))
  --> h : c < 16 ^ (n✝ + 1);  n : c ≠ 0
  --> ⊢ Ex (32 ^ (n✝ + 1)) a a (fun r x => thin c r) (fun t => K (dg t)) (Th (hr 4 1) K (dg c))
  rename_i k ih; rw [pow_succ]
  --> ih : ∀ {c : ℕ} {K : Multiset ℕ → ℝ}, (∀ (η : Multiset ℕ), 0 ≤ K η) → c < 16 ^ k → Ex (32 ^ k) a a (fun r x => thin c r) (fun t => K (dg t)) (Th (hr 4 1) K (dg c))
  --> h : c < 16 ^ (k + 1)
  --> ⊢ Ex (32 ^ k * 32) a a (fun r x => thin c r) (fun t => K (dg t)) (Th (hr 4 1) K (dg c))
  refine (Ex.low (m := 32) (H := fun r => if r < 2 then Th (hr 4 1) K (dg (c / 16)) else Th (hr 4 1) (fun η => K (d1 (c % 16) + η)) (dg (c / 16))) fun r l => ?_).le ?_
  --> r : ℕ;  l : r < 32
  --> ⊢ Ex (32 ^ k) a a (fun q x => thin c (q * 32 + r)) (fun t => K (dg t)) (if r < 2 then Th (hr 4 1) K (dg (c / 16)) else Th (hr 4 1) (fun η => K (d1 (c % 16) + η)) (dg (c / 16)))
  · simp only [thin_def c, n, if_false, Nat.mul_add_mod_of_lt l, show ∀ q, (q * 32 + r) / 32 = q by omega, EPS_def]
    --> ⊢ Ex (32 ^ k) a a (fun q x => if r < 2 then thin (c / 16) q else 16 * thin (c / 16) q + c % 16) (fun t => K (dg t)) …
    split_ifs; /-> h✝ : r < 2  ⊢ Ex (32 ^ k) a a (fun q x => thin (c / 16) q) (fun t => K (dg t)) (Th (hr 4 1) K (dg (c / 16))) -/ exact ih p (by omega)
    --> h✝ : ¬r < 2
    --> ⊢ Ex (32 ^ k) a a (fun q x => 16 * thin (c / 16) q + c % 16) (fun t => K (dg t)) (Th (hr 4 1) (fun η => K (d1 (c % 16) + η)) (dg (c / 16)))
    exact (ih (fun _ => p _) (by omega)).map (16 * · + c % 16) (by simp [dg_push, Nat.mod_lt, p])
  --> ⊢ (∑ r ∈ range 32, if r < 2 then Th (hr 4 1) K (dg (c / 16)) else Th (hr 4 1) (fun η => K (d1 (c % 16) + η)) (dg (c / 16))) / ↑32 ≤ Th (hr 4 1) K (dg c)
  · rw [dg_eq c, d1, F.f3.1, EPS_def]; simp +decide only [sum_range_succ, ↓reduceIte]; split_ifs <;> simp <;> linarith
theorem finish_ok {G : ℕ → ℝ} (p : ∀ η, 0 ≤ U η) (z : G BAD ≤ 0) (e : w ≠ BAD → cm t b + cm t (hf (T / NN) w) = β)
    (h : ∀ w, cm t (hf (T / NN) w) = β → G w ≤ U (cm t (hf (T / NN + 1) w))) :
    Ex 1024 (8192 * T + 8000) (8192 * T + 8001) (fun u d => finish w b u T d) G (cut b (Th (hr 4 1) U β)) := by
  have q : 0 ≤ cut b (Th (hr 4 1) U β) := ite_nonneg ((Th_const 0 β).ge.trans (Th_mono gapHyp.e0.le gapHyp.e1.le p)) le_rfl
  obtain ⟨c, hc⟩ : ∃ c, (if b = 0 then hf (T / NN) w else merge (hf (T / NN) w) b) = c := ⟨_, rfl⟩
  simp only [finish_def, show ite _ (w % M32) _ = hf (T / NN) w from rfl, hc]
  by_cases! o : M32 ≤ b ∨ M32 ≤ c ∨ w = BAD; /-> o : 4294967296 ≤ b ∨ 4294967296 ≤ c ∨ w = 18446744073709551615  ⊢ (long) -/ exact (Ex.pure (z.trans q) q).congr fun _ _ _ => if_pos (by omega)
  --> o : b < 4294967296 ∧ c < 4294967296 ∧ w ≠ 18446744073709551615  ⊢ (long)
  replace e : cm t c = β := by rw [← e o.2.2, ← hc]; /-> ⊢ cm t (if b = 0 then hf (T / NN) w else merge (hf (T / NN) w) b) = cm t b + cm t (hf (T / NN) w) -/ split_ifs with z <;> simp [z, cm, dg_merge]
  rw [cut, if_pos o.1, ← e, cm, Th_map]
  refine Ex.map (H := fun c => U (cm t c)) ?_ (fun t => if M32 ≤ b ∨ M32 ≤ c ∨ M32 ≤ t ∨ w = BAD then BAD else if T / NN % 2 = 0 then c + M32 * t else t + M32 * c) (fun t => ⟨?_, p _⟩) (by simp)
  --> ⊢ Ex 1024 (8192 * T + 8000) (8192 * T + 8001) (fun u d => if c < 256 then c / 16 % 16 * ((u / 32 + (32 - EPS)) / 32) + (15 * (c / 16 % 16 * ((u / 32 + (32 - EPS)) / 32)) + c % 16) * ((u % 32 + (32 - EPS)) / 32) else thin c (randint d (8192 * T + 8000) 1099511627776)) (fun c => U (cm t c)) (Th (hr 4 1) (fun ξ => U (Multiset.map (site t) ξ)) (dg c))
  · by_cases l : c < 256 <;> simp only [l, if_true, if_false]
    --> l : c < 256  ⊢ Ex 1024 (8192 * T + 8000) (8192 * T + 8001) (fun u d => …) (fun c => U (cm t c)) …
    · refine (thin_ok F (k := 2) (a := 8192 * T + 8000) (K := fun η => U (η.map _)) (fun _ => p _) l).wide.congr fun r i _ => ?_
      --> r : ℕ;  i : r < 32 ^ 2;  x✝ : Draw
      --> ⊢ c / 16 % 16 * ((r / 32 + (32 - EPS)) / 32) + (15 * (c / 16 % 16 * ((r / 32 + (32 - EPS)) / 32)) + c % 16) * ((r % 32 + (32 - EPS)) / 32) = thin c r
      have e (u) (l : u < 32) : (u + (32 - 2)) / 32 = if u < 2 then 0 else 1 := by split_ifs <;> omega
      rw [thin_def, thin_def, thin_def, if_pos (show c / 16 / 16 = 0 by omega), EPS_def, e, e]; split_ifs; /-> h✝² : r / 32 < 2;  h✝¹ : r % 32 < 2;  h✝ : c = 0  ⊢ c / 16 % 16 * 0 + (15 * (c / 16 % 16 * 0) + c % 16) * 0 = 0 -/ all_goals omega
    --> l : ¬c < 256  ⊢ Ex 1024 (8192 * T + 8000) (8192 * T + 8001) (fun u d => …) (fun c => U (cm t c)) …
    · exact (Ex.avg fun _ _ => (thin_ok F (k := 8) (K := fun η => U (η.map (site t))) (fun _ => p _) o.2.1).draw (j := 8192 * T + 8000)).le (by simp)
  --> h : ∀ (w : ℕ), cm t✝ (hf (T / NN) w) = β → G w ≤ U (cm t✝ (hf (T / NN + 1) w));  e : cm t✝ c = β
  --> ⊢ G (if 4294967296 ≤ b ∨ 4294967296 ≤ c ∨ 4294967296 ≤ t ∨ w = 18446744073709551615 then 18446744073709551615 else if T / NN % 2 = 0 then c + 4294967296 * t else t + 4294967296 * c) ≤ U (cm t✝ t)
  · split; /-> h✝ : 4294967296 ≤ b ∨ 4294967296 ≤ c ∨ 4294967296 ≤ t ∨ w = 18446744073709551615  ⊢ G 18446744073709551615 ≤ U (cm t✝ t) -/ exact z.trans (p _)
    --> h✝ : ¬(4294967296 ≤ b ∨ 4294967296 ≤ c ∨ 4294967296 ≤ t ∨ w = 18446744073709551615)
    --> ⊢ G (if T / NN % 2 = 0 then c + 4294967296 * t else t + 4294967296 * c) ≤ U (cm t✝ t)
    refine (h _ (e ▸ congrArg _ ?_)).trans_eq (congrArg (fun c => U (cm _ c)) ?_) <;> unfold hf <;> generalize T / NN = k <;> split_ifs <;> omega
omit F O in
theorem entry_lt (r d) : entry' x v T r d ≤ BAD ∧ (NN ≤ T → v (T - NN) = BAD → entry' x v T r d = BAD) := by
  have h (w b u) : finish w b u T d ≤ BAD := by rw [finish_def]; extract_lets _ c _ t; clear_value t c; /-> c t : ℕ  ⊢ (if 4294967296 ≤ b ∨ 4294967296 ≤ c ∨ 4294967296 ≤ t ∨ w = 18446744073709551615 then 18446744073709551615 else if T / NN % 2 = 0 then c + 4294967296 * t else t + 4294967296 * c) ≤ 18446744073709551615 -/ split_ifs <;> omega
  simp only [entry, entry']; exact ⟨h _ _ _, fun a b => by simp [a.not_gt, b, finish_def]⟩

def prev (x v : ℕ → ℕ) (T : ℕ) : ℕ := if T < NN then x T else v (T - NN)
def goal (U V : Conf → ℝ) (A B C η : Conf) : ℝ := U (A + C + η) * Th (hr 4 1) (fun τ => V (B + τ)) (η + C)
def hope (U V : Conf → ℝ) (k t : ℕ) (A B C : Conf) : Conf → ℝ := rest (15 * if k = 0 then NN else t) (A + C) (goal U V A B C)
variable (hU : Pos U) (hV : Pos V)
include hU hV
omit F in
theorem goal_pos (A B C) : Pos (goal U V A B C) := (hU.comp _).mul ((hV.comp _).Th.comp _)
omit F in
theorem Th_hope (A B C) : Th (hr 4 1) (fun τ => hope U V k t (A + (β + ξ)) (B + τ) C 0) (β + ξ) = hope U V k t A B (ξ + C) β := by
  have c {l Z} (γ) (K : Conf → Conf → ℝ) (w a : Conf → ℝ) (h : ∀ τ, HasLP l (fun η => w η * K τ η) (a τ)) :
      ∃ x, HasLP l (fun η => w η * Th (hr 4 1) (K · η) γ) x ∧ Th (hr 4 1) (a · / Z) γ = x / Z := by
    induction γ using Multiset.induction generalizing K a with
    --> ⊢ ∃ x, HasLP l (fun η => w η * Th (hr 4 1) (fun x => K x η) 0) x ∧ Th (hr 4 1) (fun x => a x / Z) 0 = x / Z
    | empty => exact ⟨a 0, by simp [h]⟩
    | cons y γ ih =>
      --> y : Site
      --> ih : ∀ (K : Conf → Conf → ℝ) (a : Conf → ℝ), (∀ (τ : Conf), HasLP l (fun η => w η * K τ η) (a τ)) → ∃ x, HasLP l (fun η => w η * Th (hr 4 1) (fun x => K x η) γ) x ∧ Th (hr 4 1) (fun x => a x / Z) γ = x / Z
      --> ⊢ ∃ x, HasLP l (fun η => w η * Th (hr 4 1) (fun x => K x η) (y ::ₘ γ)) x ∧ Th (hr 4 1) (fun x => a x / Z) (y ::ₘ γ) = x / Z
      obtain ⟨_, a, b⟩ := ih _ _ fun τ => h (y ::ₘ τ); obtain ⟨_, c, d⟩ := ih _ _ h
      --> h : ∀ (τ : Conf), HasLP l (fun η => w η * K τ η) (a✝ τ)
      --> a : HasLP l (fun η => w η * Th (hr 4 1) (fun x => K (y ::ₘ x) η) γ) w✝¹
      --> b : Th (hr 4 1) (fun x => a✝ (y ::ₘ x) / Z) γ = w✝¹ / Z
      --> c : HasLP l (fun η => w η * Th (hr 4 1) (fun x => K x η) γ) w✝
      --> d : Th (hr 4 1) (fun x => a✝ x / Z) γ = w✝ / Z
      --> ⊢ ∃ x, … ∧ Th (hr 4 1) (fun x => a✝ x / Z) (y ::ₘ γ) = x / Z
      exact ⟨_, by convert (a.mul (1 - hr 4 1)).add (c.mul (hr 4 1)) using 2; simp; ring, by simp [b, d]; /-> ⊢ (1 - hr 4 1) * (w✝¹ / Z) + hr 4 1 * (w✝ / Z) = ((1 - hr 4 1) * w✝¹ + hr 4 1 * w✝) / Z -/ ring⟩
  obtain ⟨_, a, b⟩ := c (β + ξ) (fun τ η => Th (hr 4 1) (fun σ => V (B + τ + σ)) (0 + η + C)) (fun η => W VV (A + (β + ξ) + C + (0 + η)) * U (A + (β + ξ) + C + (0 + η))) _ fun τ => by
    --> τ : Conf
    --> ⊢ HasLP ?m.287 (fun η => W VV (A + (β + ξ) + C + (0 + η)) * U (A + (β + ξ) + C + (0 + η)) * Th (hr 4 1) (fun σ => V (B + τ + σ)) (0 + η + C)) (?m.377 τ)
    simp only [mul_assoc]; /-> ⊢ HasLP ?m.287 (fun η => W VV (A + (β + ξ) + C + (0 + η)) * (U (A + (β + ξ) + C + (0 + η)) * …)) (?m.377 τ) -/ exact ((Bdd.W ..).mul (goal_pos hU hV ..).1.comp).hasLP (act (15 * if k = 0 then NN else t))
  --> w✝ : ℝ
  --> a : HasLP (act (15 * if k = 0 then NN else t)) (fun η => W VV (A + (β + ξ) + C + (0 + η)) * U (A + (β + ξ) + C + (0 + η)) * Th (hr 4 1) (fun x => Th (hr 4 1) (fun σ => V (B + x + σ)) (0 + η + C)) (β + ξ)) w✝
  --> b : Th (hr 4 1) (fun x => (LP (act (15 * if k = 0 then NN else t)) fun a => W VV (A + (β + ξ) + C + (0 + a)) * goal U V (A + (β + ξ)) (B + x) C (0 + a)) / ?m.288) (β + ξ) = w✝ / ?m.288
  refine b.trans ?_
  --> b : Th (hr 4 1) (fun x => … / LP (act (15 * if k = 0 then NN else t)) fun η => W VV (A + (β + ξ) + C + (0 + η))) (β + ξ) = w✝ / LP (act (15 * if k = 0 then NN else t)) fun η => W VV (A + (β + ξ) + C + (0 + η))
  --> ⊢ (w✝ / LP (act (15 * if k = 0 then NN else t)) fun η => W VV (A + (β + ξ) + C + (0 + η))) = hope U V k t A B (ξ + C) β
  simp only [← a.eq, hope, rest, goal, zero_add, show ∀ η, A + (ξ + C) + (β + η) = A + (β + ξ) + C + η by intro; abel, add_add_add_comm β _ ξ, Th_add (β + ξ), add_assoc B, mul_assoc]
theorem entry_ok (l : t < NN) (A B C) (h : k ≠ 0 → ∃ y, Codes y ∧ cfg y = A + (cm t (hf k (prev x v (k * NN + t))) + C) ∧ ∀ j < NN, hf k (v (k * NN + t - 1 - j)) = y (k * NN + t + NN - 1 - j)) :
    Ex1 (8192 * (k * NN + t) + 1) (8192 * (k * NN + (t + 1))) (fun d => entry' x v (k * NN + t) (word d (k * NN + t)) (relabel d)) (fun w => if w = BAD then 0 else hope U V k (t + 1) (A + cm t (hf k w)) (B + cm t (hf (k + 1) w)) C 0)
      (hope U V k t A B (cm t (hf k (prev x v (k * NN + t))) + C) 0) := by
  obtain ⟨T, e, a, b, c⟩ : ∃ T, k * NN + t = T ∧ T / NN = k ∧ T % NN = t ∧ (T < NN ↔ k = 0) := ⟨_, rfl, by revert l; /-> ⊢ t < NN → (k * NN + t) / NN = k ∧ (k * NN + t) % NN = t ∧ (k * NN + t < NN ↔ k = 0) -/ nomega⟩
  rw [← add_assoc]; rw [e] at h ⊢; clear e
  --> h : k ≠ 0 → ∃ y, Codes y ∧ cfg y = A + (cm t (hf k (prev x v T)) + C) ∧ ∀ j < NN, hf k (v (T - 1 - j)) = y (T + NN - 1 - j)
  --> ⊢ Ex1 (8192 * T + 1) (8192 * (T + 1)) (fun d => entry' x v T (word d T) (relabel d)) … (hope U V k t A B (cm t (hf k (prev x v T)) + C) 0)
  have p (A B) : 0 ≤ hope U V k (t + 1) A B C 0 := rest_nonneg (goal_pos hU hV ..)
  refine (Ex.split (a := 8192 * T + 2) (a' := 8192 * T + 2) (b := 8192 * T + 2 + 3400) (Split.div (n := 2305843009213693952) 2251799813685248 1024)
    (f := fun r d => if T < NN then 0 else births (mover v T d) (later (mover v T d) d · 13) d (8192 * T + 2) r) ?_ _ fun b =>
    (finish_ok F (T := T) (t := t) (b := b) (β := cm t b + cm t (hf k (prev x v T))) (w := if T < NN then x T else if v (T - 2083487) = BAD then BAD else v (T - NN))
      (fun τ => p (A + (cm t b + cm t (hf k (prev x v T)))) (B + τ)) (by simp) (by rw [a, prev]; split_ifs <;> simp) fun w e => ?_).wide).word (j := 8192 * T + 1) |>.congr fun _ _ d => ?_
  --> ⊢ Ex 2251799813685248 (8192 * T + 2) (8192 * T + 2 + 3400) (fun r d => if T < NN then 0 else births (mover v T d) (fun x => later (mover v T d) d x 13) d (8192 * T + 2) r) (fun b => cut b (Th (hr 4 1) (fun τ => hope U V k (t + 1) (A + (cm t b + cm t (hf k (prev x v T)))) (B + τ) C 0) (cm t b + cm t (hf k (prev x v T))))) …
  · simp only [Th_hope hU hV]; by_cases z : k = 0 <;> simp only [c, hope, z, if_true, if_false]
    --> z : k = 0
    --> ⊢ Ex 2251799813685248 (8192 * T + 2) (8192 * T + 2 + 3400) (fun r d => 0) (fun b => cut b (rest (15 * NN) (A + (cm t (hf 0 (prev x v T)) + C)) (goal U V A B (cm t (hf 0 (prev x v T)) + C)) (cm t b))) (rest (15 * NN) (A + (cm t (hf 0 (prev x v T)) + C)) (goal U V A B (cm t (hf 0 (prev x v T)) + C)) 0)
    · exact .pure (by simp [cut]) (rest_nonneg (goal_pos hU hV ..))
    --> z : ¬k = 0
    --> ⊢ Ex 2251799813685248 (8192 * T + 2) (8192 * T + 2 + 3400) (fun r d => …) (fun b => cut b (rest (15 * (t + 1)) (A + (cm t (hf k (prev x v T)) + C)) (goal U V A B (cm t (hf k (prev x v T)) + C)) (cm t b))) (rest (15 * t) (A + (cm t (hf k (prev x v T)) + C)) (goal U V A B (cm t (hf k (prev x v T)) + C)) 0)
    obtain ⟨y, Y, e, R⟩ := h z; obtain ⟨P, M, f, g⟩ := cell_machine F (goal_pos hU hV A B (cm t (hf k (prev x v T)) + C)) l (cfg y)
    --> y : ℕ → ℕ;  Y : Codes y;  e : cfg y = A + (cm t (hf k (prev x v T)) + C)
    --> R : ∀ j < NN, hf k (v (T - 1 - j)) = y (T + NN - 1 - j);  P : ℕ → ℕ → ℝ
    --> M : Machine (fun b s => accept (15 * t + s) (cfg y + cm t b) (cnt b s)) P
    --> f : P 0 0 = rest (15 * t) (cfg y) (goal U V A B (cm t (hf k (prev x v T)) + C)) 0
    --> g : ∀ (b : ℕ), P b 15 = rest (15 * (t + 1)) (cfg y) (goal U V A B (cm t (hf k (prev x v T)) + C)) (cm t b)
    simp only [← e, ← f, ← g]; subst a b
    --> c : T < NN ↔ T / NN = 0;  z : ¬T / NN = 0
    --> R : ∀ j < NN, hf (T / NN) (v (T - 1 - j)) = y (T + NN - 1 - j);  l : T % NN < NN
    --> M : Machine (fun b s => accept (15 * (T % NN) + s) (cfg y + cm (T % NN) b) (cnt b s)) P
    --> h : T / NN ≠ 0 → ∃ y, Codes y ∧ cfg y = A + (cm (T % NN) (hf (T / NN) (prev x v T)) + C) ∧ ∀ j < NN, hf (T / NN) (v (T - 1 - j)) = y (T + NN - 1 - j)
    --> p : ∀ (A B : Conf), 0 ≤ hope U V (T / NN) (T % NN + 1) A B C 0
    --> e : cfg y = A + (cm (T % NN) (hf (T / NN) (prev x v T)) + C)
    --> f : P 0 0 = rest (15 * (T % NN)) (cfg y) (goal U V A B (cm (T % NN) (hf (T / NN) (prev x v T)) + C)) 0
    --> g : ∀ (b : ℕ), P b 15 = rest (15 * (T % NN + 1)) (cfg y) (goal U V A B (cm (T % NN) (hf (T / NN) (prev x v T)) + C)) (cm (T % NN) b)
    --> ⊢ Ex 2251799813685248 (8192 * T + 2) (8192 * T + 2 + 3400) … (fun b => cut b (P b 15)) (P 0 0)
    with_reducible refine births_ok F M (fun i b h s l => ?_) _
    --> i b : ℕ;  h : b < 4294967296;  s : ℕ;  l : s < 15
    --> ⊢ Coin 128 i (i + 163) (fun a d => mover v T d i b s a) (accept (15 * (T % NN) + s) (cfg y + cm (T % NN) b) (cnt b s))
    unfold mover; rw [max_eq_left (by omega)]; /-> ⊢ Coin 128 i (i + 163) (fun a d => quick (nearField fun j => hf (T / NN) (v (T - 1 - j))) (slower (cells fun j => hf (T / NN) (v (T - 1 - j))) T d) i b s a) … -/ exact slow_ok F Y ⟨_, rfl, R⟩ h l _ (near_ok F Y R l)
  --> b w : ℕ;  e : cm t (hf (T / NN) w) = cm t b + cm t (hf k (prev x v T))
  --> ⊢ (if w = 18446744073709551615 then 0 else …) ≤ hope U V k (t + 1) (A + (cm t b + cm t (hf k (prev x v T)))) (B + cm t (hf (T / NN + 1) w)) C 0
  · rw [← e, a]; /-> ⊢ … ≤ hope U V k (t + 1) (A + cm t (hf k w)) (B + cm t (hf (k + 1) w)) C 0 -/ split_ifs <;> simp [p]
  --> x✝ : x✝¹ < 1;  d : Draw  ⊢ (long)
  · simp only [entry', entry, word]; by_cases e : T < NN <;> simp only [e, true_or, false_or, if_true, if_false]
    --> e : ¬T < NN  ⊢ (long)
    cong 1; exact ite_eq_right_iff.2 fun e => by rw [births, propose, (F.f7 _ (by omega)).resolve_left e.not_gt, bnd_eq]; /-> e : IDLE ≤ randint (part d (8192 * T + 1)) 0 2305843009213693952 / 1024 % 1024  ⊢ (long) -/ simp
omit hU hV F

variable (S : Draw → ℕ → ℕ) (A : Draw → Prop) (K : ℕ)
/-- A bound on the conditional mean of `f`, given the first `T` entries. -/
def CE (a T : ℕ) (f X : Draw → ℝ) : Prop := ∀ e, A e → Mean (8192 * T + a) (8192 * (K * NN + NN) + 1) (fun d => A d ∧ ∀ i < T, S d i = S e i) f (X e)
def seen (v : ℕ → ℕ) (k h t : ℕ) : Conf := ∑ i ∈ range t, cm i (hf h (v (k * NN + i)))
def After (a k : ℕ) (f : Draw → ℝ) (Φ : Conf → ℝ) : Prop := ∃ U V, Pos U ∧ Pos V ∧ (∀ η, U η * Th (hr 4 1) V η = Φ η) ∧
  CE S A K a (k * NN + NN) f fun d => U (seen (S d) k k NN) * V (seen (S d) k (k + 1) NN)
variable {S A K} {f : Draw → ℝ} {Φ : Conf → ℝ}
theorem After.last : After S A K 1 K (fun _ => 1) fun _ => 1 := ⟨_, _, .one, .one, by simp [Th_const], fun _ _ => .const (by simp) (by simp)⟩
tidy state (v : ℕ → ℕ) (k t : ℕ) : ℕ := v (k * NN + t % NN) % M32
theorem state_ok (v k) : Codes (state v k) := ⟨by simp [state], fun _ => Nat.mod_lt _ (by simp)⟩
theorem After.factor (h : After S A K 1 k f Φ) (e : k % 2 = 0) (l : k ≤ K) (hU : Pos U) (g : (ℕ → ℕ) → Draw → ℝ) (p : ∀ d, 0 ≤ f d) (m : ∀ x, Codes x → Mean a b ⊤ (g x) (U (cfg x))) :
    After S A K 0 k (fun d => g (state (S d) k) (part d (8192 * (k * NN + NN))) * f d) fun η => U η * Φ η := by
  obtain ⟨U', V, a, b, c, h⟩ := h
  --> m : ∀ (x : ℕ → ℕ), Codes x → Mean a✝ b✝ ⊤ (g x) (U (cfg x));  U' V : Multiset Site → ℝ;  a : Pos U'
  --> b : Pos V;  c : ∀ (η : Multiset Site), U' η * Th (hr 4 1) V η = Φ η
  --> h : CE S A K 1 (k * NN + NN) f fun d => U' (seen (S d) k k NN) * V (seen (S d) k (k + 1) NN)
  refine ⟨_, V, hU.mul a, b, by simp [mul_assoc, c], fun d o => ?_⟩
  --> d : Draw;  o : A d
  --> ⊢ Mean (8192 * (k * NN + NN) + 0) (8192 * (K * NN + NN) + 1) (fun d_1 => A d_1 ∧ ∀ i < k * NN + NN, S d_1 i = S d i) … ((fun d => U (seen (S d) k k NN) * U' (seen (S d) k k NN) * V (seen (S d) k (k + 1) NN)) d)
  have s : seen (S d) k k NN = cfg (state (S d) k) := by rw [cfg, seen]; /-> ⊢ ∑ i ∈ range NN, cm i (hf k (S d (k * NN + i))) = ∑ t ∈ range NN, cm t (state (S d) k t) -/ exact sum_congr rfl fun i m => by rw [hf, if_pos e, state, Nat.mod_eq_of_lt (mem_range.1 m)]
  have := Nat.mul_le_mul_right NN l
  --> this : k * NN ≤ K * NN
  refine ((((m _ (state_ok (S d) k)).part (a := 8192 * (k * NN + NN)) (j := 8192 * (k * NN + NN))).mul (h d o) fun d _ => .inr (p d)).le (by simp only [s, mul_assoc, le_rfl])).mono fun e o => ⟨o, ?_⟩
  --> e : Draw;  o : A e ∧ ∀ i < k * NN + NN, S e i = S d i
  --> ⊢ g (state (S e) k) (part e (8192 * (k * NN + NN))) * f e ≤ g (state (S d) k) (part e (8192 * (k * NN + NN))) * f e
  rw [show state (S e) k = state (S d) k from funext fun t => by rw [state, state, o.2]; /-> t : ℕ  ⊢ k * NN + t % NN < k * NN + NN -/ nomega]

variable (X : ∀ t, x t < M32) (hS : ∀ d, A d → (∀ T, S d T = entry' x (past (S d) T) T (word d T) (relabel d)) ∧ ∀ t < NN, S d (K * NN + t) ≠ BAD)
include F X hS
theorem After.back (h : After S A K 0 k f Φ) (l : k ≤ K) : CE S A K 1 (k * NN) f fun d =>
    letI ξ := ∑ i ∈ range NN, cm i (hf k (prev x (S d) (k * NN + i))); rest (15 * if k = 0 then NN else 0) ξ (fun η => Φ (ξ + η)) 0 := by
  obtain ⟨U, V, hU, hV, e, h⟩ := h
  --> U V : Multiset Site → ℝ;  hU : Pos U;  hV : Pos V
  --> e : ∀ (η : Multiset Site), U η * Th (hr 4 1) V η = Φ η
  --> h : CE S A K 0 (k * NN + NN) f fun d => U (seen (S d) k k NN) * V (seen (S d) k (k + 1) NN)
  let H (t d) := hope U V k t (seen (S d) k k t) (seen (S d) k (k + 1) t) (∑ i ∈ Ico t NN, cm i (hf k (prev x (S d) (k * NN + i)))) 0
  suffices ∀ t ≤ NN, CE S A K (min 1 (NN - t)) (k * NN + t) f (H t) by
    --> this : ∀ t ≤ NN, CE S A K (min 1 (NN - t)) (k * NN + t) f (H t)
    have := this 0 (by simp); simp only [H, hope, ← range_eq_Ico, show min 1 (NN - 0) = 1 by nomega] at this; unfold goal at this; /-> this : CE S A K 1 (k * NN + 0) f fun d => rest (15 * if k = 0 then NN else 0) (seen (S d) k k 0 + ∑ x_1 ∈ range NN, cm x_1 (hf k (prev x (S d) (k * NN + x_1)))) (fun η => U (seen (S d) k k 0 + ∑ x_1 ∈ range NN, cm x_1 (hf k (prev x (S d) (k * NN + x_1))) + η) * Th (hr 4 1) (fun τ => V (seen (S d) k (k + 1) 0 + τ)) (η + ∑ x_1 ∈ range NN, cm x_1 (hf k (prev x (S d) (k * NN + x_1))))) 0 -/ simpa [seen, ← e, add_comm] using this
  intro t i; induction i using Nat.decreasingInduction with
  --> t : ℕ  ⊢ CE S A K (min 1 (NN - NN)) (k * NN + NN) f (H NN)
  | self => simpa [H, hope, rest_last, goal] using h
  | of_succ t i ih => ?_
  --> t : ℕ;  i : t < NN;  ih : CE S A K (min 1 (NN - (t + 1))) (k * NN + (t + 1)) f (H (t + 1))
  rw [← add_assoc] at ih; intro d o; have kK := Nat.mul_le_mul_right NN l
  --> ih : CE S A K (min 1 (NN - (t + 1))) (k * NN + t + 1) f (H (t + 1));  d : Draw;  o : A d
  --> kK : k * NN ≤ K * NN
  --> ⊢ Mean (8192 * (k * NN + t) + min 1 (NN - t)) (8192 * (K * NN + NN) + 1) (fun d_1 => A d_1 ∧ ∀ i < k * NN + t, S d_1 i = S d i) f (H t d)
  have pv {v w : ℕ → ℕ} (h : ∀ i < k * NN + t, v i = w i) {j} (l : j < NN) : prev x v (k * NN + j) = prev x w (k * NN + j) := if_ctx_congr .rfl (by simp) fun _ => h _ (by omega)
  have s := entry_ok F hU hV (x := x) (v := past (S d) (k * NN + t)) (k := k) i (seen (S d) k k t) (seen (S d) k (k + 1) t) (∑ i ∈ Ico (t + 1) NN, cm i (hf k (prev x (S d) (k * NN + i))))
  rw [@pv (past (S d) (k * NN + t)) (S d) (fun _ => (if_pos ·)) t i, ← sum_eq_sum_Ico_succ_bot i fun i => cm i (hf k (prev x (S d) (k * NN + i)))] at s
  refine (s fun z => ⟨fun j => hf k (if j % NN < t then S d (k * NN + j % NN) else S d (k * NN + j % NN - NN)), ⟨by simp, fun j => ?_⟩, ?_, fun j m => ?_⟩).mean fun w => ?_
  --> z : k ≠ 0;  j : ℕ
  --> ⊢ hf k (if j % NN < t then S d (k * NN + j % NN) else S d (k * NN + j % NN - NN)) < 4294967296
  · rw [← apply_ite, (hS d o).1, hf]; generalize ite (_ < t) _ _ = T; split_ifs; omega; grw [(entry_lt ..).1]; /-> T : ℕ;  h✝ : ¬k % 2 = 0  ⊢ 18446744073709551615 / 4294967296 < 4294967296 -/ simp
  --> z : k ≠ 0
  --> ⊢ (cfg fun j => hf k (if j % NN < t then S d (k * NN + j % NN) else S d (k * NN + j % NN - NN))) = seen (S d) k k t + ∑ k_1 ∈ Ico t NN, cm k_1 (hf k (prev x (S d) (k * NN + k_1)))
  · have := Nat.le_mul_of_pos_left NN (Nat.pos_of_ne_zero z)
    --> this : NN ≤ k * NN
    rw [cfg, ← sum_range_add_sum_Ico _ i.le]; refine congrArg₂ _ (sum_congr rfl fun j m => ?_) (sum_congr rfl fun j m => ?_) <;> simp at m <;>
      simp (disch := omega) only [Nat.mod_eq_of_lt, if_pos, if_neg, prev]
  --> z : k ≠ 0;  j : ℕ;  m : j < NN
  --> ⊢ hf k (past (S d) (k * NN + t) (k * NN + t - 1 - j)) = (fun j => hf k (if j % NN < t then S d (k * NN + j % NN) else S d (k * NN + j % NN - NN))) (k * NN + t + NN - 1 - j)
  · rw [past, if_pos (by nomega)]; beta_reduce; /-> ⊢ hf k (S d (k * NN + t - 1 - j)) = hf k (if (k * NN + t + NN - 1 - j) % NN < t then S d (k * NN + (k * NN + t + NN - 1 - j) % NN) else S d (k * NN + (k * NN + t + NN - 1 - j) % NN - NN)) -/ split_ifs with c <;> refine congrArg _ (congrArg _ ?_) <;> clear * - c m i z <;> revert c m i <;> nomega
  --> w : ℕ
  --> ⊢ Mean (8192 * (k * NN + (t + 1))) (8192 * (K * NN + NN) + 1) (fun d_1 => (A d_1 ∧ ∀ i < k * NN + t, S d_1 i = S d i) ∧ entry' x (past (S d) (k * NN + t)) (k * NN + t) (word d_1 (k * NN + t)) (relabel d_1) = w) f (if w = 18446744073709551615 then 0 else hope U V k (t + 1) (seen (S d) k k t + cm t (hf k w)) (seen (S d) k (k + 1) t + cm t (hf (k + 1) w)) (∑ i ∈ Ico (t + 1) NN, cm i (hf k (prev x (S d) (k * NN + i)))) 0)
  by_cases! a : ∃ e, (A e ∧ ∀ i < k * NN + t, S e i = S d i) ∧ entry' x (past (S d) (k * NN + t)) (k * NN + t) (word e (k * NN + t)) (relabel e) = w
  swap; /-> a : ∀ (e : Draw), (A e ∧ ∀ i < k * NN + t, S e i = S d i) → entry' x (past (S d) (k * NN + t)) (k * NN + t) (word e (k * NN + t)) (relabel e) ≠ w -/ exact .const (ite_nonneg le_rfl (rest_nonneg (goal_pos hU hV ..))) fun e h => (a e h.1 h.2).elim
  --> a : ∃ e, (A e ∧ ∀ i < k * NN + t, S e i = S d i) ∧ entry' x (past (S d) (k * NN + t)) (k * NN + t) (word e (k * NN + t)) (relabel e) = w
  have q {e} (h : A e ∧ ∀ i < k * NN + t, S e i = S d i) : entry' x (past (S d) (k * NN + t)) (k * NN + t) (word e (k * NN + t)) (relabel e) = S e (k * NN + t) := by
    rw [(hS e h.1).1]; cong 1; ext; /-> ⊢ past (S d) (k * NN + t) x✝ = past (S e) (k * NN + t) x✝ -/ simp +contextual [past, h.2]
  obtain ⟨e, a, rfl⟩ := a
  --> e : Draw;  a : A e ∧ ∀ i < k * NN + t, S e i = S d i  ⊢ (long)
  refine ((ih e a.1).sub fun c b => ⟨b.1.1, Nat.forall_lt_succ_right.2 ⟨fun j m => (b.1.2 j m).trans (a.2 j m).symm, (q b.1).symm.trans (b.2.trans (q a))⟩⟩).le ?_
  --> ⊢ H (t + 1) e ≤ if entry' x (past (S d) (k * NN + t)) (k * NN + t) (word e (k * NN + t)) (relabel e) = 18446744073709551615 then 0 else hope U V k (t + 1) (seen (S d) k k t + cm t (hf k (entry' x (past (S d) (k * NN + t)) (k * NN + t) (word e (k * NN + t)) (relabel e)))) (seen (S d) k (k + 1) t + cm t (hf (k + 1) (entry' x (past (S d) (k * NN + t)) (k * NN + t) (word e (k * NN + t)) (relabel e)))) … 0
  rw [q a, if_neg]
  --> ⊢ H (t + 1) e ≤ hope U V k (t + 1) (seen (S d) k k t + cm t (hf k (S e (k * NN + t)))) (seen (S d) k (k + 1) t + cm t (hf (k + 1) (S e (k * NN + t)))) … 0
  · simp +contextual only [H, seen, sum_range_succ, fun j m => a.2 (k * NN + j) (Nat.add_lt_add_left (mem_range.1 m) _), fun j m => @pv _ _ a.2 j (mem_Ico (a := t + 1).1 m).2, le_rfl]
  --> ⊢ ¬S e (k * NN + t) = 18446744073709551615
  · refine fun b => (hS e a.1).2 t i (Nat.le_induction b (fun n _ b => ?_) K l)
    --> b✝ : S e (k * NN + t) = 18446744073709551615;  n : ℕ;  x✝ : k ≤ n
    --> b : S e (n * NN + t) = 18446744073709551615  ⊢ S e ((n + 1) * NN + t) = 18446744073709551615
    rw [(hS e a.1).1, add_mul]; /-> ⊢ entry' x (past (S e) (n * NN + 1 * NN + t)) (n * NN + 1 * NN + t) (word e (n * NN + 1 * NN + t)) (relabel e) = 18446744073709551615 -/ exact (entry_lt ..).2 (by omega) (by rw [past, if_pos (by omega), ← b]; cong 1; /-> ⊢ n * NN + 1 * NN + t - NN = n * NN + t -/ omega)
theorem After.sweep (h : After S A K 0 (k + 1) f Φ) (l : k < K) (n : Nice Φ) : After S A K 1 k f (sweep VV zz (hr 4 1) Φ) := by
  have n := gapHyp.nice_fill n
  --> n : Nice (fill VV (hr 4 1 * zz) Φ)
  refine ⟨_, _, .one, ⟨n.1, n.3⟩, fun _ => one_mul _, ?_⟩
  --> ⊢ CE S A K 1 (k * NN + NN) f fun d => 1 * fill VV (hr 4 1 * zz) Φ (seen (S d) k (k + 1) NN)
  have e (v i) : prev x v (k * NN + NN + i) = v (k * NN + i) := by rw [prev, if_neg (by omega)]; cong 1; /-> ⊢ k * NN + NN + i - NN = k * NN + i -/ omega
  have : act 0 = fun _ => hr 4 1 * zz := funext fun _ => (if_pos (by simp)).trans rate_def
  --> this : act 0 = fun x => hr 4 1 * zz
  simpa [add_mul, rest, fill, th, seen, e, this] using h.back F X hS l
theorem After.sweeps (h : After S A K 0 (k + n) f Φ) (l : k + n ≤ K) (z : n ≠ 0) (N : Nice Φ) : After S A K 1 k f ((GC.sweep VV zz (hr 4 1))^[n] Φ) := by
  induction n generalizing Φ with
  --> h : After S A K 0 (k + 0) f Φ;  l : k + 0 ≤ K;  z : 0 ≠ 0
  --> ⊢ After S A K 1 k f ((GC.sweep VV zz (hr 4 1))^[0] Φ)
  | zero => omega
  | succ n ih =>
    --> ih : ∀ {Φ : Conf → ℝ}, After S A K 0 (k + n) f Φ → k + n ≤ K → n ≠ 0 → Nice Φ → After S A K 1 k f ((GC.sweep VV zz (hr 4 1))^[n] Φ)
    --> h : After S A K 0 (k + (n + 1)) f Φ;  l : k + (n + 1) ≤ K;  z : n + 1 ≠ 0
    --> ⊢ After S A K 1 k f ((GC.sweep VV zz (hr 4 1))^[n + 1] Φ)
    replace h := h.sweep F X hS l N
    --> h : After S A K 1 (k.add n) f (GC.sweep VV zz (hr 4 1) Φ)
    obtain rfl | z := eq_or_ne n 0; /-> ih : ∀ {Φ : Conf → ℝ}, After S A K 0 (k + 0) f Φ → k + 0 ≤ K → 0 ≠ 0 → Nice Φ → After S A K 1 k f ((GC.sweep VV zz (hr 4 1))^[0] Φ);  l : k + (0 + 1) ≤ K;  z : 0 + 1 ≠ 0;  h : After S A K 1 (k.add 0) f (GC.sweep VV zz (hr 4 1) Φ)  ⊢ After S A K 1 k f ((GC.sweep VV zz (hr 4 1))^[0 + 1] Φ) -/ exact h
    --> z : n ≠ 0
    obtain ⟨U, V, a, b, c, h⟩ := h
    --> U V : Multiset Site → ℝ;  a : Pos U;  b : Pos V
    --> c : ∀ (η : Multiset Site), U η * Th (hr 4 1) V η = GC.sweep VV zz (hr 4 1) Φ η
    --> h : CE S A K 1 (k.add n * NN + NN) f fun d => U (seen (S d) (k.add n) (k.add n) NN) * V (seen (S d) (k.add n) (k.add n + 1) NN)
    exact ih ⟨U, V, a, b, c, fun d o => (h d o).sub (fun _ => id) (by simp)⟩ (by omega) z (gapHyp.nice N)
theorem After.first (h : After S A K 0 0 f Φ) (p : 0 ≤ Φ (cfg x)) : Mean 1 (8192 * (K * NN + NN) + 1) A f (Φ (cfg x)) := by
  by_cases! a : ∀ d, ¬A d; /-> a : ∀ (d : Draw), ¬A d -/ exact .const p (by simp [a])
  --> a : ∃ d, A d
  obtain ⟨d, a⟩ := a
  --> d : Draw;  a : A d
  simpa +contextual [rest_last, prev, hf, mem_range.1, Nat.mod_eq_of_lt (X _), cfg] using h.back F X hS (by simp) d a

end
end GC

end
section

/-! The probabilities that prog/upper.py gives to the configurations add up to at most 1. -/
namespace GC
noncomputable section
open Finset Real Numerics Chance
variable {α β γ : Type} {a b c i j k m n s t : ℕ} {G H : ℕ → ℝ} {x : ℝ}

section
open scoped ENNReal
open Classical
variable {A : α → Prop} {P : α → ℝ} {f : α → Draw → ℕ}
def expect (a b : ℕ) (f : Draw → ℕ) (G : ℕ → ℝ≥0∞) : ℝ≥0∞ := ∑' w, OE a b (f · = w) 1 * G w
theorem expect_bind (f) (g : ℕ → Draw → ℕ) (G) (i : a ≤ b ∧ b ≤ c) : expect a c (fun d => g (f d) d) G ≤ expect a b f fun w => expect b c (g w) G := by
  simp only [expect, ← ENNReal.tsum_mul_left, ← mul_assoc]; rw [ENNReal.tsum_comm]; simp only [ENNReal.tsum_mul_right]; gcongr with v
  --> v : ℕ
  --> ⊢ OE a c (fun x => g (f x) x = v) 1 ≤ ∑' (i : ℕ), OE a b (fun x => f x = i) 1 * OE b c (fun x => g i x = v) 1
  exact le_trans (OE_tsum _ fun d h => by exact ⟨_, rfl, h⟩) (ENNReal.tsum_le_tsum fun w => OE_and i)
/-- A bound on a weighted sum of means. -/
def SE (A : α → Prop) (P : α → ℝ) (a b : ℕ) (f : α → Draw → ℕ) (G : ℕ → ℝ) (x : ℝ) : Prop :=
  ∑' i : Subtype A, .ofReal (P i) * expect a b (f i) (fun w => .ofReal (G w)) ≤ .ofReal x
theorem SE.bind {B Q} {g : β → Draw → ℕ} {C : β → γ → Prop} {R : β → γ → ℝ} {l : β → ℕ → γ → Draw → ℕ} (h : SE B Q a b g H x) (k : ∀ j w, SE (C j) (R j) b c (l j w) G (H w))
    (p : α → β) (q : α → γ) (Q0 : ∀ j, 0 ≤ Q j) (inj : ∀ i j, A i → A j → p i = p j → q i = q j → i = j)
    (e : ∀ i, A i → B (p i) ∧ C (p i) (q i) ∧ P i = Q (p i) * R (p i) (q i) ∧ ∀ d, f i d = l (p i) (g (p i) d) (q i) d) (o : a ≤ b ∧ b ≤ c := by omega) : SE A P a c f G x := by
  refine le_trans (le_trans ?_ (ENNReal.tsum_comp_le_tsum_of_injective (f := fun i : Subtype A => (⟨⟨_, (e i i.2).1⟩, _, (e i i.2).2.1⟩ : Σ j : Subtype B, Subtype (C j)))
    (fun i j h => Subtype.ext (inj i j i.2 j.2 congr($h.1.1) congr($h.2.1))) fun z => .ofReal (Q z.1) * (.ofReal (R z.1 z.2) * expect a b (g z.1) fun w => expect b c (l z.1 w z.2) fun w => .ofReal (G w)))) (le_trans ?_ h)
  --> ⊢ (∑' (i : Subtype A), ENNReal.ofReal (P ↑i) * expect a c (f ↑i) fun w => ENNReal.ofReal (G w)) ≤ ∑' (x : Subtype A), ENNReal.ofReal (Q ↑⟨⟨p ↑x, ⋯⟩, ⟨q ↑x, ⋯⟩⟩.fst) * (ENNReal.ofReal (R ↑⟨⟨p ↑x, ⋯⟩, ⟨q ↑x, ⋯⟩⟩.fst ↑⟨⟨p ↑x, ⋯⟩, ⟨q ↑x, ⋯⟩⟩.snd) * expect a b (g ↑⟨⟨p ↑x, ⋯⟩, ⟨q ↑x, ⋯⟩⟩.fst) fun w => expect b c (l (↑⟨⟨p ↑x, ⋯⟩, ⟨q ↑x, ⋯⟩⟩.fst) w ↑⟨⟨p ↑x, ⋯⟩, ⟨q ↑x, ⋯⟩⟩.snd) fun w => ENNReal.ofReal (G w))
  · gcongr 1 with i; dsimp only; obtain ⟨-, -, a, b⟩ := e i i.2
    --> h : SE B Q a✝ b✝ g H x;  k : ∀ (j : β) (w : ℕ), SE (C j) (R j) b✝ c (l j w) G (H w)
    --> o : a✝ ≤ b✝ ∧ b✝ ≤ c;  i : Subtype A;  a : P ↑i = Q (p ↑i) * R (p ↑i) (q ↑i)
    --> b : ∀ (d : Draw), f (↑i) d = l (p ↑i) (g (p ↑i) d) (q ↑i) d
    --> ⊢ (ENNReal.ofReal (P ↑i) * expect a✝ c (f ↑i) fun w => ENNReal.ofReal (G w)) ≤ ENNReal.ofReal (Q (p ↑i)) * (ENNReal.ofReal (R (p ↑i) (q ↑i)) * expect a✝ b✝ (g (p ↑i)) fun w => expect b✝ c (l (p ↑i) w (q ↑i)) fun w => ENNReal.ofReal (G w))
    grw [a, funext b, expect_bind _ (l (p i) · (q i)) _ o, ENNReal.ofReal_mul (Q0 _), mul_assoc]
  --> ⊢ ∑' (y : (j : Subtype B) × Subtype (C ↑j)), ENNReal.ofReal (Q ↑y.fst) * (ENNReal.ofReal (R ↑y.fst ↑y.snd) * expect a b (g ↑y.fst) fun w => expect b c (l (↑y.fst) w ↑y.snd) fun w => ENNReal.ofReal (G w)) ≤ ∑' (i : Subtype B), ENNReal.ofReal (Q ↑i) * expect a b (g ↑i) fun w => ENNReal.ofReal (H w)
  · simp only [ENNReal.tsum_sigma', ENNReal.tsum_mul_left]; gcongr 2 with j
    --> j : Subtype B
    --> ⊢ (∑' (i : Subtype (C ↑j)), ENNReal.ofReal (R ↑j ↑i) * expect a b (g ↑j) fun w => expect b c (l (↑j) w ↑i) fun w => ENNReal.ofReal (G w)) ≤ expect a b (g ↑j) fun w => ENNReal.ofReal (H w)
    simp only [expect.eq_1 a, ← ENNReal.tsum_mul_left, mul_left_comm _ (OE ..)]; rw [ENNReal.tsum_comm]; simp only [ENNReal.tsum_mul_left]; gcongr 2; /-> h : SE B Q a b✝ g H x;  k : ∀ (j : β) (w : ℕ), SE (C j) (R j) b✝ c (l j w) G (H w);  o : a ≤ b✝ ∧ b✝ ≤ c  ⊢ (∑' (i : Subtype (C ↑j)), ENNReal.ofReal (R ↑j ↑i) * expect b✝ c (l (↑j) b ↑i) fun w => ENNReal.ofReal (G w)) ≤ ENNReal.ofReal (H b) -/ apply k
unseal Ex in
theorem SE.sum {X : α → ℝ} (P0 : ∀ i, 0 ≤ P i) (h : ∀ i, Ex1 a b (f i) G (X i)) (k : ∀ S : Finset α, (∀ i ∈ S, A i) → ∑ i ∈ S, P i * X i ≤ x) : SE A P a b f G x := by
  refine ENNReal.summable.tsum_le_of_sum_le fun S => ?_
  --> S : Finset (Subtype A)
  --> ⊢ (∑ i ∈ S, ENNReal.ofReal (P ↑i) * expect a b (f ↑i) fun w => ENNReal.ofReal (G w)) ≤ ENNReal.ofReal x
  grw [← k (S.map (.subtype _)) (by simp +contextual), sum_map, ENNReal.ofReal_sum_of_nonneg fun i _ => mul_nonneg (P0 _) (h _).1]
  --> ⊢ … ≤ ∑ i ∈ S, ENNReal.ofReal (P ((Function.Embedding.subtype A) i) * X ((Function.Embedding.subtype A) i))
  gcongr with i; grw [ENNReal.ofReal_mul (P0 _), ← (h _).2]; /-> i : Subtype A;  a✝ : i ∈ S  ⊢ (ENNReal.ofReal (P ↑i) * …) ≤ ENNReal.ofReal (P ((Function.Embedding.subtype A) i)) * ∑' (w : ℕ), (av 1 fun r => OE a b (fun x => (fun x => f ((Function.Embedding.subtype A) i)) r x = w) 1) * ENNReal.ofReal (G w) -/ simp [expect]
theorem SE.pure {w} (h : 0 ≤ G w) (k : ∀ i j, A i → A j → i = j) : SE A (fun _ => 1) a b (fun _ _ => w) G (G w) :=
  .sum (by simp) (fun _ => .pure le_rfl h) fun S e => by grw [sum_const, nsmul_eq_mul, one_mul, card_le_one.2 fun i a j b => k i j (e i a) (e j b)]; /-> ⊢ ↑1 * G w ≤ G w -/ simp
unseal Ex in
theorem SE.union {p : α → β} {X : β → ℝ} {f : β → α → Draw → ℕ} (h : ∀ j, SE (p · = j) P a b (f j) G (X j)) (P0 : ∀ i, 0 ≤ P i) (X0 : ∀ j, 0 ≤ X j) (k : ∀ S, ∑ j ∈ S, X j ≤ 1) :
    ∃ Y : α → ℝ, (∀ i, 0 ≤ Y i) ∧ (∀ i, 0 < P i → Ex1 a b (f (p i) i) G (Y i)) ∧ ∀ S, ∑ i ∈ S, P i * Y i ≤ 1 := by
  let Y (i) := expect a b (f (p i) i) fun w => .ofReal (G w)
  have e : ∑' i, .ofReal (P i) * Y i ≤ 1 := by
    rw [← ENNReal.tsum_fiberwise _ p]; refine ENNReal.summable.tsum_le_of_sum_le fun S => ?_
    --> S : Finset β  ⊢ ∑ i ∈ S, ∑' (b : ↑(p ⁻¹' {i})), ENNReal.ofReal (P ↑b) * Y ↑b ≤ 1
    grw [← ENNReal.ofReal_one, ← k S, ENNReal.ofReal_sum_of_nonneg fun j _ => X0 j]; gcongr with j
    --> j : β;  a✝ : j ∈ S  ⊢ ∑' (b : ↑(p ⁻¹' {j})), ENNReal.ofReal (P ↑b) * Y ↑b ≤ ENNReal.ofReal (X j)
    exact (tsum_congr (by rintro ⟨i, rfl⟩; rfl)).trans_le (h j)
  refine ⟨fun i => (Y i).toReal, by simp, fun i q => ⟨by simp, ?_⟩, fun S => ?_⟩
  --> i : α;  q : 0 < P i
  --> ⊢ ∑' (w : ℕ), (av 1 fun r => OE a b (fun x => (fun x => f (p i) i) r x = w) 1) * ENNReal.ofReal (G w) ≤ ENNReal.ofReal ((fun i => (Y i).toReal) i)
  · rw [ENNReal.ofReal_toReal fun z => by simpa [z, q] using (ENNReal.le_tsum i).trans e]; /-> ⊢ ∑' (w : ℕ), (av 1 fun r => OE a b (fun x => (fun x => f (p i) i) r x = w) 1) * ENNReal.ofReal (G w) ≤ Y i -/ simp [Y, expect]
  --> S : Finset α  ⊢ ∑ i ∈ S, P i * (fun i => (Y i).toReal) i ≤ 1
  · grw [← ENNReal.ofReal_le_one, ← e, ← ENNReal.sum_le_tsum S, ENNReal.ofReal_sum_of_nonneg (by simp [mul_nonneg, P0])]; gcongr
    --> i : α;  a✝ : i ∈ S  ⊢ ENNReal.ofReal (P i * (fun i => (Y i).toReal) i) ≤ ENNReal.ofReal (P i) * Y i
    grw [ENNReal.ofReal_mul (P0 _), ENNReal.ofReal_toReal_le]
attribute [irreducible] SE
end

abbrev Net := ℕ → ℕ → Draw → ℕ
def coin (m t₁ t₂ i k : ℕ) (f : Draw) : ℕ := bnd (randint f i 2097152) fun u => bnd (if 2 ≤ k ∨ u < m then t₂ else 0) fun b => bnd (if 2 ≤ k ∨ u < b then t₁ else 0) fun a =>
  if 2 ≤ k then if randint f (i + 1) a < b then 1 else 0 else if u < b ∧ (k = 0 ∨ randint f (i + 1) (b * (2097152 - a)) < 2097152 * (b - a)) then 1 else 0
def pile (A B : Net) (ag s : ℕ) (f : Draw) : ℕ → Move
  | 0, _, _, b, _ => b
  | n + 1, i, a, b, k => if (if ag = 1 ∧ a = b ∧ k ≠ 0 then k - 1 else coin (MOST s) (A (s + 1) a f) (B (s + 1) b f) i k f) = 0 then b else
    pile A B ag s f n (i + 2) (16 * a + (s + 1)) (16 * b + (s + 1)) (k - 1)
def sorted (κ : ℕ → ℕ) : ℕ → ℕ := upTo 0 fun c s => put c s (κ s)
def couple (A B : Net) (ag : ℕ) (κ : ℕ → ℕ) (f : Draw) (g := sorted κ) : ℕ → ℕ := upTo 0 fun c s => pile A B ag s f 8 (16 * s) (g s) c (κ s + 1)
theorem upTo_eq {g : ℕ → ℕ} {f} (h : ∀ s, g s = if s = 0 then 0 else f (g (s - 1)) (s - 1)) : g = upTo 0 f := by
  ext s; /-> s : ℕ  ⊢ g s = upTo 0 f s -/ induction s <;> rw [h] <;> clear h <;> simp [upTo, *]

theorem rand_coin (j n m) : ∃ p, Coin1 j (j + 1) (fun d => if randint d j n < m then 1 else 0) p ∧ n * p = (min n m : ℕ) := by
  obtain rfl | h := n.eq_zero_or_pos
  --> ⊢ ∃ p, Coin1 j (j + 1) (fun d => if randint d j 0 < m then 1 else 0) p ∧ ↑0 * p = ↑(min 0 m)
  · cases m <;> simp [randint]; /-> ⊢ ∃ p, Coin1 j (j + 1) (fun d => 0) p -/ exacts [⟨_, .zero⟩, ⟨_, .one⟩]
  --> h : n > 0
  · exact ⟨_, (Coin.rand (j := j) (min_le_left n m)).congr (by simp [randint_lt, h]), by field_simp⟩
theorem coin_ok (h : a < 262144) (k : b < 262144) (l : b ≤ n) (i) : ∃ p : ℕ → ℝ, (∀ k, Coin1 i (i + 2) (fun f => if coin n a b i k f = 0 then 0 else 1) (p (min k 2))) ∧
    p 0 = b / 2097152 ∧ a / 2097152 * p 2 + (1 - a / 2097152) * p 1 = b / 2097152 := by
  obtain ⟨p, c, e⟩ := rand_coin (i + 1) a b
  --> p : ℝ;  c : Coin1 (i + 1) (i + 1 + 1) (fun d => if randint d (i + 1) a < b then 1 else 0) p
  --> e : ↑a * p = ↑(min a b)
  obtain ⟨q, d, f⟩ := rand_coin (i + 1) (b * (2097152 - a)) (2097152 * (b - a))
  --> q : ℝ
  --> d : Coin1 (i + 1) (i + 1 + 1) (fun d => if randint d (i + 1) (b * (2097152 - a)) < 2097152 * (b - a) then 1 else 0) q
  --> f : ↑(b * (2097152 - a)) * q = ↑(min (b * (2097152 - a)) (2097152 * (b - a)))
  have u := Coin.rand (a := i) (j := i) (c := i + 1) (m := b) (n := 2097152) (by omega)
  --> u : Coin1 i (i + 1) (fun d => if randint d i 2097152 < b then 1 else 0) (↑b / ↑2097152)
  refine ⟨fun | 0 => _ | 1 => _ | _ => p, fun | 0 => u.wide.congr ?_ | 1 => (u.and (g := fun w f => if w = 1 then if randint f (i + 1) (b * (2097152 - a)) < 2097152 * (b - a) then 1 else 0 else w) d).congr ?_ | k + 2 => ?_, rfl, ?_⟩
  pick_goal 3; rw [min_eq_right (by omega)]; refine c.wide.congr ?_
  --> k : ℕ
  --> ⊢ ∀ r < 1, ∀ (d : Draw), (if coin n a b i (k + 2) d = 0 then 0 else 1) = if randint d (i + 1) a < b then 1 else 0
  iterate 3 intro _ _ d; rw [coin]; generalize randint d i _ = u; by_cases l : u < b <;> by_cases m : u < n <;> first | omega | simp [bnd_eq, l, m, -not_lt, -Nat.not_lt]
  --> ⊢ ↑a / 2097152 * (fun x => match x with | 0 => ↑b / ↑2097152 | 1 => ↑b / ↑2097152 * q | x => p) 2 + (1 - ↑a / 2097152) * (fun x => match x with | 0 => ↑b / ↑2097152 | 1 => ↑b / ↑2097152 * q | x => p) 1 = ↑b / 2097152
  rw [min_eq_right (by rw [Nat.mul_sub, Nat.mul_sub, mul_comm]; gcongr 1; nlinarith)] at f
  --> f : ↑(b * (2097152 - a)) * q = ↑(2097152 * (b - a))
  have := congrArg (Nat.cast (R := ℝ)) (show min a b + (b - a) = b by omega)
  --> this : ↑(min a b + (b - a)) = ↑b
  push_cast [h.le.trans (c := 2097152) (by simp)] at e f this ⊢; /-> e : ↑a * p = min ↑a ↑b;  f : ↑b * (2097152 - ↑a) * q = 2097152 * ↑(b - a);  this : min ↑a ↑b + ↑(b - a) = ↑b  ⊢ ↑a / 2097152 * p + (1 - ↑a / 2097152) * (↑b / 2097152 * q) = ↑b / 2097152 -/ linarith

section
variable (θ θ' : ℕ → ℕ → ℕ) {κ κ' : ℕ → ℕ}
theorem net_thr (l : s < 15) (c d) : netOf θ (s + 1) c d = thr (θ c) c s := by
  rw [netOf, loop, if_neg, if_neg, tail_eq, if_pos, Nat.mul_add_div, Nat.div_eq_of_lt (wgt_lt ..), Nat.add_sub_cancel] <;> omega
def tp (c s : ℕ) : ℝ := thr (θ c) c s / 2097152
theorem tp0 (c s) : 0 ≤ tp θ c s := by unfold tp; /-> ⊢ 0 ≤ ↑(thr (θ c) c s) / 2097152 -/ positivity
theorem tp1 (c s) : 0 ≤ 1 - tp θ c s := sub_nonneg.2 (thr_lt' ..).le
def P1 (s : ℕ) : ℕ → ℕ → ℝ
  | 0, c => 1 - tp θ c s
  | k + 1, c => tp θ c s * P1 s k (16 * c + (s + 1))
def PC (s : ℕ) (κ : ℕ → ℕ) : ℝ := ∏ i ∈ range s, P1 θ i (κ i) (sorted κ i)
def E1 (s : ℕ) (G : ℕ → ℝ) : ℕ → ℕ → ℝ
  | 0, c => G c
  | n + 1, c => tp θ c s * E1 s G n (16 * c + (s + 1)) + (1 - tp θ c s) * G c
def EC : ℕ → (ℕ → ℝ) → ℝ
  | 0, G => G 0
  | s + 1, G => EC s (E1 θ s G 8)
theorem P1_nonneg (s k c) : 0 ≤ P1 θ s k c := by induction k generalizing c; /-> ⊢ 0 ≤ P1 θ s 0 c -/ exacts [tp1 .., mul_nonneg (tp0 ..) (by simp [*])]
theorem PC_nonneg (s κ) : 0 ≤ PC θ s κ := prod_nonneg fun _ _ => P1_nonneg ..
theorem P1_sum (s n c) : ∑ k ∈ range n, P1 θ s k c ≤ 1 := by
  induction n generalizing c <;> simp [sum_range_succ', P1, ← mul_sum]; rename_i ih; have := tp0 θ c s; grw [ih]; /-> ih : ∀ (c : ℕ), ∑ k ∈ range n✝, P1 θ s k c ≤ 1;  this : 0 ≤ tp θ c s  ⊢ tp θ c s * 1 + (1 - tp θ c s) ≤ 1 -/ simp
def SubP (X : α → ℝ) : Prop := (∀ j, 0 ≤ X j) ∧ ∀ S, ∑ j ∈ S, X j ≤ 1
theorem EC_mem {C : Set (α → ℝ)} (k : Convex ℝ C) {G : ℕ → α → ℝ} (h : ∀ c, G c ∈ C) : (fun j => EC θ s (G · j)) ∈ C := by
  induction s generalizing G; /-> ⊢ (fun j => EC θ 0 fun x => G x j) ∈ C -/ exact h 0
  --> a✝ : ∀ {G : ℕ → α → ℝ}, (∀ (c : ℕ), G c ∈ C) → (fun j => EC θ n✝ fun x => G x j) ∈ C
  --> ⊢ (fun j => EC θ (n✝ + 1) fun x => G x j) ∈ C
  rename_i s ih; refine @ih (fun c j => E1 θ s (G · j) 8 c) ?_
  --> ih : ∀ {G : ℕ → α → ℝ}, (∀ (c : ℕ), G c ∈ C) → (fun j => EC θ s fun x => G x j) ∈ C
  --> ⊢ ∀ (c : ℕ), (fun j => E1 θ s (fun x => G x j) 8 c) ∈ C
  induction 8 <;> intro c; /-> c : ℕ  ⊢ (fun j => E1 θ s (fun x => G x j) 0 c) ∈ C -/ exact h c
  --> a✝ : ∀ (c : ℕ), (fun j => E1 θ s (fun x => G x j) n✝ c) ∈ C;  c : ℕ
  --> ⊢ (fun j => E1 θ s (fun x => G x j) (n✝ + 1) c) ∈ C
  rename_i ih; /-> ih : ∀ (c : ℕ), (fun j => E1 θ s (fun x => G x j) n✝ c) ∈ C -/ exact k (ih _) (h c) (tp0 ..) (tp1 θ c s) (add_sub_cancel ..)
theorem convex_sub : Convex ℝ {X : α → ℝ | SubP X} := fun X h Y k a b p q e =>
  ⟨fun j => by have := h.1 j; have := k.1 j; simp; positivity, fun S => by simp [sum_add_distrib, ← mul_sum]; grw [h.2, k.2]; /-> ⊢ a * 1 + b * 1 ≤ 1 -/ simp [e]⟩
theorem cell_congr (h : ∀ i < s, κ i = κ' i) : sorted κ s = sorted κ' s ∧ (∀ θ, PC θ s κ = PC θ s κ') ∧ ∀ A B a f, couple A B a κ f (sorted κ) s = couple A B a κ' f (sorted κ') s := by
  induction s <;> simp_all [Nat.forall_lt_succ_right, -Order.lt_add_one_iff, sorted, couple, upTo, PC, prod_range_succ]
theorem put_zero (c s) : put c s 0 = c := by rw [put_def, ones_def]; /-> ⊢ (c + (15 * c + (s + 1)) * if 0 = 0 then 0 else 16 * ones (0 - 1) + 1) = c -/ simp
theorem put_succ (c s k) : put c s (k + 1) = put (16 * c + (s + 1)) s k := by rw [put_def, put_def, ones_def]; simp; /-> ⊢ c + (15 * c + (s + 1)) * (16 * ones k + 1) = 16 * c + (s + 1) + (15 * (16 * c + (s + 1)) + (s + 1)) * ones k -/ ring
theorem couple_same (A B f) (h : ∀ i, κ i ≤ 8) : couple A B 1 κ f (sorted κ) s = sorted κ s := by
  have e (s n i c k) (h : k ≤ n) : pile A B 1 s f n i c c (k + 1) = put c s k := by
    induction n generalizing i c k <;> cases k <;> simp_all [pile, put_zero, put_succ]
  induction s <;> simp_all [couple, sorted, upTo]

theorem pile_ok {ag} (h : ag = 1 → netOf θ = netOf θ') (l : s < 15) (p : ∀ c, 0 ≤ G c) (n i a b) : ∃ X : ℕ → ℝ,
    (∀ k, Ex1 i (i + 2 * n) (pile (netOf θ) (netOf θ') ag s · n i a b k) G (X k)) ∧ X 0 = E1 θ' s G n b ∧ ∀ K, ∑ k ∈ range K, P1 θ s k a * X (k + 1) ≤ E1 θ' s G n b := by
  induction n generalizing i a b with
  --> ⊢ ∃ X, (∀ (k : ℕ), Ex1 i (i + 2 * 0) (fun x => pile (netOf θ) (netOf θ') ag s x 0 i a b k) G (X k)) ∧ X 0 = E1 θ' s G 0 b ∧ ∀ (K : ℕ), … ≤ E1 θ' s G 0 b
  | zero => exact ⟨fun _ => G b, fun _ => .pure le_rfl (p b), rfl, fun K => sum_mul .. |>.symm.trans_le (mul_le_of_le_one_left (p b) (P1_sum ..))⟩
  | succ n ih => ?_
  --> ih : ∀ (i a b : ℕ), ∃ X, (∀ (k : ℕ), Ex1 i (i + 2 * n) (fun x => pile (netOf θ) (netOf θ') ag s x n i a b k) G (X k)) ∧ X 0 = E1 θ' s G n b ∧ ∀ (K : ℕ), ∑ k ∈ range K, P1 θ s k a * X (k + 1) ≤ E1 θ' s G n b
  --> ⊢ ∃ X, (∀ (k : ℕ), Ex1 i (i + 2 * (n + 1)) (fun x => pile (netOf θ) (netOf θ') ag s x (n + 1) i a b k) G (X k)) ∧ X 0 = E1 θ' s G (n + 1) b ∧ ∀ (K : ℕ), … ≤ E1 θ' s G (n + 1) b
  obtain ⟨X, x, X0, Xs⟩ := ih (i + 2) (16 * a + (s + 1)) (16 * b + (s + 1))
  --> X : ℕ → ℝ
  --> x : ∀ (k : ℕ), Ex1 (i + 2) (i + 2 + 2 * n) (fun x => pile (netOf θ) (netOf θ') ag s x n (i + 2) (16 * a + (s + 1)) (16 * b + (s + 1)) k) G (X k)
  --> X0 : X 0 = E1 θ' s G n (16 * b + (s + 1))
  --> Xs : ∀ (K : ℕ), ∑ k ∈ range K, P1 θ s k (16 * a + (s + 1)) * X (k + 1) ≤ E1 θ' s G n (16 * b + (s + 1))
  obtain ⟨q, c, q0, e⟩ : ∃ p : ℕ → ℝ, (∀ k, Coin1 i (i + 2) (fun f => if (if ag = 1 ∧ a = b ∧ k ≠ 0 then k - 1 else coin (MOST s) (thr (θ a) a s) (thr (θ' b) b s) i k f) = 0 then 0 else 1) (p (min k 2))) ∧
      p 0 = tp θ' b s ∧ tp θ a s * p 2 + (1 - tp θ a s) * p 1 = tp θ' b s := by
    obtain ⟨p, c, e⟩ := coin_ok (n := MOST s) (thr_lt (θ a) a s) (thr_lt (θ' b) b s) (by rw [MOST_def, if_pos (by omega), Nat.mod_eq_of_lt (by omega)]; exact (thr_le _ _ l).1) i
    --> p : ℕ → ℝ
    --> c : ∀ (k : ℕ), Coin1 i (i + 2) (fun f => if coin (MOST s) (thr (θ a) a s) (thr (θ' b) b s) i k f = 0 then 0 else 1) (p (min k 2))
    --> e : p 0 = ↑(thr (θ' b) b s) / 2097152 ∧ ↑(thr (θ a) a s) / 2097152 * p 2 + (1 - ↑(thr (θ a) a s) / 2097152) * p 1 = ↑(thr (θ' b) b s) / 2097152
    by_cases z : ag = 1 ∧ a = b; swap; /-> z : ¬(ag = 1 ∧ a = b) -/ exact ⟨p, by simpa only [← and_assoc, z, false_and, if_false], e⟩
    --> z : ag = 1 ∧ a = b
    refine ⟨fun | 0 => p 0 | 1 => 0 | _ => 1, fun | 0 => by simpa using c 0 | 1 => by simpa [z] using Coin.zero | k + 2 => by simpa [z] using Coin.one, e.1, ?_⟩
    --> ⊢ tp θ a s * (fun x => match x with | 0 => p 0 | 1 => 0 | x => 1) 2 + (1 - tp θ a s) * (fun x => match x with | 0 => p 0 | 1 => 0 | x => 1) 1 = tp θ' b s
    simp [tp, ← net_thr _ l _ 0, h, z]
  refine ⟨fun k => q (min k 2) * X (k - 1) + (1 - q (min k 2)) * G b, fun k => ?_, by simp [q0, X0, E1], fun K => ?_⟩
  --> k : ℕ  ⊢ Ex1 i (i + 2 * (n + 1)) … G ((fun k => q (min k 2) * X (k - 1) + (1 - q (min k 2)) * G b) k)
  · refine (((c k (x (k - 1)).nonneg (p b)).mono' (G := fun w => if w = 0 then G b else X (k - 1)) (by intros; generalize ite (ag = 1 ∧ a = b ∧ k ≠ 0) (k - 1) _ = z; cases z <;> simp)).bind
      (g := fun w f => if w = 0 then b else pile (netOf θ) (netOf θ') ag s f n (i + 2) (16 * a + (s + 1)) (16 * b + (s + 1)) (k - 1)) fun w => ?_).congr fun _ _ _ => ?_
    --> w : ℕ
    --> ⊢ Ex1 (i + 2) (i + 2 * (n + 1)) (fun f => if w = 0 then b else pile (netOf θ) (netOf θ') ag s f n (i + 2) (16 * a + (s + 1)) (16 * b + (s + 1)) (k - 1)) G (if w = 0 then G b else X (k - 1))
    · split_ifs; /-> h✝ : w = 0  ⊢ Ex1 (i + 2) (i + 2 * (n + 1)) (fun f => b) G (G b) -/ exacts [.pure le_rfl (p b), (x _).wide]
    --> x✝¹ : x✝² < 1;  x✝ : Draw
    --> ⊢ pile (netOf θ) (netOf θ') ag s x✝ (n + 1) i a b k = bnd (if (if ag = 1 ∧ a = b ∧ k ≠ 0 then k - 1 else coin (MOST s) (thr (θ a) a s) (thr (θ' b) b s) i k x✝) = 0 then 0 else 1) fun x => if x = 0 then b else pile (netOf θ) (netOf θ') ag s x✝ n (i + 2) (16 * a + (s + 1)) (16 * b + (s + 1)) (k - 1)
    · rw [pile, net_thr _ l, net_thr _ l, bnd_eq]; /-> ⊢ (if … then b else …) = if (if (if ag = 1 ∧ a = b ∧ k ≠ 0 then k - 1 else coin (MOST s) (thr (θ a) a s) (thr (θ' b) b s) i k x✝) = 0 then 0 else 1) = 0 then b else pile (netOf θ) (netOf θ') ag s x✝ n (i + 2) (16 * a + (s + 1)) (16 * b + (s + 1)) (k - 1) -/ exact if_congr (by simp only [ite_eq_left_iff, one_ne_zero, imp_false, not_not]) rfl rfl
  --> K : ℕ
  --> ⊢ ∑ k ∈ range K, P1 θ s k a * (fun k => q (min k 2) * X (k - 1) + (1 - q (min k 2)) * G b) (k + 1) ≤ E1 θ' s G (n + 1) b
  have a0 (k) := (c k).p0; have a1 (k) := sub_nonneg.2 (c k).p1; have := p b; have := tp0 θ a s; have : 0 ≤ q 2 := a0 2; have : 0 ≤ 1 - q 2 := a1 2
  --> a0 : ∀ (k : ℕ), 0 ≤ q (min k 2);  a1 : ∀ (k : ℕ), 0 ≤ 1 - q (min k 2)
  grw [sum_le_sum_of_subset_of_nonneg (range_mono K.le_succ) fun k _ _ => by positivity [P1_nonneg θ s k a, a0 (k + 1), a1 (k + 1), (x (k + 1 - 1)).nonneg]]
  --> ⊢ ∑ i ∈ range K.succ, P1 θ s i a * … (i + 1) ≤ E1 θ' s G (n + 1) b
  simp [sum_range_succ', P1, mul_add, mul_assoc, sum_add_distrib, mul_left_comm (P1 ..), ← mul_sum, ← sum_mul]
  --> ⊢ q 2 * (tp θ a s * ∑ i ∈ range K, P1 θ s i (16 * a + (s + 1)) * X (i + 1)) + q 1 * ((1 - tp θ a s) * X 0) + ((1 - q 2) * (tp θ a s * ((∑ i ∈ range K, P1 θ s i (16 * a + (s + 1))) * G b)) + (1 - q 1) * ((1 - tp θ a s) * G b)) ≤ E1 θ' s G (n + 1) b
  grw [Xs, P1_sum, E1, X0, ← e]; /-> ⊢ q 2 * (tp θ a s * E1 θ' s G n (16 * b + (s + 1))) + q 1 * ((1 - tp θ a s) * E1 θ' s G n (16 * b + (s + 1))) + ((1 - q 2) * (tp θ a s * (1 * G b)) + (1 - q 1) * ((1 - tp θ a s) * G b)) ≤ (tp θ a s * q 2 + (1 - tp θ a s) * q 1) * E1 θ' s G n (16 * b + (s + 1)) + (1 - (tp θ a s * q 2 + (1 - tp θ a s) * q 1)) * G b -/ linarith
theorem couple_ok {ag} (h : ag = 1 → netOf θ = netOf θ') (l : s ≤ 15) (p : ∀ c, 0 ≤ G c) :
    SE (fun κ => past κ s = κ) (PC θ s) 0 (16 * s) (fun κ f => couple (netOf θ) (netOf θ') ag κ f (sorted κ) s) G (EC θ' s G) := by
  induction s generalizing G with
  --> l : 0 ≤ 15
  --> ⊢ SE (fun κ => past κ 0 = κ) (PC θ 0) 0 (16 * 0) (fun κ f => couple (netOf θ) (netOf θ') ag κ f (sorted κ) 0) G (EC θ' 0 G)
  | zero => exact .pure (p 0) fun _ _ a b => a.symm.trans b
  | succ s ih => ?_
  --> ih : ∀ {G : ℕ → ℝ}, s ≤ 15 → (∀ (c : ℕ), 0 ≤ G c) → SE (fun κ => past κ s = κ) (PC θ s) 0 (16 * s) (fun κ f => couple (netOf θ) (netOf θ') ag κ f (sorted κ) s) G (EC θ' s G)
  --> l : s + 1 ≤ 15
  --> ⊢ SE (fun κ => past κ (s + 1) = κ) (PC θ (s + 1)) 0 (16 * (s + 1)) (fun κ f => couple (netOf θ) (netOf θ') ag κ f (sorted κ) (s + 1)) G (EC θ' (s + 1) G)
  choose X x X0 Xs using pile_ok θ θ' h l p 8 (16 * s)
  --> X : ℕ → ℕ → ℕ → ℝ
  --> x : ∀ (a b k : ℕ), Ex1 (16 * s) (16 * s + 2 * 8) (fun x => pile (netOf θ) (netOf θ') ag s x 8 (16 * s) a b k) G (X a b k)
  --> X0 : ∀ (a b : ℕ), X a b 0 = E1 θ' s G 8 b
  --> Xs : ∀ (a b K : ℕ), ∑ k ∈ range K, P1 θ s k a * X a b (k + 1) ≤ E1 θ' s G 8 b
  refine (ih (by omega) fun c => X0 0 c ▸ (x ..).nonneg).bind (fun κ w => .sum (A := ⊤) (P1_nonneg θ s · (sorted κ s)) (fun k => x (sorted κ s) w (k + 1)) fun S _ => ?_)
    (past · s) (· s) (PC_nonneg θ s) (fun κ κ' a b c d => ?_) fun κ _ => ?_
  --> κ : ℕ → ℕ;  w : ℕ;  S : Finset ℕ;  x✝ : ∀ i ∈ S, ⊤ i
  --> ⊢ ∑ i ∈ S, P1 θ s i (sorted κ s) * X (sorted κ s) w (i + 1) ≤ E1 θ' s G 8 w
  · exact (sum_le_sum_of_subset_of_nonneg S.subset_range_sup_succ fun _ _ _ => mul_nonneg (P1_nonneg ..) (x ..).nonneg).trans (Xs ..)
  --> κ κ' : ℕ → ℕ;  a : past κ (s + 1) = κ;  b : past κ' (s + 1) = κ';  c : past κ s = past κ' s
  --> d : κ s = κ' s  ⊢ κ = κ'
  · clear * - a b c d; ext i; /-> i : ℕ  ⊢ κ i = κ' i -/ grind only [past, congr($a i), congr($b i), congr($c i)]
  --> κ : ℕ → ℕ;  x✝ : past κ (s + 1) = κ
  --> ⊢ past (past κ s) s = past κ s ∧ ⊤ (κ s) ∧ PC θ (s + 1) κ = PC θ s (past κ s) * P1 θ s (κ s) (sorted (past κ s) s) ∧ ∀ (d : Draw), couple (netOf θ) (netOf θ') ag κ d (sorted κ) (s + 1) = pile (netOf θ) (netOf θ') ag s d 8 (16 * s) (sorted (past κ s) s) (couple (netOf θ) (netOf θ') ag (past κ s) d (sorted (past κ s)) s) (κ s + 1)
  · obtain ⟨a, b, c⟩ := @cell_congr s (past κ s) κ fun _ => (if_pos ·)
    --> a : sorted (past κ s) s = sorted κ s;  b : ∀ (θ : ℕ → ℕ → ℕ), PC θ s (past κ s) = PC θ s κ
    --> c : ∀ (A B : Net) (a : ℕ) (f : Draw), couple A B a (past κ s) f (sorted (past κ s)) s = couple A B a κ f (sorted κ) s
    simp only [a, b, c]; /-> ⊢ past (past κ s) s = past κ s ∧ ⊤ (κ s) ∧ PC θ (s + 1) κ = PC θ s κ * P1 θ s (κ s) (sorted κ s) ∧ ∀ (d : Draw), … = pile (netOf θ) (netOf θ') ag s d 8 (16 * s) (sorted κ s) (couple (netOf θ) (netOf θ') ag κ d (sorted κ) s) (κ s + 1) -/ exact ⟨by ext; simp +contextual [past], trivial, prod_range_succ .., fun _ => by unfold couple; /-> x✝ : Draw  ⊢ upTo 0 (fun c s => pile (netOf θ) (netOf θ') ag s x✝ 8 (16 * s) (sorted κ s) c (κ s + 1)) (s + 1) = pile (netOf θ) (netOf θ') ag s x✝ 8 (16 * s) (sorted κ s) (upTo 0 (fun c s => pile (netOf θ) (netOf θ') ag s x✝ 8 (16 * s) (sorted κ s) c (κ s + 1)) s) (κ s + 1) -/ rw [upTo]⟩

def worth (k : ℕ) : ℝ := if k < M63 then exp (-(k / 274877906944)) else 0
theorem worth_nonneg (k) : 0 ≤ worth k := by unfold worth; /-> ⊢ 0 ≤ if k < 9223372036854775808 then rexp (-(↑k / 274877906944)) else 0 -/ positivity
theorem worth_add (a b) : worth (a + b) ≤ worth a * worth b := by
  rw [worth]; split_ifs; swap; /-> h✝ : ¬a + b < 9223372036854775808  ⊢ 0 ≤ worth a * worth b -/ simp [mul_nonneg, worth_nonneg]
  --> h✝ : a + b < 9223372036854775808  ⊢ rexp (-(↑(a + b) / 274877906944)) ≤ worth a * worth b
  rw [worth, worth, if_pos (by omega), if_pos (by omega), ← exp_add, Nat.cast_add, add_div, neg_add]
variable [Ok]
theorem worth_cost (p : 0 ≤ x) (h : a ≤ 8796093022208 * x + 1) (k) : worth (cost a + k) ≤ x * worth k := by
  refine (worth_add ..).trans (mul_le_mul_of_nonneg_right ?_ (worth_nonneg k))
  --> ⊢ worth (cost a) ≤ x
  rw [cost, worth]; split_ifs with e <;> try first | omega | positivity
  --> e : ¬a ≤ 1;  h✝ : lghi (a - 1) / 1048576 + 1 < 9223372036854775808
  --> ⊢ rexp (-(↑(lghi (a - 1) / 1048576 + 1) / 274877906944)) ≤ x
  refine le_trans ?_ ((@lghi_ok _ (a - 1) (by omega)).trans (by rw [Nat.cast_pred (by omega)]; /-> ⊢ (↑a - 1) / 8796093022208 ≤ x -/ linarith))
  --> ⊢ rexp (-(↑(lghi (a - 1) / 1048576 + 1) / 274877906944)) ≤ rexp (-(↑(lghi (a - 1)) / 288230376151711744))
  rw [exp_le_exp, neg_le_neg_iff]; field_simp; norm_cast; /-> ⊢ lghi (a - 1) * 274877906944 ≤ 288230376151711744 * (lghi (a - 1) / 1048576 + 1) -/ omega
theorem price_ok (d) : worth (netOf θ 0 (sorted κ 15) d) ≤ PC θ 15 κ := by
  let I (c s x) := ∀ n, sv (thr (θ c) c) s * worth (if c = 0 then 0 else evalFrom (fun c => tail (thr (θ c) c)) n c) ≤ x
  have e : ∀ c, ∀ j < 16, (16 * c + j) / 16 = c ∧ (16 * c + j) % 16 = j := by omega
  have a (s) (l : s < 15) (k c x) (h : I c s x) : I (put c s k) (s + 1) (x * P1 θ s k c) := by
    induction k generalizing c x with
    --> ⊢ I (put c s 0) (s + 1) (x * P1 θ s 0 c)
    | zero => rw [put_zero]; /-> ⊢ I c (s + 1) (x * P1 θ s 0 c) -/ exact fun n => le_of_eq_of_le (by rw [sv, prod_range_succ]; apply mul_right_comm) (mul_le_mul_of_nonneg_right (h n) (tp1 θ c s))
    | succ k ih => ?_
    --> ih : ∀ (c : ℕ) (x : ℝ), I c s x → I (put c s k) (s + 1) (x * P1 θ s k c)
    --> ⊢ I (put c s (k + 1)) (s + 1) (x * P1 θ s (k + 1) c)
    rw [put_succ, P1, ← mul_assoc]; refine ih _ _ fun n => (mul_le_of_le_one_left (worth_nonneg _) (sv_le ..)).trans ?_
    --> n : ℕ
    --> ⊢ worth (if 16 * c + (s + 1) = 0 then 0 else evalFrom (fun c => tail (thr (θ c) c)) n (16 * c + (s + 1))) ≤ x * tp θ c s
    have t := tp0 θ c s; grw [← h (n - 1)]
    --> t : 0 ≤ tp θ c s
    --> ⊢ … ≤ sv (thr (θ c) c) s * worth (if c = 0 then 0 else evalFrom (fun c => tail (thr (θ c) c)) (n - 1) c) * tp θ c s
    cases n <;> rw [if_neg (by omega), evalFrom]; /-> ⊢ worth 9223372036854775808 ≤ sv (thr (θ c) c) s * worth (if c = 0 then 0 else evalFrom (fun c => tail (thr (θ c) c)) (0 - 1) c) * tp θ c s -/ exact mul_nonneg (mul_nonneg (sv_pos ..).le (worth_nonneg _)) t
    --> ⊢ worth (cost (tail (thr (θ ((16 * c + (s + 1)) / 16)) ((16 * c + (s + 1)) / 16)) ((16 * c + (s + 1)) % 16) (1 - (16 * c + (s + 1)) % 16) % 8796093022208) + if (16 * c + (s + 1)) / 16 = 0 then 0 else evalFrom (fun c => tail (thr (θ c) c)) n✝ ((16 * c + (s + 1)) / 16)) ≤ sv (thr (θ c) c) s * worth (if c = 0 then 0 else evalFrom (fun c => tail (thr (θ c) c)) (n✝ + 1 - 1) c) * tp θ c s
    simp only [e c (s + 1) (by omega)]; rw [tail_eq, if_pos, Nat.mul_add_mod, Nat.mod_eq_of_lt (wgt_lt ..), mul_right_comm] <;> try omega
    --> ⊢ worth (cost (wgt (thr (θ c) c) (s + 1)) + if c = 0 then 0 else evalFrom (fun c => tail (thr (θ c) c)) n✝ c) ≤ sv (thr (θ c) c) s * tp θ c s * …
    apply worth_cost (mul_nonneg (sv_pos ..).le t); have := wgt_le (thr (θ c) c) s; rify at this; grw [(surv_ok ..).1] at this; rw [tp]; /-> this : 2097152 * ↑(wgt (thr (θ c) c) (s + 1)) < 2097152 + 8796093022208 * sv (thr (θ c) c) s * ↑(thr (θ c) c s)  ⊢ ↑(wgt (thr (θ c) c) (s + 1)) ≤ 8796093022208 * (sv (thr (θ c) c) s * (↑(thr (θ c) c s) / 2097152)) + 1 -/ linarith
  have b (s) (l : s ≤ 15) : I (sorted κ s) s (PC θ s κ) := by
    induction s with
    --> l : 0 ≤ 15  ⊢ I (sorted κ 0) 0 (PC θ 0 κ)
    | zero => simp [I, sorted, upTo, PC, sv, worth]
    --> ih : s ≤ 15 → I (sorted κ s) s (PC θ s κ);  l : s + 1 ≤ 15
    --> ⊢ I (sorted κ (s + 1)) (s + 1) (PC θ (s + 1) κ)
    | succ s ih => rw [PC, prod_range_succ]; /-> ⊢ I (sorted κ (s + 1)) (s + 1) ((∏ x ∈ range s, P1 θ x (κ x) (sorted κ x)) * P1 θ s (κ s) (sorted κ s)) -/ exact a s l _ _ _ (ih (by omega))
  refine le_trans (le_of_eq (congrArg _ ?_)) ((worth_cost (sv_pos ..).le ((surv_ok ..).1.trans (lt_add_one _).le) _).trans (b 15 le_rfl 8))
  --> ⊢ netOf θ 0 (sorted κ 15) d = cost (surv (thr (θ (sorted κ 15)) (sorted κ 15)) 15) + if sorted κ 15 = 0 then 0 else evalFrom (fun c => tail (thr (θ c) c)) 8 (sorted κ 15)
  generalize sorted κ 15 = c
  --> c : ℕ
  --> ⊢ netOf θ 0 c d = cost (surv (thr (θ c) c) 15) + if c = 0 then 0 else evalFrom (fun c => tail (thr (θ c) c)) 8 c
  rw [netOf, loop, if_neg (by simp), if_pos rfl, evalFrom, Nat.mul_mod_right, Nat.mul_div_right, tail_eq, if_neg, wgt, Nat.mod_eq_of_lt (surv_lt ..)] <;> omega
end

def counts (η : Conf) (t : ℕ) : ℕ → ℕ := past (fun s => η.count (site t s)) 15
tidy source (h i : ℕ) : ℕ := if i < 15 then unpos (pos i + h) / 15 else unpos (pos (i - 15) + h) % 15
def shifted (x : ℕ → ℕ) (h t s : ℕ) : ℕ := cnt (x (t + source h s)) (source h (s + 15))
tidy single1 (h i : ℕ) : ℕ := if i % 256 = 255 then 512 else (i / 256 + 257) * cnt (i % 256) (source h (i / 256 + 15))
tidy singles (x : ℕ → ℕ) (h t : ℕ) : ℕ → ℕ := upTo 0 fun v s => v + single1 h (key (x ((t % NN + source h s % M32) % NN)) / 65536 % 256 + 256 * s)
def recode (x : ℕ → ℕ) (h t : ℕ) : ℕ := if singles x h t 15 < 512 then singles x h t 15 % 256 else sorted (shifted x h t) 15
theorem count_shift (η : Conf) (g y) : (η.map (· + g)).count y = η.count (y - g) := by simpa using η.count_map_eq_count' _ (add_left_injective g) (y - g)
variable [Ok]
theorem recode_eq {x} (F : Fweigh) (X : Codes x) (h t) : recode x h t = sorted (shifted x h t) 15 := by
  suffices ∀ s ≤ 15, letI v := singles x h t s; letI c := sorted (shifted x h t) s; v + c = 0 ∨ v = 256 + c ∨ 512 ≤ v by
    --> this : ∀ s ≤ 15, singles x h t s + sorted (shifted x h t) s = 0 ∨ singles x h t s = 256 + sorted (shifted x h t) s ∨ 512 ≤ singles x h t s
    have := this 15 le_rfl; rw [recode]; generalize singles .. = v, sorted .. = c at this; /-> v c : ℕ;  this : v + c = 0 ∨ v = 256 + c ∨ 512 ≤ v  ⊢ (if v < 512 then v % 256 else c) = c -/ split <;> omega
  intro s l; induction s; /-> l : 0 ≤ 15  ⊢ singles x h t 0 + sorted (shifted x h t) 0 = 0 ∨ singles x h t 0 = 256 + sorted (shifted x h t) 0 ∨ 512 ≤ singles x h t 0 -/ exact .inl rfl
  --> a✝ : n✝ ≤ 15 → singles x h t n✝ + sorted (shifted x h t) n✝ = 0 ∨ singles x h t n✝ = 256 + sorted (shifted x h t) n✝ ∨ 512 ≤ singles x h t n✝
  --> l : n✝ + 1 ≤ 15
  --> ⊢ singles x h t (n✝ + 1) + sorted (shifted x h t) (n✝ + 1) = 0 ∨ singles x h t (n✝ + 1) = 256 + sorted (shifted x h t) (n✝ + 1) ∨ 512 ≤ singles x h t (n✝ + 1)
  rename_i s ih; specialize ih (by omega)
  --> s : ℕ
  --> ih : singles x h t s + sorted (shifted x h t) s = 0 ∨ singles x h t s = 256 + sorted (shifted x h t) s ∨ 512 ≤ singles x h t s
  --> l : s + 1 ≤ 15
  --> ⊢ singles x h t (s + 1) + sorted (shifted x h t) (s + 1) = 0 ∨ singles x h t (s + 1) = 256 + sorted (shifted x h t) (s + 1) ∨ 512 ≤ singles x h t (s + 1)
  have : source h s < M32 := by have := (unpos_ok (pos s + h)).1; rw [source, if_pos (by omega)]; /-> this : unpos (pos s + h) < 15 * NN  ⊢ unpos (pos s + h) / 15 < 4294967296 -/ nomega
  rw [singles, upTo, ← singles, sorted, upTo, ← sorted, (key_eq F _).2.2, Nat.mod_eq_of_lt this, X.mod, X.eq (Nat.mod_add_mod ..), shifted.eq_1, single1]
  generalize x _ = c; split; /-> c : ℕ;  h✝ : (min c 255 + 256 * s) % 256 = 255  ⊢ singles x h t s + 512 + put (sorted (shifted x h t) s) s (cnt c (source h (s + 15))) = 0 ∨ singles x h t s + 512 = 256 + put (sorted (shifted x h t) s) s (cnt c (source h (s + 15))) ∨ 512 ≤ singles x h t s + 512 -/ omega
  --> c : ℕ;  h✝ : ¬(min c 255 + 256 * s) % 256 = 255  ⊢ (long)
  rw [show _ / 256 = s by omega, show _ % 256 = c by omega]
  --> ⊢ singles x h t s + (s + 257) * cnt c (source h (s + 15)) + put (sorted (shifted x h t) s) s (cnt c (source h (s + 15))) = 0 ∨ singles x h t s + (s + 257) * cnt c (source h (s + 15)) = 256 + put (sorted (shifted x h t) s) s (cnt c (source h (s + 15))) ∨ 512 ≤ singles x h t s + (s + 257) * cnt c (source h (s + 15))
  rcases cnt c _ with _ | _ | k <;> simp only [put_zero, put_succ, mul_add] <;> omega
theorem couple_fast {x} (F : Fweigh) (X : Codes x) (A B f h) : letI c := couple A B a (shifted x h t) f (sorted (shifted x h t)) 15; (if a = 1 then recode x h t else c) = c :=
  ite_eq_right_iff.2 fun e => by rw [e, recode_eq F X, couple_same _ _ _ fun _ => by grw [shifted, cnt_eq, Multiset.count_le_card, dg_card (X.lt _)]]
theorem shifted_eq {x} (X : Codes x) (h t s : ℕ) (l : s < 15) : shifted x h t s = counts ((cfg x).map (· + -h)) t s := by
  have e := (unpos_ok (pos s + h)).2; rw [pos_cast, Nat.cast_add, pos_cast, Nat.div_eq_of_lt l, Nat.mod_eq_of_lt l] at e
  --> e : site (unpos (pos s + h) / 15) (unpos (pos s + h) % 15) = site 0 s + ↑h
  rw [counts, past, if_pos l, count_shift, shifted, source, source, if_pos l, if_neg (by omega), ← X.mod, ← count_cfg _ _ (by omega), Nat.add_sub_cancel]
  --> ⊢ Multiset.count (site (t + unpos (pos s + h) / 15) (unpos (pos s + h) % 15)) (cfg x) = Multiset.count (site t s - -↑h) (cfg x)
  cong 1; simp only [site] at e ⊢; push_cast at e ⊢; /-> e : 15 * ↑(unpos (pos s + h) / 15) + ↑(sg (unpos (pos s + h) % 15)) = 15 * 0 + ↑(sg s) + ↑h  ⊢ 15 * (↑t + ↑(unpos (pos s + h) / 15)) + ↑(sg (unpos (pos s + h) % 15)) = 15 * ↑t + ↑(sg s) - -↑h -/ linear_combination e

namespace Model
variable (M : Model) (η : Conf) (v₀ : ℕ → ℕ)
def given (t : ℕ) : ℕ := sorted (counts η (if t < M.R then NN - M.R + t else t - M.R)) 15
def θ (v : ℕ → ℕ) := (M.net_eq v).choose
theorem net_θ (v) : M.net v = netOf (M.θ v) := (M.net_eq v).choose_spec
def prob (t : ℕ) : ℝ := ∏ i ∈ Ico t NN, PC (M.θ (M.run (M.given η) (M.R + i))) 15 (counts η i)
open Classical in
def agree (t : ℕ) (v w : ℕ → ℕ) : ℕ := if t < M.B then M.same v w else if v = w then 1 else 0
def link (t : ℕ) (v w κ : ℕ → ℕ) (e : Draw) : ℕ := couple (netOf (M.θ v)) (netOf (M.θ w)) (M.agree t v w) κ (part e (t + 1)) (sorted κ) 15
def follow (e : Draw) : ℕ → (ℕ → ℕ) → (ℕ → ℕ) → ℕ
  | 0, _, u => M.agree M.B u v₀
  | n + 1, w, u => bnd (NN - (n + 1)) fun t => bnd (M.link t (M.run (M.given η) (M.R + t)) w (counts η t) e) fun c => follow e n (M.push w c) (if n < M.R then M.push u c else u)
def chain : ℕ → (ℕ → ℕ) → (ℕ → ℕ) → ℝ
  | 0, _, u => M.agree M.B u v₀
  | n + 1, w, u => EC (M.θ w) 15 fun c => chain n (M.push w c) (if n < M.R then M.push u c else u)
theorem chain_sub (n w u) : SubP (M.chain · n w u) := by
  induction n generalizing w u with
  --> ⊢ SubP fun x => M.chain x 0 w u
  | zero => classical exact ⟨by simp [chain], fun S => by simp [chain, agree]; /-> S : Finset (ℕ → ℕ)  ⊢ (if u ∈ S then 1 else 0) ≤ 1 -/ split <;> simp⟩
  --> ih : ∀ (w u : ℕ → ℕ), SubP fun x => M.chain x n w u  ⊢ SubP fun x => M.chain x (n + 1) w u
  | succ n ih => simp only [chain]; /-> ⊢ SubP fun x => EC (M.θ w) 15 fun c => M.chain x n (M.push w c) (if n < M.R then M.push u c else u) -/ exact EC_mem _ convex_sub fun _ => ih _ _
unseal SE in
theorem _root_.GC.SE.part {A P} {f : α → Draw → ℕ} (h : SE A P a b f G x) (j) : SE A P j (j + 1) (fun i d => f i (part d j)) G x :=
  le_trans (by unfold GC.expect; gcongr with i w; exact OE_part (F := 1) (A := (f i · = w))) h
theorem follow_ok (l : t + n = NN) (h : ℕ → ℕ → ℕ) (v w u) :
    SE (fun η => M.run (M.given η) (M.R + t) = v ∧ ∀ i < t, counts η i = h i) (M.prob · t) (t + 1) (NN + 1) (M.follow · v₀ · n w u) Nat.cast (M.chain v₀ n w u) := by
  induction n generalizing t h v w u with
  | zero =>
    --> l : t + 0 = NN
    --> ⊢ SE … (fun x => M.prob x t) (t + 1) (NN + 1) (fun x1 x2 => M.follow x1 v₀ x2 0 w u) Nat.cast (M.chain v₀ 0 w u)
    simp only [prob, ← l, add_zero, Ico_self, prod_empty]
    --> ⊢ SE … (fun x => 1) (t + 1) (t + 1) … Nat.cast (M.chain v₀ 0 w u)
    refine .pure (by simp) fun _ _ a b => Multiset.ext' <| site_ind fun i m s k => ?_
    --> x✝¹ x✝ : Conf;  a : M.run (M.given x✝¹) (M.R + t) = v ∧ ∀ i < t, counts x✝¹ i = h i
    --> b : M.run (M.given x✝) (M.R + t) = v ∧ ∀ i < t, counts x✝ i = h i;  i : ℕ;  m : i < NN;  s : ℕ
    --> k : s < 15  ⊢ Multiset.count (site i s) x✝¹ = Multiset.count (site i s) x✝
    simpa [counts, past, k] using congrFun ((a.2 i (by omega)).trans (b.2 i (by omega)).symm) s
  | succ n ih => ?_
  --> ih : ∀ {t : ℕ}, t + n = NN → ∀ (h : ℕ → ℕ → ℕ) (v w u : ℕ → ℕ), SE (fun η => M.run (M.given η) (M.R + t) = v ∧ ∀ i < t, counts η i = h i) (fun x => M.prob x t) (t + 1) (NN + 1) (fun x1 x2 => M.follow x1 v₀ x2 n w u) Nat.cast (M.chain v₀ n w u)
  --> l : t + (n + 1) = NN
  --> ⊢ SE … (fun x => M.prob x t) (t + 1) (NN + 1) (fun x1 x2 => M.follow x1 v₀ x2 (n + 1) w u) Nat.cast (M.chain v₀ (n + 1) w u)
  rw [chain]
  --> ⊢ SE … (fun x => M.prob x t) (t + 1) (NN + 1) … Nat.cast (EC (M.θ w) 15 fun c => M.chain v₀ n (M.push w c) (if n < M.R then M.push u c else u))
  refine ((couple_ok (M.θ v) (M.θ w) (ag := M.agree t v w) ?_ le_rfl fun _ => (M.chain_sub ..).1 _).part (t + 1)).bind
    (fun κ c => @ih (t + 1) (by omega) (Function.update h t κ) (M.push v (sorted κ 15)) _ _) (counts · t) id (PC_nonneg _ _) (by simp) ?_
  --> ⊢ M.agree t v w = 1 → netOf (M.θ v) = netOf (M.θ w)
  · rw [agree, ← net_θ, ← net_θ]; split; /-> h✝ : t < M.B  ⊢ M.same v w = 1 → M.net v = M.net w -/ exacts [M.same_eq v w, by simp +contextual]
  rintro η ⟨rfl, e⟩
  --> η : Conf;  e : ∀ i < t, counts η i = h i  ⊢ (long)
  refine ⟨by ext; simp +contextual [counts, past], ⟨by simp [← add_assoc, run, given], Nat.forall_lt_succ_right.2 ?_⟩, prod_eq_prod_Ico_succ_bot (by omega) _, fun d => ?_⟩
  --> ⊢ (∀ m < t, counts (id η) m = Function.update h t (counts η t) m) ∧ counts (id η) t = Function.update h t (counts η t) t
  · exact ⟨fun i l => by simp [l.ne, e i l], by simp⟩
  --> d : Draw  ⊢ (long)
  · rw [follow, bnd, bnd, link, ← l, Nat.add_sub_cancel, id]
theorem follow_one {w e} (C : ∀ y, η.count y ≤ 8) (h : ∀ t < M.B, w (M.R + t) = M.link t (M.run (M.given η) (M.R + t)) (M.run w (M.R + t)) (counts η t) e)
    (k : M.run w (M.R + M.B) = M.run (M.given η) (M.R + M.B)) (l : t + n = NN) :
    M.follow η (M.run (M.given η) M.R) e n (M.run (if t ≤ M.B then w else M.given η) (M.R + t)) (M.run (M.given η) (M.R - n)) = 1 := by
  induction n generalizing t with
  --> l : t + 0 = NN  ⊢ M.follow η (M.run (M.given η) M.R) e 0 … (M.run (M.given η) (M.R - 0)) = 1
  | zero => simp [follow, agree]
  | succ n ih => ?_
  --> ih : ∀ {t : ℕ}, t + n = NN → M.follow η (M.run (M.given η) M.R) e n (M.run (if t ≤ M.B then w else M.given η) (M.R + t)) (M.run (M.given η) (M.R - n)) = 1
  --> l : t + (n + 1) = NN
  --> ⊢ M.follow η (M.run (M.given η) M.R) e (n + 1) … (M.run (M.given η) (M.R - (n + 1))) = 1
  have := NN_eq ▸ M.size.2.2
  --> this : M.R + M.B ≤ NN
  refine .trans ?_ (@ih (t + 1) (by omega))
  --> ⊢ … = M.follow η (M.run (M.given η) M.R) e n (M.run (if t + 1 ≤ M.B then w else M.given η) (M.R + (t + 1))) (M.run (M.given η) (M.R - n))
  rw [follow, bnd, bnd, ← l, Nat.add_sub_cancel, ← add_assoc, run]
  rcases lt_or_ge t M.B with i | i
  --> i : t < M.B  ⊢ (long)
  · rw [if_pos i.le, if_neg (by omega), if_pos (by omega), h t i]; cong 2; /-> ⊢ M.R - (n + 1) = M.R - n -/ omega
  --> i : M.B ≤ t  ⊢ (long)
  rw [show M.run (ite ..) _ = M.run (M.given η) (M.R + t) by split; rwa [i.antisymm' ‹_›]; rfl, if_neg (c := _ ≤ M.B) (by omega), link, agree, if_neg i.not_gt, if_pos rfl,
    couple_same _ _ _ fun _ => by rw [counts, past]; /-> ⊢ (if x✝ < 15 then Multiset.count (site t x✝) η else 0) ≤ 8 -/ split <;> simp [C]]
  --> ⊢ M.follow η (M.run (M.given η) M.R) e n (M.push (M.run (M.given η) (M.R + t)) (sorted (counts η t) 15)) (if n < M.R then M.push (M.run (M.given η) (M.R - (n + 1))) (sorted (counts η t) 15) else M.run (M.given η) (M.R - (n + 1))) = M.follow η (M.run (M.given η) M.R) e n (M.push (M.run (M.given η) (M.R + t)) (M.given η (M.R + t))) (M.run (M.given η) (M.R - n))
  cong 1; simp [given]; split; swap; cong 1; /-> h✝ : ¬n < M.R  ⊢ M.R - (n + 1) = M.R - n -/ omega
  --> h✝ : n < M.R
  --> ⊢ M.push (M.run (M.given η) (M.R - (n + 1))) (sorted (counts η t) 15) = M.run (M.given η) (M.R - n)
  rw [show M.R - n = M.R - (n + 1) + 1 by omega, run, given, if_pos (by omega)]; cong 3; /-> ⊢ t = NN - M.R + (M.R - (n + 1)) -/ omega

def ratio (c ta tc : ℕ → ℕ) (e : Draw) : ℝ := bnd (∑ t ∈ range NN, if c t < M32 then M.net (M.view ta (M.E * (M.R + (M.R + t)))) 0 (c t) e else M63) fun p =>
  if p < M63 ∧ ∀ i < M.E * M.R, ta (M.E * (M.R + (M.R + M.B)) - 1 - i) = tc (M.E * (M.R + (M.R + M.B)) - 1 - i) then exp (-(p / 274877906944)) else 0
def Tabs (x ta tc : ℕ → ℕ) (e : Draw) (h := randint e 0 (15 * NN)) : Prop := M.Tab ta (fun t => recode x h (NN - M.R + t)) (fun t _ => recode x h t) ∧
  M.Tab tc seed fun t T => if M.same (M.view ta T) (M.view tc T) = 1 then recode x h t else couple (M.net (M.view ta T)) (M.net (M.view tc T)) (M.same (M.view ta T) (M.view tc T)) (shifted x h t) (part e (t + 1)) (sorted (shifted x h t)) 15
theorem ratio_le {x ta tc e} {h : ℕ} (F : Fweigh) (X : Codes x) (T : M.Tabs x ta tc e h) (k : (cfg x).map (· + -(h : Site)) = η) :
    M.ratio (recode x h) ta tc e ≤ M.prob η 0 * M.follow η (M.run (M.given η) M.R) e NN (M.run seed M.R) 0 := by
  have c (t) := cell_congr (k ▸ shifted_eq X h t)
  --> c : ∀ (t : ℕ), sorted (shifted x h t) 15 = sorted (counts η t) 15 ∧ (∀ (θ : ℕ → ℕ → ℕ), PC θ 15 (shifted x h t) = PC θ 15 (counts η t)) ∧ ∀ (A B : Net) (a : ℕ) (f : Draw), couple A B a (shifted x h t) f (sorted (shifted x h t)) 15 = couple A B a (counts η t) f (sorted (counts η t)) 15
  have a : M.out ta = M.given η := funext fun t => by rw [T.1.out, given]; /-> t : ℕ  ⊢ (if t < M.R then recode x h (NN - M.R + t) else recode x h (t - M.R)) = sorted (counts η (if t < M.R then NN - M.R + t else t - M.R)) 15 -/ split <;> rw [recode_eq F X, (c _).1]
  rw [ratio, bnd_eq]; split; swap; /-> h✝ : ¬((∑ t ∈ range NN, if recode x h t < 4294967296 then M.net (M.view ta (M.E * (M.R + (M.R + t)))) 0 (recode x h t) e else 9223372036854775808) < 9223372036854775808 ∧ ∀ i < M.E * M.R, ta (M.E * (M.R + (M.R + M.B)) - 1 - i) = tc (M.E * (M.R + (M.R + M.B)) - 1 - i))  ⊢ 0 ≤ M.prob η 0 * ↑(M.follow η (M.run (M.given η) M.R) e NN (M.run seed M.R) 0) -/ exact mul_nonneg (prod_nonneg fun _ _ => PC_nonneg ..) (by simp)
  --> h✝ : (∑ t ∈ range NN, if recode x h t < 4294967296 then M.net (M.view ta (M.E * (M.R + (M.R + t)))) 0 (recode x h t) e else 9223372036854775808) < 9223372036854775808 ∧ ∀ i < M.E * M.R, ta (M.E * (M.R + (M.R + M.B)) - 1 - i) = tc (M.E * (M.R + (M.R + M.B)) - 1 - i)
  --> ⊢ rexp (-(↑(∑ t ∈ range NN, if recode x h t < 4294967296 then M.net (M.view ta (M.E * (M.R + (M.R + t)))) 0 (recode x h t) e else 9223372036854775808) / 274877906944)) ≤ …
  rename_i p
  --> p : (∑ t ∈ range NN, if recode x h t < 4294967296 then M.net (M.view ta (M.E * (M.R + (M.R + t)))) 0 (recode x h t) e else 9223372036854775808) < 9223372036854775808 ∧ ∀ i < M.E * M.R, ta (M.E * (M.R + (M.R + M.B)) - 1 - i) = tc (M.E * (M.R + (M.R + M.B)) - 1 - i)
  have f := M.follow_one η (w := M.out tc) (e := e) (by simp [← k, count_shift, X.count]) (fun t l => by rw [T.2.out, couple_fast F X, Nat.add_sub_cancel_left]; simp [T.2.run, T.1.run, a, link, agree, l, net_θ, (c _).2.2]) (by
    --> ⊢ M.run (M.out tc) (M.R + M.B) = M.run (M.given η) (M.R + M.B)
    rw [← a, ← T.1.run, ← T.2.run]; ext i; rw [view, view, max_eq_left (by rw [mul_add]; omega), past, past, p.2 _ (i.mod_lt (mul_pos M.size.1 M.size.2.1))]) (zero_add NN)
  --> f : M.follow η (M.run (M.given η) M.R) e NN (M.run (if 0 ≤ M.B then M.out tc else M.given η) (M.R + 0)) (M.run (M.given η) (M.R - NN)) = 1
  rw [if_pos (by simp), add_zero, M.run_congr (w := M.out tc) fun i l => (T.2.out i).trans (if_pos l), show M.R - NN = 0 by have := M.size; nomega, run] at f
  --> f : M.follow η (M.run (M.given η) M.R) e NN (M.run seed M.R) 0 = 1
  rw [f, Nat.cast_one, mul_one, prob, ← range_eq_Ico]; refine (if_pos p.1 : worth _ = _).ge.trans ?_
  --> ⊢ (if … < 9223372036854775808 then rexp (-(↑(∑ t ∈ range NN, if recode x h t < 4294967296 then M.net (M.view ta (M.E * (M.R + (M.R + t)))) 0 (recode x h t) e else 9223372036854775808) / 274877906944)) else 0) ≤ ∏ i ∈ range NN, PC (M.θ (M.run (M.given η) (M.R + i))) 15 (counts η i)
  refine prod_hom_rel (M := Multiplicative ℕ) (r := (worth · ≤ ·)) (by change worth 0 ≤ 1; simp [worth]) fun t _ _ l => (worth_add ..).trans (mul_le_mul ?_ l (worth_nonneg _) (PC_nonneg ..))
  --> t : ℕ;  x✝¹ : Multiplicative ℕ;  x✝ : ℝ;  l : worth x✝¹ ≤ x✝
  --> ⊢ worth (Multiplicative.toAdd (if recode x h t < 4294967296 then … else 9223372036854775808)) ≤ PC (M.θ (M.run (M.given η) (M.R + t))) 15 (counts η t)
  rw [T.1.run, a, recode_eq F X, (c _).1, net_θ]; split; /-> h✝ : sorted (counts η t) 15 < 4294967296  ⊢ worth (Multiplicative.toAdd (netOf (M.θ (M.run (M.given η) (M.R + t))) 0 (sorted (counts η t) 15) e)) ≤ … -/ exacts [price_ok _ e, PC_nonneg ..]
theorem ratio_ok (F : Fweigh) : ∃ ν : Conf → ℝ, SubP ν ∧ TI ν ∧ ∀ x, Codes x → ∀ ta tc : Draw → ℕ → ℕ, (∀ e, M.Tabs x (ta e) (tc e) e) →
    Mean 0 (NN + 1) ⊤ (fun e => M.ratio (recode x (randint e 0 (15 * NN))) (ta e) (tc e) e) (ν (cfg x)) := by
  have p (η) : 0 ≤ M.prob η 0 := prod_nonneg fun _ _ => PC_nonneg ..
  obtain ⟨Y, Y0, m, s⟩ := SE.union (fun v => by simpa using M.follow_ok v (zero_add NN) 0 v (M.run seed M.R) 0) p (M.chain_sub NN (M.run seed M.R) 0).1 (M.chain_sub ..).2
  --> Y : Conf → ℝ;  Y0 : ∀ (i : Conf), 0 ≤ Y i
  --> m : ∀ (i : Conf), 0 < M.prob i 0 → Ex1 1 (NN + 1) (fun x2 => M.follow i (M.run (M.given i) M.R) x2 NN (M.run seed M.R) 0) Nat.cast (Y i)
  --> s : ∀ (S : Finset Conf), ∑ i ∈ S, M.prob i 0 * Y i ≤ 1
  let ν (η) := M.prob η 0 * Y η
  have ν0 (η) : 0 ≤ ν η := mul_nonneg (p η) (Y0 η)
  have N := NN_pos
  --> N : 0 < NN
  refine ⟨fun η => (∑ g, ν (η.map (· + -g))) / (15 * NN : ℕ), ⟨fun η => div_nonneg (sum_nonneg fun _ _ => ν0 _) (by simp), fun S => ?_⟩, fun g η => ?_, fun x X ta tc T => ?_⟩
  --> S : Finset Conf  ⊢ ∑ j ∈ S, (fun η => (∑ g, ν (Multiset.map (fun x => x + -g) η)) / ↑(15 * NN)) j ≤ 1
  · grw [← sum_div, sum_comm, sum_le_card_nsmul _ _ 1]; /-> ⊢ #univ • 1 / ↑(15 * NN) ≤ 1 -/ simp [div_self_le_one]
    --> ⊢ ∀ x ∈ univ, ∑ x_1 ∈ S, ν (Multiset.map (fun x_2 => x_2 + -x) x_1) ≤ 1
    exact fun g _ => (sum_map S ⟨_, Multiset.map_injective (add_left_injective (-g))⟩ ν).ge.trans (s _)
  --> g : Site;  η : Multiset Site
  --> ⊢ (fun η => (∑ g, ν (Multiset.map (fun x => x + -g) η)) / ↑(15 * NN)) (Multiset.map (fun x => x + g) η) = (fun η => (∑ g, ν (Multiset.map (fun x => x + -g) η)) / ↑(15 * NN)) η
  · beta_reduce; rw [← Equiv.sum_comp (Equiv.addRight g)]; /-> ⊢ (∑ i, ν (Multiset.map (fun x => x + -(Equiv.addRight g) i) (Multiset.map (fun x => x + g) η))) / ↑(15 * NN) = … -/ simp [add_assoc]
  --> x : ℕ → ℕ;  X : Codes x;  ta tc : Draw → ℕ → ℕ;  T : ∀ (e : Draw), M.Tabs x (ta e) (tc e) e
  --> ⊢ Mean 0 (NN + 1) ⊤ … ((fun η => (∑ g, ν (Multiset.map (fun x => x + -g) η)) / ↑(15 * NN)) (cfg x))
  refine (Mean.rand (j := 0) (n := 15 * NN) (fun h => ν0 ((cfg x).map (· + -h))) fun h => ?_).le (div_le_div_of_nonneg_right (sum_nbij' Nat.cast ZMod.val ?_ ?_ ?_ ?_ ?_).le (by simp))
  rotate_left; /-> ⊢ ∀ a ∈ range (15 * NN), ↑a ∈ univ -/ iterate 5 simp [ZMod.val_lt, Nat.mod_eq_iff_lt, N.ne']
  --> h : ℕ
  --> ⊢ Mean (0 + 1) (NN + 1) (fun d => ⊤ d ∧ randint d 0 (15 * NN) = h) … (ν (Multiset.map (fun x => x + -↑h) (cfg x)))
  generalize k : (cfg x).map _ = η
  --> η : Multiset Site;  k : Multiset.map (fun x => x + -↑h) (cfg x) = η
  --> ⊢ Mean (0 + 1) (NN + 1) … … (ν η)
  refine .mono (B := ⊤) (a' := 1) (b' := NN + 1) ?_ fun e a => ⟨trivial, M.ratio_le η F X (T e) (a.2 ▸ k)⟩
  --> ⊢ Mean 1 (NN + 1) ⊤ (fun e => M.prob η 0 * ↑(M.follow η (M.run (M.given η) M.R) e NN (M.run seed M.R) 0)) (ν η)
  obtain z | z := (p η).eq_or_lt; /-> z : 0 = M.prob η 0 -/ exact .const (ν0 _) (by simp [← z, ν0])
  --> z : 0 < M.prob η 0
  exact ((m η z).mean fun w => .const (by simp) (by simp +contextual)).smul z.le

end Model
end
end GC

end
section

/-! The statistic of prog/upper.py has mean at most 1 if the partition function is at least `exp C`. -/
namespace GC
noncomputable section
open Finset Real Numerics Chance

tidy damp (l y : ℝ) : ℝ := y / (1 - l + l * y)
def shape (l : ℝ) (K j : ℕ) (y : ℝ) : ℝ := if j = 0 then √(y / ((1 - l) * y + l)) else if j = K then √(y * damp l y) else damp l y
def factor (ρ : (ℕ → ℕ) → Draw → ℝ) (l C r : ℝ) (K j : ℕ) (x : ℕ → ℕ) (e : Draw) : ℝ := shape l K j
  (if j = 0 then r * (exp (-(C + 64 * (NN * errE) / zs ^ 2)) * weigh x (-1) e) else exp C * (ρ x (part e 0) * weigh x 1 (part e 1)))
def statistic (ρ : (ℕ → ℕ) → Draw → ℝ) (l C r : ℝ) (n K : ℕ) (S : ℕ → ℕ) (d : Draw) : ℝ :=
  if ∀ t < NN, S (n * K * NN + t) ≠ BAD then ∏ j ∈ range (K + 1), factor ρ l C r K j (state S (n * j)) (part d (8192 * (n * j * NN + NN))) else 0
def simulate (x w : ℕ → ℕ) (d : Draw) (T : ℕ) : ℕ := entry' x (fun i => if i < T then simulate x w d i else 0) T (w T) d
theorem simulate_eq (x w d T) : simulate x w d T = entry' x (past (simulate x w d) T) T (w T) d := by unfold past; /-> ⊢ simulate x w d T = entry' x (fun i => if i < T then simulate x w d i else 0) T (w T) d -/ rw [simulate]
theorem simulate_unique {x w S : ℕ → ℕ} {d L} (h : ∀ T < L, S T = entry' x (past S T) T (w T) d) (T) (l : T < L) : S T = simulate x w d T := by
  rw [h T l, simulate_eq]; cong 1; /-> ⊢ past S T = past (simulate x w d) T -/ exact funext fun i => if_ctx_congr .rfl (fun k => simulate_unique h i (k.trans l)) fun _ => rfl
theorem statistic_congr {ρ l C r n K S S' d} (h : ∀ T < n * K * NN + NN, S T = S' T) : statistic ρ l C r n K S d = statistic ρ l C r n K S' d := by
  refine if_congr (by simp +contextual [h]) (prod_congr rfl fun j m => ?_) rfl
  --> j : ℕ;  m : j ∈ range (K + 1)
  --> ⊢ factor ρ l C r K j (state S (n * j)) (part d (8192 * (n * j * NN + NN))) = factor ρ l C r K j (state S' (n * j)) (part d (8192 * (n * j * NN + NN)))
  cong 1; ext t; rw [state, state, h]; grw [mem_range_succ_iff.1 m]; /-> t : ℕ  ⊢ n * K * NN + t % NN < n * K * NN + NN -/ nomega

variable {a b j n K : ℕ} {A : Draw → Prop} {f g : Draw → ℝ} {l x y C r : ℝ} {Y Φ : Conf → ℝ}
theorem amgm (p : 0 ≤ x) (q : 0 ≤ y) (a b) : 2 * (√(x * y) * a) * b ≤ x * a ^ 2 + y * b ^ 2 := by
  simpa [mul_pow, p, q, mul_assoc, mul_left_comm a] using two_mul_le_add_sq (√x * a) (√y * b)
unseal Mean in
theorem Mean.sqrt (h : Mean 0 b A f x) (k : Mean 0 b A g y) (p : ∀ d, 0 ≤ f d) (q : ∀ d, 0 ≤ g d) : Mean 0 b A (fun d => √(f d * g d)) √(x * y) := by
  refine ⟨by simp, ge_of_tendsto (x := nhdsWithin 0 (.Ioi 0)) (f := fun e => .ofReal √((x + e) * (y + e)))
    (tendsto_nhdsWithin_of_tendsto_nhds (ENNReal.tendsto_ofReal (Continuous.tendsto' (by fun_prop) _ _ (by simp)))) (eventually_nhdsWithin_of_forall fun e (e0 : 0 < e) => ?_)⟩
  --> e : ℝ;  e0 : 0 < e
  --> ⊢ (OE 0 b A fun d => ENNReal.ofReal ((fun d => √(f d * g d)) d)) ≤ ENNReal.ofReal √((x + e) * (y + e))
  have s {x} (h : 0 ≤ x) : ∃ u > 0, x + e = u ^ 2 := ⟨√(x + e), by positivity, (sq_sqrt (by positivity)).symm⟩
  obtain ⟨u, u0, a⟩ := s h.1; obtain ⟨v, v0, b⟩ := s k.1
  --> h : Mean 0 b✝ A f x;  k : Mean 0 b✝ A g y;  u : ℝ;  u0 : u > 0;  a : x + e = u ^ 2;  v : ℝ
  --> v0 : v > 0;  b : y + e = v ^ 2
  --> ⊢ (OE 0 b✝ A fun d => ENNReal.ofReal ((fun d => √(f d * g d)) d)) ≤ ENNReal.ofReal √((x + e) * (y + e))
  refine ((((h.smul (x := v / u / 2) (by positivity)).add (k.smul (x := u / v / 2) (by positivity))).mono fun d e => ⟨e, ?_⟩).le ?_).2
  --> e0 : 0 < e✝;  s : ∀ {x : ℝ}, 0 ≤ x → ∃ u > 0, x + e✝ = u ^ 2;  a : x + e✝ = u ^ 2;  b : y + e✝ = v ^ 2
  --> d : Draw;  e : A d  ⊢ √(f d * g d) ≤ v / u / 2 * f d + u / v / 2 * g d
  · field_simp; /-> ⊢ √(f d * g d) * v * u * 2 ≤ f d * v ^ 2 + g d * u ^ 2 -/ linarith [amgm (p d) (q d) v u]
  --> ⊢ v / u / 2 * x + u / v / 2 * y ≤ √((x + e) * (y + e))
  · grw [a, b, ← mul_pow, sqrt_sq (by positivity), show x ≤ u ^ 2 by linarith, show y ≤ v ^ 2 by linarith]; field_simp; /-> ⊢ 1 + 1 ≤ 2 -/ norm_num
def gibbs (Φ : Conf → ℝ) : ℝ := LP (fun _ => zz) fun η => W VV η * Φ η
theorem gibbs_le {U V} (a b) (u : Bdd U) (v : Bdd V) (k : Bdd Φ) (h : ∀ η, Φ η ≤ a * U η + b * V η) : gibbs Φ ≤ a * gibbs U + b * gibbs V :=
  have i {U : Conf → ℝ} (u : Bdd U) := ((Bdd.W VV fun η => η).mul u).hasLP fun _ => zz
  (i k).le (((i u).mul a).add ((i v).mul b)) (fun _ => zz_pos.le) fun η _ => by nlinarith [h η, W_pos VV η]
theorem gibbs_quad {U} (a b c) (k : Bdd Φ) (h : ∀ η, U η = a * Φ η ^ 2 + b * Φ η + c * 1 := by intro; ring) : gibbs U = a * gibbs (Φ · ^ 2) + b * gibbs Φ + c * Zp VV fun _ => zz := by
  simp (disch := fun_prop) only [gibbs, h, mul_add, mul_left_comm (W ..), LP_add', LP_mul, Zp]; /-> ⊢ (((a * LP (fun x => zz) fun η => W VV η * Φ η ^ 2) + b * LP (fun x => zz) fun η => W VV η * Φ η) + c * LP (fun x => zz) fun η => W VV η * 1) = ((a * LP (fun x => zz) fun η => W VV η * Φ η ^ 2) + b * LP (fun x => zz) fun η => W VV η * Φ η) + c * LP (fun x => zz) (W VV) -/ simp

variable (l0 : 0 < l) (l1 : 0 < 1 - l)
include l0 l1
theorem damp_nonneg (p : 0 ≤ y) : 0 ≤ damp l y := by unfold damp; /-> ⊢ 0 ≤ y / (1 - l + l * y) -/ positivity
theorem damp_le (p : 0 ≤ y) (g c) : damp l y * g ^ 2 ≤ c ^ 2 / (1 - l) * y + l⁻¹ * (g - c) ^ 2 := by
  unfold damp; field_simp; /-> ⊢ y * l * (1 - l) * g ^ 2 ≤ (1 - l + y * l) * (y * l * c ^ 2 + (1 - l) * (g - c) ^ 2) -/ linarith [sq_nonneg (c * l * y - (1 - l) * (g - c))]
theorem Mean.damp (h : Mean 0 b A f x) (p : ∀ d, 0 ≤ f d) : Mean 0 b A (fun d => damp l (f d)) (damp l x) := by
  have := h.nonneg
  --> this : 0 ≤ x
  refine (((h.smul (x := (1 - l * GC.damp l x) ^ 2 / (1 - l)) (by positivity)).add (.const (x := l⁻¹ * (l * GC.damp l x) ^ 2) (by positivity) fun _ _ => le_rfl)).mono fun d e => ⟨e, ?_⟩).le ?_
  --> d : Draw;  e : A d
  --> ⊢ GC.damp l (f d) ≤ (1 - l * GC.damp l x) ^ 2 / (1 - l) * f d + l⁻¹ * (l * GC.damp l x) ^ 2
  · simpa using damp_le l0 l1 (p d) 1 (1 - l * GC.damp l x)
  --> ⊢ (1 - l * GC.damp l x) ^ 2 / (1 - l) * x + l⁻¹ * (l * GC.damp l x) ^ 2 ≤ GC.damp l x
  · unfold GC.damp; field_simp; /-> ⊢ x * ((1 - l + l * x - l * x) ^ 2 + l * x * (1 - l)) ≤ x * (1 - l) * (1 - l + l * x) -/ linarith
omit l0 l1 in
theorem shape_eq : shape l K j = fun y => if j = 0 then √(damp (1 - l) y * 1) else if j = K then √(y * damp l y) else damp l y := by ext; /-> ⊢ shape l K j x✝ = if j = 0 then √(damp (1 - l) x✝ * 1) else if j = K then √(x✝ * damp l x✝) else damp l x✝ -/ simp [shape, damp, add_comm l]
theorem shape_nonneg (p : 0 ≤ y) : 0 ≤ shape l K j y := by unfold shape damp; /-> ⊢ 0 ≤ if j = 0 then √(y / ((1 - l) * y + l)) else if j = K then √(y * (y / (1 - l + l * y))) else y / (1 - l + l * y) -/ positivity
theorem Mean.shape (h : Mean 0 b A f x) (p : ∀ d, 0 ≤ f d) : Mean 0 b A (fun d => shape l K j (f d)) (shape l K j x) := by
  rw [shape_eq]; beta_reduce; split_ifs
  --> h✝ : j = 0  ⊢ Mean 0 b A (fun d => √(GC.damp (1 - l) (f d) * 1)) √(GC.damp (1 - l) x * 1)
  exacts [(h.damp l1 (by simpa) p).sqrt (.const (by simp) (by simp)) (fun d => damp_nonneg l1 (by simpa) (p d)) (by simp), h.sqrt (h.damp l0 l1 p) p fun d => damp_nonneg l0 l1 (p d), h.damp l0 l1 p]
theorem Pos.damp (h : Pos Y) : Bdd fun η => damp l (Y η) := .of_le l⁻¹ (fun _ => damp_nonneg l0 l1 (h.2 _)) fun η => by simpa using damp_le l0 l1 (h.2 η) 1 0
theorem Pos.shape (h : Pos Y) (K j) : Pos fun η => shape l K j (Y η) :=
  ⟨by rw [shape_eq]; exact .ite ((h.damp l1 (by simpa)).mul (.const _)).sqrt (.ite (h.1.mul (h.damp l0 l1)).sqrt (h.damp l0 l1)), fun _ => shape_nonneg l0 l1 (h.2 _)⟩

variable [Ok] (hl : l = exp (2 * (1 - zs * hr 3 1) * log (1 - hr 4 1)) ^ n) (hZ : exp C ≤ Zp VV fun _ => zz)
include hl hZ
theorem contract {U} (P : Pos Y) (y : gibbs Y ≤ exp C) (N : Nice Φ) (u : Bdd U) (k : gibbs U ≤ exp C) (h : ∀ η g, 2 * Φ η * g ≤ U η + damp l (Y η) * g ^ 2) :
    ∃ c, c ^ 2 / (1 - l) * exp C + l⁻¹ * gibbs (fun η => ((sweep VV zz (hr 4 1))^[n] Φ η - c) ^ 2) ≤ exp C := by
  obtain ⟨N', m : gibbs _ = gibbs _, v⟩ := gapHyp.iterate N n
  --> N' : Nice ((sweep VV zz (hr 4 1))^[n] Φ);  m : gibbs ((sweep VV zz (hr 4 1))^[n] Φ) = gibbs Φ
  --> v : Var (fun x => zz) (W VV) ((sweep VV zz (hr 4 1))^[n] Φ) ≤ (rexp (2 * (1 - zs * hr 3 1) * log (1 - hr 4 1)) ^ n) ^ 2 * Var (fun x => zz) (W VV) Φ
  generalize _^[n] Φ = G at *
  --> G : Conf → ℝ;  N' : Nice G;  m : gibbs G = gibbs Φ;  v : Var (fun x => zz) (W VV) G ≤ …
  --> ⊢ ∃ c, (c ^ 2 / (1 - l) * rexp C + l⁻¹ * gibbs fun η => (G η - c) ^ 2) ≤ rexp C
  have Z0 := (exp_pos C).trans_le hZ; have := N.1; have := P.1
  --> Z0 : 0 < Zp VV fun x => zz;  this✝ : Bdd Φ;  this : Bdd Y
  obtain ⟨μ, e⟩ : ∃ μ, gibbs Φ = μ * Zp VV fun _ => zz := ⟨_, (div_mul_cancel₀ _ Z0.ne').symm⟩
  --> μ : ℝ;  e : gibbs Φ = μ * Zp VV fun x => zz
  have a := gibbs_le (Φ := fun η => l * Φ η ^ 2 + 2 * (1 - l) * μ * Φ η) 1 ((1 - l) * μ ^ 2) u P.1 (by fun_prop) fun η => by
    --> η : Conf  ⊢ l * Φ η ^ 2 + 2 * (1 - l) * μ * Φ η ≤ 1 * U η + (1 - l) * μ ^ 2 * Y η
    linear_combination (norm := (field_simp; ring_nf; rfl)) h η (l * Φ η + (1 - l) * μ) + damp_le l0 l1 (P.2 η) (l * Φ η + (1 - l) * μ) ((1 - l) * μ)
  --> a : (gibbs fun η => l * Φ η ^ 2 + 2 * (1 - l) * μ * Φ η) ≤ 1 * gibbs U + (1 - l) * μ ^ 2 * gibbs Y
  grw [gibbs_quad l (2 * (1 - l) * μ) 0 N.1, k, y, e] at a
  --> a : ((l * gibbs fun x => Φ x ^ 2) + 2 * (1 - l) * μ * (μ * Zp VV fun x => zz) + 0 * Zp VV fun x => zz) ≤ 1 * rexp C + (1 - l) * μ ^ 2 * rexp C
  simp only [Var, ← hl, ← gibbs.eq_1, ← Zp.eq_1, m, e, sub_le_iff_le_add] at v
  --> v : (gibbs fun η => G η ^ 2) ≤ l ^ 2 * ((gibbs fun η => Φ η ^ 2) - (μ * Zp VV fun x => zz) ^ 2 / Zp VV fun x => zz) + (μ * Zp VV fun x => zz) ^ 2 / Zp VV fun x => zz
  use (1 - l) * μ; grw [gibbs_quad 1 (-2 * (1 - l) * μ) (((1 - l) * μ) ^ 2) N'.1, v, m, e]
  --> ⊢ ((1 - l) * μ) ^ 2 / (1 - l) * rexp C + l⁻¹ * (1 * (l ^ 2 * ((gibbs fun η => Φ η ^ 2) - (μ * Zp VV fun x => zz) ^ 2 / Zp VV fun x => zz) + (μ * Zp VV fun x => zz) ^ 2 / Zp VV fun x => zz) + -2 * (1 - l) * μ * (μ * Zp VV fun x => zz) + ((1 - l) * μ) ^ 2 * Zp VV fun x => zz) ≤ rexp C
  linear_combination (norm := (field_simp; ring_nf; rfl)) a + 2 * (1 - l) * μ ^ 2 * hZ

omit hl hZ in
theorem factor_nonneg {ρ x} (F : Fweigh) (ρ0 : ∀ x e, 0 ≤ ρ x e) (r0 : 0 ≤ r) (X : Codes x) (e) : 0 ≤ factor ρ l C r K j x e :=
  shape_nonneg l0 l1 (ite_nonneg (mul_nonneg r0 (mul_nonneg (exp_nonneg _) (weigh_nonneg F X (by simp) _))) (mul_nonneg (exp_nonneg _) (mul_nonneg (ρ0 ..) (weigh_nonneg F X (by simp) _))))
theorem statistic_ok (F : Fweigh) (F' : Fcoins) {ρ ν} (ρ0 : ∀ x e, 0 ≤ ρ x e) (hν : SubP ν ∧ TI ν ∧ ∀ x, Codes x → Mean 0 (NN + 1) ⊤ (ρ x) (ν (cfg x)))
    {M : Model} {tb first} (gen : M.Gen tb first 0) (ms : ∀ t, Measurable (first · t)) {S : Draw → ℕ → ℕ}
    (hS : ∀ d T, S d T = entry' (M.codes (M.out (tb (part (part d 0) 0)))) (past (S d) T) T (word d T) (relabel d)) (K0 : 0 < K) (n2 : n % 2 = 0) :
    Mean 0 (8192 * (n * K * NN + NN) + 1) ⊤ (fun d => statistic ρ l C (M.weight (M.out (tb (part (part d 0) 0)))) n K (S d) (relabel d)) 1 := by
  simp only [statistic, part_relabel]
  --> ⊢ Mean 0 (8192 * (n * K * NN + NN) + 1) ⊤ (fun d => if ∀ t < NN, S d (n * K * NN + t) ≠ 18446744073709551615 then ∏ x ∈ range (K + 1), factor ρ l C … K x (state (S d) (n * x)) (part (part d (8192 * (n * x * NN + NN))) 0) else 0) 1
  obtain ⟨Y, N, y, m⟩ : ∃ Y, Nice Y ∧ gibbs Y ≤ exp C ∧ ∀ x, Codes x → Mean 0 2 ⊤ (fun e => exp C * (ρ x (part e 0) * weigh x 1 (part e 1))) (Y (cfg x)) := by
    have c := @mem_capS; generalize capS Site 8 = s at c
    --> s : Finset (Multiset Site);  c : ∀ {η : Multiset Site}, η ∈ s ↔ ∀ (y : Site), Multiset.count y η ≤ 8
    have p (η) : 0 ≤ exp C * (ν η / wt VV η) := by positivity [hν.1.1 η, wt_pos VV η]
    refine ⟨fun η => if η ∈ s then exp C * (ν η / wt VV η) else 0, ⟨.of_le (∑ η ∈ s, exp C * (ν η / wt VV η)) (fun _ => ite_nonneg (p _) le_rfl) fun η => ?_,
      fun g η => ?_, fun _ => ite_nonneg (p _) le_rfl⟩, ?_, fun x X => ?_⟩
    --> η : Multiset Site
    --> ⊢ (if η ∈ s then rexp C * (ν η / wt VV η) else 0) ≤ ∑ η ∈ s, rexp C * (ν η / wt VV η)
    · split; /-> h✝ : η ∈ s  ⊢ rexp C * (ν η / wt VV η) ≤ ∑ η ∈ s, rexp C * (ν η / wt VV η) -/ exacts [single_le_sum (fun η _ => p η) ‹_›, sum_nonneg fun _ _ => p _]
    --> g : Site;  η : Multiset Site
    --> ⊢ (if Multiset.map (fun x => x + g) η ∈ s then rexp C * (ν (Multiset.map (fun x => x + g) η) / wt VV (Multiset.map (fun x => x + g) η)) else 0) = if η ∈ s then rexp C * (ν η / wt VV η) else 0
    · simp only [c, hν.2.1 g η, wt, gapHyp.ti g η, coef_eq, count_shift, ← (Equiv.subRight g).sum_comp fun y => lfac (η.count y), Equiv.subRight_apply,
        show (∀ y, η.count (y - g) ≤ 8) ↔ _ from (Equiv.subRight g).forall_congr_right (q := (η.count · ≤ 8))]
    --> ⊢ (gibbs fun η => if η ∈ s then rexp C * (ν η / wt VV η) else 0) ≤ rexp C
    · grw [gibbs, LP_finite (S := s) (by simp +contextual), sum_congr (g := (exp C * ν ·)) rfl, ← mul_sum, hν.1.2, mul_one]
      --> ⊢ ∀ x ∈ s, coef (fun x => zz) x * (W VV x * if x ∈ s then rexp C * (ν x / wt VV x) else 0) = rexp C * ν x
      intro η m; rw [if_pos m, ← mul_assoc, ← wt]; have := wt_pos VV η; /-> η : Multiset Site;  m : η ∈ s;  this : 0 < wt VV η  ⊢ wt VV η * (rexp C * (ν η / wt VV η)) = rexp C * ν η -/ field_simp
    --> x : ℕ → ℕ;  X : Codes x
    --> ⊢ Mean 0 2 ⊤ … ((fun η => if η ∈ s then rexp C * (ν η / wt VV η) else 0) (cfg x))
    · refine ((((hν.2.2 x X).part (j := 0) (b := 1)).mul ((weigh_ok F X (.inl rfl)).part (j := 1)) fun _ _ => .inl (ρ0 ..)).smul (exp_nonneg C)).le ?_
      --> ⊢ rexp C * (ν (cfg x) * rexp (1 * (En VT (cfg x) + ∑ y, lfac (Multiset.count y (cfg x))))) ≤ … (cfg x)
      have := hν.1.1 (cfg x); simp only [if_pos (c.2 X.count), wt_eq, exp_neg, div_inv_eq_mul, one_mul]; /-> this : 0 ≤ ν (cfg x)  ⊢ rexp C * (ν (cfg x) * rexp …) ≤ rexp C * (ν (cfg x) * rexp (En VV (cfg x) + ∑ y, lfac (Multiset.count y (cfg x)))) -/ grw [En_mono fun x _ y _ => VT_le F x y]
  have P : Pos Y := ⟨N.1, N.3⟩
  let A (x d) := M.codes (M.out (tb (part (part d 0) 0))) = x ∧ ∀ t < NN, S d (n * K * NN + t) ≠ BAD
  let f (r j d) := ∏ j ∈ Ico j (K + 1), factor ρ l C r K j (state (S d) (n * j)) (part (part d (8192 * (n * j * NN + NN))) 0)
  have s (x d) (a : A x d) := And.intro (a.1 ▸ hS d) a.2
  --> s : ∀ (x : ℕ → ℕ) (d : Draw), A x d → (∀ (T : ℕ), S d T = entry' x (past (S d) T) T (word d T) (relabel d)) ∧ ∀ t < NN, S d (n * K * NN + t) ≠ 18446744073709551615
  have fac {r x j G U} (r0 : 0 ≤ r) (i : j ≤ K) (h : After S (A x) (n * K) 1 (n * j) (f r (j + 1)) G) (P : Pos U) {b} (m : ∀ x, Codes x → Mean 0 b ⊤ (fun e => factor ρ l C r K j x e) (U (cfg x))) :
      After S (A x) (n * K) 0 (n * j) (f r j) fun η => U η * G η := by
    simp only [f, prod_eq_prod_Ico_succ_bot (Nat.lt_add_one_of_le i)]
    --> ⊢ After S (A x) (n * K) 0 (n * j) (fun d => factor ρ l C r K j (state (S d) (n * j)) (part (part d (8192 * (n * j * NN + NN))) 0) * ∏ k ∈ Ico (j + 1) (K + 1), factor ρ l C r K k (state (S d) (n * k)) (part (part d (8192 * (n * k * NN + NN))) 0)) fun η => U η * G η
    exact h.factor (by simp [Nat.mul_mod, n2]) (by gcongr) P (fun x e => factor ρ l C r K j x (part e 0)) (fun d => prod_nonneg fun _ _ => factor_nonneg l0 l1 F ρ0 r0 (state_ok ..) _)
      fun x X => (m x X).part (a := 0) (j := 0) (b := 1)
  have a (j) (i : j ≤ K) : ∃ G, Nice G ∧ (if j = K then G = fun _ => 1 else ∃ c, c ^ 2 / (1 - l) * exp C + l⁻¹ * gibbs (fun η => (G η - c) ^ 2) ≤ exp C) ∧
      ∀ r ≥ 0, ∀ x, Codes x → After S (A x) (n * K) 1 (n * j) (f r (j + 1)) G := by
    induction i using Nat.decreasingInduction with
    --> ⊢ ∃ G, Nice G ∧ (if K = K then G = fun x => 1 else …) ∧ ∀ r ≥ 0, ∀ (x : ℕ → ℕ), Codes x → After S (A x) (n * K) 1 (n * K) (f r (K + 1)) G
    | self => exact ⟨fun _ => 1, ⟨.const 1, fun _ _ => rfl, by simp⟩, by simp [f, After.last]⟩
    | of_succ j i ih => ?_
    --> i : j < K
    --> ih : ∃ G, Nice G ∧ (if j + 1 = K then G = fun x => 1 else ∃ c, (c ^ 2 / (1 - l) * rexp C + l⁻¹ * gibbs fun η => (G η - c) ^ 2) ≤ rexp C) ∧ ∀ r ≥ 0, ∀ (x : ℕ → ℕ), Codes x → After S (A x) (n * K) 1 (n * (j + 1)) (f r (j + 1 + 1)) G
    obtain ⟨G, g, c, h⟩ := ih
    --> G : Multiset Site → ℝ;  g : Nice G
    --> c : if j + 1 = K then G = fun x => 1 else ∃ c, (c ^ 2 / (1 - l) * rexp C + l⁻¹ * gibbs fun η => (G η - c) ^ 2) ≤ rexp C
    --> h : ∀ r ≥ 0, ∀ (x : ℕ → ℕ), Codes x → After S (A x) (n * K) 1 (n * (j + 1)) (f r (j + 1 + 1)) G
    have p := (P.shape l0 l1 K (j + 1)).mul ⟨g.1, g.3⟩
    --> p : Pos fun a => shape l K (j + 1) (Y a) * G a
    have N' : Nice _ := ⟨p.1, fun a η => by simp only [N.2 a η, g.2 a η], p.2⟩
    --> N' : Nice fun a => shape l K (j + 1) (Y a) * G a
    refine ⟨_, (gapHyp.iterate N' n).1, ?_, fun r r0 x X => (fac r0 i (h r r0 x X) (P.shape l0 l1 ..) (b := 2) fun x X => ?_).sweeps F' X.2 (s x) (Nat.mul_le_mul_left n i) ?_ N'⟩
    --> ⊢ if j = K then ((sweep VV zz (hr 4 1))^[n] fun a => shape l K (j + 1) (Y a) * G a) = fun x => 1 else ∃ c, (c ^ 2 / (1 - l) * rexp C + l⁻¹ * gibbs fun η => ((sweep VV zz (hr 4 1))^[n] (fun a => shape l K (j + 1) (Y a) * G a) η - c) ^ 2) ≤ rexp C
    · rw [if_neg i.ne]; split at c <;> rename_i e
      --> e : j + 1 = K;  c : G = fun x => 1
      --> ⊢ ∃ c, (c ^ 2 / (1 - l) * rexp C + l⁻¹ * gibbs fun η => ((sweep VV zz (hr 4 1))^[n] (fun a => shape l K (j + 1) (Y a) * G a) η - c) ^ 2) ≤ rexp C
      · exact contract l0 l1 hl hZ P y N' N.1 y fun η g => by simpa [shape, e, c, K0.ne'] using amgm (P.2 η) (damp_nonneg l0 l1 (P.2 η)) 1 g
      --> e : ¬j + 1 = K;  c : ∃ c, (c ^ 2 / (1 - l) * rexp C + l⁻¹ * gibbs fun η => (G η - c) ^ 2) ≤ rexp C
      --> ⊢ ∃ c, (c ^ 2 / (1 - l) * rexp C + l⁻¹ * gibbs fun η => ((sweep VV zz (hr 4 1))^[n] (fun a => shape l K (j + 1) (Y a) * G a) η - c) ^ 2) ≤ rexp C
      obtain ⟨c, k⟩ := c; have b := (P.damp l0 l1).mul (g.1.pow 2)
      --> c : ℝ;  k : (c ^ 2 / (1 - l) * rexp C + l⁻¹ * gibbs fun η => (G η - c) ^ 2) ≤ rexp C
      --> b : Bdd fun a => damp l (Y a) * G a ^ 2
      refine contract l0 l1 hl hZ P y N' b ?_ fun η g => have p := damp_nonneg l0 l1 (P.2 η); by simpa [shape, e, p] using amgm p p (G η) g
      --> ⊢ (gibbs fun a => damp l (Y a) * G a ^ 2) ≤ rexp C
      grw [gibbs_le _ _ P.1 ((g.1.sub (.const c)).pow 2) b fun η => damp_le l0 l1 (P.2 η) _ c, y, k]
    --> r : ℝ;  r0 : r ≥ 0;  x✝ : ℕ → ℕ;  X✝ : Codes x✝;  x : ℕ → ℕ;  X : Codes x
    --> ⊢ Mean 0 2 ⊤ (fun e => factor ρ l C r K j.succ x e) (shape l K (j + 1) (Y (cfg x)))
    · simp only [factor, j.succ_ne_zero, if_false]; /-> ⊢ Mean 0 2 ⊤ (fun e => shape l K j.succ (rexp C * (ρ x (part e 0) * weigh x 1 (part e 1)))) (shape l K (j + 1) (Y (cfg x))) -/ exact (m x X).shape l0 l1 fun _ => mul_nonneg (exp_nonneg _) (mul_nonneg (ρ0 ..) (weigh_nonneg F X (by simp) _))
    --> r : ℝ;  r0 : r ≥ 0;  x : ℕ → ℕ;  X : Codes x  ⊢ n ≠ 0
    · rintro rfl; simp [hl] at l1
  --> a : ∀ j ≤ K, ∃ G, Nice G ∧ (if j = K then G = fun x => 1 else ∃ c, (c ^ 2 / (1 - l) * rexp C + l⁻¹ * gibbs fun η => (G η - c) ^ 2) ≤ rexp C) ∧ ∀ r ≥ 0, ∀ (x : ℕ → ℕ), Codes x → After S (A x) (n * K) 1 (n * j) (f r (j + 1)) G
  obtain ⟨G, g, k, h⟩ := a 0 K0.le; rw [if_neg K0.ne] at k; obtain ⟨c, k⟩ := k
  --> G : Multiset Site → ℝ;  g : Nice G
  --> h : ∀ r ≥ 0, ∀ (x : ℕ → ℕ), Codes x → After S (A x) (n * K) 1 (n * 0) (f r (0 + 1)) G;  c : ℝ
  --> k : (c ^ 2 / (1 - l) * rexp C + l⁻¹ * gibbs fun η => (G η - c) ^ 2) ≤ rexp C
  refine M.cond (w := fun d => M.out (tb (part d 0))) (fun t => (gen.ms ms t).comp (measurable_part 0)) (fun r x => (1 + c ^ 2 / (1 - l)) / 2 + (2 * l * exp C)⁻¹ * (r * (wt VV (cfg x) * (G (cfg x) - c) ^ 2)))
    (((Mean.const (by positivity) fun _ _ => le_rfl).add (((gen.sum VV ((g.1.sub (.const c)).pow 2) fun _ => sq_nonneg _).part (a := 0) (j := 0) (b := 1)).smul (by positivity))).le ?_) fun r r0 x X => ?_
  --> ⊢ ((1 + c ^ 2 / (1 - l)) / 2 + (2 * l * rexp C)⁻¹ * LP (fun x => zz) fun η => W VV η * (G η - c) ^ 2) ≤ 1
  · rw [← gibbs]; /-> ⊢ ((1 + c ^ 2 / (1 - l)) / 2 + (2 * l * rexp C)⁻¹ * gibbs fun η => (G η - c) ^ 2) ≤ 1 -/ linear_combination (norm := (field_simp; ring_nf; rfl)) k / 2 / exp C
  --> r : ℝ;  r0 : r ≥ 0;  x : ℕ → ℕ;  X : Codes x
  --> ⊢ Mean 1 (8192 * (n * K * NN + NN) + 1) (fun d => M.weight (M.out (tb (part (part d 0) 0))) = r ∧ M.codes (M.out (tb (part (part d 0) 0))) = x) … ((1 + c ^ 2 / (1 - l)) / 2 + (2 * l * rexp C)⁻¹ * (r * (wt VV (cfg x) * (G (cfg x) - c) ^ 2)))
  have w (η) : 0 ≤ r * (wt VV η / exp C) := by positivity [wt_pos VV η]
  have P := Pos.shape l0 l1 ⟨(Bdd.const r).mul ((Bdd.of_le (Zp VV fun _ => zz) (fun η => (wt_pos VV η).le) fun η => by simpa [Zp] using sum_wt VV {η} (.const 1)).div _), w⟩ K 0
  --> P : Pos fun η => shape l K 0 (r * (wt VV η / rexp C))
  refine (((fac r0 K0.le (h r r0 x X) P (b := NN / 256) fun x X => ?_).first F' X.2 (s x) (mul_nonneg (P.2 _) (g.3 _))).mono' fun d e p => ?_).le ?_
  --> X✝ : Codes x✝
  --> ⊢ Mean 0 (NN / 256) ⊤ (fun e => factor ρ l C r K 0 x e) (shape l K 0 (r * (wt VV (cfg x) / rexp C)))
  · simp only [factor, if_true]
    --> ⊢ Mean 0 (NN / 256) ⊤ (fun e => shape l K 0 (r * (rexp (-(C + 64 * (↑NN * errE) / zs ^ 2)) * weigh x (-1) e))) …
    refine ((((weigh_ok F X (.inr rfl)).smul (exp_nonneg _)).le ?_).smul r0).shape l0 l1 fun _ => mul_nonneg r0 (mul_nonneg (exp_nonneg _) (weigh_nonneg F X (by simp) _))
    --> ⊢ … * rexp (-1 * (En VT (cfg x) + ∑ y, lfac (Multiset.count y (cfg x)))) ≤ wt VV (cfg x) / rexp C
    rw [wt_eq, ← exp_add, ← exp_sub, exp_le_exp, show zs = zz from rfl]; /-> ⊢ -(C + 64 * (↑NN * errE) / zz ^ 2) + -1 * … ≤ -(En VV (cfg x) + ∑ y, lfac (Multiset.count y (cfg x))) - C -/ linarith [En_VT_ge F X.count]
  --> d : Draw
  --> e : M.weight (M.out (tb (part (part d 0) 0))) = r ∧ M.codes (M.out (tb (part (part d 0) 0))) = x
  --> p : 0 < if ∀ t < NN, S d (n * K * NN + t) ≠ 18446744073709551615 then ∏ x ∈ range (K + 1), factor ρ l C (M.weight (M.out (tb (part (part d 0) 0)))) K x (state (S d) (n * x)) (part (part d (8192 * (n * x * NN + NN))) 0) else 0
  --> ⊢ A x d ∧ (if … then … else 0) ≤ f r 0 d
  · have q := (ite_ne_right_iff.1 p.ne').1; rw [if_pos q, e.1, range_eq_Ico]; /-> q : ∀ t < NN, S d (n * K * NN + t) ≠ 18446744073709551615  ⊢ A x d ∧ ∏ x ∈ Ico 0 (K + 1), factor ρ l C r K x (state (S d) (n * x)) … ≤ f r 0 d -/ exact ⟨⟨e.2, q⟩, le_rfl⟩
  --> ⊢ shape l K 0 (r * (wt VV (cfg x) / rexp C)) * G (cfg x) ≤ (1 + c ^ 2 / (1 - l)) / 2 + …
  · rw [shape_eq]; simp only [if_true]
    --> ⊢ √(damp (1 - l) (r * (wt VV (cfg x) / rexp C)) * 1) * G (cfg x) ≤ …
    linear_combination (norm := (rw [sub_sub_cancel]; field_simp; ring_nf; rfl)) (amgm (damp_nonneg l1 (by simpa) (w (cfg x))) zero_le_one (G (cfg x)) 1 + damp_le l1 (by simpa) (w (cfg x)) (G (cfg x)) (G (cfg x) - c)) / 2

end
end GC

end
section

/-! The trials of prog/upper.py share their words, and each adds noise of small bias. Given almost any shared words, each is still nearly fair. -/
namespace GC
noncomputable section
open Finset Chance BigOperators
variable {α β Z : Type} [Fintype α] [Fintype β] {a b c a' b' j m : ℕ} {A B C : Draw → Prop} {x y : ℝ} {f : Draw → α} {g : Draw → β}

def Unif (a b : ℕ) (f : Draw → α) : Prop := ∀ v, Mean a b (f · = v) (fun _ => 1) (Fintype.card α)⁻¹
theorem Mean.and {F} (h : Mean a b A (fun _ => 1) x) (k : Mean b c B F y) (e : ∀ d, C d → A d ∧ B d) (i : a ≤ b ∧ b ≤ c := by omega) : Mean a c C F (x * y) := by
  simpa using (h.sub (e · · |>.1)).mul (k.sub (e · · |>.2)) (by simp) i
unseal Mean in
theorem Unif.rand (j n) [NeZero n] : Unif j (j + 1) fun d => (randint d j n : ZMod n) := fun v => ⟨by positivity, by
  --> ⊢ (OE j (j + 1) (fun x => (fun d => ↑(randint d j n)) x = v) fun d => ENNReal.ofReal ((fun x => 1) d)) ≤ ENNReal.ofReal (↑(Fintype.card (ZMod n)))⁻¹
  refine (OE_mono (by simp) ?_).trans ((OE_rand (j := j) v.val_lt).trans ?_); rintro d rfl
  --> d : Draw
  --> ⊢ ENNReal.ofReal ((fun x => 1) d) = 0 ∨ randint d j n = ((fun d => ↑(randint d j n)) d).val ∧ ENNReal.ofReal ((fun x => 1) d) ≤ 1 d
  all_goals simp [ENNReal.ofReal_inv_of_pos, NeZero.pos, Nat.mod_eq_of_lt (randint_lt _ _ (NeZero.pos n))]⟩
theorem Unif.prod (h : Unif a b f) (k : Unif b c g) (i : a ≤ b ∧ b ≤ c := by omega) : Unif a c fun d => (f d, g d) :=
  fun ⟨v, w⟩ => ((h v).and (k w) (by simp)).le (by simp [mul_comm])
theorem Unif.pi (a m n) [NeZero n] {f : ℕ → Draw → α} (h : ∀ i, Unif (a + m * i) (a + m * i + m) (f i)) : Unif a (a + m * n) fun d (i : ZMod n) => f i.val d := fun v => by
  --> ⊢ Mean a (a + m * n) (fun x => (fun d i => f i.val d) x = v) (fun x => 1) (↑(Fintype.card (ZMod n → α)))⁻¹
  suffices ∀ k, Mean a (a + m * k) (fun d => ∀ i < k, f i d = v i) (fun _ => 1) ((Fintype.card α : ℝ)⁻¹ ^ k) from
    ((this n).sub (by rintro d rfl i l; simp [Nat.mod_eq_of_lt l])).le (by simp)
  --> ⊢ ∀ (k : ℕ), Mean a (a + m * k) (fun d => ∀ i < k, f i d = v ↑i) (fun x => 1) ((↑(Fintype.card α))⁻¹ ^ k)
  intro k; induction k with
  --> ⊢ Mean a (a + m * 0) (fun d => ∀ i < 0, f i d = v ↑i) (fun x => 1) ((↑(Fintype.card α))⁻¹ ^ 0)
  | zero => exact .const (by simp) (by simp)
  --> k : ℕ
  --> ih : Mean a (a + m * k) (fun d => ∀ i < k, f i d = v ↑i) (fun x => 1) ((↑(Fintype.card α))⁻¹ ^ k)
  --> ⊢ Mean a (a + m * (k + 1)) (fun d => ∀ i < k + 1, f i d = v ↑i) (fun x => 1) ((↑(Fintype.card α))⁻¹ ^ (k + 1))
  | succ k ih => rw [mul_add_one, ← add_assoc, pow_succ]; /-> ⊢ Mean a (a + m * k + m) … (fun x => 1) ((↑(Fintype.card α))⁻¹ ^ k * (↑(Fintype.card α))⁻¹) -/ exact ih.and (h k _) fun _ => Nat.forall_lt_succ_right.1
theorem Unif.mean {F} {H : α → ℝ} (h : Unif a b f) (k : ∀ v, Mean 1 2 (fun d => A d ∧ f (part d 0) = v) F (H v)) : Mean 0 2 A F (𝔼 v, H v) :=
  (Mean.sum univ (fun d => f (part d 0)) (by simp) fun v => ((h v).part (j := 0) fun _ => id).and (k v) (by simp +contextual)).le (by rw [Fintype.expect_eq_sum_div_card, ← mul_sum, div_eq_inv_mul])
def vect (a n q : ℕ) (d : Draw) (i : ZMod n) : ZMod q := randint d (a + i.val) q
theorem Unif.vect (a n q) [NeZero n] [NeZero q] : Unif a (a + n) (vect a n q) := by
  unfold GC.vect; /-> ⊢ Unif a (a + n) fun d i => ↑(randint d (a + i.val) q) -/ simpa using Unif.pi a 1 n fun _ => .rand _ q

section
variable [Fintype Z] [AddCommGroup Z] {n : ℕ} [NeZero n]
theorem parseval (c : AddChar Z ℂ → ℂ) : 𝔼 x, ‖∑ ψ, c ψ * ψ x‖ ^ 2 = ∑ ψ, ‖c ψ‖ ^ 2 := by
  have e (ψ φ : AddChar Z ℂ) := AddChar.wInner_cWeight_eq_boole ψ φ
  --> e : ∀ (ψ φ : AddChar Z ℂ), ⟪⇑ψ, ⇑φ⟫ₙ_[ℂ] = if ψ = φ then 1 else 0
  simp only [RCLike.wInner_cWeight_eq_expect, RCLike.inner_apply] at e
  --> e : ∀ (ψ φ : AddChar Z ℂ), 𝔼 i, φ i * (starRingEnd ℂ) (ψ i) = if ψ = φ then 1 else 0
  apply Complex.ofReal_injective; push_cast [← Complex.mul_conj', map_sum, map_mul, sum_mul_sum, expect_sum_comm, mul_mul_mul_comm (c _) ((_ : AddChar Z ℂ) _), ← mul_expect, e]; /-> ⊢ (∑ x, ∑ x_1, c x * (starRingEnd ℂ) (c x_1) * if x_1 = x then 1 else 0) = ∑ x, c x * (starRingEnd ℂ) (c x) -/ simp
theorem smoothing [Nonempty α] (S : α → Z) (h : ∀ ψ : AddChar Z ℂ, ψ ≠ 0 → ‖𝔼 k, ψ (S k)‖ ≤ x) (p : 0 ≤ x) (f : Z → ℝ) : 𝔼 r, (𝔼 k, f (r + S k) - 𝔼 s, f (r + s)) ^ 2 ≤ (𝔼 r, f r ^ 2) * x ^ 2 := by
  obtain ⟨c, e⟩ : ∃ c : AddChar Z ℂ → ℂ, ∀ x, f x = ∑ ψ, c ψ * ψ x := ⟨_, fun x => by simpa [-Module.Basis.sum_repr] using (congrFun ((AddChar.complexBasis Z).sum_repr (f ·)) x).symm⟩
  have s (f : Z → ℝ) : 𝔼 r, f r ^ 2 = 𝔼 r, ‖(f r : ℂ)‖ ^ 2 := by simp
  rw [s, s f]; push_cast [e, expect_sum_comm, AddChar.map_add_eq_mul, ← mul_assoc, ← mul_expect, ← sum_sub_distrib, ← mul_sub, mul_right_comm _ _ (_ - _), parseval, sum_mul, ← mul_pow, norm_mul]
  --> ⊢ ∑ x, (‖c x‖ * ‖𝔼 i, x (S i) - 𝔼 i, x i‖) ^ 2 ≤ ∑ x_1, (‖c x_1‖ * x) ^ 2
  gcongr with ψ; obtain rfl | e := eq_or_ne ψ 0; simpa; /-> ψ : AddChar Z ℂ;  a✝ : ψ ∈ univ;  e : ψ ≠ 0  ⊢ ‖𝔼 i, ψ (S i) - 𝔼 i, ψ i‖ ≤ x -/ simpa [AddChar.expect_eq_ite, e] using h ψ e
def windows (s : α → ZMod n) : (ZMod (2 * n) → Z) →+ α → ZMod n → Z := ⟨⟨fun X b i => X (i.val + (s b).val : ℕ), rfl⟩, fun _ _ => rfl⟩
theorem windows_span [DecidableEq α] {s t : α → ZMod n} {b} (l : (s b).val < (t b).val) (h : ∀ a ≠ b, s a = t a) (y : ZMod n → Z) : ∃ X, windows (Z := Z) t X = windows s X + Pi.single (M := fun _ => _) b y := by
  obtain ⟨k, p, e⟩ := exists_pos_add_of_lt' l
  --> k : ℕ;  p : 0 < k;  e : (s b).val + k = (t b).val
  refine ⟨fun p => ∑ j ∈ range (p.val / k), y ((p.val % k + k * j : ℕ) - s b), funext₂ fun a i => ?_⟩
  --> a : α;  i : ZMod n
  --> ⊢ (windows t) (fun p => ∑ j ∈ range (p.val / k), y (↑(p.val % k + k * j) - s b)) a i = (((windows s) fun p => ∑ j ∈ range (p.val / k), y (↑(p.val % k + k * j) - s b)) + Pi.single b y) a i
  obtain rfl | z := eq_or_ne a b; swap; /-> z : a ≠ b -/ simp [windows, h, z]
  --> l : (s a).val < (t a).val;  h : ∀ (a_1 : α), a_1 ≠ a → s a_1 = t a_1;  e : (s a).val + k = (t a).val
  --> ⊢ (windows t) (fun p => ∑ j ∈ range (p.val / k), y (↑(p.val % k + k * j) - s a)) a i = (((windows s) fun p => ∑ j ∈ range (p.val / k), y (↑(p.val % k + k * j) - s a)) + Pi.single a y) a i
  have v (j : ZMod n) := ZMod.val_cast_of_lt ((Nat.add_lt_add i.val_lt j.val_lt).trans_eq n.two_mul.symm)
  --> v : ∀ (j : ZMod n), (↑(i.val + j.val)).val = i.val + j.val
  simp only [windows, AddMonoidHom.coe_mk, ZeroHom.coe_mk, Pi.add_apply, v]
  --> ⊢ ∑ x ∈ range ((i.val + (t a).val) / k), y (↑((i.val + (t a).val) % k + k * x) - s a) = ∑ x ∈ range ((i.val + (s a).val) / k), y (↑((i.val + (s a).val) % k + k * x) - s a) + Pi.single a y a i
  rw [← e, ← add_assoc, Nat.add_div_right _ p, Nat.add_mod_right, sum_range_succ, Nat.mod_add_div]; /-> ⊢ … + y (↑(i.val + (s a).val) - s a) = ∑ x ∈ range ((i.val + (s a).val) / k), y (↑((i.val + (s a).val) % k + k * x) - s a) + Pi.single a y a i -/ simp
theorem windows_bias [DecidableEq α] {ψ : AddChar (α → ZMod n → Z) ℂ} (h : ψ ≠ 0) : ‖𝔼 s, 𝔼 X, ψ (windows s X)‖ ≤ 1 / n := by
  obtain ⟨b, y, h⟩ : ∃ b y, ψ (Pi.single b y) ≠ 1 := by
    contrapose! h; ext x; /-> h : ∀ (b : α) (y : ZMod n → Z), ψ (Pi.single b y) = 1;  x : α → ZMod n → Z  ⊢ ψ x = 0 x -/ induction x using Pi.single_induction <;> simp_all [AddChar.map_add_eq_mul]
  let P (s) := ψ.compAddMonoidHom (windows s) = 0
  have u {s t} (p : P s) (q : P t) (e : ∀ a ≠ b, s a = t a) : (t b).val ≤ (s b).val := not_lt.1 fun l => h <| by
    --> s t : α → ZMod n;  p : P s;  q : P t;  e : ∀ (a : α), a ≠ b → s a = t a;  l : (s b).val < (t b).val
    --> ⊢ ψ (Pi.single b y) = 1
    obtain ⟨X, e⟩ := windows_span l e y
    --> X : ZMod (2 * n) → Z;  e : (windows t) X = (windows s) X + Pi.single b y
    simp [P, AddChar.eq_zero_iff] at p q; /-> p : ∀ (x : ZMod (2 * n) → Z), ψ ((windows s) x) = 1;  q : ∀ (x : ZMod (2 * n) → Z), ψ ((windows t) x) = 1 -/ simpa [AddChar.map_add_eq_mul, p, q] using congrArg ψ e.symm
  have e (s) : ‖𝔼 X, ψ (windows s X)‖ = if P s then 1 else 0 := (congrArg _ (AddChar.expect_eq_ite (ψ.compAddMonoidHom _))).trans (by split <;> simp)
  grw [RCLike.norm_expect_le (K := ℂ), ← Fintype.expect_equiv (Equiv.funSplitAt b _).symm _ _ fun _ => (e _).symm, ← univ_product_univ, expect_product, expect_comm]
  --> ⊢ (𝔼 j, 𝔼 i, if P ((Equiv.funSplitAt b (ZMod n)).symm (i, j)) then 1 else 0) ≤ 1 / ↑n
  refine expect_le univ_nonempty fun r _ => ?_
  --> r : { j // j ≠ b } → ZMod n;  x✝ : r ∈ univ
  --> ⊢ (𝔼 i, if P ((Equiv.funSplitAt b (ZMod n)).symm (i, r)) then 1 else 0) ≤ 1 / ↑n
  grw [Fintype.expect_eq_sum_div_card, sum_boole, card_le_one.2 fun s p t q => ?_]; /-> ⊢ ↑1 / ↑(Fintype.card (ZMod n)) ≤ 1 / ↑n -/ simp
  --> s : ZMod n;  p : s ∈ {x | P ((Equiv.funSplitAt b (ZMod n)).symm (x, r))};  t : ZMod n
  --> q : t ∈ {x | P ((Equiv.funSplitAt b (ZMod n)).symm (x, r))}  ⊢ s = t
  rw [mem_filter] at p q
  --> p : s ∈ univ ∧ P ((Equiv.funSplitAt b (ZMod n)).symm (s, r))
  --> q : t ∈ univ ∧ P ((Equiv.funSplitAt b (ZMod n)).symm (t, r))
  simpa using ZMod.val_injective _ ((u q.2 p.2 (by simp +contextual)).antisymm (u p.2 q.2 (by simp +contextual)))
end

def oldKey : List ℕ × ℕ → Bool × List ℕ × ℕ
  | ([], i) => (false, [], i)
  | (j :: 0 :: p, i) => (false, j :: p, i)
  | k => (true, k)
def blend (e d : Draw) : Draw := fun k => (bif (oldKey k).1 then e else d) (oldKey k).2
open MeasureTheory ENNReal in
unseal Mean in
theorem Unif.given (u : Unif a b f) (e : ∀ e d, f (blend e d) = f e) {F : α → Draw → ℝ} (l : ∀ w d, F w d ≤ 100) (h : Mean a' b' ⊤ (fun d => F (f d) (relabel d)) 1) :
    ∃ μ : α → ℝ, (∀ w, μ w ≤ 100 ∧ Mean 1 2 ⊤ (fun d => F w (part d 1)) (μ w)) ∧ 𝔼 w, μ w ≤ 1 := by
  have : Nonempty α := ⟨f 0⟩
  have k (w) : ∃ μ ≥ 0, μ ≤ 100 ∧ .ofReal μ = OE 1 2 ⊤ fun d => .ofReal (F w (part d 1)) :=
    have : OE 1 2 ⊤ _ ≤ _ := (OE_le measurable_const fun d _ => ofReal_le_ofReal (l w (part d 1))).trans (c := .ofReal 100) (by simp)
    ⟨_, toReal_nonneg, toReal_le_of_le_ofReal (by simp) this, ofReal_toReal (ne_top_of_le_ne_top (by simp) this)⟩
  choose μ p l k using k
  --> μ : α → ℝ;  p : ∀ (w : α), μ w ≥ 0;  l : ∀ (w : α), μ w ≤ 100
  --> k : ∀ (w : α), ENNReal.ofReal (μ w) = OE 1 2 ⊤ fun d => ENNReal.ofReal (F w (part d 1))
  refine ⟨μ, fun w => ⟨l w, p w, (k w).ge⟩, ?_⟩
  --> ⊢ 𝔼 w, μ w ≤ 1
  obtain ⟨q, v⟩ := u.mean (A := ⊤) (F := fun d => 100 - μ (f (part d 0))) fun w => .const (sub_nonneg.2 (l w)) (by simp +contextual)
  --> q : 0 ≤ 𝔼 v, (100 - μ v)
  --> v : (OE 0 2 ⊤ fun d => ENNReal.ofReal ((fun d => 100 - μ (f (part d 0))) d)) ≤ ENNReal.ofReal (𝔼 v, (100 - μ v))
  obtain ⟨K, m, o, i⟩ := OE_ex 0 2 ⊤ fun d => .ofReal (100 - μ (f (part d 0)))
  --> K : Draw → ℝ≥0∞;  m : Measurable K
  --> o : ∀ (d : Draw), ⊤ d → ENNReal.ofReal (100 - μ (f (part d 0))) ≤ K d
  --> i : ∫⁻ (d : Draw), K d ∂law ≤ OE 0 2 ⊤ fun d => ENNReal.ofReal (100 - μ (f (part d 0)))
  obtain ⟨H, m', o', i'⟩ := OE_ex a' b' ⊤ fun d => .ofReal (F (f d) (relabel d))
  --> H : Draw → ℝ≥0∞;  m' : Measurable H
  --> o' : ∀ (d : Draw), ⊤ d → ENNReal.ofReal (F (f d) (relabel d)) ≤ H d
  --> i' : ∫⁻ (d : Draw), H d ∂law ≤ OE a' b' ⊤ fun d => ENNReal.ofReal (F (f d) (relabel d))
  replace m' := m'.mono alg_le le_rfl
  have M : Measurable fun p : _ × _ => H (blend p.1 p.2) := m'.comp (measurable_pi_lambda _ fun k => by unfold blend; /-> k : List ℕ × ℕ  ⊢ Measurable fun c => (bif (oldKey k).1 then c.1 else c.2) (oldKey k).2 -/ cases (oldKey k).1 <;> simp only [cond] <;> fun_prop)
  --> M : Measurable fun p => H (blend p.1 p.2)
  have I : ∫⁻ e, ∫⁻ d, H (blend (part e 0) d) ∂law ∂law = ∫⁻ d, H d ∂law := by
    have := (ProbabilityTheory.indepFun_iff_map_prod_eq_prod_map_map (by fun_prop) (by fun_prop)).1 (indep_part.indepFun one_ne_zero)
    --> this : Measure.map (fun ω => (part ω 1, part ω 0)) law = (Measure.map (fun d => part d 1) law).prod (Measure.map (fun d => part d 0) law)
    simp only [(law_part _).map_eq] at this
    --> this : Measure.map (fun ω => (part ω 1, part ω 0)) law = law.prod law
    rw [(law_part 0).lintegral_comp M.lintegral_prod_right', ← lintegral_prod _ M.aemeasurable, ← this, lintegral_map M (by fun_prop),
      ← (law_inj (f := fun k => ((oldKey k).1.toNat :: (oldKey k).2.1, (oldKey k).2.2)) fun k l => by unfold oldKey; beta_reduce; split <;> split <;> simp [Prod.ext_iff]).lintegral_comp m']
    --> ⊢ ∫⁻ (a : Draw), H (blend (part a 1, part a 0).1 (part a 1, part a 0).2) ∂law = ∫⁻ (a : Draw), H fun k => a ((oldKey k).1.toNat :: (oldKey k).2.1, (oldKey k).2.2) ∂law
    exact lintegral_congr fun d => congrArg H (funext fun k => by unfold blend; /-> d : Draw;  k : List ℕ × ℕ  ⊢ (bif (oldKey k).1 then (part d 1, part d 0).1 else (part d 1, part d 0).2) (oldKey k).2 = d … -/ cases (oldKey k).1 <;> rfl)
  suffices ∫⁻ _, .ofReal 100 ∂law ≤ .ofReal (𝔼 w, (100 - μ w) + 1) by simp [expect_sub_distrib] at this; /-> this : 100 ≤ 100 - 𝔼 i, μ i + 1 -/ linarith
  --> ⊢ ∫⁻ (x : Draw), ENNReal.ofReal 100 ∂law ≤ ENNReal.ofReal (𝔼 w, (100 - μ w) + 1)
  grw [ofReal_add q zero_le_one, ← v, ← h.2, ← i, ← i', ← I, ← lintegral_add_left (m.mono alg_le le_rfl)]; gcongr 2 with d
  --> d : Draw  ⊢ ENNReal.ofReal 100 ≤ K d + ∫⁻ (d_1 : Draw), H (blend (part d 0) d_1) ∂law
  grw [← o d trivial, ← OE_part' (j := 1) (A := ⊤) (F := fun e => .ofReal (F (f (part d 0)) e)) (H := fun e => H (blend _ e)) (M.comp measurable_prodMk_left) fun _ _ => le_of_eq_of_le ?_ (o' _ trivial)]
  --> ⊢ ENNReal.ofReal 100 ≤ ENNReal.ofReal (100 - μ (f (part d 0))) + OE 1 (1 + 1) (fun d => ⊤ (part d 1)) fun d_1 => ENNReal.ofReal (F (f (part d 0)) (part d_1 1))
  · exact le_trans (by simp) (ofReal_add_le.trans_eq (congrArg _ (k _)))
  --> x✝ : ⊤ x✝¹
  --> ⊢ ENNReal.ofReal (F (f (part d 0)) x✝¹) = ENNReal.ofReal (F (f (blend (part d 0, x✝¹).1 x✝¹)) (relabel (blend (part d 0, x✝¹).1 x✝¹)))
  · rw [e]; congr; /-> ⊢ x✝¹ = relabel (blend (part d 0, x✝¹).1 x✝¹) -/ ext ⟨_ | _, _⟩ <;> rfl

section
variable (B n q : ℕ) [NeZero B] [NeZero n] [NeZero q]
abbrev Words := ZMod B → ZMod n → ZMod q
def pack (w : ℕ → ℕ) : Words B n q := fun b i => w (n * b.val + i.val)
def unpack (w : Words B n q) (T : ℕ) : ℕ := (w (T / n : ℕ) T).val
theorem unpack_pack (w) (l : j < B * n) : unpack B n q (pack B n q w) j = w j % q := by simp [pack, unpack, Nat.mod_eq_of_lt (Nat.div_lt_of_lt_mul (l.trans_eq (mul_comm ..))), Nat.div_add_mod]
tidy keyAt (k : Draw) (i : ℕ) : ℕ := randint k i (if i < B + B then n else q)
def mixed (s k : Draw) (T : ℕ) : ℕ := letI X := keyAt B n q k
  (randint s T q + X (B + B + T % n + X (T / n % B) % n) + X (B + B + 2 * n + T % n + X (B + T / n % B) % n)) % q
def Fair (f : Draw → Draw → ℝ) : Prop := ∃ (g : Words B n q → Draw → ℝ) (V : Words B n q → ℝ), (∀ s d, f s d = g (pack B n q (randint s · q)) d) ∧ 𝔼 R, V R ≤ 0.0001 ∧
  ∀ R, 0 ≤ V R ∧ (∀ d, 0 ≤ g R d) ∧ (V R < 1010000000 → Mean 0 2 ⊤ (g R) 1)
theorem recycle {F : (ℕ → ℕ) → Draw → ℝ} (N : 524288 ≤ n) (p : ∀ w d, 0 ≤ F w d) (c : ∀ v w d, (∀ T < B * n, v T = w T) → F v d = F w d) (h : Mean a b ⊤ (fun d => F (word d) (relabel d)) 1) (Q : q = M61) :
    Fair B n q fun s d => 0.0008 + 0.999 * min (F (mixed B n q s (part d 0)) (part d 1)) 100 := by
  have u := Unif.pi 0 (8192 * n) B fun b => .pi _ 8192 n (f := fun i d => (randint (part d (8192 * (n * b + i) + 1)) 0 q : ZMod q)) fun i v =>
    (Unif.rand 0 q v).part (fun _ => id) (by rw [mul_assoc]; /-> h : Mean a b✝ ⊤ (fun d => F (word d) (relabel d)) 1;  i : ℕ;  v : ZMod q  ⊢ 0 + 8192 * (n * b) + 8192 * i ≤ 8192 * (n * b + i) + 1 ∧ 8192 * (n * b + i) + 1 < 0 + 8192 * (n * b) + 8192 * i + 8192 -/ omega)
  --> u : Unif 0 (0 + 8192 * n * B) fun d i i_1 => ↑(randint (part d (8192 * (n * i.val + i_1.val) + 1)) 0 q)
  obtain ⟨μ, m, l⟩ := u.given (fun _ _ => rfl) (F := fun w d => min (F (unpack B n q w) d) 100) (by simp) <| h.mono (a := a) (b := b) fun d _ => ⟨trivial, (min_le_left ..).trans_eq <| c _ _ _ fun T l =>
    (unpack_pack B n q (fun T => randint (part d (8192 * T + 1)) 0 q) l).trans (by rw [word, ← Q, randint, Nat.mod_mod])⟩
  --> μ : (ZMod B → ZMod n → ZMod q) → ℝ
  --> m : ∀ (w : ZMod B → ZMod n → ZMod q), μ w ≤ 100 ∧ Mean 1 2 ⊤ (fun d => min (F (unpack B n q w) (part d 1)) 100) (μ w)
  --> l : 𝔼 w, μ w ≤ 1
  have u := ((Unif.vect 0 B n).prod (.vect _ B n)).prod ((Unif.vect _ (2 * n) q).prod (.vect _ (2 * n) q))
  --> u : Unif 0 (0 + B + B + 2 * n + 2 * n) fun d => ((vect 0 B n d, vect (0 + B) B n d), vect (0 + B + B) (2 * n) q d, vect (0 + B + B + 2 * n) (2 * n) q d)
  generalize K : (fun d => ((vect _ _ _ d, vect _ _ _ d), vect _ _ _ d, vect _ _ _ d)) = key at u
  --> key : Draw → ((ZMod B → ZMod n) × (ZMod B → ZMod n)) × (ZMod (2 * n) → ZMod q) × (ZMod (2 * n) → ZMod q)
  --> K : (fun d => ((vect 0 B n d, vect (0 + B) B n d), vect (0 + B + B) (2 * n) q d, vect (0 + B + B + 2 * n) (2 * n) q d)) = key
  --> u : Unif 0 (0 + B + B + 2 * n + 2 * n) key
  let S (k : (_ × _) × _ × _) : Words B n q := windows k.1.1 k.2.1 + windows k.1.2 k.2.2
  have s := smoothing S (x := 1 / n * (1 / n)) (fun ψ h => by
    --> ψ : AddChar (Words B n q) ℂ;  h : ψ ≠ 0  ⊢ ‖𝔼 k, ψ (S k)‖ ≤ 1 / ↑n * (1 / ↑n)
    simp only [S, AddChar.map_add_eq_mul, ← univ_product_univ, expect_product, ← mul_expect, ← expect_mul]; grw [norm_mul, windows_bias h, windows_bias h]) (by positivity) μ
  --> s : 𝔼 r, (𝔼 k, μ (r + S k) - 𝔼 s, μ (r + s)) ^ 2 ≤ (𝔼 r, μ r ^ 2) * (1 / ↑n * (1 / ↑n)) ^ 2
  refine ⟨fun R d => 0.0008 + 0.999 * min (F (unpack B n q (R + S (key (part d 0)))) (part d 1)) 100, fun R => 3e16 * (𝔼 k, μ (R + S k) - 𝔼 s, μ (R + s)) ^ 2,
    fun s d => ?_, ?_, fun R => ⟨by positivity, fun d => by beta_reduce; grw [← p]; positivity, fun v => ?_⟩⟩
  --> s d : Draw
  --> ⊢ (fun s d => …) s d = (fun R d => 8e-4 + 0.999 * min (F (unpack B n q (R + S (key (part d 0)))) (part d 1)) 100) (pack B n q fun x => randint s x q) d
  · beta_reduce; rw [c]; intro T l
    --> T : ℕ;  l : T < B * n
    --> ⊢ mixed B n q s (part d 0) T = unpack B n q ((pack B n q fun x => randint s x q) + S (key (part d 0))) T
    have a := Nat.div_lt_of_lt_mul (l.trans_eq (mul_comm ..))
    --> h : Mean a✝ b ⊤ (fun d => F (word d) (relabel d)) 1;  a : T / n < B
    simp only [unpack, S, ← K, windows, vect, pack, AddMonoidHom.coe_mk, ZeroHom.coe_mk, Pi.add_apply, ← Nat.cast_add, ZMod.val_natCast]
    --> ⊢ mixed B n q s (part d 0) T = (randint s (n * (T / n % B) + T % n) q + (randint (part d 0) (0 + B + B + (T % n + randint (part d 0) (0 + T / n % B) n % n) % (2 * n)) q + randint (part d 0) (0 + B + B + 2 * n + (T % n + randint (part d 0) (0 + B + T / n % B) n % n) % (2 * n)) q)) % q
    have e (k j) := Nat.mod_eq_of_lt ((Nat.add_lt_add (T.mod_lt (NeZero.pos n)) (randint_lt k j (NeZero.pos n))).trans_eq n.two_mul.symm)
    --> e : ∀ (k : Draw) (j : ℕ), (T % n + randint k j n) % (2 * n) = T % n + randint k j n
    simp [mixed, keyAt, e, add_assoc, Nat.mod_eq_of_lt a, Nat.div_add_mod, a, Nat.lt_add_left B a, Nat.mod_eq_of_lt (randint_lt _ _ (NeZero.pos n))]
  --> ⊢ 𝔼 R, (fun R => 3e16 * (𝔼 k, μ (R + S k) - 𝔼 s, μ (R + s)) ^ 2) R ≤ 1e-4
  · grw [← mul_expect, s, expect_le_expect (g := (100 * μ ·)) fun w _ => by nlinarith [(m w).1, (m w).2.nonneg], ← mul_expect, l, ← N, ← N]; /-> ⊢ 3e16 * (100 * 1 * (1 / ↑524288 * (1 / ↑524288)) ^ 2) ≤ 1e-4 -/ norm_num
  --> R : Words B n q;  v : (fun R => 3e16 * (𝔼 k, μ (R + S k) - 𝔼 s, μ (R + s)) ^ 2) R < 1010000000
  --> ⊢ Mean 0 2 ⊤ ((fun R d => 8e-4 + 0.999 * min (F (unpack B n q (R + S (key (part d 0)))) (part d 1)) 100) R) 1
  refine ((Mean.const (by positivity) fun _ _ => le_rfl).add ((u.mean fun k => (m (R + S k)).2.mono (by simp +contextual)).smul (by positivity))).le ?_
  --> ⊢ 8e-4 + 0.999 * 𝔼 v, μ (R + S v) ≤ 1
  rw [← Fintype.expect_equiv (.addLeft R) (μ <| R + ·) μ fun _ => rfl] at l; beta_reduce at v; /-> l : 𝔼 i, μ (R + i) ≤ 1;  v : 3e16 * (𝔼 k, μ (R + S k) - 𝔼 s, μ (R + s)) ^ 2 < 1010000000 -/ nlinarith
theorem Fair.one : Fair B n q fun _ _ => 1 := ⟨1, 0, by simp, by norm_num, fun _ => ⟨le_rfl, by simp, fun _ => .const (by simp) (by simp)⟩⟩
theorem Fair.ville {f : ℕ → Draw → Draw → ℝ} (h : ∀ i, Fair B n q (f i)) (k : ∀ i, 99 ≤ i → f i = f 99) (N) :
    Mean 0 2 (fun d => ∃ m ≤ N, 1010000000 ≤ ∏ i ∈ range m, f i (part d 0) (part (part d 1) i)) (fun _ => 1010000000) 1.01 := by
  choose g V e l V0 p m using h
  --> g : ℕ → Words B n q → Draw → ℝ;  V : ℕ → Words B n q → ℝ
  --> e : ∀ (i : ℕ) (s d : Draw), f i s d = g i (pack B n q fun x => randint s x q) d
  --> l : ∀ (i : ℕ), 𝔼 R, V i R ≤ 1e-4;  V0 : ∀ (i : ℕ) (R : Words B n q), 0 ≤ V i R
  --> p : ∀ (i : ℕ) (R : Words B n q) (d : Draw), 0 ≤ g i R d
  --> m : ∀ (i : ℕ) (R : Words B n q), V i R < 1010000000 → Mean 0 2 ⊤ (g i R) 1
  have u : Unif 0 (n * B) fun s => pack B n q (randint s · q) := by have := Unif.pi 0 n B fun _ => .vect _ n q; unfold vect at this; unfold pack; /-> this : Unif 0 (0 + n * B) fun d i i_1 => ↑(randint d (0 + n * i.val + i_1.val) q)  ⊢ Unif 0 (n * B) fun s b i => ↑((fun x => randint s x q) (n * b.val + i.val)) -/ simpa
  have q (R) : 0 ≤ ∑ i ∈ range 100, V i R := sum_nonneg fun _ _ => V0 ..
  refine (u.mean (H := fun R => 1 + ∑ i ∈ range 100, V i R) fun R => ?_).le (by grw [expect_add_distrib, expect_sum_comm, sum_le_sum fun i _ => l i]; /-> ⊢ 𝔼 i, 1 + ∑ i ∈ range 100, 1e-4 ≤ 1.01 -/ norm_num)
  --> R : Words B n q✝
  --> ⊢ Mean 1 2 (fun d => (∃ m ≤ N, …) ∧ (pack B n q✝ fun x => randint (part d 0) x q✝) = R) (fun x => 1010000000) (1 + ∑ i ∈ range 100, V i R)
  by_cases! v : 1010000000 ≤ ∑ i ∈ range 100, V i R; /-> v : 1010000000 ≤ ∑ i ∈ range 100, V i R -/ exact .const (by linarith) fun _ _ => by linarith
  --> v : ∑ i ∈ range 100, V i R < 1010000000
  refine ((GC.ville (F := fun i d => g (min i 99) R (part d i)) (fun i => (m _ R (v.trans_le' (single_le_sum (fun i _ => V0 i R) (by simp)))).part) (fun _ _ => p ..) N _).part (j := 1) ?_).le (by linarith [q R])
  --> ⊢ ∀ (d : Draw), … → ∃ m ≤ N, 1010000000 ≤ ∏ i ∈ range m, g (min i 99) R (part (part d 1) i)
  rintro d ⟨h, rfl⟩; /-> d : Draw;  h : ∃ m ≤ N, 1010000000 ≤ ∏ i ∈ range m, f i (part d 0) (part (part d 1) i);  v : ∑ i ∈ range 100, V i (pack B n q✝ fun x => randint (part d 0) x q✝) < 1010000000  ⊢ ∃ m ≤ N, 1010000000 ≤ ∏ i ∈ range m, g (min i 99) … (part (part d 1) i) -/ simpa only [← e, show ∀ i, f (min i 99) = f i from fun i => by rcases le_total i 99 with l | l <;> simp [l, k i]] using h
end

end
end GC

end
section
noncomputable section
namespace GC
structure Fupper : Prop where
  f0 : ((Numerics.«lam» < (1 : ℝ)) ∧ (∀ «i» : ℕ, «i» < (99 : ℕ) → ((((2 : ℕ) * (Numerics.«pairs»)) * (Numerics.«KK» «i»)) < (256 : ℕ))))
end GC
end
theorem Facts.parts (h : Facts) : GC.Fcert ∧ GC.Fcells ∧ GC.Fweigh ∧ GC.Fcoins ∧ GC.Fmodel ∧ GC.Fupper ∧ (1 : ℝ) / 10 ^ 9 < Chance.law.real {d | Passes d} := ⟨(⟨h.1, h.2.1, h.2.2.1, h.2.2.2.1, h.2.2.2.2.1, h.2.2.2.2.2.1, h.2.2.2.2.2.2.1, h.2.2.2.2.2.2.2.1, h.2.2.2.2.2.2.2.2.1⟩ : GC.Fcert), (⟨h.2.2.2.2.2.2.2.2.2.1, h.2.2.2.2.2.2.2.2.2.2.1, h.2.2.2.2.2.2.2.2.2.2.2.1, h.2.2.2.2.2.2.2.2.2.2.2.2.1⟩ : GC.Fcells), (⟨h.2.2.2.2.2.2.2.2.2.2.2.2.2.1, h.2.2.2.2.2.2.2.2.2.2.2.2.2.2.1, h.2.2.2.2.2.2.2.2.2.2.2.2.2.2.2.1, h.2.2.2.2.2.2.2.2.2.2.2.2.2.2.2.2.1, h.2.2.2.2.2.2.2.2.2.2.2.2.2.2.2.2.2.1, h.2.2.2.2.2.2.2.2.2.2.2.2.2.2.2.2.2.2.1⟩ : GC.Fweigh), (⟨h.2.2.2.2.2.2.2.2.2.2.2.2.2.2.2.2.2.2.2.1, h.2.2.2.2.2.2.2.2.2.2.2.2.2.2.2.2.2.2.2.2.1, h.2.2.2.2.2.2.2.2.2.2.2.2.2.2.2.2.2.2.2.2.2.1, h.2.2.2.2.2.2.2.2.2.2.2.2.2.2.2.2.2.2.2.2.2.2.1, h.2.2.2.2.2.2.2.2.2.2.2.2.2.2.2.2.2.2.2.2.2.2.2.1, h.2.2.2.2.2.2.2.2.2.2.2.2.2.2.2.2.2.2.2.2.2.2.2.2.1, h.2.2.2.2.2.2.2.2.2.2.2.2.2.2.2.2.2.2.2.2.2.2.2.2.2.1, h.2.2.2.2.2.2.2.2.2.2.2.2.2.2.2.2.2.2.2.2.2.2.2.2.2.2.1⟩ : GC.Fcoins), (⟨⟩ : GC.Fmodel), (⟨h.2.2.2.2.2.2.2.2.2.2.2.2.2.2.2.2.2.2.2.2.2.2.2.2.2.2.2.1⟩ : GC.Fupper), h.2.2.2.2.2.2.2.2.2.2.2.2.2.2.2.2.2.2.2.2.2.2.2.2.2.2.2.2.1⟩

end
section

namespace GC
noncomputable section
open Finset Real Numerics Chance

theorem burn_gen : MM.Gen evidence.burn (fun _ => seed) (NN - MM.B) := fun _ _ => (evidence.burn.eq_def ..).trans (by krfl)
theorem tb_gen : MM.Gen evidence.tb (fun d t => MM.out (evidence.burn d) (MM.B + t) % 16777216) 0 := fun _ _ => (evidence.tb.eq_def ..).trans (by krfl)
theorem tree_eq : (fun att x e y => evidence.st.born.tree x att e y 0) = tree := by ext; /-> x✝³ : Draw → ℕ → ℕ → ℕ;  x✝² : ℕ;  x✝¹ : Draw;  x✝ : ℕ  ⊢ evidence.st.born.tree x✝² x✝³ x✝¹ x✝ 0 = tree x✝³ x✝² x✝¹ x✝ -/ exact (evidence.st.born.tree.eq_def ..).trans (by krfl)
tidy blockOf (i p : ℕ) (w : ℕ → ℕ) (y z : ℕ) : ℕ := block i p (w 0) (w 1) (w 2) (w 3) (w 4) (w 5) (w 6) (w 7) (w 8) (w 9) (w 10) (w 11) y z
tidy digitAt (i : ℕ) (c : ℕ → ℕ) (k : ℕ) : ℕ → ℕ
  | 0 => i % 2048 * 192 + (c k % 16 + 16 * k)
  | _ + 1 => (c k % 256 + i % 2048 * 3072) / 16 + 16 * k
def block2 (i : ℕ) (c e : ℕ → ℕ) : ℕ := (if allTo (c · < 256) 11 then 0 else upTo 0 (fun f k => f + if e k < 256 then 0 else fv (i * 12 + k) (e k / 256)) 12) +
  (addUp 12 (fun j => Numerics.FT (digitAt i c (0 + j / 2) (j % 2))) + addUp 12 fun j => Numerics.FT (digitAt i c (6 + j / 2) (j % 2)))
theorem block2_eq [Ok] (i c) : block2 i c c = block1 i c := by
  have e (f k c : ℕ → ℕ) (h : ∀ j, f j = (i % 2048 * 12 + k j) * 16 + c j % 16) : addUp 12 (fun j => Numerics.FT (f j)) = _ :=
    addUp_eq _ (fun j _ => (congrArg _ (h j)).trans (FT_eq _ ((c j).mod_lt (by simp)))) (by simp)
  --> e : ∀ (f k c : ℕ → ℕ), (∀ (j : ℕ), f j = (i % 2048 * 12 + k j) * 16 + c j % 16) → (addUp 12 fun j => Numerics.FT (f j)) = ∑ k_1 ∈ range 12, v1 ((i % 2048 * 12 + k k_1) / 1536) (ncell ((i % 2048 * 12 + k k_1) % 1536)) (c k_1 % 16)
  have a (h) := e (fun j => digitAt i c (h + j / 2) (j % 2)) (h + · / 2) (fun j => if j % 2 = 0 then c (h + j / 2) else c (h + j / 2) / 16) fun j => by
    --> h j : ℕ
    --> ⊢ digitAt i c (h + j / 2) (j % 2) = (i % 2048 * 12 + (h + j / 2)) * 16 + (if j % 2 = 0 then c (h + j / 2) else c (h + j / 2) / 16) % 16
    rcases j.mod_two_eq_zero_or_one with e | e <;> simp only [e, digitAt, if_true, one_ne_zero, if_false] <;> omega
  --> a : ∀ (h : ℕ), (addUp 12 fun j => Numerics.FT (digitAt i c (h + j / 2) (j % 2))) = ∑ k ∈ range 12, v1 ((i % 2048 * 12 + (h + k / 2)) / 1536) (ncell ((i % 2048 * 12 + (h + k / 2)) % 1536)) ((if k % 2 = 0 then c (h + k / 2) else c (h + k / 2) / 16) % 16)
  rw [block2, a, a, block1, e _ id c (by simp; omega), e _ id (c · / 16) (by simp; omega)]; simp only [add_zero]; simp [sum_range_succ]; omega
theorem blockOf_eq [Ok] (i k w y z) : blockOf i (k % 2) w y z = block1 i fun j => hf k (w j) := by
  have this (p) : blockOf i p w y z = letI e (p j : ℕ) := if p = 0 then (w j + 0 + 0) % M32 else (w j + 0 + 0) / M32
    if p = 0 then block2 i (w · % M32) (e 0) else block2 i (w · / M32) (e 1) := by krfl
  rw [this]; /-> ⊢ (if k % 2 = 0 then block2 i (fun x => w x % 4294967296) ((fun p j => if p = 0 then (w j + 0 + 0) % 4294967296 else (w j + 0 + 0) / 4294967296) 0) else block2 i (fun x => w x / 4294967296) ((fun p j => if p = 0 then (w j + 0 + 0) % 4294967296 else (w j + 0 + 0) / 4294967296) 1)) = block1 i fun j => hf k (w j) -/ by_cases e : k % 2 = 0 <;> simp only [hf, e, if_true, if_false, add_zero, one_ne_zero, block2_eq]
def cells' (v : ℕ → ℕ) (T o s k : ℕ) : ℕ := blockOf (s * 128 + k) (T / NN % 2) (fun j => v (T - 1 - (o % NN + off (k % 128 * 12 + j) % M32) % NN)) 0 0
tidy here (v : ℕ → ℕ) (T u s k : ℕ) : ℕ := blockOf (s * 128 + k) (T / NN % 2) (fun j => v (u - back (k * 12 + j))) (v u) ((if u < T then 0 else BAD) * 2)
theorem here_eq [Ok] (F : Fcoins) (v T s a n) (l : n ≤ 16) : GC.stages (here v T (T - 1) s) s 0 a n = GC.stages (cells' v T (T + NN - T % NN) s) s 0 a n := by
  unfold GC.stages; induction n; /-> l : 0 ≤ 16  ⊢ upTo (0 + 2) (fun r k => if r < 2 then r else nearer s a k (r - 2 + if r < 2 then 0 else here v T (T - 1) s k)) 0 = upTo (0 + 2) (fun r k => if r < 2 then r else nearer s a k (r - 2 + if r < 2 then 0 else cells' v T (T + NN - T % NN) s k)) 0 -/ rfl
  --> a✝ : n✝ ≤ 16 → upTo (0 + 2) (fun r k => if r < 2 then r else nearer s a k (r - 2 + if r < 2 then 0 else here v T (T - 1) s k)) n✝ = upTo (0 + 2) (fun r k => if r < 2 then r else nearer s a k (r - 2 + if r < 2 then 0 else cells' v T (T + NN - T % NN) s k)) n✝
  --> l : n✝ + 1 ≤ 16
  --> ⊢ upTo (0 + 2) (fun r k => if r < 2 then r else nearer s a k (r - 2 + if r < 2 then 0 else here v T (T - 1) s k)) (n✝ + 1) = upTo (0 + 2) (fun r k => if r < 2 then r else nearer s a k (r - 2 + if r < 2 then 0 else cells' v T (T + NN - T % NN) s k)) (n✝ + 1)
  rename_i n ih; rw [upTo, upTo, ih (by omega), here.eq_1, cells'.eq_1, blockOf_eq, blockOf_eq, ← blockOf_eq _ _ _ 0 0, ← blockOf_eq _ _ _ 0 0]
  --> ih : n ≤ 16 → upTo (0 + 2) (fun r k => if r < 2 then r else nearer s a k (r - 2 + if r < 2 then 0 else here v T (T - 1) s k)) n = upTo (0 + 2) (fun r k => if r < 2 then r else nearer s a k (r - 2 + if r < 2 then 0 else cells' v T (T + NN - T % NN) s k)) n
  --> l : n + 1 ≤ 16  ⊢ (long)
  have e (j) (l : j < 12) : ((T + NN - T % NN) % NN + off (n % 128 * 12 + j) % M32) % NN = back (n * 12 + j) := by
    have := (F.f0.2.2 (n * 12 + j) (by omega)).1
    --> this : off (n * 12 + j) < NN
    rw [@Nat.mod_eq_of_lt n, F.f0.2.1, @Nat.mod_eq_of_lt (off _), show (T + NN - T % NN) % NN = 0 by nomega, zero_add, Nat.mod_eq_of_lt this] <;> nomega
  unfold blockOf; simp (disch := decide) only [e]
def there (f : ℕ → ℕ) (d : Draw) (T n b s a r : ℕ) (B : ℕ → ℕ → ℕ → ℕ) : ℕ := evidence.st.born d T n b s a r B (fun t => by (iterate 107 intro); exact fun z => if t < T then f t else z) 0
theorem born_eq (f d T n b s a B) : letI S := GC.stages (here (past f T) T (max (T - 1) (NN - 1)) s) s 0 a
    S 16 = GC.stages (B (T + NN - T % NN) s) s 0 a 16 → bnd (S 4) (fun r => if r = 0 then 0 else there f d T n b s a r B) = slower B T d n b s a := fun i => by
  --> ⊢ (bnd (stages (here (past f T) T (max (T - 1) (NN - 1)) s) s 0 a 4) fun r => if r = 0 then 0 else there f d T n b s a r B) = slower B T d n b s a
  obtain ⟨k, h, e⟩ : ∃ k : ℕ → ℕ, slow tree B T d n b s a = bnd (fieldCoin B T (T % NN) s (if b = 0 then 0 else fv (s * 1536) b) a d n) k ∧
      letI S := GC.stages (here (past f T) T (max (T - 1) (NN - 1)) s) s 0 a; there f d T n b s a (S 4) B = if S 16 = 0 then 0 else
        bnd (if b ≠ 0 then fieldCoin B T (T % NN) s (fv (s * 1536) b) a d n else fine (B (T + NN - T % NN) s) s (a * M56 + randint d n M56) (S 16)) k := by
    rw [← tree_eq]; /-> ⊢ ∃ k, slow (fun att x e y => evidence.st.born.tree x att e y 0) B T d n b s a = … ∧ … -/ exact ⟨_, slow.eq_1 .., (evidence.st.born.eq_def ..).trans (by krfl)⟩
  have z {B} (h : GC.stages B s 0 a 4 = 0) (n) : GC.stages B s 0 a (4 + n) = 0 := by unfold GC.stages at h ⊢; induction n; exact h; rename_i n ih; /-> h : upTo (0 + 2) (fun r k => if r < 2 then r else nearer s a k (r - 2 + if r < 2 then 0 else B k)) 4 = 0;  ih : upTo (0 + 2) (fun r k => if r < 2 then r else nearer s a k (r - 2 + if r < 2 then 0 else B k)) (4 + n) = 0  ⊢ upTo (0 + 2) (fun r k => if r < 2 then r else nearer s a k (r - 2 + if r < 2 then 0 else B k)) (4 + (n + 1)) = 0 -/ rw [← add_assoc, upTo, ih, if_pos two_pos]
  unfold slower; rw [bnd_eq, h, e, ite_eq_right_iff.2 fun h => (if_pos (z h 12)).symm, i]; cong 2; rw [ite_not]; split; unfold fieldCoin decide1; /-> h✝ : b = 0  ⊢ fine (B (T + NN - T % NN) s) s (a * 72057594037927936 + randint d n 72057594037927936) (stages (B (T + NN - T % NN) s) s 0 a 16) = fine (fun k => B (T + NN - T % NN) s k) s (a * 72057594037927936 + randint d n 72057594037927936) (stages (fun k => B (T + NN - T % NN) s k) s 0 a 16) -/ all_goals with_reducible rfl
def mover' (f : ℕ → ℕ) (T : ℕ) (d : Draw) : Move := letI v := past f T
  quick (fun s => if T / NN % 2 = 0 then nearField (fun j => v (max (T - 1) (NN - 1) - j) % M32) s else nearField (fun j => v (max (T - 1) (NN - 1) - j) / M32) s)
    fun n b s a => bnd (GC.stages (here v T (max (T - 1) (NN - 1)) s) s 0 a 4) fun r => if r = 0 then 0 else there f d T n b s a r (cells' v T)
def births' (mv : Move) (d : Draw) := births mv (fun n b s _ => lastly (evidence.st.more d n b s (propose mv d (16 * · + 15) fun b s _ => 16 * b + s) 13)) d
tidy mixed' (s k : Draw) (T : ℕ) : ℕ := letI X := keyAt 1024 524288 M61 k
  plus (plus (plus (plus (randint s T M61) (X (2048 + T % 524288 + X (T / 524288 % 1024) % 524288))) (X (1050624 + T % 524288 + X (1024 + T / 524288 % 1024) % 524288))) 0) 0 % M61
theorem mixed_eq (s k T) : mixed' s k T = mixed 1024 524288 M61 s k T := by
  have this (a b c) : plus (plus (plus (plus a b) c) 0) 0 % M61 = (a + b + c) % M61 := by unfold plus; /-> ⊢ ((((a % 9223372036854775808 + b % 9223372036854775808) % 9223372036854775808 % 9223372036854775808 + c % 9223372036854775808) % 9223372036854775808 % 9223372036854775808 + 0 % 9223372036854775808) % 9223372036854775808 % 9223372036854775808 + 0 % 9223372036854775808) % 9223372036854775808 % 2305843009213693952 = (a + b + c) % 2305843009213693952 -/ omega
  rw [mixed', this, mixed]
def finish' (r T : ℕ) (d : Draw) (w b : ℕ) : ℕ := bnd (hf (T / NN) w) fun c => bnd (c * ((r % 32 + (32 - EPS)) / 32)) fun t =>
  if b = 0 ∧ c < 16 then if T / NN % 2 = 0 then c + M32 * t else t + M32 * c else finish w b (r % 1024) T d
theorem finish_eq (r T d) : finish' r T d = (finish · · (r % 1024) T d) := by
  ext w b; rw [finish', bnd_eq, bnd_eq, ite_eq_right_iff]; rintro ⟨rfl, l⟩
  --> w : ℕ;  l : hf (T / NN) w < 16
  --> ⊢ (if T / NN % 2 = 0 then hf (T / NN) w + 4294967296 * (hf (T / NN) w * ((r % 32 + (32 - EPS)) / 32)) else hf (T / NN) w * ((r % 32 + (32 - EPS)) / 32) + 4294967296 * hf (T / NN) w) = finish w 0 (r % 1024) T d
  have e : w ≠ BAD := by rw [hf] at l; /-> l : (if T / NN % 2 = 0 then w % 4294967296 else w / 4294967296) < 16 -/ split at l <;> omega
  simp only [finish_def, show ite _ (w % M32) _ = hf (T / NN) w from rfl, if_true, show r % 1024 % 32 = r % 32 by omega]
  have : (r % 32 + (32 - EPS)) / 32 < 2 := by omega
  generalize hf _ w = c, (r % 32 + _) / 32 = k at *
  --> c k : ℕ;  l : c < 16;  this : k < 2  ⊢ (long)
  have := Nat.mul_lt_mul'' l this
  --> this : c * k < 16 * 2  ⊢ (long)
  simp (disch := omega) only [Nat.div_eq_of_lt l, if_pos, if_neg, Nat.zero_mod, zero_mul, mul_zero, zero_add, Nat.mod_eq_of_lt l]
def table (s k d : Draw) : (ℕ → ℕ) → ℕ → ℕ := evidence.st (fun t => by intros; exact randint s t M61) d fun t => by intros; /-> ⊢ ℕ -/ exact keyAt 1024 524288 M61 k t
theorem st_def (s k d x T) : table s k d x T = letI v := past (table s k d x) T; entry x v (births' (mover' (table s k d x) T d) d) T (mixed' s k T) (finish' (mixed' s k T) T d) :=
  (evidence.st.eq_def ..).trans (by krfl)
theorem more_eq {mv d n b s} (l : s < 15) (r) : lastly (evidence.st.more d n b s (propose mv d (16 * · + 15) fun b s _ => 16 * b + s) 13) = later mv d n 13 b s r :=
  later_eq _ (fun _ => by rw [evidence.st.more, bnd]) l r
theorem propose_congr {mv d f k l i} (h : ∀ b, ∀ s < 15, ∀ r, k b s r = l b s r) : propose mv d f k i = propose mv d f l i :=
  funext₃ fun _ _ _ => congrArg (bnd _) (funext fun _ => if_ctx_congr .rfl (by simp) fun l => h _ _ (not_le.1 l) _)
theorem st_eq [Ok] (F : Fcoins) {x y} (h : ∀ t < NN, y t = x t) (s k d T) : table s k d x T = entry' y (past (table s k d x) T) T (mixed 1024 524288 M61 s k T) d := by
  have a (f) (l : ¬T < NN) : mover' f T d = mover (past f T) T d := by
    have m : max (T - 1) (NN - 1) = T - 1 := by omega
    unfold mover' mover; simp only [fun n b s a => born_eq f d T n b s a (cells' (past f T) T) (by rw [m, here_eq F _ _ _ _ 16 le_rfl])]; cong 1
    --> ⊢ (fun s => if T / NN % 2 = 0 then nearField (fun j => past f T (max (T - 1) (NN - 1) - j) % 4294967296) s else nearField (fun j => past f T (max (T - 1) (NN - 1) - j) / 4294967296) s) = nearField fun j => hf (T / NN) (past f T (max (T - 1) (NN - 1) - j))
    · by_cases e : T / NN % 2 = 0 <;> simp only [hf, e, if_true, if_false]
    --> ⊢ (fun n b s a => slower (cells' (past f T) T) T d n b s a) = slower (cells fun j => hf (T / NN) (past f T (T - 1 - j))) T d
    · unfold cells cells'; /-> ⊢ (fun n b s a => slower (fun o s k => blockOf (s * 128 + k) (T / NN % 2) (fun j => past f T (T - 1 - (o % NN + off (k % 128 * 12 + j) % 4294967296) % NN)) 0 0) T d n b s a) = slower (fun o s k => block1 (s * 128 + k) fun j => (fun j => hf (T / NN) (past f T (T - 1 - j))) ((o % NN + off (k % 128 * 12 + j) % 4294967296) % NN)) T d -/ simp only [blockOf_eq]
  have b (mv) : births' mv d = births mv (later mv d · 13) d := by
    unfold births' births; ext n; /-> n : ℕ  ⊢ (long) -/ rw [propose_congr (i := n + 601) fun _ _ => more_eq]
  rw [st_def, b, entry', entry, entry, mixed_eq, finish_eq]; by_cases e : T < NN; /-> e : T < NN  ⊢ (long) -/ simp only [e, true_or, if_true, h]
  --> e : ¬T < NN  ⊢ (long)
  rw [a _ e, if_neg e, if_neg e]

def padded (f : ℕ → ℕ) : ℕ → ℕ := evidence.ta f fun t => by intros; exact f t
def coupled (x : ℕ → ℕ) (h : ℕ) (e : Draw) : ℕ → ℕ := evidence.tc e (shifted x h) (recode x h) fun t => by intros; exact recode x h t
def ratio (x : ℕ → ℕ) (e : Draw) : ℝ := letI h := randint e 0 (15 * NN); MM.ratio (recode x h) (padded (recode x h)) (coupled x h e) e
theorem upto_eq (κ t p) : evidence.tc.upto κ t p = upTo 0 fun c s => p (16 * s) s (sorted (κ t) s) c (κ t s + 1) := by
  rw [sorted, ← upTo_eq (f := fun c s => put c s (κ t s)) (evidence.tc.given.eq_def κ t)]; /-> ⊢ evidence.tc.upto κ t p = upTo 0 fun c s => p (16 * s) s (evidence.tc.given κ t s) c (κ t s + 1) -/ exact upTo_eq (evidence.tc.upto.eq_def κ t p)
theorem tabs_ok (x h e) : MM.Tabs x (padded (recode x h)) (coupled x h e) e h := by
  refine ⟨fun _ => (evidence.ta.eq_def ..).trans (by krfl), fun _ => (evidence.tc.eq_def ..).trans ?_⟩
  have e (A B a t f) : couple A B a (shifted x h t) f = _ := (upto_eq _ _ fun i s => pile A B a s f 8 i).symm
  --> e : ∀ (A B : Net) (a t : ℕ) (f : Draw), couple A B a (shifted x h t) f = evidence.tc.upto (shifted x h) t fun i s => pile A B a s f 8 i
  --> ⊢ (long)
  conv_rhs => simp only [e]
  krfl
def outcome (K : ℕ) (d : Draw) (S : (ℕ → ℕ) → ℕ → ℕ) : ℝ := letI w := MM.out (evidence.tb (part d 0)); statistic ratio lam claim (MM.weight w) (2 * pairs) K (S w) d
def bet (i : ℕ) (s d : Draw) : ℝ := if KK i = 0 ∨ 99 ≤ i then 1 else
  0.0008 + 0.999 * min (outcome (KK i) (part d 1) fun w => table s (part d 0) (part d 1) fun t => w (MM.R + t) % 16777216) 100
theorem evidence_eq (d) : evidence d = evidence.wealth (fun i => bet i (part d 0) (part (part d 1) i)) rounds := by krfl

theorem ratio_nonneg (x e) : 0 ≤ ratio x e := by rw [ratio, Model.ratio, bnd_eq]; exact ite_nonneg (exp_nonneg _) le_rfl
theorem lt_claim [Ok] (F : Fweigh) (F' : Fcoins) (U : Fupper) (h : 1 / 10 ^ 9 < law.real {d | Passes d}) : (Zp VV fun _ => zz) < exp claim := by
  contrapose! h
  --> h : rexp claim ≤ Zp VV fun x => zz  ⊢ law.real {d | Passes d} ≤ 1 / 10 ^ 9
  have l0 : 0 < lam := pow_pos (exp_pos _) _
  have l1 := sub_pos.2 U.1.1
  --> l1 : 0 < 1 - lam
  have p := ratio_nonneg
  --> p : ∀ (x : ℕ → ℕ) (e : Draw), 0 ≤ ratio x e
  obtain ⟨ν, a, b, c⟩ := MM.ratio_ok F
  --> ν : Conf → ℝ;  a : SubP ν;  b : TI ν
  --> c : ∀ (x : ℕ → ℕ), Codes x → ∀ (ta tc : Draw → ℕ → ℕ), (∀ (e : Draw), MM.Tabs x (ta e) (tc e) e) → Mean 0 (NN + 1) ⊤ (fun e => MM.ratio (recode x (randint e 0 (15 * NN))) (ta e) (tc e) e) (ν (cfg x))
  refine ((Fair.ville 1024 524288 M61 (f := bet) (fun i => ?_) (fun i l => by unfold bet; simp only [l, le_rfl, or_true, if_true]) _).sub
    (fun d (h : Passes d) => wealth_le (evidence.wealth.eq_def _) rounds (h.1.trans_eq (evidence_eq d))) ⟨le_rfl, le_rfl⟩).markov
  --> i : ℕ  ⊢ Fair 1024 524288 2305843009213693952 (bet i)
  unfold bet; split; /-> h✝ : KK i = 0 ∨ 99 ≤ i  ⊢ Fair 1024 524288 2305843009213693952 fun s d => 1 -/ apply Fair.one
  --> h✝ : ¬(KK i = 0 ∨ 99 ≤ i)
  --> ⊢ Fair 1024 524288 2305843009213693952 fun s d => 8e-4 + 0.999 * min (outcome (KK i) (part d 1) fun w => table s (part d 0) (part d 1) fun t => w (MM.R + t) % 16777216) 100
  have K := U.1.2 i (by omega)
  --> K : 2 * pairs * KK i < 256
  have e (s k d) : outcome (KK i) d (fun w => table s k d fun t => w (MM.R + t) % 16777216) = outcome (KK i) d fun w => simulate (MM.codes w) (mixed 1024 524288 M61 s k) d := by
    unfold outcome; /-> ⊢ statistic ratio lam claim (MM.weight (MM.out (evidence.tb (part d 0)))) (2 * pairs) (KK i) ((fun w => …) (MM.out (evidence.tb (part d 0)))) d = statistic ratio lam claim (MM.weight (MM.out (evidence.tb (part d 0)))) (2 * pairs) (KK i) ((fun w => …) (MM.out (evidence.tb (part d 0)))) d -/ exact statistic_congr (simulate_unique fun _ _ => st_eq F' (fun t l => by rw [Model.codes, Nat.mod_eq_of_lt l]) ..)
  simp only [e]; apply recycle 1024 524288 M61 (F := fun v d => outcome (KK i) d fun w => simulate (MM.codes w) v d) (N := le_rfl) (Q := rfl) <;> try unfold outcome
  --> ⊢ ∀ (w : ℕ → ℕ) (d : Draw), 0 ≤ statistic ratio lam claim (MM.weight (MM.out (evidence.tb (part d 0)))) (2 * pairs) (KK i) ((fun w_1 => simulate (MM.codes w_1) w d) (MM.out (evidence.tb (part d 0)))) d
  · exact fun _ _ => ite_nonneg (prod_nonneg fun _ _ => factor_nonneg l0 l1 F p (MM.weight_nonneg _) (state_ok ..) _) le_rfl
  --> ⊢ ∀ (v w : ℕ → ℕ) (d : Draw), (∀ T < 1024 * 524288, v T = w T) → statistic ratio lam claim (MM.weight (MM.out (evidence.tb (part d 0)))) (2 * pairs) (KK i) ((fun w => simulate (MM.codes w) v d) (MM.out (evidence.tb (part d 0)))) d = statistic ratio lam claim (MM.weight (MM.out (evidence.tb (part d 0)))) (2 * pairs) (KK i) ((fun w_1 => simulate (MM.codes w_1) w d) (MM.out (evidence.tb (part d 0)))) d
  · exact fun v w d h => statistic_congr (simulate_unique fun T l => by rw [← h T (by rw [NN_eq] at l; omega)]; /-> v w : ℕ → ℕ;  d : Draw;  h : ∀ T < 1024 * 524288, v T = w T;  T : ℕ;  l : T < 2 * pairs * KK i * NN + NN  ⊢ … (MM.out (evidence.tb (part d 0))) T = entry' (MM.codes (MM.out (evidence.tb (part d 0)))) (past ((fun w => simulate (MM.codes w) v d) (MM.out (evidence.tb (part d 0)))) T) T (v T) d -/ apply simulate_eq)
  --> ⊢ Mean ?m.243 ?m.244 ⊤ (fun d => statistic ratio lam claim (MM.weight (MM.out (evidence.tb (part (relabel d) 0)))) (2 * pairs) (KK i) ((fun w => simulate (MM.codes w) (word d) (relabel d)) (MM.out (evidence.tb (part (relabel d) 0)))) (relabel d)) 1
  · exact statistic_ok l0 l1 rfl h F F' p ⟨a, b, fun x X => c x X _ _ fun _ => tabs_ok ..⟩ tb_gen (fun _ => .comp (g := (· % _)) .of_discrete (burn_gen.ms (by simp) _))
      (fun _ => simulate_eq _ _ _) (by omega) (by simp)

end
end GC

open GC in
theorem main : Facts → Upper (1.1109363325) := fun h => by
  --> ⊢ Upper 1.1109363325
  obtain ⟨a, b, F, F', -, U, h⟩ := h.parts
  --> a : Fcert;  b : Fcells;  F : Fweigh;  F' : Fcoins;  U : Fupper
  --> h : 1 / 10 ^ 9 < Chance.law.real {d | Passes d}
  have : Ok := ⟨a, b⟩
  have h := (Real.log_lt_iff_lt_exp (Zp_pos _ fun _ => zz_pos.le)).2 (lt_claim F F' U h)
  --> h : Real.log (Zp VV fun x => zz) < Numerics.claim
  rw [Numerics.claim, VV] at h
  --> h : Real.log (Zp (lpot hel) fun x => zz) < ↑Numerics.NN * (15 * Numerics.zs / 6 * (1.1109363325 - (Numerics.errT + Numerics.errF)))
  have : 0 < Numerics.zs := zz_pos
  have := NN_pos
  --> this : 0 < Numerics.NN
  grw [Upper, (value_near a).2, Pr, h]; simp; field_simp; /-> ⊢ 1.1109363325 - (Numerics.errT + Numerics.errF) + (Numerics.errT + Numerics.errF) ≤ 1.1109363325 -/ linarith

end
```
